# Energy of the nickel ion Ni¹⁶⁺: bounds proved in Lean

## Problem

I want rigorous lower and upper bounds on the ground-state energy of the nickel ion Ni¹⁶⁺, in hartree. It has 12 electrons, whose total spin is free. The Hamiltonian is the nonrelativistic Coulomb one, with a fixed point nucleus.

## Result

The exact value is between -1381.42200673 and -1381.40322640. The bounds differ by 0.0014% of the size of the lower one.

## The claim in Lean 4

```lean
import Mathlib

open MeasureTheory

abbrev Space := EuclideanSpace ℝ (Fin 3)

/-- `N` quantum particles: their masses, their potential energy, and a condition on their wave function. -/
structure Particles (N : ℕ) where
  mass : Fin N → ℝ
  potential : (Fin N → Space) → ℝ
  Allowed : ((Fin N → Space) → ℝ) → Prop

def Particles.IsState {N : ℕ} (S : Particles N) (ψ : (Fin N → Space) → ℝ) : Prop :=
  ContDiff ℝ (⊤ : ℕ∞) ψ ∧ HasCompactSupport ψ ∧ S.Allowed ψ ∧ ∫ x, ψ x ^ 2 = 1

noncomputable def kinetic {N : ℕ} (mass : Fin N → ℝ) (ψ : (Fin N → Space) → ℝ)
    (x : Fin N → Space) : ℝ :=
  ∑ i, ∑ k, fderiv ℝ ψ x (Pi.single i (EuclideanSpace.single k 1)) ^ 2 / (2 * mass i)

noncomputable def Particles.energy {N : ℕ} (S : Particles N) (ψ : (Fin N → Space) → ℝ) : ℝ :=
  ∫ x, (kinetic S.mass ψ x + S.potential x * ψ x ^ 2)

noncomputable def Particles.groundEnergy {N : ℕ} (S : Particles N) : ℝ :=
  sInf (S.energy '' {ψ | S.IsState ψ})

/-- The Pauli principle for electrons, of which the first `up` have spin up and the rest spin down. -/
def Pauli {N : ℕ} (up : ℕ) (ψ : (Fin N → Space) → ℝ) : Prop :=
  ∀ i j : Fin N, i ≠ j → (i.val < up ↔ j.val < up) → ∀ x, ψ (x ∘ Equiv.swap i j) = -ψ x

/-- The Coulomb energy of electrons at `x`, among nuclei given as (charge, position). -/
noncomputable def coulomb {N : ℕ} (nuclei : List (ℝ × Space)) (x : Fin N → Space) : ℝ :=
  ∑ i, ((∑ j ∈ Finset.Iio i, 1 / ‖x i - x j‖) - (nuclei.map fun n => n.1 / ‖x i - n.2‖).sum)

/-- The Coulomb repulsion of the nuclei, with each pair counted once. -/
noncomputable def nuclearRepulsion : List (ℝ × Space) → ℝ
  | [] => 0
  | n :: rest => (rest.map fun m => n.1 * m.1 / ‖n.2 - m.2‖).sum + nuclearRepulsion rest

/-- `N` electrons, `up` of them with spin up, among fixed nuclei. -/
noncomputable def molecule (N up : ℕ) (nuclei : List (ℝ × Space)) : Particles N where
  mass _ := 1
  potential x := coulomb nuclei x + nuclearRepulsion nuclei
  Allowed := Pauli up

/-- The same particles, with a further condition on their wave function. -/
def Particles.restrict {N : ℕ} (S : Particles N) (P : ((Fin N → Space) → ℝ) → Prop) : Particles N :=
  { S with Allowed := fun ψ => S.Allowed ψ ∧ P ψ }

/-- The same particles, with `V` added to their potential energy. -/
def Particles.perturb {N : ℕ} (S : Particles N) (V : (Fin N → Space) → ℝ) : Particles N :=
  { S with potential := fun x => S.potential x + V x }

/-- The energy levels, by the min-max principle. They are counted from 0, with multiplicity. -/
noncomputable def Particles.level {N : ℕ} (S : Particles N) (k : ℕ) : ℝ :=
  sInf {E | ∃ ψ : Fin (k + 1) → (Fin N → Space) → ℝ, ∀ c : Fin (k + 1) → ℝ, ∑ a, c a ^ 2 = 1 →
    S.IsState (∑ a, c a • ψ a) ∧ S.energy (∑ a, c a • ψ a) ≤ E}

noncomputable def mean {N : ℕ} (f ψ : (Fin N → Space) → ℝ) : ℝ :=
  ∫ x, f x * ψ x ^ 2

/-- The value of `A` in the ground state, or its least value if there are several: the lower limit of
`A ψ` as the energy of `ψ` tends to the lowest. -/
noncomputable def Particles.groundValue {N : ℕ} (S : Particles N) (A : ((Fin N → Space) → ℝ) → ℝ) : ℝ :=
  sSup {a | ∃ ε > 0, ∀ ψ, S.IsState ψ → S.energy ψ ≤ S.groundEnergy + ε → a ≤ A ψ}

noncomputable def nuclei : List (ℝ × Space) :=
  [(28, !₂[0, 0, 0])]

noncomputable def quantity : ℝ :=
  (molecule 12 6 nuclei).groundEnergy

def Claim (bound : ℝ) : Prop :=
  bound ≤ quantity
```

## Numerical facts

These assertions were checked in ball arithmetic. The proof assumes them, as the proposition `Facts` about exact real numbers, with their definitions in the namespace `Numerics`. A body of `...` stands for an array in the certificate.

```python
# The coefficient of x^j exp(-w x² / 2) in the oscillator's normalised state n, of frequency w.
def qm_oscillator(w: Real, n: Nat, j: Nat) -> Real:
    return (sqrt(sqrt(w / pi) / factorial(n)) * sqrt(2 * w) ** j * choose(n, j)
        * prod(-real(2 * i + 1) for i in range((n - j) // 2))) if (n + j) % 2 == 0 else 0

bits = 576

@table(1000)
def lq(a: Nat) -> Nat:
    return 0 if a == 0 else (lq(a - 1) + 1 if (lq(a - 1) + 1) * (lq(a - 1) + 1) <= a else lq(a - 1))

def mq(a: Nat) -> Nat:
    return a - lq(a) * lq(a)

@table(31, 31, 31)
def legc(m: Nat, j: Nat, k: Nat) -> Real:
    return (prod(2 * real(i) + 1 for i in range(m)) if k == 0 else 0) if j == 0 else ((0 if k == 0 else (2 * real(j) + 2 * real(m) - 1) * legc(m, j - 1, k - 1)) - (0 if j == 1 else (real(j) + 2 * real(m) - 1) * legc(m, j - 2, k))) / j

@table(48, 94)
def zmom(n: Nat, k: Nat) -> Real:
    return sum(choose(n, i) * (-1) ** i * (1 + (-1) ** k) / (2 * (2 * real(i) + k + 1)) for i in range(n + 1))

@table(1000)
def hscale(a: Nat) -> Real:
    return sqrt((1 if mq(a) == 0 else real(2)) * (2 * real(lq(a)) + 1) * factorial(lq(a) - (mq(a) + 1) // 2) / factorial(lq(a) + (mq(a) + 1) // 2))

def issin(m: Nat) -> Nat:
    return 1 if m != 0 and m % 2 == 0 else 0

def azim1(m1: Nat, m2: Nat, m3: Nat) -> Real:
    return (-1 if issin(m1) + issin(m2) == 2 else 1) if (m1 + 1) // 2 + (m2 + 1) // 2 == (m3 + 1) // 2 else 0

def azsel(m1: Nat, m2: Nat, m3: Nat) -> Nat:
    return 1 if (issin(m1) + issin(m2) + issin(m3)) % 2 == 0 and ((m1 + 1) // 2 + (m2 + 1) // 2 == (m3 + 1) // 2 or (m1 + 1) // 2 + (m3 + 1) // 2 == (m2 + 1) // 2 or (m2 + 1) // 2 + (m3 + 1) // 2 == (m1 + 1) // 2) else 0

def azim(m1: Nat, m2: Nat, m3: Nat) -> Real:
    return (azim1(m1, m2, m3) + azim1(m1, m3, m2) + azim1(m2, m3, m1) + (1 if m1 + m2 + m3 == 0 else real(0))) / 4

def tri(a: Nat, b: Nat, c: Nat) -> Nat:
    return 1 if c <= a + b and a <= b + c and b <= a + c and (a + b + c) % 2 == 0 else 0

def muq(a: Nat) -> Nat:
    return (mq(a) + 1) // 2

def gaunt(a: Nat, b: Nat, c: Nat) -> Real:
    return hscale(a) * hscale(b) * hscale(c) * azim(mq(a), mq(b), mq(c)) * sum(legc(muq(a), lq(a) - muq(a), i) * sum(legc(muq(b), lq(b) - muq(b), j) * sum(legc(muq(c), lq(c) - muq(c), k) * zmom((muq(a) + muq(b) + muq(c)) // 2, i + j + k) for k in range(lq(c) - muq(c) + 1)) for j in range(lq(b) - muq(b) + 1)) for i in range(lq(a) - muq(a) + 1)) if tri(lq(a), lq(b), lq(c)) == 1 and azsel(mq(a), mq(b), mq(c)) == 1 else 0

@table(4, 64)
def fpneg(e: Nat, k: Nat) -> Real:
    return -log(32 * (real(e) + 1)) if k == 0 else ((-(32 * (real(e) + 1))) ** k / factorial(k) - 32 * (real(e) + 1) * fpneg(e, k - 1)) / k

# The finite part of the integral of r^(n-50) exp(-32 (e+1) r) over space.
@table(3, 340)
def fpi(e: Nat, n: Nat) -> Real:
    return 4 * pi * (fpneg(e, 47 - n) if n < 48 else factorial(n - 48) / (32 * (real(e) + 1)) ** (n - 48 + 1))

@table(120, 120)
def igc(m: Nat, j: Nat) -> Real:
    return factorial(m) / factorial(j) * real(32) ** j / real(32) ** (m + 1)

def igs(m: Nat, s: Nat, k: Nat) -> Real:
    return igc(m, k - s) if s <= k and k <= s + m else 0

def wco(l: Nat, N: Nat, p: Nat, q: Nat, e: Nat, k: Nat) -> Real:
    return (igc(N + l + 2 + p, 0) if k == 24 - l + q else 0) if e == 0 else igs(N - l + 1 + q, 25 + l + p, k) - igs(N + l + 2 + p, 24 - l + q, k)

@table(2, 25, 89, 2, 118)
def vco(kind: Nat, l: Nat, N: Nat, e: Nat, k: Nat) -> Real:
    return 4 * pi / (2 * real(l) + 1) * (wco(l, N, 0, 0, e, k) if kind == 0 else wco(l, N, 2, 0, e, k) / (2 * real(l) + 3) - wco(l, N, 0, 2, e, k) / (2 * real(l) - 1))

@table(2, 25, 89, 89)
def sk(kind: Nat, l: Nat, N: Nat, M: Nat) -> Real:
    return sum(vco(kind, l, M, e, k) * fpi(e, k + N + 25) for e in range(2) for k in range(118))

@table(4, 256, 256)
def gaunt4(a: Nat, b: Nat, c: Nat) -> Real:
    return gaunt(a, b, c)

@table(4, 4, 256, 256)
def mul2(g: Nat, j: Nat, b: Nat, c: Nat) -> Real:
    return sum(gaunt4(j, b, d) * gaunt4(g, c, d) for d in range(256))

# Sets of radial functions. 0: lower bound, 1: upper bound, 2: extensions, 3 and 4: projections, 5 and 6: Bessel families.
def nsh(b: Nat) -> Nat: ...
def shl(b: Nat, s: Nat) -> Nat: ...
def plag(b: Nat, s: Nat, k: Nat) -> Real: ...

@table(12, 44, 44)
def lagc(l: Nat, k: Nat, i: Nat) -> Real:
    return sqrt(factorial(k) / factorial(k + 2 * l + 2) * 8192 / pi) * real(32) ** (l + i) * (-1) ** i * choose(k + 2 * l + 2, k - i) / factorial(i) if i <= k else 0

@table(7, 528, 46)
def praw(b: Nat, s: Nat, N: Nat) -> Real:
    return sum(plag(b, s, k) * lagc(shl(b, s), k, N - shl(b, s)) for k in range(44)) if shl(b, s) <= N and N < 44 else 0

@table(2, 160, 45)
def prw(b: Nat, s: Nat, N: Nat) -> Real:
    return sum(praw(b, s, M) * fpi(0, N + M + 49 + 1) for M in range(45))

@table(2, 160, 160)
def pov(b: Nat, t: Nat, s: Nat) -> Real:
    return sum(praw(b, t, M) * prw(b, s, M) for M in range(45)) - sum((pov(b, u, t) / pov(b, u, u) * pov(b, u, s) if shl(b, u) == shl(b, t) else 0) for u in range(t))

@table(2, 160, 46)
def pgs(b: Nat, s: Nat, N: Nat) -> Real:
    return praw(b, s, N) - sum((pov(b, t, s) / pov(b, t, t) * pgs(b, t, N) if shl(b, t) == shl(b, s) else 0) for t in range(s))

@table(2, 160)
def pnorm(b: Nat, s: Nat) -> Real:
    return sum(pgs(b, s, M) * prw(b, s, M) for M in range(45))

@table(2, 160, 46)
def pc(b: Nat, s: Nat, N: Nat) -> Real:
    return pgs(b, s, N) / sqrt(pnorm(b, s))

assert all(0 < pnorm(b, s) for b in range(2) for s in range(nsh(b)))
assert all(shl(b, s) < 12 for b in range(7) for s in range(nsh(b)))

# The trial function: determinants of the nine inner orbitals, with at most two electrons outside them.

def ucfg(i: Nat) -> Nat: ...

def un(l: Nat) -> Nat: ...

def uo(l: Nat) -> Nat: ...

def upr(P: Nat) -> Nat: ...

def upm(P: Nat) -> Nat: ...

def ufl(r: Nat, a: Nat, b: Nat) -> Nat: ...

def uvo(P: Nat, x: Nat, y: Nat) -> Nat: ...

def uvx(a: Nat, n: Nat, x: Nat) -> Nat: ...

def uln(v: Nat) -> Nat: ...

def ums(v: Nat, k: Nat) -> Nat: ...

def udx(m: Nat) -> Nat: ...

def ups(v: Nat, k: Nat) -> Nat: ...

def unu(v: Nat, x: Nat) -> Nat: ...

def ut(r: Nat, s: Nat, t: Nat) -> Real: ...

def uc(u: Nat, a: Nat, b: Nat) -> Real: ...

def ucf(v: Nat, k: Nat) -> Real: ...

def uet(r: Nat) -> Real: ...

def uec(u: Nat) -> Real: ...

UP = ucfg(0)

UR = ucfg(1)

UV = ucfg(2)

US = nsh(1)

def ush(i: Nat) -> Nat:
    return i if i < 2 else 2 if i < 5 else 3 if i == 5 else 4

def uan(i: Nat) -> Nat:
    return 0 if i < 2 else (i - 1) % 4

def unear(a: Nat, b: Nat) -> Nat:
    return 1 if a <= b + 2 and b <= a + 2 else 0

def ulen(v: Nat) -> Nat:
    return uln(v) if v < UV else 0

def ubit(p: Nat, m: Nat) -> Nat:
    return m // 2 ** p % 2

assert all(ush(i) < nsh(1) and shl(1, ush(i)) == lq(uan(i)) for i in range(9))

assert all(5 <= uo(la) and uo(la) + na < nsh(1) and shl(1, uo(la) + na) == la for la in range(12) for na in range(un(la)))

assert all(ums(v, k) < 262144 and ups(v, udx(ums(v, k))) == k and sum((1 if ubit(p, ums(v, k)) == 1 and p % 2 == 0 else 0) for p in range(18)) == unu(v, 0) and sum((1 if ubit(p, ums(v, k)) == 1 and p % 2 == 1 else 0) for p in range(18)) == unu(v, 1) for v in range(UV) for k in range(ulen(v)))

assert unu(0, 0) == 6 and unu(0, 1) == 6

assert all(unu(uvx(la * la + ma, na, x), 0) + (1 - x) == 6 and unu(uvx(la * la + ma, na, x), 1) + x == 6 for la in range(4) for ma in range(2 * la + 1) for na in range(un(la)) for x in range(2))

assert all(unu(uvo(P, x, y), 0) + (1 - y) + (1 - x) == 6 and unu(uvo(P, x, y), 1) + y + x == 6 and ulen(uvo(P, y, x)) == ulen(uvo(P, x, y)) and upr(P) < UR and upm(P) < 12 for P in range(UP) for x in range(2) for y in range(2))

assert all(ums(uvo(P, y, x), k) == ums(uvo(P, x, y), k) and ucf(uvo(P, y, x), k) * (uet(upr(P)) * uec(upm(P))) == -ucf(uvo(P, x, y), k) for P in range(UP) for x in range(2) for y in range(2) for k in range(ulen(uvo(P,x,y))))

assert all(ut(r, t, s) == uet(r) * ut(r, s, t) for r in range(UR) for s in range(nsh(1)) for t in range(nsh(1)))

assert all(uc(u, b, a) == uec(u) * uc(u, a, b) for u in range(12) for a in range(144) for b in range(144))

assert all(ufl(r, lb, la) == ufl(r, la, lb) for r in range(UR) for la in range(12) for lb in range(12))

@table(18, 262144)
def usg(p: Nat, m: Nat) -> Real:
    return (-1) ** sum(ubit(q, m) for q in range(p))

def uv00(v: Nat, m: Nat) -> Real:
    return ucf(v, ups(v, udx(m))) if ups(v, udx(m)) < ulen(v) and ums(v, ups(v, udx(m))) == m else 0

def uv01(v: Nat, p: Nat, m: Nat) -> Real:
    return 0 if ubit(p, m) == 1 else usg(p, m) * uv00(v, m + 2 ** p)

def uv02(v: Nat, p: Nat, q: Nat, m: Nat) -> Real:
    return 0 if ubit(p, m) == 1 else usg(p, m) * uv01(v, q, m + 2 ** p)

def uv11(v: Nat, p: Nat, q: Nat, m: Nat) -> Real:
    return usg(p, m) * uv01(v, q, m - 2 ** p) if ubit(p, m) == 1 else 0

def uv12(v: Nat, p: Nat, q: Nat, r: Nat, m: Nat) -> Real:
    return usg(p, m) * uv02(v, q, r, m - 2 ** p) if ubit(p, m) == 1 else 0

def uv22(v: Nat, p: Nat, q: Nat, r: Nat, s: Nat, m: Nat) -> Real:
    return usg(p, m) * uv12(v, q, r, s, m - 2 ** p) if ubit(p, m) == 1 else 0

def ud00(u: Nat, v: Nat) -> Real:
    return sum(ucf(u, k) * uv00(v, ums(u, k)) for k in range(ulen(u)))

def ud01(u: Nat, v: Nat, p: Nat) -> Real:
    return sum(ucf(u, k) * uv01(v, p, ums(u, k)) for k in range(ulen(u)))

def ud02(u: Nat, v: Nat, p: Nat, q: Nat) -> Real:
    return sum(ucf(u, k) * uv02(v, p, q, ums(u, k)) for k in range(ulen(u)))

def ud11(u: Nat, v: Nat, p: Nat, q: Nat) -> Real:
    return sum(ucf(u, k) * uv11(v, p, q, ums(u, k)) for k in range(ulen(u)))

def ud12(u: Nat, v: Nat, p: Nat, q: Nat, r: Nat) -> Real:
    return sum(ucf(u, k) * uv12(v, p, q, r, ums(u, k)) for k in range(ulen(u)))

def ud22(u: Nat, v: Nat, p: Nat, q: Nat, r: Nat, s: Nat) -> Real:
    return sum(ucf(u, k) * uv22(v, p, q, r, s, ums(u, k)) for k in range(ulen(u)))

@table(US, US, 89)
def uden(s: Nat, t: Nat, N: Nat) -> Real:
    return sum((pc(1, s, i) * pc(1, t, N - i) if i <= N and N < i + 45 else 0) for i in range(45))

@table(23, US, US, 89)
def upoh(e: Nat, s: Nat, t: Nat, N: Nat) -> Real:
    return sum(uden(s, t, M) * sk(0, e, N, M) for M in range(89)) if tri(shl(1, s), shl(1, t), e) == 1 and s <= t else 0

def uRI(e: Nat, s: Nat, t: Nat, u: Nat, v: Nat) -> Real:
    return sum(uden(s, t, N) * upoh(e, u, v, N) for N in range(89)) if u <= v else sum(uden(s, t, N) * upoh(e, v, u, N) for N in range(89))

@table(3, US, 5, 5, 5)
def uR3(e: Nat, s: Nat, t: Nat, u: Nat, v: Nat) -> Real:
    return uRI(e, s, t, u, v)

@table(144, 144, 529)
def ugt(a: Nat, b: Nat, c: Nat) -> Real:
    return gaunt(a, b, c)

def uAI(e: Nat, a: Nat, b: Nat, c: Nat, d: Nat) -> Real:
    return sum(ugt(a, b, e * e + m) * ugt(c, d, e * e + m) for m in range(2 * e + 1))

def uok(e: Nat, a: Nat, b: Nat, c: Nat, d: Nat) -> Nat:
    return sum(azsel(mq(a), mq(b), mq(e * e + m)) * azsel(mq(c), mq(d), mq(e * e + m)) for m in range(2 * e + 1))

def ueri(s: Nat, t: Nat, u: Nat, v: Nat, a: Nat, b: Nat, c: Nat, d: Nat) -> Real:
    return sum(((uAI(e, a, b, c, d) * uRI(e, s, t, u, v) if tri(lq(a), lq(b), e) == 1 else 0) if tri(lq(c), lq(d), e) == 1 else 0) for e in range(23))

@table(US, 45)
def uhw(t: Nat, N: Nat) -> Real:
    return sum(pc(1, t, M) * fpi(0, N + M + 49) for M in range(45))

def ulap(s: Nat, M: Nat) -> Real:
    return (real(M + 1) * (real(M + 1) + 1) - real(shl(1, s)) * (real(shl(1, s)) + 1)) * pc(1, s, M + 1) + (-32) * (real(M) + 1) * pc(1, s, M) + (0 if M == 0 else real(256) * pc(1, s, M - 1))

@table(US, US)
def uhr(s: Nat, t: Nat) -> Real:
    return -sum(ulap(s, N) * uhw(t, N) for N in range(45)) / 2 - 28 * sum(pc(1, s, N) * uhw(t, N) for N in range(45))

@table(9, 9, 9, 9)
def uWI(i: Nat, j: Nat, k: Nat, l: Nat) -> Real:
    return ueri(ush(i), ush(k), ush(j), ush(l), uan(i), uan(k), uan(j), uan(l))

def uHI(u: Nat, v: Nat) -> Real:
    return sum((uhr(ush(i), ush(j)) * ud11(u, v, 2 * i + x, 2 * j + x) if uan(i) == uan(j) else 0) for i in range(9) for j in range(9) for x in range(2)) + real(1) / 2 * sum((0 if uWI(i, j, k, l) == 0 else uWI(i, j, k, l) * (sum(ud22(u, v, 2 * i + x, 2 * j + y, 2 * l + y, 2 * k + x) for x in range(2) for y in range(2)))) for i in range(9) for j in range(9) for k in range(9) for l in range(9))

@table(UV)
def uHD(v: Nat) -> Real:
    return uHI(v, v)

@table(UP, UP)
def uS(P: Nat, Q: Nat) -> Real:
    return sum(((((sum(uc(upm(P), la * la + ma, lb * lb + mb) * uc(upm(Q), la * la + ma, lb * lb + mb) for ma in range(2 * la + 1) for mb in range(2 * lb + 1)) * sum(ut(upr(P), uo(la) + na, uo(lb) + nb) * ut(upr(Q), uo(la) + na, uo(lb) + nb) for na in range(un(la)) for nb in range(un(lb))) if ufl(upr(Q), la, lb) == 1 else 0) if ufl(upr(P), la, lb) == 1 else 0) if unear(la, lb) == 1 else 0) if unear(la, lb) == 1 else 0) for la in range(12) for lb in range(12))

un1 = sum(((sum(ud00(uvx(la * la + ma, na, x), uvx(la * la + ma, na, x)) for ma in range(2 * la + 1) for na in range(un(la)) for x in range(2)) if la < 4 else 0) if la < 4 else 0) for la in range(12))

un2 = sum((0 if uS(P, Q) == 0 else uS(P, Q) * (sum(ud00(uvo(P, x, y), uvo(Q, x, y)) for x in range(2) for y in range(2)))) for P in range(UP) for Q in range(UP))

ue1 = sum(((sum(uHD(uvx(la * la + ma, na, x)) for ma in range(2 * la + 1) for na in range(un(la)) for x in range(2)) if la < 4 else 0) if la < 4 else 0) for la in range(12))

ue2 = sum((0 if uS(P, Q) == 0 else uS(P, Q) * (sum(uHI(uvo(P, x, y), uvo(Q, x, y)) for x in range(2) for y in range(2)))) for P in range(UP) for Q in range(UP))

ue3 = sum((sum((uhr(uo(la) + na, ush(i)) * ud01(uvx(la * la + ma, na, x), 0, 2 * i + x) if la * la + ma == uan(i) else 0) for ma in range(2 * la + 1) for na in range(un(la)) for x in range(2)) if la < 4 else 0) for i in range(9) for la in range(12))

@table(9, 9, 9)
def uf4(j: Nat, k: Nat, l: Nat) -> Real:
    return sum((sum((0 if ud12(uvx(la * la + ma, na, x), 0, 2 * j + y, 2 * l + y, 2 * k + x) == 0 else ud12(uvx(la * la + ma, na, x), 0, 2 * j + y, 2 * l + y, 2 * k + x) * (ueri(uo(la) + na, ush(k), ush(j), ush(l), la * la + ma, uan(k), uan(j), uan(l)))) for ma in range(2 * la + 1) for na in range(un(la)) for x in range(2) for y in range(2)) if la < 4 else 0) for la in range(12))

ue4 = sum(uf4(j, k, l) for j in range(9) for k in range(9) for l in range(9))

ue5 = sum((sum(((sum((0 if uc(upm(P), la * la + ma, lb * lb + mb) == 0 else uc(upm(P), la * la + ma, lb * lb + mb) * (sum((sum(sum(ut(upr(P), uo(la) + na, uo(lb) + nb) * uhr(uo(la) + na, ush(i)) for na in range(un(la))) * sum(ud01(uvo(P, x, y), uvx(lb * lb + mb, nb, y), 2 * i + x) for x in range(2) for y in range(2)) for nb in range(un(lb))) if la * la + ma == uan(i) else 0) for i in range(9)))) for ma in range(2 * la + 1) for mb in range(2 * lb + 1)) if ufl(upr(P), la, lb) == 1 else 0) if unear(la, lb) == 1 else 0) for la in range(12)) if lb < 4 else 0) for P in range(UP) for lb in range(12))

ue6 = sum((sum(((sum((0 if uc(upm(P), la * la + ma, lb * lb + mb) == 0 else uc(upm(P), la * la + ma, lb * lb + mb) * (sum((((0 if uok(e, la * la + ma, uan(k), uan(j), uan(l)) == 0 else uAI(e, la * la + ma, uan(k), uan(j), uan(l)) * (sum(sum(ut(upr(P), uo(la) + na, uo(lb) + nb) * uR3(e, uo(la) + na, ush(k), ush(j), ush(l)) for na in range(un(la))) * sum(ud12(uvo(P, x, y), uvx(lb * lb + mb, nb, y), 2 * j + z, 2 * l + z, 2 * k + x) for x in range(2) for z in range(2) for y in range(2)) for nb in range(un(lb))))) if tri(la, lq(uan(k)), e) == 1 else 0) if tri(lq(uan(j)), lq(uan(l)), e) == 1 else 0) for j in range(9) for k in range(9) for l in range(9) for e in range(23)))) for ma in range(2 * la + 1) for mb in range(2 * lb + 1)) if ufl(upr(P), la, lb) == 1 else 0) if unear(la, lb) == 1 else 0) for la in range(12)) if lb < 4 else 0) for P in range(UP) for lb in range(12))

ue7 = sum(((sum((sum(uhr(uo(la) + na, uo(lc) + nc) * sum(ud00(uvx(la * la + ma, na, x), uvx(lc * lc + mc, nc, x)) for x in range(2)) for na in range(un(la)) for nc in range(un(lc))) if la * la + ma == lc * lc + mc else 0) for ma in range(2 * la + 1) for mc in range(2 * lc + 1)) if lc < 4 else 0) if la < 4 else 0) for la in range(12) for lc in range(12))

@table(9, 9)
def uf9(j: Nat, l: Nat) -> Real:
    return sum(((sum(sum((((0 if uok(e, la * la + ma, lc * lc + mc, uan(j), uan(l)) == 0 else uAI(e, la * la + ma, lc * lc + mc, uan(j), uan(l)) * (sum(uRI(e, uo(la) + na, uo(lc) + nc, ush(j), ush(l)) * sum(ud11(uvx(la * la + ma, na, x), uvx(lc * lc + mc, nc, x), 2 * j + y, 2 * l + y) for x in range(2) for y in range(2)) for na in range(un(la)) for nc in range(un(lc))))) if tri(la, lc, e) == 1 else 0) if tri(lq(uan(j)), lq(uan(l)), e) == 1 else 0) for e in range(23)) for ma in range(2 * la + 1) for mc in range(2 * lc + 1)) if lc < 4 else 0) if la < 4 else 0) for la in range(12) for lc in range(12))

ue9 = sum(uf9(j, l) for j in range(9) for l in range(9))

@table(9, 9)
def uf10(j: Nat, l: Nat) -> Real:
    return sum(((sum(sum((((0 if uok(e, la * la + ma, uan(l), uan(j), lc * lc + mc) == 0 else uAI(e, la * la + ma, uan(l), uan(j), lc * lc + mc) * (sum(uRI(e, uo(la) + na, ush(l), ush(j), uo(lc) + nc) * sum(ud11(uvx(la * la + ma, na, x), uvx(lc * lc + mc, nc, y), 2 * j + y, 2 * l + x) for x in range(2) for y in range(2)) for na in range(un(la)) for nc in range(un(lc))))) if tri(la, lq(uan(l)), e) == 1 else 0) if tri(lq(uan(j)), lc, e) == 1 else 0) for e in range(23)) for ma in range(2 * la + 1) for mc in range(2 * lc + 1)) if lc < 4 else 0) if la < 4 else 0) for la in range(12) for lc in range(12))

ue10 = sum(uf10(j, l) for j in range(9) for l in range(9))

@table(UP, UP)
def uD8(P: Nat, Q: Nat) -> Real:
    return sum(ud00(uvo(P, x, z), uvo(Q, x, z)) for x in range(2) for z in range(2))

def ug8(la: Nat, lc: Nat, lb: Nat) -> Real:
    @table(UR, UR, un(la), un(lc))
    def wT(r: Nat, q: Nat, na: Nat, nc: Nat) -> Real:
        return ((sum(ut(r, uo(la) + na, uo(lb) + nb) * ut(q, uo(lc) + nc, uo(lb) + nb) for nb in range(un(lb))) if ufl(q, lc, lb) == 1 else 0) if ufl(r, la, lb) == 1 else 0)
    @table(12, 12, 2 * la + 1, 2 * lc + 1)
    def wC(u: Nat, v: Nat, ma: Nat, mc: Nat) -> Real:
        return sum((0 if uc(u, la * la + ma, lb * lb + mb) == 0 else uc(u, la * la + ma, lb * lb + mb) * (uc(v, lc * lc + mc, lb * lb + mb))) for mb in range(2 * lb + 1))
    @table(un(la), un(lc))
    def wR(na: Nat, nc: Nat) -> Real:
        return uhr(uo(la) + na, uo(lc) + nc)
    @table(2 * la + 1, 2 * lc + 1)
    def wA(ma: Nat, mc: Nat) -> Real:
        return (real(1) if la * la + ma == lc * lc + mc else 0)
    @table(UR, UR)
    def wRR(r: Nat, q: Nat) -> Real:
        return ((sum(wT(r, q, na, nc) * wR(na, nc) for na in range(un(la)) for nc in range(un(lc))) if ufl(q, lc, lb) == 1 else 0) if ufl(r, la, lb) == 1 else 0)
    @table(12, 12)
    def wAA(u: Nat, v: Nat) -> Real:
        return sum((0 if wC(u, v, ma, mc) == 0 else wC(u, v, ma, mc) * (wA(ma, mc))) for ma in range(2 * la + 1) for mc in range(2 * lc + 1))
    return sum((0 if uD8(P, Q) == 0 else uD8(P, Q) * (wRR(upr(P), upr(Q)) * wAA(upm(P), upm(Q)))) for P in range(UP) for Q in range(UP))

@table(12, 12, 12)
def uf8(la: Nat, lc: Nat, lb: Nat) -> Real:
    return ((ug8(la, lc, lb) if unear(lc, lb) == 1 else 0) if unear(la, lb) == 1 else 0)

ue8 = sum(uf8(la, lc, lb) for la in range(12) for lc in range(12) for lb in range(12))

@table(9, 9, UP, UP)
def uD11(j: Nat, l: Nat, P: Nat, Q: Nat) -> Real:
    return sum(ud11(uvo(P, x, z), uvo(Q, x, z), 2 * j + y, 2 * l + y) for x in range(2) for y in range(2) for z in range(2))

def ug11(la: Nat, lc: Nat, lb: Nat) -> Real:
    @table(UR, UR, un(la), un(lc))
    def wT(r: Nat, q: Nat, na: Nat, nc: Nat) -> Real:
        return ((sum(ut(r, uo(la) + na, uo(lb) + nb) * ut(q, uo(lc) + nc, uo(lb) + nb) for nb in range(un(lb))) if ufl(q, lc, lb) == 1 else 0) if ufl(r, la, lb) == 1 else 0)
    @table(12, 12, 2 * la + 1, 2 * lc + 1)
    def wC(u: Nat, v: Nat, ma: Nat, mc: Nat) -> Real:
        return sum((0 if uc(u, la * la + ma, lb * lb + mb) == 0 else uc(u, la * la + ma, lb * lb + mb) * (uc(v, lc * lc + mc, lb * lb + mb))) for mb in range(2 * lb + 1))
    def wE(j: Nat, l: Nat, e: Nat) -> Real:
        @table(un(la), un(lc))
        def wR(na: Nat, nc: Nat) -> Real:
            return uRI(e, uo(la) + na, uo(lc) + nc, ush(j), ush(l))
        @table(2 * la + 1, 2 * lc + 1)
        def wA(ma: Nat, mc: Nat) -> Real:
            return uAI(e, la * la + ma, lc * lc + mc, uan(j), uan(l))
        @table(UR, UR)
        def wRR(r: Nat, q: Nat) -> Real:
            return ((sum(wT(r, q, na, nc) * wR(na, nc) for na in range(un(la)) for nc in range(un(lc))) if ufl(q, lc, lb) == 1 else 0) if ufl(r, la, lb) == 1 else 0)
        @table(12, 12)
        def wAA(u: Nat, v: Nat) -> Real:
            return sum((0 if wC(u, v, ma, mc) == 0 else wC(u, v, ma, mc) * (wA(ma, mc))) for ma in range(2 * la + 1) for mc in range(2 * lc + 1))
        return sum((0 if uD11(j, l, P, Q) == 0 else uD11(j, l, P, Q) * (wRR(upr(P), upr(Q)) * wAA(upm(P), upm(Q)))) for P in range(UP) for Q in range(UP))
    return sum(((wE(j, l, e) if tri(la, lc, e) == 1 else 0) if tri(lq(uan(j)), lq(uan(l)), e) == 1 else 0) for j in range(9) for l in range(9) for e in range(23))

# Left out here: 39 repetitive lines, which define uf11, uD12, ug12, uf12.

@table(9, 9, UP)
def uD13(k: Nat, l: Nat, P: Nat) -> Real:
    return sum(ud02(uvo(P, x, y), 0, 2 * l + y, 2 * k + x) for x in range(2) for y in range(2))

@table(16, 20, 9, UP)
def uD14(a: Nat, n: Nat, l: Nat, P: Nat) -> Real:
    return sum(ud01(uvo(P, x, y), uvx(a, n, x), 2 * l + y) for x in range(2) for y in range(2))

def ug13(la: Nat, lb: Nat, k: Nat, l: Nat, e: Nat) -> Real:
    @table(un(la), un(lb))
    def wR(na: Nat, nb: Nat) -> Real:
        return uRI(e, uo(la) + na, ush(k), uo(lb) + nb, ush(l))
    @table(2 * la + 1, 2 * lb + 1)
    def wA(ma: Nat, mb: Nat) -> Real:
        return uAI(e, la * la + ma, uan(k), lb * lb + mb, uan(l))
    @table(UR)
    def wRR(r: Nat) -> Real:
        return (sum(ut(r, uo(la) + na, uo(lb) + nb) * wR(na, nb) for na in range(un(la)) for nb in range(un(lb))) if ufl(r, la, lb) == 1 else 0)
    @table(12)
    def wAA(u: Nat) -> Real:
        return sum((0 if uc(u, la * la + ma, lb * lb + mb) == 0 else uc(u, la * la + ma, lb * lb + mb) * (wA(ma, mb))) for ma in range(2 * la + 1) for mb in range(2 * lb + 1))
    return sum((0 if uD13(k, l, P) == 0 else uD13(k, l, P) * (wRR(upr(P)) * wAA(upm(P)))) for P in range(UP))

@table(12, 12, 9, 9)
def uf13(la: Nat, lb: Nat, k: Nat, l: Nat) -> Real:
    return (sum(((ug13(la, lb, k, l, e) if tri(la, lq(uan(k)), e) == 1 else 0) if tri(lb, lq(uan(l)), e) == 1 else 0) for e in range(23)) if unear(la, lb) == 1 else 0)

ue13 = sum(uf13(la, lb, k, l) for la in range(12) for lb in range(12) for k in range(9) for l in range(9))

def ug14(la: Nat, lb: Nat, lc: Nat, l: Nat, e: Nat) -> Real:
    @table(un(la), un(lb), un(lc))
    def wR(na: Nat, nb: Nat, nc: Nat) -> Real:
        return uRI(e, uo(la) + na, uo(lc) + nc, uo(lb) + nb, ush(l))
    @table(2 * la + 1, 2 * lb + 1, 2 * lc + 1)
    def wA(ma: Nat, mb: Nat, mc: Nat) -> Real:
        return uAI(e, la * la + ma, lc * lc + mc, lb * lb + mb, uan(l))
    @table(UR, un(lc))
    def wRR(r: Nat, nc: Nat) -> Real:
        return (sum(ut(r, uo(la) + na, uo(lb) + nb) * wR(na, nb, nc) for na in range(un(la)) for nb in range(un(lb))) if ufl(r, la, lb) == 1 else 0)
    @table(12, 2 * lc + 1)
    def wAA(u: Nat, mc: Nat) -> Real:
        return sum((0 if uc(u, la * la + ma, lb * lb + mb) == 0 else uc(u, la * la + ma, lb * lb + mb) * (wA(ma, mb, mc))) for ma in range(2 * la + 1) for mb in range(2 * lb + 1))
    return sum((0 if uD14(lc * lc + mc, nc, l, P) == 0 else uD14(lc * lc + mc, nc, l, P) * (wRR(upr(P), nc) * wAA(upm(P), mc))) for mc in range(2 * lc + 1) for nc in range(un(lc)) for P in range(UP))

@table(12, 12, 12, 9)
def uf14(la: Nat, lb: Nat, lc: Nat, l: Nat) -> Real:
    return ((sum(((ug14(la, lb, lc, l, e) if tri(la, lc, e) == 1 else 0) if tri(lb, lq(uan(l)), e) == 1 else 0) for e in range(23)) if unear(la, lb) == 1 else 0) if lc < 4 else 0)

ue14 = sum(uf14(la, lb, lc, l) for la in range(12) for lb in range(12) for lc in range(12) for l in range(9))

def uA4(u: Nat, v: Nat, la: Nat, lb: Nat, lc: Nat, ld: Nat, e: Nat) -> Real:
    return sum((0 if uc(u, la * la + ma, lb * lb + mb) == 0 else uc(u, la * la + ma, lb * lb + mb) * (sum((0 if uc(v, lc * lc + mc, ld * ld + md) == 0 else uc(v, lc * lc + mc, ld * ld + md) * (uAI(e, la * la + ma, lc * lc + mc, lb * lb + mb, ld * ld + md))) for mc in range(2 * lc + 1) for md in range(2 * ld + 1)))) for ma in range(2 * la + 1) for mb in range(2 * lb + 1))

def ug15(la: Nat, lb: Nat, lc: Nat, ld: Nat, e: Nat) -> Real:
    @table(un(la), un(lb), un(lc), un(ld))
    def wR(na: Nat, nb: Nat, nc: Nat, nd: Nat) -> Real:
        return uRI(e, uo(la) + na, uo(lc) + nc, uo(lb) + nb, uo(ld) + nd)
    @table(UR, un(la), un(lb))
    def wT(q: Nat, na: Nat, nb: Nat) -> Real:
        return (sum(ut(q, uo(lc) + nc, uo(ld) + nd) * wR(na, nb, nc, nd) for nc in range(un(lc)) for nd in range(un(ld))) if ufl(q, lc, ld) == 1 else 0)
    @table(UR, UR)
    def wRR(r: Nat, q: Nat) -> Real:
        return (sum(ut(r, uo(la) + na, uo(lb) + nb) * wT(q, na, nb) for na in range(un(la)) for nb in range(un(lb))) if ufl(r, la, lb) == 1 else 0)
    @table(12)
    def wA(u: Nat) -> Real:
        return uA4(u, u, la, lb, lc, ld, e)
    return sum((0 if uD8(P, Q) == 0 else uD8(P, Q) * (wRR(upr(P), upr(Q)) * (wA(upm(P)) if upm(P) == upm(Q) else uA4(upm(P), upm(Q), la, lb, lc, ld, e)))) for P in range(UP) for Q in range(UP))

def uhalf(x: Nat, y: Nat) -> Real:
    return real(2) if x < y else real(0) if y < x else real(1)

def uom(la: Nat, lb: Nat, lc: Nat, ld: Nat) -> Real:
    return uhalf(la * la + lc * lc, lb * lb + ld * ld) * uhalf(la * la + lb * lb, lc * lc + ld * ld)

@table(12, 12, 12, 12)
def uf15(la: Nat, lb: Nat, lc: Nat, ld: Nat) -> Real:
    return (0 if uom(la, lb, lc, ld) == 0 else uom(la, lb, lc, ld) * ((sum(((ug15(la, lb, lc, ld, e) if tri(la, lc, e) == 1 else 0) if tri(lb, ld, e) == 1 else 0) for e in range(23)) if unear(lc, ld) == 1 else 0) if unear(la, lb) == 1 else 0))

ue15 = sum(uf15(la, lb, lc, ld) for la in range(12) for lb in range(12) for lc in range(12) for ld in range(12))

UN = ud00(0, 0) + un1 + real(1) / 2 * un2

UH = uHD(0) + ue1 + real(1) / 2 * ue2 + 2 * ue3 + 2 * ue4 - 2 * ue5 - 2 * ue6 + ue7 + ue8 + ue9 - ue10 + ue11 - ue12 + ue13 + 2 * ue14 + real(1) / 2 * ue15

assert show(UH / UN) < 0


def hpd(s: Nat, t: Nat) -> Real: ...
def kw(v: Nat, s: Nat) -> Real: ...

def qal(w: Nat) -> Real:
    return real(27) / 32 if w == 0 else 0

def qbe(w: Nat) -> Real:
    return 4 if w == 0 else real(1) / 2

def fco(w: Nat, l: Nat, n: Nat, M: Nat) -> Real:
    return praw(5 + w, l * 44 + n, M)

@table(2, 12, 44, 45)
def fq(w: Nat, l: Nat, n: Nat, M: Nat) -> Real:
    return qbe(w) * fco(w, l, n, M) - qal(w) / 2 * ((real(M + 1) * (real(M + 1) + 1) - real(l) * (real(l) + 1)) * fco(w, l, n, M + 1) + (-32) * (real(M) + 1) * fco(w, l, n, M) + (0 if M == 0 else real(256) * fco(w, l, n, M - 1)))

@table(12, 12, 45)
def stc(l: Nat, j: Nat, N: Nat) -> Real:
    return real(32) ** (l + 1) * sqrt(factorial(j) / factorial(j + 2 * l + 1)) / sqrt(4 * pi) * ((-1) ** (N - l) * choose(j + (2 * l + 1), N - l + (2 * l + 1)) / factorial(N - l) * real(32) ** (N - l)) if l <= N and N < l + (j + 1) else 0

def pup(s: Nat, M: Nat) -> Real:
    return real(0) * pc(0, s, M + 1) + real(0) * pc(0, s, M) + (0 if M == 0 else real(1) * pc(0, s, M - 1))

@table(2, 2, 12, 44, 90)
def cA(v: Nat, w: Nat, l: Nat, n: Nat, i: Nat) -> Real:
    return fq(w, l, n, i) if i < 45 else (-1 if w == v else 0) * fco(w, l, n, i - 45)

def cS(l: Nat, j: Nat, i: Nat) -> Real:
    return stc(l, j, i) if i < 45 else 0

def cP(s: Nat, i: Nat) -> Real:
    return pup(s, i) if i < 45 else 0

def cG(b: Nat, s: Nat, i: Nat) -> Real:
    return 0 if i < 45 else praw(b, s, i - 45)

@table(2, 12, 90, 90)
def cM(v: Nat, l: Nat, i: Nat, j: Nat) -> Real:
    return sum(cA(v, w, l, n, i) * cA(v, w, l, n, j) for w in range(2) for n in range(44)) - sum(real(5) / 2 * (12 - real(l) - real(n)) * (cS(l, n, i) * cS(l, n, j)) for n in range(12 - l)) + sum((2 * (cG(2, s, i) * cP(s, j)) - sum((hpd(s, t) * (cP(s, i) * cP(t, j)) if shl(0, t) == l else 0) for t in range(nsh(0))) if shl(0, s) == l else 0) for s in range(nsh(0))) + sum((kw(v, s) * (cG(3 + v, s, i) * cG(3 + v, s, j)) if shl(3 + v, s) == l else 0) for s in range(nsh(3 + v)))

assert all(shl(5 + w, l * 44 + n) == l for w in range(2) for l in range(12) for n in range(44))
assert all(psd(44, lambda i, j: (1 if i == j else real(0)) - sum(fq(w, l, i, N) * sum(fco(w, l, j, M) * fpi(0, N + M + 49 + 0) for M in range(45)) for N in range(45))) for l in range(12) for w in range(2))
assert all(psd(90, lambda i, j: cM(v, l, i, j) if (l <= i % 45 and i < 89) and (l <= j % 45 and j < 89) else (1 if i == j else real(0))) for l in range(12) for v in range(2))
assert all(((l <= i % 45 and i < 89) and (l <= j % 45 and j < 89)) or cM(v, l, i, j) == 0 for l in range(12) for v in range(2) for i in range(90) for j in range(90))


# The nine orbitals 1s, 2s, 2p, 3s, 3p: their shells and their harmonics.
def osh(i: Nat) -> Nat:
    return i if i < 2 else 2 if i < 5 else 3 if i == 5 else 4

def oan(i: Nat) -> Nat:
    return 0 if i < 2 else (i - 1) % 4

def oll(s: Nat) -> Nat:
    return 1 if s == 2 or s == 4 else 0

assert all(s < nsh(0) and shl(0, s) == oll(s) for s in range(5))

def axn(k: Nat) -> Nat:
    return (k + 1) % 3 + 1

def tkind(y: Nat) -> Nat:
    return 1 if y == 2 or y == 3 or y == 5 else 0

def tpw(y: Nat) -> Nat:
    return 2 if y == 4 else 0 if y == 5 else 1

def tco(y: Nat, k: Nat, a: Nat) -> Real:
    return 1 / sqrt(3) if y == 0 else -1 / sqrt(3) if y < 3 else (-sqrt(3) if a == axn(k) else 0) if y == 3 else 1

def ta1(y: Nat, a: Nat) -> Nat:
    return 0 if y == 3 else a

def ta2(y: Nat, k: Nat) -> Nat:
    return axn(k) if y == 0 or y == 2 else 0

def ta3(y: Nat, k: Nat) -> Nat:
    return axn(k) if y == 1 else 0

def tlj(y: Nat, s: Nat) -> Nat:
    return oll(s) + 1 if y == 1 else oll(s)

def tset(y: Nat) -> Nat:
    return 3 if y == 6 else 0

def ty1(u: Nat) -> Nat:
    return u // 4 if u < 16 else u - 12

def ty2(u: Nat) -> Nat:
    return u % 4 if u < 16 else u - 12

@table(8, 5, 45)
def tout(y: Nat, s: Nat, M: Nat) -> Real:
    return (real(0) * pc(0, s, M + 1) + real(0) * pc(0, s, M) + (0 if M == 0 else real(1) * pc(0, s, M - 1))) if y == 0 else ((real(M + 1) - real(oll(s))) * pc(0, s, M + 1) + (-16) * pc(0, s, M) + (0 if M == 0 else real(0) * pc(0, s, M - 1))) if y == 2 else (real(oll(s)) * pc(0, s, M + 1) + real(0) * pc(0, s, M) + (0 if M == 0 else real(0) * pc(0, s, M - 1))) if y == 3 else ((real(M + 1) * (real(M + 1) + 1) - real(oll(s)) * (real(oll(s)) + 1)) * pc(0, s, M + 1) + (-32) * (real(M) + 1) * pc(0, s, M) + (0 if M == 0 else real(256) * pc(0, s, M - 1))) if y == 5 else pc(0, s, M)

def tin(y: Nat, s: Nat, M: Nat) -> Real:
    return pup(s, M) if y == 1 else pc(0, s, M)

def tchi(y: Nat, s: Nat, M: Nat) -> Real:
    return pc(0, s, M) + praw(2, s, M) if y == 4 else praw(3, s, M) if y == 6 else pc(0, s, M)

assert all(shl(2, s) == shl(0, s) for s in range(nsh(0)))

NP = nsh(0)
NW = nsh(0) + (nsh(3) - nsh(0))
NK = nsh(3) + (nsh(4) - nsh(3))

@table(8, NW, 5, 89)
def tden(y: Nat, s: Nat, sj: Nat, N: Nat) -> Real:
    return sum((tin(y, sj, i) * tchi(y, s, N - i) if i <= N and N < i + 45 else 0) for i in range(45))

@table(8, NW, 5, 3, 2, 118)
def tV(y: Nat, s: Nat, sj: Nat, d: Nat, e: Nat, k: Nat) -> Real:
    return sum(tden(y, s, sj, N) * vco(tkind(y), shl(tset(y), s) + tlj(y, sj) - 2 * d, N, e, k) for N in range(89))

@table(8, NW, 5, 5, 3, 2, 161)
def tF(y: Nat, s: Nat, si: Nat, sj: Nat, d: Nat, e: Nat, k: Nat) -> Real:
    return sum((tout(y, si, i) * tV(y, s, sj, d, e, k + 1 - i) if i <= k + 1 and k + 1 < i + 118 else 0) for i in range(45)) if s < nsh(tset(y)) and d <= tlj(y, sj) and 2 * d <= shl(tset(y), s) + tlj(y, sj) else 0

@table(7, NW, 5, 5, 3, 2, 161)
def tH(y: Nat, s: Nat, si: Nat, sj: Nat, d: Nat, e: Nat, k: Nat) -> Real:
    return sum(tF(y, s, si, sj, d, e2, k2) * fpi(e + e2, k + k2 + 1 + tpw(y)) for e2 in range(2) for k2 in range(161)) if s < nsh(tset(y)) and d <= tlj(y, sj) else 0

@table(19, NW, 5, 5, 3, 5, 5, 3)
def tR(u: Nat, s: Nat, si: Nat, sj: Nat, d: Nat, si2: Nat, sj2: Nat, d2: Nat) -> Real:
    return sum(tF(ty1(u), s, si, sj, d, e, k) * tH(ty2(u), s, si2, sj2, d2, e, k) for e in range(2) for k in range(161)) if s < nsh(tset(ty1(u))) and d <= tlj(ty1(u), sj) else 0

@table(5, 3, 12, 23, 4, 4, 3, 256)
def tA(y: Nat, k: Nat, l: Nat, m: Nat, ai: Nat, aj: Nat, d: Nat, c: Nat) -> Real:
    lam = l + (lq(ta3(y, k)) + lq(aj)) - 2 * d
    return tco(y, k, ai) * sum(mul2(ta3(y, k), aj, l * l + m, lam * lam + n) * mul2(ta1(y, ai), ta2(y, k), lam * lam + n, c) for n in range(2 * lam + 1))

def tAA(u: Nat, k: Nat, l: Nat, ai: Nat, aj: Nat, d: Nat, ai2: Nat, aj2: Nat, d2: Nat) -> Real:
    y1 = ty1(u)
    y2 = ty2(u)
    return sum(tA(y1, k, l, m, ai, aj, d, c) * tA(y2, k, l, m, ai2, aj2, d2, c) for m in range(2 * l + 1) for c in range(256))

def tAok(u: Nat, k: Nat, l: Nat, ai: Nat, aj: Nat, d: Nat, ai2: Nat, aj2: Nat, d2: Nat) -> Nat:
    return 1 if ((u == 16 and k == 0) or (u < 16 and l <= shl(0, nsh(0) - 1))) and d <= lq(aj) + lq(ta3(ty1(u), k)) and d2 <= lq(aj2) + lq(ta3(ty2(u), k)) else 0

@table(17, 3, 12, 4, 4, 3, 4, 4, 3)
def tAT(u: Nat, k: Nat, l: Nat, ai: Nat, aj: Nat, d: Nat, ai2: Nat, aj2: Nat, d2: Nat) -> Real:
    return tAA(u, k, l, ai, aj, d, ai2, aj2, d2) if tAok(u, k, l, ai, aj, d, ai2, aj2, d2) == 1 else 0

def tAM(u: Nat, k: Nat, l: Nat, ai: Nat, aj: Nat, d: Nat, ai2: Nat, aj2: Nat, d2: Nat) -> Real:
    return tAT(u, k, l, ai, aj, d, ai2, aj2, d2) if tAok(u, k, l, ai, aj, d, ai2, aj2, d2) == 1 else tAA(u, k, l, ai, aj, d, ai2, aj2, d2)

def tn1(u: Nat, k: Nat, s: Nat, i: Nat, j: Nat, i2: Nat, j2: Nat) -> Real:
    return sum((0 if tR(u, s, osh(i), osh(j), d, osh(i2), osh(j2), d2) == 0 else tR(u, s, osh(i), osh(j), d, osh(i2), osh(j2), d2) * tAM(u if u < 16 else 16, k, shl(tset(ty1(u)), s), oan(i), oan(j), d, oan(i2), oan(j2), d2)) for d in range(3) for d2 in range(3))

@table(2, NP, 5, 5, 3, 45)
def tHP(v: Nat, s: Nat, si: Nat, sj: Nat, d: Nat, N: Nat) -> Real:
    return sum(tF(7 - 3 * v, s, si, sj, d, e, k) * fpi(e, k + N + 26) for e in range(2) for k in range(161))

@table(2, NP, 5, 5, NK, 3)
def tPR(v: Nat, s: Nat, si: Nat, sj: Nat, c: Nat, d: Nat) -> Real:
    return sum(praw(3 + v, c, N) * tHP(v, s, si, sj, d, N) for N in range(45))

@table(12, 12, 4, 4, 4, 4, 3, 3)
def tAB(l: Nat, lc: Nat, ai: Nat, aj: Nat, ai2: Nat, aj2: Nat, d: Nat, d2: Nat) -> Real:
    return sum(tA(4, 0, l, m, ai, aj, d, lc * lc + n) * tA(4, 0, l, m, ai2, aj2, d2, lc * lc + n) for m in range(2 * l + 1) for n in range(2 * lc + 1))

@table(12, 12, 4, 4)
def tAN(l: Nat, lc: Nat, ai: Nat, aj: Nat) -> Real:
    return sum(tA(4, 0, l, m, ai, aj, d, lc * lc + n) ** 2 for d in range(3) for m in range(2 * l + 1) for n in range(2 * lc + 1))

@table(2, NP, 9, 9, 9, 9)
def tn2(v: Nat, s: Nat, i: Nat, j: Nat, i2: Nat, j2: Nat) -> Real:
    return sum((0 if tAN(shl(0, s), shl(3 + v, c), oan(i), oan(j)) == 0 else kw(v, c) * sum(tPR(v, s, osh(i), osh(j), c, d) * sum(tPR(v, s, osh(i2), osh(j2), c, d2) * tAB(shl(0, s), shl(3 + v, c), oan(i), oan(j), oan(i2), oan(j2), d, d2) for d2 in range(3)) for d in range(3))) for c in range(nsh(3 + v)))

@table(4, 8, 8, 5, 5)
def tmo(w: Nat, y: Nat, y2: Nat, s: Nat, t: Nat) -> Real:
    return sum(tout(y, s, N) * sum(tout(y2, t, M) * fpi(0, N + M + 49 + w) for M in range(45)) for N in range(45))

@table(4, 4, 8, 8, 3, 9, 9)
def toe(w: Nat, a: Nat, y: Nat, y2: Nat, k: Nat, i: Nat, j: Nat) -> Real:
    return tco(y, k, oan(i)) * tco(y2, k, oan(j)) * (tmo(w, y, y2, osh(i), osh(j)) * sum(mul2(ta1(y, oan(i)), ta2(y, k), a, c) * mul2(ta1(y2, oan(j)), ta2(y2, k), 0, c) for c in range(256)))

def tbs(w: Nat, a: Nat, w2: Nat, a2: Nat, y: Nat, y2: Nat, k: Nat, i: Nat, j: Nat, i2: Nat, j2: Nat) -> Real:
    return toe(w, a, y, y2, k, i, i2) * toe(w2, a2, 7, 7, 0, j, j2)

def td2(w: Nat, y: Nat, y2: Nat, k: Nat, i: Nat, j: Nat, i2: Nat, j2: Nat) -> Real:
    return tbs(w + 2, 0, 1, 0, y, y2, k, i, j, i2, j2) + tbs(w, 0, 3, 0, y, y2, k, i, j, i2, j2) + (-2) / real(3) * sum(tbs(w + 1, axn(m), 2, axn(m), y, y2, k, i, j, i2, j2) for m in range(3))

def ttot(i: Nat, j: Nat, i2: Nat, j2: Nat) -> Real:
    return real(16) / 27 * (tbs(1, 0, 1, 0, 7, 7, 0, i, j, i2, j2) + sum(2 / sqrt(3) * tbs(2, axn(k), 1, 0, 7, 2 + y, k, i, j, i2, j2) + (-2) / sqrt(3) * tbs(1, 0, 2, axn(k), 7, 2 + y, k, i, j, i2, j2) + sum(td2(1, 2 + y, 2 + y2, k, i, j, i2, j2) for y2 in range(2)) for k in range(3) for y in range(2))) + real(1) / 16 * td2(0, 5, 5, 0, i, j, i2, j2)

@table(9, 9, 9, 9)
def tQ(i: Nat, j: Nat, i2: Nat, j2: Nat) -> Real:
    return ttot(i, j, i2, j2) + sum(kw(0, c) * tn1(18, 0, c, j, i, j2, i2) for c in range(nsh(3))) - sum(real(16) / 27 * sum(tn1(4 * y + y2, k, s, i, j, i2, j2) for k in range(3) for y in range(4) for y2 in range(4)) + real(1) / 16 * tn1(17, 0, s, i, j, i2, j2) + tn2(0, s, i, j, i2, j2) for s in range(nsh(0)))

def tP(s: Nat, i: Nat, j: Nat, i2: Nat, j2: Nat) -> Real:
    return 2 * tn1(16, 0, s, i, j, i2, j2) + tn2(1, s, i, j, i2, j2)

def par(i: Nat) -> Real: ...
def tnu(s: Nat) -> Real: ...

def tS(i: Nat, j: Nat, i2: Nat, j2: Nat) -> Real:
    return sum((1 + 10 * par(0) / (par(0) + tnu(s))) * tP(s, i, j, i2, j2) for s in range(nsh(0))) + (1 + 10 * par(0) / (par(0) + 1)) * tQ(i, j, i2, j2)

def tL(i: Nat, j: Nat, i2: Nat, j2: Nat) -> Real:
    return sum(1 / (par(0) + tnu(s)) * tP(s, i, j, i2, j2) for s in range(nsh(0))) + 1 / (par(0) + 1) * tQ(i, j, i2, j2)

assert 0 < par(0) and 0 <= par(1) and all(0 <= tnu(s) for s in range(nsh(0)))
assert psd(81, lambda i, j: (par(1) if i == j else 0) - tL(i // 9, i % 9, j // 9, j % 9))

def cfg(i: Nat) -> Nat: ...
def npr(J: Nat) -> Nat: ...
def pra(J: Nat, k: Nat) -> Nat: ...
def prb(J: Nat, k: Nat) -> Nat: ...
def pix(L: Nat, s: Nat, t: Nat) -> Nat: ...

LN = cfg(0)
NL = 2 * LN
NM = cfg(1)
EPS = 1 / real(2) ** 350
BIG = real(2) ** 460

def tr3(a: Nat, b: Nat, c: Nat) -> Nat:
    return 1 if c <= a + b and a <= b + c and b <= a + c else 0

def ok4(L: Nat, a: Nat, b: Nat, c: Nat, d: Nat) -> Nat:
    return 1 if tr3(shl(0, a), shl(0, b), L) == 1 and tr3(shl(0, c), shl(0, d), L) == 1 and (shl(0, c) + shl(0, d)) % 2 == (shl(0, a) + shl(0, b)) % 2 else 0

def jix(L: Nat, a: Nat, b: Nat) -> Nat:
    return 2 * L + (shl(0, a) + shl(0, b)) % 2

def near(x: Real, y: Real) -> Nat:
    return 1 if abs(x) <= 32 and abs(x - y) <= EPS else 0

@table(100)
def fac(n: Nat) -> Real:
    return factorial(n)

def dl3(a: Nat, b: Nat, c: Nat) -> Real:
    return sqrt(fac(a + b - c) * fac(a + c - b) * fac(b + c - a) / fac(a + b + c + 1))

# Clebsch-Gordan coefficient, with p = l + m. Nothing is proved about it: what is used is checked below.
def cgc(a: Nat, p: Nat, b: Nat, q: Nat, c: Nat, r: Nat) -> Real:
    return dl3(a, b, c) * sqrt((2 * c + 1) * fac(p) * fac(2 * a - p) * fac(q) * fac(2 * b - q) * fac(r) * fac(2 * c - r)) * sum(((-1) ** k / (fac(k) * fac(a + b - c - k) * fac(2 * a - p - k) * fac(q - k) * fac(c + p + k - a - b) * fac(c + b + k - a - q)) if p + k <= 2 * a and k <= q and a + b <= c + p + k and a + q <= c + b + k else 0) for k in range(a + b - c + 1)) if p + q + c == r + a + b else 0

def ure(m: Nat, s: Nat) -> Real:
    return (1 if s == 0 else real(0)) if m == 0 else ((-1) ** ((m + 1) // 2) if s == 0 else (-1) ** issin(m)) / sqrt(2)

def upo(l: Nat, m: Nat, s: Nat) -> Nat:
    return l + (m + 1) // 2 if s == 0 else l - (m + 1) // 2

def cgr(a: Nat, b: Nat, L: Nat, M: Nat) -> Real:
    return (-1 if (issin(mq(a)) + issin(mq(b)) + 1 - issin(M)) % 3 == 0 else real(1)) * sum(ure(mq(a), x) * ure(mq(b), y) * ure(M, z) * cgc(lq(a), upo(lq(a), mq(a), x), lq(b), upo(lq(b), mq(b), y), L, upo(L, M, z)) for x in range(2) for y in range(2) for z in range(2)) if M < 2 * L + 1 else 0

@table(LN * LN, LN * LN, 2)
def msl(a: Nat, b: Nat, x: Nat) -> Nat:
    mu = muq(a) + muq(b) if x == 0 else (muq(a) - muq(b)) + (muq(b) - muq(a))
    return 1000 + a * 200 + b if x == 1 and muq(a) * muq(b) == 0 else 2 * mu + (issin(mq(a)) + issin(mq(b)) + lq(a) + lq(b)) % 2

def mof(x: Nat, L: Nat) -> Nat:
    return x // 2 * 2 - 1 if (x + L) % 2 == 0 else 1000 if x < 2 else x // 2 * 2

@table(LN * LN, LN * LN, NL, 2)
def msm(a: Nat, b: Nat, L: Nat, x: Nat) -> Nat:
    return mof(msl(a, b, x), L)

@table(LN * LN, LN * LN, NL, 2)
def cgs(a: Nat, b: Nat, L: Nat, x: Nat) -> Real:
    return cgr(a, b, L, msm(a, b, L, x)) if tr3(lq(a), lq(b), L) == 1 else 0

@table(LN * LN, LN * LN, NL, 2 * NL)
def cgm(a: Nat, b: Nat, L: Nat, M: Nat) -> Real:
    return sum((cgs(a, b, L, x) if msm(a, b, L, x) == M else 0) for x in range(2))

def ccf(L: Nat, a: Nat, b: Nat, c: Nat, d: Nat) -> Real:
    return sum((cgs(a, b, L, x) * cgm(c, d, L, msm(a, b, L, x)) if msm(a, b, L, x) < 2 * L + 1 else 0) for x in range(2))

def sg3(a: Nat, b: Nat, L: Nat) -> Real:
    return 1 if (a + b + L) % 2 == 0 else -1

def sixj(a: Nat, b: Nat, c: Nat, d: Nat, e: Nat, f: Nat) -> Real:
    return dl3(a, b, c) * dl3(a, e, f) * dl3(d, b, f) * dl3(d, e, c) * sum(((-1) ** t * fac(t + 1) / (fac(t - a - b - c) * fac(t - a - e - f) * fac(t - d - b - f) * fac(t - d - e - c) * fac(a + b + d + e - t) * fac(b + c + e + f - t) * fac(a + c + d + f - t)) if a + b + c <= t and a + e + f <= t and d + b + f <= t and d + e + c <= t and t <= b + c + e + f and t <= a + c + d + f else 0) for t in range(a + b + d + e + 1)) if tr3(a, b, c) * tr3(a, e, f) * tr3(d, b, f) * tr3(d, e, c) == 1 else 0

@table(LN, LN, LN, LN, NL, NL)
def rcp(a: Nat, b: Nat, c: Nat, d: Nat, K: Nat, L: Nat) -> Real:
    return (-1) ** (K + L) * (2 * K + 1) * sixj(a, c, K, d, b, L)

@table(LN, LN, NL)
def gre(a: Nat, b: Nat, L: Nat) -> Real:
    return sqrt((2 * a + 1) * (2 * b + 1) / (2 * L + 1)) * cgc(a, a, b, b, L, L) if tri(a, b, L) == 1 else 0

def rchk(a: Nat, b: Nat, c: Nat, d: Nat) -> Nat:
    @table(NL)
    def cct(L: Nat) -> Real:
        return ccf(L, a, b, c, d)
    return 1 if all((ccf(K, a, c, b, d) == 0 and cct(K) == 0) for K in range(NL)) else 0

def share(a: Nat, b: Nat, c: Nat, d: Nat) -> Nat:
    return sum((1 if msl(a, b, x) == msl(c, d, y) else 0) for x in range(2) for y in range(2))

def rchk2(a: Nat, b: Nat, c: Nat, d: Nat) -> Nat:
    @table(NL)
    def cct(L: Nat) -> Real:
        return ccf(L, a, b, c, d)
    return 1 if all(near(ccf(K, a, c, b, d), sum(rcp(lq(a), lq(b), lq(c), lq(d), K, L) * cct(L) for L in range(NL))) == 1 for K in range(NL)) else 0

assert LN <= 12 and nsh(0) <= 128 and sum(2 * shl(0, s) + 1 for s in range(nsh(0))) <= 1024 and all(shl(0, s) < LN for s in range(nsh(0)))
assert all(tr3(shl(0, a), shl(0, b), L) != 1 or (pix(L, a, b) < npr(jix(L, a, b)) and pra(jix(L, a, b), pix(L, a, b)) == a and prb(jix(L, a, b), pix(L, a, b)) == b) for L in range(NL) for a in range(nsh(0)) for b in range(nsh(0)))
assert all(pra(J, k) < nsh(0) and prb(J, k) < nsh(0) and tr3(shl(0, pra(J, k)), shl(0, prb(J, k)), J // 2) == 1 and (shl(0, pra(J, k)) + shl(0, prb(J, k))) % 2 == J % 2 and pix(J // 2, pra(J, k), prb(J, k)) == k for J in range(2 * NL) for k in range(npr(J)))
assert all(abs(cgm(a, b, L, M)) <= 2 and near(cgm(b, a, L, M), sg3(lq(a), lq(b), L) * cgm(a, b, L, M)) == 1 and near(gaunt(a, b, L * L + M), gre(lq(a), lq(b), L) * cgm(a, b, L, M)) == 1 for a in range(LN * LN) for b in range(LN * LN) for L in range(NL) for M in range(2 * L + 1))
assert all(abs(gre(a, b, L)) <= 32 and all(abs(rcp(a, b, c, d, K, L)) <= 32 for c in range(LN) for d in range(LN) for K in range(NL)) for a in range(LN) for b in range(LN) for L in range(NL))
assert all(near(sum(cgm(a * a + m, b * b + n, L, M) * cgm(a * a + m, b * b + n, K, N) for m in range(2 * a + 1) for n in range(2 * b + 1)), 1 if L == K and M == N and tr3(a, b, L) == 1 else real(0)) == 1 for L in range(NL) for K in range(NL) for a in range(LN) for b in range(LN) for M in range(2 * L + 1) for N in range(2 * K + 1))
assert all((lq(a) + lq(b) + lq(c) + lq(d)) % 2 == 1 or (share(a, b, c, d) == 0 and rchk(a, b, c, d) == 1) or rchk2(a, b, c, d) == 1 for a in range(LN * LN) for b in range(LN * LN) for c in range(LN * LN) for d in range(LN * LN))
assert all(lq(a) != lq(c) or lq(b) != lq(d) or near(1 if a == c and b == d else real(0), sum(ccf(L, a, b, c, d) for L in range(NL))) == 1 for a in range(LN * LN) for b in range(LN * LN) for c in range(LN * LN) for d in range(LN * LN))
assert all(near(sum(ccf(L, a, b * b + m, c, b * b + m) for m in range(2 * b + 1)), (2 * real(L) + 1) / (2 * real(lq(a)) + 1) if a == c and tr3(lq(a), b, L) == 1 else real(0)) == 1 for a in range(LN * LN) for c in range(LN * LN) for b in range(LN) for L in range(NL))


NC = cfg(2)
def boff(J: Nat) -> Nat: ...
def xoff(J: Nat) -> Nat: ...
def bzd(k: Nat) -> Real: ...
def xsd(w: Nat, k: Nat) -> Real: ...
def abd(w: Nat, v: Nat, s: Nat, t: Nat) -> Real: ...
def lad(s: Nat, t: Nat) -> Real: ...
def tsd(L: Nat, a: Nat, b: Nat, c: Nat, d: Nat) -> Real: ...

def bzt(J: Nat, i: Nat, j: Nat) -> Real:
    return 0 if pra(J, i) < 5 and prb(J, i) < 5 else bzd(boff(J) + (i * (i + 1) // 2 + j if j <= i else j * (j + 1) // 2 + i))

def xst(w: Nat, J: Nat, i: Nat, j: Nat) -> Real:
    return xsd(w, xoff(J) + i * npr(J) + j)

def tsf(L: Nat, a: Nat, b: Nat, c: Nat, d: Nat) -> Real:
    return tsd(L, a, b, c, d) if (a < 5 and b < 5) and (c < 5 and d < 5) else 0

@table(nsh(0), nsh(0), 89)
def chSr(s: Nat, t: Nat, N: Nat) -> Real:
    return sum((pc(0, s, i) * pc(0, t, N - i) if i <= N and N < i + 45 else 0) for i in range(45))

@table(NL, nsh(0), nsh(0), 89)
def chSp(L: Nat, s: Nat, t: Nat, N: Nat) -> Real:
    return sum(chSr(s, t, M) * sk(1, L, N, M) for M in range(89))

def chS(L: Nat, a: Nat, b: Nat, c: Nat, d: Nat) -> Real:
    return sum(chSr(a, b, N) * chSp(L, c, d, N) for N in range(89)) if (a < nsh(0) and c < nsh(0)) and (b < nsh(0) and d < nsh(0)) else 0

@table(5, nsh(0), 89)
def chEr(s: Nat, t: Nat, N: Nat) -> Real:
    return sum((pc(0, s, i) * praw(2, t, N - i) if i <= N and N < i + 45 else 0) for i in range(45))

@table(NL, 5, nsh(0), 89)
def chEp(L: Nat, s: Nat, t: Nat, N: Nat) -> Real:
    return sum(chEr(s, t, M) * sk(0, L, N, M) for M in range(89))

def chE(L: Nat, a: Nat, b: Nat, c: Nat, d: Nat) -> Real:
    return sum(chEr(a, b, N) * chEp(L, c, d, N) for N in range(89)) if (a < 5 and c < 5) and (b < nsh(0) and d < nsh(0)) else 0

@table(5, 5, 89)
def chOr(s: Nat, t: Nat, N: Nat) -> Real:
    return sum((pc(0, s, i) * pc(0, t, N - i) if i <= N and N < i + 45 else 0) for i in range(45))

@table(NL, 5, 5, 89)
def chOp(L: Nat, s: Nat, t: Nat, N: Nat) -> Real:
    return sum(chOr(s, t, M) * sk(0, L, N, M) for M in range(89))

def chO(L: Nat, a: Nat, b: Nat, c: Nat, d: Nat) -> Real:
    return sum(chOr(a, b, N) * chOp(L, c, d, N) for N in range(89)) if (a < 5 and c < 5) and (b < 5 and d < 5) else 0

def lbCf(L: Nat, a: Nat, b: Nat, c: Nat, d: Nat) -> Real:
    return (gre(shl(0, a), shl(0, b), L) * gre(shl(0, c), shl(0, d), L) * chS(L, a, b, c, d))

@table(2 * NL, NM, NM)
def lbC(J: Nat, i: Nat, j: Nat) -> Real:
    return lbCf(J // 2, pra(J, i), prb(J, i), pra(J, j), prb(J, j)) + BIG - BIG if i < npr(J) and j < npr(J) else 0

def lbSf(L: Nat, a: Nat, b: Nat, c: Nat, d: Nat) -> Real:
    return sum(rcp(shl(0, a), shl(0, b), shl(0, c), shl(0, d), K, L) * (lbC(jix(K, a, c), pix(K, a, c), pix(K, b, d)) if ok4(K, a, c, b, d) == 1 else real(0)) for K in range(NL))

@table(2 * NL, NM, NM)
def lbS(J: Nat, i: Nat, j: Nat) -> Real:
    return lbSf(J // 2, pra(J, i), prb(J, i), pra(J, j), prb(J, j)) + BIG - BIG if i < npr(J) and j < npr(J) else 0

def lbBf(L: Nat, a: Nat, b: Nat, c: Nat, d: Nat) -> Real:
    return bzt(jix(L, a, b), pix(L, a, b), pix(L, c, d))

@table(2 * NL, NM, NM)
def lbB(J: Nat, i: Nat, j: Nat) -> Real:
    return lbBf(J // 2, pra(J, i), prb(J, i), pra(J, j), prb(J, j)) + BIG - BIG if i < npr(J) and j < npr(J) else 0

def lbUp(J: Nat, i: Nat, j: Nat) -> Real:
    return sum((0 if lbB(J, i, k) == 0 else lbB(J, i, k) * lbS(J, j, k)) for k in range(npr(J)))

def lbUf(L: Nat, a: Nat, b: Nat, c: Nat, d: Nat) -> Real:
    return lbUp(jix(L, a, b), pix(L, a, b), pix(L, c, d))

@table(2 * NL, NM, NM)
def lbU(J: Nat, i: Nat, j: Nat) -> Real:
    return lbUf(J // 2, pra(J, i), prb(J, i), pra(J, j), prb(J, j)) + BIG - BIG if i < npr(J) and j < npr(J) else 0

def lbQ(J: Nat, i: Nat, j: Nat) -> Real:
    return sum((0 if lbB(J, i, k) == 0 else lbB(J, i, k) * lbU(J, j, k)) for k in range(npr(J)))

def lbE(L: Nat, a: Nat, b: Nat, c: Nat, d: Nat) -> Real:
    return ((gre(shl(0, a), shl(0, b), L) * gre(shl(0, c), shl(0, d), L) * chE(L, a, b, c, d)) + ((real(-1) / 2) * (gre(shl(0, a), shl(0, b), L) * gre(shl(0, c), shl(0, d), L) * chO(L, a, b, c, d))))

def lbW(L: Nat, a: Nat, b: Nat, c: Nat, d: Nat) -> Real:
    return ((sum(rcp(shl(0, a), shl(0, b), shl(0, c), shl(0, d), K, L) * (lbE(K, a, c, b, d) if ok4(K, a, c, b, d) == 1 else real(0)) for K in range(NL)) + ((real(-1) / 4) * tsf(L, a, b, c, d))) + ((0 if c < 5 and d < 5 else real(1)) * lbB(jix(L, a, b), pix(L, a, b), pix(L, c, d)) + ((real(-1) / 2) * lbQ(jix(L, a, b), pix(L, a, b), pix(L, c, d)))))

def lbXf(w: Nat, L: Nat, a: Nat, b: Nat, c: Nat, d: Nat) -> Real:
    return xst(w, jix(L, c, d), pix(L, c, d), pix(L, a, b))

@table(NC, 2 * NL, NM, NM)
def lbX(w: Nat, J: Nat, i: Nat, j: Nat) -> Real:
    return lbXf(w, J // 2, pra(J, i), prb(J, i), pra(J, j), prb(J, j)) + BIG - BIG if i < npr(J) and j < npr(J) else 0

def lbVf(w: Nat, L: Nat, a: Nat, b: Nat, c: Nat, d: Nat) -> Real:
    return sum(rcp(shl(0, c), shl(0, d), shl(0, a), shl(0, b), K, L) * ((sg3(shl(0, d), shl(0, b), K) * xst(w, jix(K, c, a), pix(K, c, a), pix(K, b, d))) if ok4(K, c, a, d, b) == 1 else real(0)) for K in range(NL))

@table(NC, 2 * NL, NM, NM)
def lbV(w: Nat, J: Nat, i: Nat, j: Nat) -> Real:
    return lbVf(w, J // 2, pra(J, i), prb(J, i), pra(J, j), prb(J, j)) + BIG - BIG if i < npr(J) and j < npr(J) else 0

def lbZf(w: Nat, L: Nat, a: Nat, b: Nat, c: Nat, d: Nat) -> Real:
    return ((2 * sum(rcp(shl(0, c), shl(0, d), shl(0, a), shl(0, b), K, L) * (xst(w, jix(K, c, a), pix(K, c, a), pix(K, d, b)) if ok4(K, c, a, d, b) == 1 else real(0)) for K in range(NL))) + ((-1) * lbV(w, jix(L, a, b), pix(L, a, b), pix(L, c, d))))

@table(NC, 2 * NL, NM, NM)
def lbZ(w: Nat, J: Nat, i: Nat, j: Nat) -> Real:
    return lbZf(w, J // 2, pra(J, i), prb(J, i), pra(J, j), prb(J, j)) + BIG - BIG if i < npr(J) and j < npr(J) else 0

@table(NC, 2 * NL, NM, NM)
def lbXXt(w: Nat, J: Nat, i: Nat, j: Nat) -> Real:
    return sum(lbX(w, J, i, k) * lbX(w, J, j, k) for k in range(npr(J))) if j <= i and i < npr(J) else 0

def lbXX(w: Nat, J: Nat, i: Nat, j: Nat) -> Real:
    return (lbXXt(w, J, i, j) if j <= i else lbXXt(w, J, j, i)) if i < npr(J) and j < npr(J) else sum(lbX(w, J, i, k) * lbX(w, J, j, k) for k in range(npr(J)))

@table(NC, 2 * NL, NM, NM)
def lbVVt(w: Nat, J: Nat, i: Nat, j: Nat) -> Real:
    return sum(lbV(w, J, i, k) * lbV(w, J, j, k) for k in range(npr(J))) if j <= i and i < npr(J) else 0

def lbVV(w: Nat, J: Nat, i: Nat, j: Nat) -> Real:
    return (lbVVt(w, J, i, j) if j <= i else lbVVt(w, J, j, i)) if i < npr(J) and j < npr(J) else sum(lbV(w, J, i, k) * lbV(w, J, j, k) for k in range(npr(J)))

@table(NC, 2 * NL, NM, NM)
def lbZZt(w: Nat, J: Nat, i: Nat, j: Nat) -> Real:
    return sum(lbZ(w, J, i, k) * lbZ(w, J, j, k) for k in range(npr(J))) if j <= i and i < npr(J) else 0

def lbZZ(w: Nat, J: Nat, i: Nat, j: Nat) -> Real:
    return (lbZZt(w, J, i, j) if j <= i else lbZZt(w, J, j, i)) if i < npr(J) and j < npr(J) else sum(lbZ(w, J, i, k) * lbZ(w, J, j, k) for k in range(npr(J)))

def lbG2f(w: Nat, L: Nat, a: Nat, b: Nat, c: Nat, d: Nat) -> Real:
    return lbVV(w, jix(L, a, b), pix(L, a, b), pix(L, c, d))

@table(NC, 2 * NL, NM, NM)
def lbG2(w: Nat, J: Nat, i: Nat, j: Nat) -> Real:
    return lbG2f(w, J // 2, pra(J, i), prb(J, i), pra(J, j), prb(J, j)) + BIG - BIG if i < npr(J) and j < npr(J) else 0

def lbG1f(w: Nat, L: Nat, a: Nat, b: Nat, c: Nat, d: Nat) -> Real:
    return (((real(1) / 2) * lbZZ(w, jix(L, a, b), pix(L, a, b), pix(L, c, d))) + ((real(-1) / 2) * lbG2(w, jix(L, a, b), pix(L, a, b), pix(L, c, d))))

@table(NC, 2 * NL, NM, NM)
def lbG1(w: Nat, J: Nat, i: Nat, j: Nat) -> Real:
    return lbG1f(w, J // 2, pra(J, i), prb(J, i), pra(J, j), prb(J, j)) + BIG - BIG if i < npr(J) and j < npr(J) else 0

def lbMA(w: Nat, L: Nat, a: Nat, b: Nat, c: Nat, d: Nat) -> Real:
    return sum((abd(w, 0, e, a) * xst(w, jix(L, e, b), pix(L, e, b), pix(L, c, d)) if shl(0, e) == shl(0, a) else 0) for e in range(nsh(0)))

def lbMB(w: Nat, L: Nat, a: Nat, b: Nat, c: Nat, d: Nat) -> Real:
    return sum((abd(w, 1, e, a) * xst(w, jix(L, e, b), pix(L, e, b), pix(L, c, d)) if shl(0, e) == shl(0, a) else 0) for e in range(nsh(0)))

def lb2(w: Nat, L: Nat, a: Nat, b: Nat, c: Nat, d: Nat) -> Real:
    return ((lbXX(w, jix(L, a, b), pix(L, a, b), pix(L, c, d)) + ((2 * lbMA(w, L, a, b, c, d)) + ((-2) * lbMB(w, L, a, b, c, d)))) + (sum(rcp(shl(0, a), shl(0, b), shl(0, c), shl(0, d), K, L) * ((sg3(shl(0, b), shl(0, d), K) * lbG1(w, jix(K, a, c), pix(K, a, c), pix(K, d, b))) if ok4(K, a, c, b, d) == 1 else real(0)) for K in range(NL)) + ((-1) * (sg3(shl(0, c), shl(0, d), L) * sum(rcp(shl(0, a), shl(0, b), shl(0, d), shl(0, c), K, L) * ((sg3(shl(0, b), shl(0, c), K) * lbG2(w, jix(K, a, d), pix(K, a, d), pix(K, c, b))) if ok4(K, a, d, b, c) == 1 else real(0)) for K in range(NL))))))

def lbN(w: Nat, L: Nat, a: Nat, b: Nat, c: Nat, d: Nat) -> Real:
    return (((4 * (sg3(shl(0, c), shl(0, d), L) * (sg3(shl(0, a), shl(0, b), L) * lbMB(w, L, b, a, d, c)))) + ((-2) * (sg3(shl(0, a), shl(0, b), L) * lbMB(w, L, b, a, c, d)))) + (((real(1) / 2) * lbG1(w, jix(L, a, b), pix(L, a, b), pix(L, c, d))) + lbG2(w, jix(L, a, b), pix(L, a, b), pix(L, c, d))))

def lbKf(L: Nat, a: Nat, b: Nat, c: Nat, d: Nat) -> Real:
    return ((lbW(L, a, b, c, d) + (lad(a, c) if shl(0, a) == shl(0, c) and b == d else 0)) + ((-1) * sum(lb2(w, L, a, b, c, d) for w in range(NC))))

@table(2 * NL, NM, NM)
def lbK(J: Nat, i: Nat, j: Nat) -> Real:
    return lbKf(J // 2, pra(J, i), prb(J, i), pra(J, j), prb(J, j)) + BIG - BIG if i < npr(J) and j < npr(J) else 0

def lbD(L: Nat, a: Nat, b: Nat, c: Nat, d: Nat) -> Real:
    return (lbK(jix(L, a, b), pix(L, a, b), pix(L, c, d)) + (sg3(shl(0, c), shl(0, d), L) * (sg3(shl(0, a), shl(0, b), L) * lbK(jix(L, b, a), pix(L, b, a), pix(L, d, c)))))

def ata(w: Nat, v: Nat, a: Nat, c: Nat) -> Real:
    return sum((abd(w, v, e, a) * abd(w, v, e, c) if shl(0, e) == shl(0, a) else 0) for e in range(nsh(0)))

def lb1(w: Nat, a: Nat, c: Nat) -> Real:
    return sum((2 * real(L) + 1) / (2 * real(shl(0, a)) + 1) * (lbN(w, L, a, b, c, b) if ok4(L, a, b, c, b) == 1 else real(0)) for b in range(nsh(0)) for L in range(NL))

def lbk(a: Nat, c: Nat) -> Real:
    return hpd(a, c) + (real(55) / 2 * par(1) * (1 - tnu(a)) + 11 * par(2) if a == c else 0) - 11 * lad(a, c) - sum(ata(w, 0, a, c) - ata(w, 1, a, c) + lb1(w, a, c) for w in range(NC))

def tsm(i: Nat, j: Nat, i2: Nat, j2: Nat) -> Real:
    return sum(ccf(L, oan(i), oan(j), oan(i2), oan(j2)) * (tsf(L, osh(i), osh(j), osh(i2), osh(j2)) if ok4(L, osh(i), osh(j), osh(i2), osh(j2)) == 1 else real(0)) for L in range(NL))

ELB = -240 - 330 * par(1) - 132 * par(2) - sum(2 * sum((2 * real(shl(0, s)) + 1) * ata(w, 1, s, s) for s in range(nsh(0))) for w in range(NC)) - real(1) / 10000000

assert NC <= 4 and 0 <= par(2) and all(shl(2, s) == shl(0, s) for s in range(nsh(0)))
assert all(abs(lad(a, b)) <= 1048576 for a in range(nsh(0)) for b in range(nsh(0)))
assert all(abs(abd(w, v, a, b)) <= 1048576 for w in range(NC) for v in range(2) for a in range(nsh(0)) for b in range(nsh(0)))
assert all(all(abs(xst(w, jix(J // 2, pra(J, i), prb(J, i)), pix(J // 2, pra(J, i), prb(J, i)), pix(J // 2, pra(J, j), prb(J, j)))) <= 1024 for J in range(2 * NL) for i in range(npr(J)) for j in range(npr(J))) for w in range(NC))
assert all(abs(chS(J // 2, pra(J, i), prb(J, i), pra(J, j), prb(J, j))) <= 1024 for J in range(2 * NL) for i in range(npr(J)) for j in range(npr(J)))
assert all(abs(chE(J // 2, pra(J, i), prb(J, i), pra(J, j), prb(J, j))) <= 1024 for J in range(2 * NL) for i in range(npr(J)) for j in range(npr(J)))
assert all(abs(chO(J // 2, pra(J, i), prb(J, i), pra(J, j), prb(J, j))) <= 1024 for J in range(2 * NL) for i in range(npr(J)) for j in range(npr(J)))
assert all(abs(bzt(jix(J // 2, pra(J, i), prb(J, i)), pix(J // 2, pra(J, i), prb(J, i)), pix(J // 2, pra(J, j), prb(J, j)))) <= 1024 for J in range(2 * NL) for i in range(npr(J)) for j in range(npr(J)))
assert all(abs(tsf(J // 2, pra(J, i), prb(J, i), pra(J, j), prb(J, j))) <= 1024 for J in range(2 * NL) for i in range(npr(J)) for j in range(npr(J)))
assert psd(81, lambda i, j: tsm(i // 9, i % 9, j // 9, j % 9) - tS(i // 9, i % 9, j // 9, j % 9))
assert psd(nsh(0), lambda a, c: lad(a, c) + (par(2) if a == c else 0) if shl(0, a) == shl(0, c) else 0)
assert psd(nsh(0), lambda a, c: lbk(a, c) if shl(0, a) == shl(0, c) else 0)
assert all(psd(npr(J), lambda i, j: lbD(J // 2, pra(J, i), prb(J, i), pra(J, j), prb(J, j))) for J in range(2 * NL))

assert real(-138142200673) / 100000000 <= ELB
assert UH < real(-138140322640) / 100000000 * UN
```

The certificate's arrays, by value or by size: nsh = [47, 100, 47, 70, 150, 528, 528]; shl: 7 × 528; plag: 7 × 528 × 44; kw: 2 × 528; hpd: 47 × 47; par = [0.0016348047114087823, 0.018181965841755285, 0.9257794732946405]; tnu: 47; tsd: 16 × 5 × 5 × 5 × 5; cfg = [8, 706, 1]; npr: 32; pra: 32 × 706; prb: 32 × 706; pix: 16 × 47 × 47; xoff: 32; boff: 32; bzd: 1848143; xsd: 1 × 3688359; abd: 1 × 2 × 47 × 47; lad: 47 × 47; ucfg = [91, 39, 712]; un = [12, 12, 11, 10, 9, 8, 7, 6, 6, 5, 5, 4]; uo = [5, 17, 29, 40, 50, 59, 67, 74, 80, 86, 91, 96]; upr: 91; upm: 91; ufl: 39 × 12 × 12; uvo: 91 × 2 × 2; uvx: 16 × 20 × 2; uln: 712; ums: 712 × 441; udx: 262144; ups: 712 × 441; unu: 712 × 2; ut: 39 × 100 × 100; uc: 12 × 144 × 144; ucf: 712 × 441; uet: 39; uec = [1.0, 1.0, 1.0, 1.0, 1.0, 1.0, 1.0, 1.0, 1.0, -1.0, -1.0, -1.0].

The calls to `show` printed:

```text
[-1381.403227202514127151896 +/- 4.98e-22]
```

## Proof

Comments that start with `-->` or `/->` are Lean's own output: what is new in the first goal and its hypotheses before the next tactic, apart from very long entries. In them, … is a subterm that hasn't changed since that goal or hypothesis was last shown.

```lean
-- Left out here: 1407 repetitive declarations (Config, unit, unitOf, …, radialSturmian_spectrum).
section
namespace NI.U
open Finset QM QM.CI
theorem pull_l {α : Type} {s : Finset α} {f : α → ℝ} {a : ℝ} (h : a = ∑ i ∈ s, f i) (b : ℝ) : a * b = ∑ i ∈ s, f i * b := by rw [h, sum_mul]
theorem pull_r {α : Type} {s : Finset α} {f : α → ℝ} {a : ℝ} (h : a = ∑ i ∈ s, f i) (b : ℝ) : b * a = ∑ i ∈ s, b * f i := by rw [h, mul_sum]
theorem pull_s {α β : Type} (s : Finset α) (F : α → ℝ) (t : Finset β) (g : α → β → ℝ) (h : ∀ x, F x = ∑ y ∈ t, g x y) :
    ∑ x ∈ s, F x = ∑ y ∈ t, ∑ x ∈ s, g x y := by rw [funext h, sum_comm]
theorem pull_c {α : Type} (s : Finset α) (f g : α → ℝ) (a b : ℝ) (h1 : a = ∑ i ∈ s, f i) (h2 : b = ∑ i ∈ s, g i) (h : ∀ i, f i = g i) : a = b := by
  simp only [h1, h2, h]
section
open Lean Meta Elab Tactic
def sumSets : ℕ → Expr → List Expr
  | 0, _ => []
  | n + 1, e =>
    let e := e.consumeMData
    if e.isAppOfArity ``Finset.sum 5 then e.appFn!.appArg! :: (if e.appArg!.isLambda then sumSets n e.appArg!.bindingBody! else [])
    else if e.isAppOfArity ``HMul.hMul 6 then sumSets n e.appFn!.appArg! ++ sumSets n e.appArg! else []
/-- Brings the `k`-th sum of a nest of sums and products to the front. -/
def pullSum : ℕ → Expr → ℕ → MetaM (Expr × Expr × Expr)
  | 0, _, _ => throwError "too deep"
  | n + 1, e, k => do
    let e := e.consumeMData
    let a := e.appFn!.appArg!
    let b := e.appArg!
    let pf ← if e.isAppOfArity ``Finset.sum 5 then
        if k == 0 then mkEqRefl e else withLocalDeclD `x (e.getArg! 0) fun x => do
          let (t, g, h) ← pullSum n (b.beta #[x]) (k - 1)
          return mkAppN (mkConst ``pull_s) #[e.getArg! 0, (← inferType t).appArg!, a, b, t, ← mkLambdaFVars #[x] g, ← mkLambdaFVars #[x] h]
      else do
        let m := (sumSets 200 a).length
        let (c, u, v, k) := if k < m then (``pull_l, a, b, k) else (``pull_r, b, a, k - m)
        let (t, g, h) ← pullSum n u k
        pure (mkAppN (mkConst c) #[(← inferType t).appArg!, t, g, u, h, v])
    let r ← Core.betaReduce (← inferType pf).appArg!
    return (r.appFn!.appArg!, r.appArg!, pf)
def permSum : ℕ → Expr → Expr → MetaM Expr
  | 0, _, _ => throwError "too deep"
  | n + 1, a, b => do
    let l := sumSets 200 a
    let r := sumSets 200 b
    if l.length != r.length then throwError "different numbers of sums {l.length} {r.length}"
    if l.isEmpty then
      let m ← mkFreshExprMVar (← mkEq a b)
      Mathlib.Tactic.AtomM.run .reducible (Mathlib.Tactic.Ring.proveEq m.mvarId!)
      return ← instantiateMVars m
    let (s, f, h1) ← pullSum 200 a 0
    let α := (← inferType s).appArg!
    for (t, k) in r.zipIdx do
      if t.hasLooseBVars then continue
      unless ← withReducibleAndInstances (isDefEq s t) do continue
      let (_, g, h2) ← pullSum 200 b k
      let h ← observing? <| withLocalDeclD `x α fun x => do mkLambdaFVars #[x] (← permSum n (f.beta #[x]) (g.beta #[x]))
      if let some h := h then return mkAppN (mkConst ``pull_c) #[α, s, f, g, a, b, h1, h2, h]
    throwError "no matching of sums"
elab "sumperm" : tactic => liftMetaTactic fun g => do
  let e := (← instantiateMVars (← g.getType)).consumeMData
  try g.assign (← permSum 200 e.appFn!.appArg! e.appArg!) catch x => throwError "{x.toMessageData}\n{e}"
  return []
end
noncomputable section
theorem sum_blocks {I A : Type} [Fintype I] [Fintype A] (f : I ⊕ A → I ⊕ A → I ⊕ A → I ⊕ A → ℝ) (h1 : ∀ p q r s, f p q r s = f q p s r) (h2 : ∀ p q r s, f p q r s = f r s p q) :
    ∑ p, ∑ q, ∑ r, ∑ s, f p q r s = ∑ p, ∑ q, ∑ r, ∑ s, f (.inl p) (.inl q) (.inl r) (.inl s) + 4 * ∑ p, ∑ q, ∑ r, ∑ s, f (.inr p) (.inl q) (.inl r) (.inl s) +
      2 * ∑ p, ∑ q, ∑ r, ∑ s, f (.inr p) (.inr q) (.inl r) (.inl s) + 2 * ∑ p, ∑ q, ∑ r, ∑ s, f (.inr p) (.inl q) (.inr r) (.inl s) +
      2 * ∑ p, ∑ q, ∑ r, ∑ s, f (.inr p) (.inl q) (.inl r) (.inr s) + 4 * ∑ p, ∑ q, ∑ r, ∑ s, f (.inr p) (.inr q) (.inr r) (.inl s) +
      ∑ p, ∑ q, ∑ r, ∑ s, f (.inr p) (.inr q) (.inr r) (.inr s) := by
  have S {P Q R T : Type} [Fintype P] [Fintype Q] [Fintype R] [Fintype T] (a : P → _) (b : Q → _) (c : R → _) (d : T → _) :
      ∑ p, ∑ q, ∑ r, ∑ s, f (a p) (b q) (c r) (d s) = ∑ q, ∑ p, ∑ s, ∑ r, f (b q) (a p) (d s) (c r) := by
    conv_lhs => enter [2, p, 2, q, 2, r, 2, s]; rw [h1]
    --> ⊢ ∑ p, ∑ q, ∑ r, ∑ s, f (b q) (a p) (d s) (c r) = ∑ q, ∑ p, ∑ s, ∑ r, f (b q) (a p) (d s) (c r)
    sumperm
  have T {P Q R T : Type} [Fintype P] [Fintype Q] [Fintype R] [Fintype T] (a : P → _) (b : Q → _) (c : R → _) (d : T → _) :
      ∑ p, ∑ q, ∑ r, ∑ s, f (a p) (b q) (c r) (d s) = ∑ r, ∑ s, ∑ p, ∑ q, f (c r) (d s) (a p) (b q) := by
    conv_lhs => enter [2, p, 2, q, 2, r, 2, s]; rw [h2]
    --> ⊢ ∑ p, ∑ q, ∑ r, ∑ s, f (c r) (d s) (a p) (b q) = ∑ r, ∑ s, ∑ p, ∑ q, f (c r) (d s) (a p) (b q)
    sumperm
  simp only [Fintype.sum_sum_type, sum_add_distrib]
  linarith [S .inr .inl .inl .inl, T .inr .inl .inl .inl, T .inl .inr .inl .inl, T .inr .inr .inl .inl, S .inr .inl .inr .inl, S .inr .inl .inl .inr,
    S .inr .inr .inr .inl, T .inr .inr .inr .inl, T .inr .inr .inl .inr]
variable {I A : Type} [Fintype I] [Fintype A] {M : ℕ} {ι : I → ℕ} {κ : A → ℕ} {u v : CI.Vec} {X Y : A → CI.Vec} {F G : A → A → CI.Vec}
structure Split (M : ℕ) (ι : I → ℕ) (κ : A → ℕ) : Prop where
  inj : κ.Injective
  ne : ∀ i a, ι i ≠ κ a
  lt : ∀ a, κ a < M
def Inn (κ : A → ℕ) (v : CI.Vec) : Prop := ∀ a, ann (κ a) v = 0
theorem Inn.ann (h : Inn κ v) (p : ℕ) : Inn κ (ann p v) := fun a => by rw [ann_ann, h a]; /-> ⊢ -(CI.ann p) 0 = 0 -/ simp
theorem Inn.neg (h : Inn κ v) : Inn κ (-v) := fun a => by rw [map_neg, h a, neg_zero]
theorem Inn.zero : Inn κ 0 := fun _ => map_zero _
structure Triple (κ : A → ℕ) (u : CI.Vec) (X : A → CI.Vec) (F : A → A → CI.Vec) : Prop where
  h0 : Inn κ u
  h1 : ∀ a, Inn κ (X a)
  h2 : ∀ a b, Inn κ (F a b)
  anti : ∀ a b, F b a = -F a b
def tv (κ : A → ℕ) (u : CI.Vec) (X : A → CI.Vec) (F : A → A → CI.Vec) : CI.Vec :=
  u + ∑ a, cre (κ a) (X a) + (1 / 2 : ℝ) • ∑ a, ∑ b, cre (κ a) (cre (κ b) (F a b))
theorem Triple.int (h : Triple κ u X F) (p : ℕ) : Triple κ (ann p u) (fun a => -ann p (X a)) fun a b => ann p (F a b) :=
  ⟨h.h0.ann p, fun a => ((h.h1 a).ann p).neg, fun a b => (h.h2 a b).ann p, fun a b => by rw [h.anti a b, map_neg]⟩
theorem Triple.out (h : Triple κ u X F) (a : A) : Triple κ (X a) (F a) fun _ _ => 0 := ⟨h.h1 a, h.h2 a, fun _ _ => .zero, by simp⟩
theorem ann_int (S : Split M ι κ) (i : I) : ann (ι i) (tv κ u X F) = tv κ (ann (ι i) u) (fun a => -ann (ι i) (X a)) fun a b => ann (ι i) (F a b) := by
  simp only [tv, map_add, map_sum, map_smul, ann_cre, S.ne, if_false, zero_sub, map_neg, neg_neg]
theorem ann_out (S : Split M ι κ) (h : Triple κ u X F) (a : A) : ann (κ a) (tv κ u X F) = tv κ (X a) (F a) fun _ _ => 0 := by
  classical
  simp only [tv, map_add, map_sum, map_smul, ann_cre, S.inj.eq_iff, h.h0 a, h.h1 _ a, h.h2 _ _ a, map_zero, sub_zero, sum_sub_distrib, apply_ite (cre _),
    sum_ite_irrel, sum_const_zero, sum_ite_eq, mem_univ, if_true]
  --> ⊢ 0 + X a + (1 / 2) • (∑ x, (cre (κ x)) (F a x) - ∑ x, (cre (κ x)) (F x a)) = X a + ∑ x, (cre (κ x)) (F a x) + (1 / 2) • 0
  rw [sum_congr rfl fun x _ => congrArg (cre (κ x)) (h.anti a x)]; simp only [map_neg, sum_neg_distrib]; /-> ⊢ 0 + X a + (1 / 2) • (∑ x, (cre (κ x)) (F a x) - -∑ x, (cre (κ x)) (F a x)) = … -/ module
theorem dot_tv (S : Split M ι κ) (h : Triple κ u X F) (k : Triple κ v Y G) :
    dot M (tv κ u X F) (tv κ v Y G) = dot M u v + ∑ a, dot M (X a) (Y a) + 1 / 2 * ∑ a, ∑ b, dot M (F a b) (G a b) := by
  have e (u X F w) : dot M (tv κ u X F) w = dot M u w + ∑ a, dot M (X a) (ann (κ a) w) + 1 / 2 * ∑ a, ∑ b, dot M (F a b) (ann (κ b) (ann (κ a) w)) := by
    simp only [tv, map_add, map_sum, map_smul, LinearMap.add_apply, LinearMap.sum_apply, LinearMap.smul_apply, smul_eq_mul, dot_cre (S.lt _)]
  have f {w} (h : Inn κ w) (u X F) : dot M w (tv κ u X F) = dot M w u := by rw [dot_comm, e, dot_comm]; /-> ⊢ ((dot M) w) u + ∑ a, ((dot M) (X a)) ((ann (κ a)) w) + 1 / 2 * ∑ a, ∑ b, ((dot M) (F a b)) ((ann (κ b)) ((ann (κ a)) w)) = ((dot M) w) u -/ simp [h _]
  rw [e]; /-> ⊢ ((dot M) u) (tv κ v Y G) + ∑ a, ((dot M) (X a)) ((ann (κ a)) (tv κ v Y G)) + 1 / 2 * ∑ a, ∑ b, ((dot M) (F a b)) ((ann (κ b)) ((ann (κ a)) (tv κ v Y G))) = … -/ simp only [ann_out S k, ann_out S (k.out _), f h.h0, f (h.h1 _), f (h.h2 _ _)]
def HI (M : ℕ) (ι : I → ℕ) (h : I ⊕ A → I ⊕ A → ℝ) (W : I ⊕ A → I ⊕ A → I ⊕ A → I ⊕ A → ℝ) : LinearMap.BilinForm ℝ CI.Vec :=
  ∑ i, ∑ j, h (.inl i) (.inl j) • (dot M).compl₁₂ (ann (ι i)) (ann (ι j)) + (1 / 2 : ℝ) • ∑ i, ∑ j, ∑ k, ∑ l,
    W (.inl i) (.inl j) (.inl k) (.inl l) • (dot M).compl₁₂ (ann (ι j) ∘ₗ ann (ι i)) (ann (ι l) ∘ₗ ann (ι k))
theorem HI_apply (h : I ⊕ A → I ⊕ A → ℝ) (W) (u v) : HI M ι h W u v = ∑ i, ∑ j, h (.inl i) (.inl j) * dot M (ann (ι i) u) (ann (ι j) v) + 1 / 2 * ∑ i, ∑ j, ∑ k, ∑ l,
    W (.inl i) (.inl j) (.inl k) (.inl l) * dot M (ann (ι j) (ann (ι i) u)) (ann (ι l) (ann (ι k) v)) := by
  simp only [HI, LinearMap.add_apply, LinearMap.sum_apply, LinearMap.smul_apply, smul_eq_mul, LinearMap.compl₁₂_apply, LinearMap.comp_apply]
set_option maxHeartbeats 1000000 in
theorem energy_tv (S : Split M ι κ) (T : Triple κ u X F) (h : I ⊕ A → I ⊕ A → ℝ) (W : I ⊕ A → I ⊕ A → I ⊕ A → I ⊕ A → ℝ) (h0 : ∀ p q, h p q = h q p)
    (h1 : ∀ p q r s, W p q r s = W q p s r) (h2 : ∀ p q r s, W p q r s = W r s p q) :
    ∑ p, ∑ q, h p q * dot M (ann (Sum.elim ι κ p) (tv κ u X F)) (ann (Sum.elim ι κ q) (tv κ u X F)) + (∑ p, ∑ q, ∑ r, ∑ s, W p q r s *
      dot M (ann (Sum.elim ι κ q) (ann (Sum.elim ι κ p) (tv κ u X F))) (ann (Sum.elim ι κ s) (ann (Sum.elim ι κ r) (tv κ u X F)))) / 2 =
    HI M ι h W u u + ∑ a, HI M ι h W (X a) (X a) + 1 / 2 * ∑ a, ∑ b, HI M ι h W (F a b) (F a b)
    + 2 * ∑ a, ∑ i, h (.inr a) (.inl i) * dot M (X a) (ann (ι i) u)
    + 2 * ∑ a, ∑ j, ∑ k, ∑ l, W (.inr a) (.inl j) (.inl k) (.inl l) * dot M (ann (ι j) (X a)) (ann (ι l) (ann (ι k) u))
    - 2 * ∑ a, ∑ i, h (.inr a) (.inl i) * ∑ b, dot M (F a b) (ann (ι i) (X b))
    - 2 * ∑ a, ∑ j, ∑ k, ∑ l, W (.inr a) (.inl j) (.inl k) (.inl l) * ∑ b, dot M (ann (ι j) (F a b)) (ann (ι l) (ann (ι k) (X b)))
    + ∑ a, ∑ c, h (.inr a) (.inr c) * dot M (X a) (X c)
    + ∑ a, ∑ c, h (.inr a) (.inr c) * ∑ b, dot M (F a b) (F c b)
    + ∑ a, ∑ j, ∑ c, ∑ l, W (.inr a) (.inl j) (.inr c) (.inl l) * dot M (ann (ι j) (X a)) (ann (ι l) (X c))
    - ∑ a, ∑ j, ∑ l, ∑ c, W (.inr a) (.inl j) (.inl l) (.inr c) * dot M (ann (ι j) (X a)) (ann (ι l) (X c))
    + ∑ a, ∑ j, ∑ c, ∑ l, W (.inr a) (.inl j) (.inr c) (.inl l) * ∑ b, dot M (ann (ι j) (F a b)) (ann (ι l) (F c b))
    - ∑ a, ∑ j, ∑ l, ∑ c, W (.inr a) (.inl j) (.inl l) (.inr c) * ∑ b, dot M (ann (ι j) (F a b)) (ann (ι l) (F c b))
    + ∑ a, ∑ b, ∑ k, ∑ l, W (.inr a) (.inr b) (.inl k) (.inl l) * dot M (F a b) (ann (ι l) (ann (ι k) u))
    + 2 * ∑ a, ∑ b, ∑ c, ∑ l, W (.inr a) (.inr b) (.inr c) (.inl l) * dot M (F a b) (ann (ι l) (X c))
    + 1 / 2 * ∑ a, ∑ b, ∑ c, ∑ d, W (.inr a) (.inr b) (.inr c) (.inr d) * dot M (F a b) (F c d) := by
  rw [sum_blocks _ (fun p q r s => by rw [h1, ann_ann (Sum.elim ι κ q), ann_ann (Sum.elim ι κ s)]; simp) fun p q r s => by rw [h2, dot_comm]]
  have e (w : CI.Vec) : ∑ i, ∑ a, h (.inl i) (.inr a) * dot M (ann (ι i) w) (ann (κ a) w) = ∑ a, ∑ i, h (.inr a) (.inl i) * dot M (ann (κ a) w) (ann (ι i) w) := by
    rw [sum_comm]; refine sum_congr rfl fun a _ => sum_congr rfl fun i _ => ?_; /-> a : A;  x✝¹ : a ∈ univ;  i : I;  x✝ : i ∈ univ  ⊢ h (Sum.inl i) (Sum.inr a) * ((dot M) ((ann (ι i)) w)) ((ann (κ a)) w) = h (Sum.inr a) (Sum.inl i) * ((dot M) ((ann (κ a)) w)) ((ann (ι i)) w) -/ rw [h0, dot_comm]
  simp only [Fintype.sum_sum_type, sum_add_distrib, Sum.elim_inl, Sum.elim_inr, e, ann_ann (κ _) (ι _), map_neg]
  simp only [ann_out S T, ann_out S (T.out _), ann_int S]
  simp only [dot_tv S (T.int _) (T.int _), dot_tv S (T.out _) (T.int _), dot_tv S (T.out _) (T.out _), dot_tv S ((T.int _).int _) ((T.int _).int _),
    dot_tv S ((T.out _).int _) ((T.int _).int _), dot_tv S ((T.out _).out _) ((T.int _).int _), dot_tv S ((T.out _).int _) ((T.out _).int _),
    dot_tv S ((T.out _).out _) ((T.out _).int _), dot_tv S ((T.out _).out _) ((T.out _).out _)]
  simp only [HI_apply, map_zero, neg_zero, LinearMap.zero_apply, sum_const_zero, mul_zero, add_zero, map_neg, LinearMap.neg_apply, neg_neg, mul_add, sum_add_distrib,
    mul_neg, sum_neg_distrib, neg_add]
  have a1 (f : I → I → A → ℝ) : ∑ i, ∑ j, h (.inl i) (.inl j) * ∑ a, f i j a = ∑ a, ∑ i, ∑ j, h (.inl i) (.inl j) * f i j a := by sumperm
  have a2 (f : I → I → A → A → ℝ) : ∑ i, ∑ j, h (.inl i) (.inl j) * (1 / 2 * ∑ a, ∑ b, f i j a b) = 1 / 2 * ∑ a, ∑ b, ∑ i, ∑ j, h (.inl i) (.inl j) * f i j a b := by sumperm
  have a3 (f : I → I → I → I → A → ℝ) : ∑ i, ∑ j, ∑ k, ∑ l, W (.inl i) (.inl j) (.inl k) (.inl l) * ∑ a, f i j k l a =
    2 * ∑ a, 1 / 2 * ∑ i, ∑ j, ∑ k, ∑ l, W (.inl i) (.inl j) (.inl k) (.inl l) * f i j k l a := by sumperm
  have a4 (f : I → I → I → I → A → A → ℝ) : ∑ i, ∑ j, ∑ k, ∑ l, W (.inl i) (.inl j) (.inl k) (.inl l) * (1 / 2 * ∑ a, ∑ b, f i j k l a b) =
    ∑ a, ∑ b, 1 / 2 * ∑ i, ∑ j, ∑ k, ∑ l, W (.inl i) (.inl j) (.inl k) (.inl l) * f i j k l a b := by sumperm
  rw [a1, a2, a3, a4]; ring
theorem cre_mem {spin : ℕ → ℕ} {a b p : ℕ} (hv : v ∈ sector M spin a b) (hp : p < M) (hs : spin p < 2) :
    cre p v ∈ sector M spin (a + (1 - spin p)) (b + spin p) := by
  rw [mem_sector] at *; intro B h
  --> hv : ∀ (A : Finset ℕ), v A ≠ 0 → A ⊆ range M ∧ #A = a + b ∧ #({p ∈ A | spin p = 0}) = a ∧ #({p ∈ A | spin p = 1}) = b
  --> B : Finset ℕ;  h : (cre p) v B ≠ 0
  --> ⊢ B ⊆ range M ∧ #B = a + (1 - spin p) + (b + spin p) ∧ #({p ∈ B | spin p = 0}) = a + (1 - spin p) ∧ #({p ∈ B | spin p = 1}) = b + spin p
  rw [cre_apply] at h; split_ifs at h with m; swap; /-> m : p ∉ B;  h : 0 ≠ 0 -/ · exact absurd rfl h
  --> m : p ∈ B;  h : phase p B * v (B.erase p) ≠ 0
  obtain ⟨h1, h2, h3, h4⟩ := hv _ (right_ne_zero_of_mul h)
  --> h1 : B.erase p ⊆ range M;  h2 : #(B.erase p) = a + b;  h3 : #({p ∈ B.erase p | spin p = 0}) = a
  --> h4 : #({p ∈ B.erase p | spin p = 1}) = b
  have c (k) : #{q ∈ B | spin q = k} = #{q ∈ B.erase p | spin q = k} + if spin p = k then 1 else 0 := by
    rw [card_filter, card_filter, sum_erase_add _ _ m]
  have := card_erase_add_one m
  --> this : #(B.erase p) + 1 = #B
  refine ⟨insert_erase m ▸ insert_subset (mem_range.2 hp) h1, by omega, ?_, ?_⟩ <;> rw [c] <;> split_ifs <;> omega
def bitset (m : ℕ) : Finset ℕ := Finset.equivBitIndices m
theorem mem_bitset {p m : ℕ} : p ∈ bitset m ↔ m / 2 ^ p % 2 = 1 := by
  simp [bitset, Nat.testBit_eq_decide_div_mod_eq]
theorem sum_bitset (m : ℕ) : ∑ p ∈ bitset m, 2 ^ p = m := Finset.equivBitIndices.symm_apply_apply m
theorem bitset_sum (B : Finset ℕ) : bitset (∑ p ∈ B, 2 ^ p) = B := Finset.equivBitIndices.apply_symm_apply B
theorem bitset_inj {m n : ℕ} : bitset m = bitset n ↔ m = n := Finset.equivBitIndices.injective.eq_iff
theorem bitset_insert {p m : ℕ} (h : p ∉ bitset m) : insert p (bitset m) = bitset (m + 2 ^ p) := by
  rw [← bitset_sum (insert _ _), sum_insert h, sum_bitset, add_comm]
theorem bitset_erase {p m : ℕ} (h : p ∈ bitset m) : (bitset m).erase p = bitset (m - 2 ^ p) := by
  have := sum_erase_add _ (2 ^ ·) h; rw [sum_bitset] at this
  --> this : ∑ x ∈ (bitset m).erase p, 2 ^ x + 2 ^ p = m
  rw [← bitset_sum (erase _ _)]; congr 1; /-> ⊢ ∑ p ∈ (bitset m).erase p, 2 ^ p = m - 2 ^ p -/ omega
theorem bitset_lt {p m : ℕ} (h : p ∈ bitset m) (hm : m < 262144) : p < 18 := by
  have := sum_erase_add _ (2 ^ ·) h; rw [sum_bitset] at this
  --> this : ∑ x ∈ (bitset m).erase p, 2 ^ x + 2 ^ p = m
  exact (Nat.pow_lt_pow_iff_right one_lt_two).1 (by omega)
end
end NI.U
end

-- Module Harm
section
namespace NI
open QM Finset Numerics Real QM.Harmonic
noncomputable section
theorem lq_eq (a : ℕ) : lq a = Nat.sqrt a := by
  rw [Nat.eq_sqrt]
  induction a with
  | zero => rw [lq]; simp
  | succ a ih =>
    rw [lq]; simp only [Nat.add_one_ne_zero, if_false, Nat.add_sub_cancel]
    split_ifs with h <;> constructor <;> nlinarith [ih.1, ih.2]
theorem lq_lt {a n : ℕ} : lq a < n ↔ a < n * n := by rw [lq_eq, Nat.sqrt_lt]
theorem lq_mq (a : ℕ) : lq a * lq a + mq a = a := by
  have := Nat.sqrt_le a; rw [← lq_eq] at this; unfold mq; /-> this : lq a * lq a ≤ a  ⊢ lq a * lq a + (a - lq a * lq a) = a -/ omega
theorem mq_lt (a : ℕ) : mq a < 2 * lq a + 1 := by
  have := lq_lt.1 (Nat.lt_add_one (lq a)); /-> this : a < (lq a + 1) * (lq a + 1) -/ nlinarith [lq_mq a]
theorem lq_add {l m : ℕ} (h : m < 2 * l + 1) : lq (l * l + m) = l := by rw [lq_eq, Nat.sqrt_add_eq]; omega
theorem mq_add {l m : ℕ} (h : m < 2 * l + 1) : mq (l * l + m) = m := by rw [mq, lq_add h]; /-> ⊢ l * l + m - l * l = m -/ omega
theorem sum_lm (n : ℕ) (F : ℕ → ℝ) : ∑ a ∈ range (n * n), F a = ∑ l ∈ range n, ∑ m ∈ range (2 * l + 1), F (l * l + m) := by
  induction n with
  | zero => simp
  | succ n ih => rw [sum_range_succ _ n, ← ih, ← sum_range_add]; congr 2; ring
def mz (m : ℕ) : ℤ := if m % 2 = 1 then ((m + 1) / 2 : ℕ) else -((m + 1) / 2 : ℕ)
theorem mz_abs (m : ℕ) : (mz m).natAbs = (m + 1) / 2 := by unfold mz; /-> ⊢ (if m % 2 = 1 then ↑((m + 1) / 2) else -↑((m + 1) / 2)).natAbs = (m + 1) / 2 -/ split_ifs <;> omega
theorem mz_mem {l m : ℕ} (h : m < 2 * l + 1) : mz m ∈ Icc (-l : ℤ) l := by have := mz_abs m; rw [mem_Icc]; /-> this : (mz m).natAbs = (m + 1) / 2  ⊢ -↑l ≤ mz m ∧ mz m ≤ ↑l -/ omega
theorem mz_inj {m n : ℕ} (h : mz m = mz n) : m = n := by unfold mz at h; /-> h : (if m % 2 = 1 then ↑((m + 1) / 2) else -↑((m + 1) / 2)) = if n % 2 = 1 then ↑((n + 1) / 2) else -↑((n + 1) / 2) -/ split_ifs at h <;> omega
theorem mz_surj {l : ℕ} {m : ℤ} (h : m ∈ Icc (-l : ℤ) l) : ∃ k < 2 * l + 1, mz k = m := by
  rw [mem_Icc] at h
  --> h : -↑l ≤ m ∧ m ≤ ↑l
  refine ⟨if 0 < m then 2 * m.natAbs - 1 else 2 * m.natAbs, ?_, ?_⟩
  --> ⊢ (if 0 < m then 2 * m.natAbs - 1 else 2 * m.natAbs) < 2 * l + 1
  · split_ifs <;> omega
  --> ⊢ mz (if 0 < m then 2 * m.natAbs - 1 else 2 * m.natAbs) = m
  · unfold mz; /-> ⊢ (if … % 2 = 1 then ↑(((if 0 < m then 2 * m.natAbs - 1 else 2 * m.natAbs) + 1) / 2) else -↑(((if 0 < m then 2 * m.natAbs - 1 else 2 * m.natAbs) + 1) / 2)) = m -/ split_ifs <;> omega
def Hs (a : ℕ) (x : Space) : ℝ := √(4 * π) * solidHarmonic (lq a) (mz (mq a)) x
structure Hm (l : ℕ) (f : Space → ℝ) : Prop where
  smooth : ContDiff ℝ (⊤ : ℕ∞) f
  hom : ∀ (t : ℝ) x, f (t • x) = t ^ l * f x
  lap : ∀ x, lap f x = 0
theorem Hs_hm (a : ℕ) : Hm (lq a) (Hs a) :=
  ⟨by unfold Hs; fun_prop, fun t x => by simp only [Hs, solidHarmonic_smul (mz_mem (mq_lt a))]; /-> ⊢ √(4 * π) * (t ^ lq a * solidHarmonic (lq a) (mz (mq a)) x) = t ^ lq a * (√(4 * π) * solidHarmonic (lq a) (mz (mq a)) x) -/ ring,
    fun x => by unfold Hs; /-> ⊢ lap (fun x => √(4 * π) * solidHarmonic (lq a) (mz (mq a)) x) x = 0 -/ rw [lap_const_mul, lap_solidHarmonic, mul_zero]⟩
@[fun_prop] theorem Hs_cont (a : ℕ) : Continuous (Hs a) := (Hs_hm a).smooth.continuous
@[fun_prop] theorem Hs_temp (a : ℕ) : Tempered (Hs a) := by unfold Hs; /-> ⊢ Tempered fun x => √(4 * π) * solidHarmonic (lq a) (mz (mq a)) x -/ fun_prop
theorem pd_coords (f : Space → ℝ) (v x : Space) : pd v f x = ∑ k, v k * pd (unit k) f x := by
  have : v = ∑ k, v k • unit k := by ext i; simp [unit, Pi.single_apply]
  conv_lhs => rw [this]
  simp [pd]
variable {l : ℕ} {f g h : Space → ℝ}
theorem Hm.euler (hf : Hm l f) (x : Space) : ∑ k, x k * pd (unit k) f x = l * f x := by
  rw [← pd_coords, Harmonic.euler hf.smooth hf.hom]
theorem Hm.const (hf : Hm 0 f) : f = fun _ => f 0 := by ext x; /-> x : Space  ⊢ f x = f 0 -/ simpa using (hf.hom 0 x).symm
theorem Hm.diff (hf : Hm l f) : Differentiable ℝ f := hf.smooth.differentiable (by simp)
theorem Hm.pd_zero (hf : Hm 0 f) (v x : Space) : pd v f x = 0 := by rw [hf.const]; /-> ⊢ pd v (fun x => f 0) x = 0 -/ simp [pd]
theorem Hm.der (hf : Hm (l + 1) f) (v : Space) : Hm l (pd v f) := by
  have s := smooth_pd hf.smooth v
  --> s : ContDiff ℝ (↑⊤) (pd v f)
  refine ⟨s, fun t x => ?_, fun x => ?_⟩
  --> t : ℝ;  x : Space  ⊢ pd v f (t • x) = t ^ l * pd v f x
  · have c := s.continuous
    --> c : Continuous (pd v f)
    refine congrFun (Continuous.ext_on (f := fun t : ℝ => pd v f (t • x)) (g := fun t => t ^ l * pd v f x) (dense_compl_singleton 0)
      (by fun_prop) (by fun_prop) fun t (ht : t ≠ 0) => ?_) t
    --> ht : t ≠ 0  ⊢ (fun t => pd v f (t • x)) t = (fun t => t ^ l * pd v f x) t
    have a := congrArg (fun F => fderiv ℝ F x v) (funext (hf.hom t))
    --> a : (fderiv ℝ (fun x => f (t • x)) x) v = (fderiv ℝ (fun x => t ^ (l + 1) * f x) x) v
    simp only [fderiv_comp_smul, fderiv_const_mul (hf.diff x), ContinuousLinearMap.smul_apply, smul_eq_mul] at a
    --> a : t * (fderiv ℝ f (t • x)) v = t ^ (l + 1) * (fderiv ℝ f x) v
    apply mul_left_cancel₀ ht; simp only [pd]; /-> ⊢ t * (fderiv ℝ f (t • x)) v = t * (t ^ l * (fderiv ℝ f x) v) -/ linear_combination a
  --> x : Space  ⊢ QM.lap (pd v f) x = 0
  · have : pd v (QM.lap f) x = 0 := by rw [funext hf.lap]; /-> ⊢ pd v (fun x => 0) x = 0 -/ simp [pd]
    rw [← this]; unfold QM.lap
    --> ⊢ ∑ k, pd (unit k) (pd (unit k) (pd v f)) x = pd v (fun x => ∑ k, pd (unit k) (pd (unit k) f) x) x
    rw [pd_sum]
    --> ⊢ ∑ k, pd (unit k) (pd (unit k) (pd v f)) x = ∑ i, pd v (pd (unit i) (pd (unit i) f)) x
    · congr! 1 with k; /-> k : Fin 3;  a✝ : k ∈ univ  ⊢ pd (unit k) (pd (unit k) (pd v f)) x = pd v (pd (unit k) (pd (unit k) f)) x -/ rw [funext fun x => pd_comm hf.smooth (x := x) (v := unit k) v, pd_comm (smooth_pd hf.smooth _)]
    --> ⊢ ∀ i ∈ univ, DifferentiableAt ℝ (pd (unit i) (pd (unit i) f)) x
    · exact fun k _ => (smooth_pd (smooth_pd hf.smooth _) _).differentiable (by simp) _
theorem hom_bound (hf : Hm l f) : ∃ C, ∀ x, |f x| ≤ C * (1 + ‖x‖) ^ l := by
  obtain ⟨C, hC⟩ := (isCompact_closedBall (0 : Space) 1).exists_bound_of_continuousOn hf.smooth.continuous.continuousOn
  --> C : ℝ;  hC : ∀ x ∈ Metric.closedBall 0 1, ‖f x‖ ≤ C
  refine ⟨C, fun x => ?_⟩
  --> x : Space
  have p : 0 < 1 + ‖x‖ := by positivity
  have := hf.hom (1 + ‖x‖) ((1 + ‖x‖)⁻¹ • x)
  --> this : f ((1 + ‖x‖) • (1 + ‖x‖)⁻¹ • x) = (1 + ‖x‖) ^ l * f ((1 + ‖x‖)⁻¹ • x)
  rw [smul_inv_smul₀ p.ne'] at this
  --> this : f x = (1 + ‖x‖) ^ l * f ((1 + ‖x‖)⁻¹ • x)
  rw [this, abs_mul, abs_of_pos (pow_pos p l), mul_comm]; gcongr
  --> ⊢ |f ((1 + ‖x‖)⁻¹ • x)| ≤ C
  refine hC _ ?_
  --> ⊢ (1 + ‖x‖)⁻¹ • x ∈ Metric.closedBall 0 1
  simp [norm_smul, abs_of_pos p, inv_mul_le_iff₀ p]
theorem Hm.temp (hf : Hm l f) : Tempered f := by
  rcases l with _ | l
  --> hf : Hm 0 f
  · rw [hf.const]; /-> ⊢ Tempered fun x => f 0 -/ fun_prop
  --> hf : Hm (l + 1) f
  obtain ⟨C, hC⟩ := hom_bound hf
  --> C : ℝ;  hC : ∀ (x : Space), |f x| ≤ C * (1 + ‖x‖) ^ (l + 1)
  choose D hD using fun k => hom_bound (hf.der (unit k))
  --> D : Fin 3 → ℝ;  hD : ∀ (k : Fin 3) (x : Space), |pd (unit k) f x| ≤ D k * (1 + ‖x‖) ^ l
  refine .of_fderiv hf.diff (C + ∑ k, |D k|) (l + 1) fun x => ?_
  --> x : Space  ⊢ ‖f x‖ + ‖fderiv ℝ f x‖ ≤ (C + ∑ k, |D k|) * (1 + ‖x‖) ^ (l + 1)
  rw [add_mul]; refine add_le_add (hC x) (ContinuousLinearMap.opNorm_le_bound _ (by positivity) fun v => ?_)
  --> v : Space  ⊢ ‖(fderiv ℝ f x) v‖ ≤ (∑ k, |D k|) * (1 + ‖x‖) ^ (l + 1) * ‖v‖
  change ‖pd v f x‖ ≤ _
  --> ⊢ ‖pd v f x‖ ≤ (∑ k, |D k|) * (1 + ‖x‖) ^ (l + 1) * ‖v‖
  rw [pd_coords, sum_mul, sum_mul]; refine norm_sum_le_of_le _ fun k _ => ?_
  --> k : Fin 3;  x✝ : k ∈ univ  ⊢ ‖v.ofLp k * pd (unit k) f x‖ ≤ |D k| * (1 + ‖x‖) ^ (l + 1) * ‖v‖
  rw [norm_mul, mul_comm]; refine mul_le_mul ((hD k x).trans ?_) (PiLp.norm_apply_le v k) (by positivity) (by positivity)
  --> ⊢ D k * (1 + ‖x‖) ^ l ≤ |D k| * (1 + ‖x‖) ^ (l + 1)
  exact mul_le_mul (le_abs_self _) (pow_le_pow_right₀ (by simp) (by simp)) (by positivity) (by positivity)
theorem Hm.triple {a b c : ℕ} (hf : Hm a f) (hg : Hm b g) (hh : Hm c h) (H : a + b < c ∨ (a + b + c) % 2 = 1) :
    ∫ ω, f ω * g ω * h ω ∂solidAngle = 0 := by
  induction' n : a + b + c using Nat.strong_induction_on with N ih generalizing a b c f g h
  --> N : ℕ
  --> ih : ∀ m < N, ∀ {f g h : Space → ℝ} {a b c : ℕ}, Hm a f → Hm b g → Hm c h → a + b < c ∨ (a + b + c) % 2 = 1 → a + b + c = m → ∫ (ω : Space), f ω * g ω * h ω ∂solidAngle = 0
  --> n : a + b + c = N
  have step {a b c : ℕ} {f g h} (hf : Hm a f) (hg : Hm b g) (hh : Hm (c + 1) h) (H : a + b < c + 1 ∨ (a + b + (c + 1)) % 2 = 1)
      (n : a + b + (c + 1) = N) : ∫ ω, f ω * g ω * h ω ∂solidAngle = 0 := by
    have z {a b : ℕ} {f g} (hf : Hm a f) (hg : Hm b g) (H : a + b < c + 1 ∨ (a + b + (c + 1)) % 2 = 1) (n : a + b + (c + 1) = N) (k) :
        ∫ ω, pd (unit k) f ω * g ω * pd (unit k) h ω ∂solidAngle = 0 := by
      rcases a with _ | a
      --> hf✝¹ : Hm a✝ f✝¹;  H✝¹ : a✝ + b✝¹ < c✝ ∨ (a✝ + b✝¹ + c✝) % 2 = 1;  n✝¹ : a✝ + b✝¹ + c✝ = N
      --> hf✝ : Hm a f✝;  H✝ : a + b✝ < c + 1 ∨ (a + b✝ + (c + 1)) % 2 = 1;  n✝ : a + b✝ + (c + 1) = N
      --> hf : Hm 0 f;  H : 0 + b < c + 1 ∨ (0 + b + (c + 1)) % 2 = 1;  n : 0 + b + (c + 1) = N
      · simp [hf.pd_zero]
      --> hf : Hm (a + 1) f;  H : a + 1 + b < c + 1 ∨ (a + 1 + b + (c + 1)) % 2 = 1
      --> n : a + 1 + b + (c + 1) = N
      · exact ih _ (by omega) (hf.der _) hg (hh.der _) (by omega) rfl
    have e := eigen hh.smooth hh.hom hh.lap (hf.smooth.mul hg.smooth)
    --> e : ∑ k, ∫ (ω : Space), tangent k h ω * tangent k (fun x => f x * g x) ω ∂solidAngle = ↑(c + 1) * (↑(c + 1) + 1) * ∫ (ω : Space), h ω * (f ω * g ω) ∂solidAngle
    rw [sum_tangent hh.smooth (hf.smooth.mul hg.smooth)] at e
    --> e : ∫ (ω : Space), ∑ k, pd (unit k) h ω * pd (unit k) (fun x => f x * g x) ω - pd ω h ω * pd ω (fun x => f x * g x) ω ∂solidAngle = …
    simp only [pd_mul_fun hf.smooth hg.smooth, Harmonic.euler hf.smooth hf.hom, Harmonic.euler hg.smooth hg.hom, Harmonic.euler hh.smooth hh.hom] at e
    --> e : ∫ (ω : Space), ∑ x, pd (unit x) h ω * (pd (unit x) f ω * g ω + f ω * pd (unit x) g ω) - ↑(c + 1) * h ω * (↑a * f ω * g ω + f ω * (↑b * g ω)) ∂solidAngle = …
    have c1 := fun v => (smooth_pd hf.smooth v).continuous
    --> c1 : ∀ (v : Space), Continuous (pd v f)
    have c2 := fun v => (smooth_pd hg.smooth v).continuous
    --> c2 : ∀ (v : Space), Continuous (pd v g)
    have c3 := fun v => (smooth_pd hh.smooth v).continuous
    --> c3 : ∀ (v : Space), Continuous (pd v h)
    have := hf.smooth.continuous; have := hg.smooth.continuous; have := hh.smooth.continuous
    --> this✝¹ : Continuous f;  this✝ : Continuous g;  this : Continuous h
    have e2 : ∫ ω, (∑ k, (pd (unit k) f ω * g ω * pd (unit k) h ω + pd (unit k) g ω * f ω * pd (unit k) h ω) - (c + 1) * (a + b) * (f ω * g ω * h ω)) ∂solidAngle =
        (c + 1 : ℕ) * ((c + 1 : ℕ) + 1) * ∫ ω, f ω * g ω * h ω ∂solidAngle := by
      simp only [mul_comm (h _) (f _ * g _)] at e
      --> e : … = ↑(c + 1) * (↑(c + 1) + 1) * ∫ (ω : Space), f ω * g ω * h ω ∂solidAngle
      rw [← e]; congr! 2; simp only [Fin.sum_univ_three]; push_cast; /-> x✝ : Space  ⊢ (long) -/ ring
    rw [integral_sub (integrable_solidAngle (by fun_prop)) (integrable_solidAngle (by fun_prop)),
      integral_finsetSum _ fun k _ => integrable_solidAngle (by fun_prop), sum_eq_zero fun k _ => by
        --> e2 : ∑ i, ∫ (a : Space), pd (unit i) f a * g a * pd (unit i) h a + pd (unit i) g a * f a * pd (unit i) h a ∂solidAngle - ∫ (a_1 : Space), (↑c + 1) * (↑a + ↑b) * (f a_1 * g a_1 * h a_1) ∂solidAngle = …
        --> k : Fin 3;  x✝ : k ∈ univ
        --> ⊢ ∫ (a : Space), pd (unit k) f a * g a * pd (unit k) h a + pd (unit k) g a * f a * pd (unit k) h a ∂solidAngle = 0
        rw [integral_add (integrable_solidAngle (by fun_prop)) (integrable_solidAngle (by fun_prop)), z hf hg H n, z hg hf (by omega) (by omega), add_zero],
      integral_const_mul] at e2
    --> e2 : 0 - (↑c + 1) * (↑a + ↑b) * ∫ (a : Space), f a * g a * h a ∂solidAngle = …
    apply mul_left_cancel₀ (a := (c + 1 : ℝ) * (a + b + c + 2)) (by positivity)
    --> ⊢ (↑c + 1) * (↑a + ↑b + ↑c + 2) * ∫ (ω : Space), f ω * g ω * h ω ∂solidAngle = (↑c + 1) * (↑a + ↑b + ↑c + 2) * 0
    push_cast at e2; /-> e2 : … = (↑c + 1) * (↑c + 1 + 1) * ∫ (a : Space), f a * g a * h a ∂solidAngle -/ linarith
  rcases c with _ | c
  --> hh : Hm 0 h;  H : a + b < 0 ∨ (a + b + 0) % 2 = 1;  n : a + b + 0 = N
  · rcases b with _ | b
    --> hg : Hm 0 g;  H : a + 0 < 0 ∨ (a + 0 + 0) % 2 = 1;  n : a + 0 + 0 = N
    · rcases a with _ | a
      --> hf : Hm 0 f;  H : 0 + 0 < 0 ∨ (0 + 0 + 0) % 2 = 1;  n : 0 + 0 + 0 = N
      · omega
      --> hf : Hm (a + 1) f;  H : a + 1 + 0 < 0 ∨ (a + 1 + 0 + 0) % 2 = 1;  n : a + 1 + 0 + 0 = N
      · rw [← step hh hg hf (by omega) (by omega)]; congr! 2; /-> x✝ : Space  ⊢ f x✝ * g x✝ * h x✝ = h x✝ * g x✝ * f x✝ -/ ring
    --> hg : Hm (b + 1) g;  H : a + (b + 1) < 0 ∨ (a + (b + 1) + 0) % 2 = 1;  n : a + (b + 1) + 0 = N
    · rw [← step hf hh hg (by omega) (by omega)]; congr! 2; /-> x✝ : Space  ⊢ f x✝ * g x✝ * h x✝ = f x✝ * h x✝ * g x✝ -/ ring
  --> hh : Hm (c + 1) h;  H : a + b < c + 1 ∨ (a + b + (c + 1)) % 2 = 1;  n : a + b + (c + 1) = N
  · exact step hf hg hh H n
def avg (f : Space → ℝ) : ℝ := (∫ ω, f ω ∂solidAngle) / (4 * π)
theorem Hs_on (a b : ℕ) : avg (fun ω => Hs a ω * Hs b ω) = if a = b then 1 else 0 := by
  have e (u v : ℝ) : √(4 * π) * u * (√(4 * π) * v) = 4 * π * (u * v) := by rw [mul_mul_mul_comm, mul_self_sqrt (by positivity)]
  simp only [avg, Hs, e, integral_const_mul, solidHarmonic_orthonormal (mz_mem (mq_lt a)) (mz_mem (mq_lt b))]
  --> ⊢ (4 * π * if lq a = lq b ∧ mz (mq a) = mz (mq b) then 1 else 0) / (4 * π) = if a = b then 1 else 0
  rw [mul_div_cancel_left₀ _ (by positivity)]
  --> ⊢ (if lq a = lq b ∧ mz (mq a) = mz (mq b) then 1 else 0) = if a = b then 1 else 0
  refine if_congr ⟨fun h => ?_, fun h => by simp [h]⟩ rfl rfl
  --> h : lq a = lq b ∧ mz (mq a) = mz (mq b)  ⊢ a = b
  rw [← lq_mq a, h.1, mz_inj h.2, lq_mq]
theorem legc_zero (m j k : ℕ) (h : j < k) : legc m j k = 0 := by
  induction' j using Nat.strong_induction_on with j ih generalizing k
  rw [legc]; by_cases h0 : j = 0
  · simp [h0, show k ≠ 0 by omega]
  · simp [h0, ih (j - 1) (by omega) (k - 1) (by omega), ih (j - 2) (by omega) k (by omega)]
theorem legc_sum (m j n : ℕ) (h : j < n) (z : ℝ) : legendreFactor m z 1 j = ∑ k ∈ range n, legc m j k * z ^ k := by
  induction' j using Nat.strong_induction_on with j ih generalizing n
  --> ih : ∀ m_1 < j, ∀ (n : ℕ), m_1 < n → legendreFactor m z 1 m_1 = ∑ k ∈ range n, legc m m_1 k * z ^ k
  obtain ⟨n, rfl⟩ : ∃ k, n = k + 1 := ⟨n - 1, by omega⟩
  --> ⊢ legendreFactor m z 1 j = ∑ k ∈ range (n + 1), legc m j k * z ^ k
  rw [sum_congr rfl fun k _ => by rw [legc]]
  --> ⊢ legendreFactor m z 1 j = ∑ k ∈ range (n + 1), (if j = 0 then if k = 0 then ∏ i ∈ range m, (2 * ↑i + 1) else 0 else ((if k = 0 then 0 else (2 * ↑j + 2 * ↑m - 1) * legc m (j - 1) (k - 1)) - if j = 1 then 0 else (↑j + 2 * ↑m - 1) * legc m (j - 2) k) / ↑j) * z ^ k
  rcases j with _ | j
  --> ih : ∀ m_1 < 0, ∀ (n : ℕ), m_1 < n → legendreFactor m z 1 m_1 = ∑ k ∈ range n, legc m m_1 k * z ^ k
  --> h : 0 < n + 1
  --> ⊢ legendreFactor m z 1 0 = ∑ k ∈ range (n + 1), (if 0 = 0 then … else ((if k = 0 then 0 else (2 * ↑0 + 2 * ↑m - 1) * legc m (0 - 1) (k - 1)) - if 0 = 1 then 0 else (↑0 + 2 * ↑m - 1) * legc m (0 - 2) k) / ↑0) * z ^ k
  · simp [legendreFactor]
  --> ih : ∀ m_1 < j + 1, ∀ (n : ℕ), m_1 < n → legendreFactor m z 1 m_1 = ∑ k ∈ range n, legc m m_1 k * z ^ k
  --> h : j + 1 < n + 1
  --> ⊢ legendreFactor m z 1 (j + 1) = ∑ k ∈ range (n + 1), (if j + 1 = 0 then … else ((if k = 0 then 0 else (2 * ↑(j + 1) + 2 * ↑m - 1) * legc m (j + 1 - 1) (k - 1)) - if j + 1 = 1 then 0 else (↑(j + 1) + 2 * ↑m - 1) * legc m (j + 1 - 2) k) / ↑(j + 1)) * z ^ k
  simp only [Nat.add_one_ne_zero, if_false, div_mul_eq_mul_div, ← sum_div, sub_mul _ _ (z ^ _), sum_sub_distrib]
  --> ⊢ legendreFactor m z 1 (j + 1) = (∑ x ∈ range (n + 1), (if x = 0 then 0 else (2 * ↑(j + 1) + 2 * ↑m - 1) * legc m (j + 1 - 1) (x - 1)) * z ^ x - ∑ x ∈ range (n + 1), (if j + 1 = 1 then 0 else (↑(j + 1) + 2 * ↑m - 1) * legc m (j + 1 - 2) x) * z ^ x) / ↑(j + 1)
  rw [sum_range_succ']
  --> ⊢ legendreFactor m z 1 (j + 1) = (∑ k ∈ range n, (if k + 1 = 0 then 0 else (2 * ↑(j + 1) + 2 * ↑m - 1) * legc m (j + 1 - 1) (k + 1 - 1)) * z ^ (k + 1) + (if 0 = 0 then 0 else (2 * ↑(j + 1) + 2 * ↑m - 1) * legc m (j + 1 - 1) (0 - 1)) * z ^ 0 - …) / ↑(j + 1)
  simp only [Nat.add_one_ne_zero, if_false, if_true, zero_mul, add_zero, Nat.add_sub_cancel, pow_succ, ← mul_assoc _ _ z, ← sum_mul]
  --> ⊢ legendreFactor m z 1 (j + 1) = ((∑ i ∈ range n, (2 * ↑(j + 1) + 2 * ↑m - 1) * legc m j i * z ^ i) * z - …) / ↑(j + 1)
  simp only [mul_assoc, ← mul_sum, ← ih j (by omega) n (by omega)]
  --> ⊢ legendreFactor m z 1 (j + 1) = ((2 * ↑(j + 1) + 2 * ↑m - 1) * (legendreFactor m z 1 j * z) - …) / ↑(j + 1)
  rcases j with _ | j
  --> ih : ∀ m_1 < 0 + 1, ∀ (n : ℕ), m_1 < n → legendreFactor m z 1 m_1 = ∑ k ∈ range n, legc m m_1 k * z ^ k
  --> h : 0 + 1 < n + 1
  --> ⊢ legendreFactor m z 1 (0 + 1) = ((2 * ↑(0 + 1) + 2 * ↑m - 1) * (legendreFactor m z 1 0 * z) - ∑ x ∈ range (n + 1), (if 0 + 1 = 1 then 0 else (↑(0 + 1) + 2 * ↑m - 1) * legc m (0 + 1 - 2) x) * z ^ x) / ↑(0 + 1)
  · simp [legendreFactor]; /-> ⊢ (2 * ↑m + 1) * z * ∏ i ∈ range m, (2 * ↑i + 1) = (2 + 2 * ↑m - 1) * ((∏ i ∈ range m, (2 * ↑i + 1)) * z) -/ ring
  --> ih : ∀ m_1 < j + 1 + 1, ∀ (n : ℕ), m_1 < n → legendreFactor m z 1 m_1 = ∑ k ∈ range n, legc m m_1 k * z ^ k
  --> h : j + 1 + 1 < n + 1
  --> ⊢ legendreFactor m z 1 (j + 1 + 1) = ((2 * ↑(j + 1 + 1) + 2 * ↑m - 1) * (legendreFactor m z 1 (j + 1) * z) - ∑ x ∈ range (n + 1), (if j + 1 + 1 = 1 then 0 else (↑(j + 1 + 1) + 2 * ↑m - 1) * legc m (j + 1 + 1 - 2) x) * z ^ x) / ↑(j + 1 + 1)
  · simp only [show j + 1 + 1 ≠ 1 by omega, if_false, mul_assoc, ← mul_sum, show j + 1 + 1 - 2 = j by omega, ← ih j (by omega) (n + 1) (by omega)]
    --> ⊢ legendreFactor m z 1 (j + 1 + 1) = (… - (↑(j + 1 + 1) + 2 * ↑m - 1) * legendreFactor m z 1 j) / ↑(j + 1 + 1)
    rw [legendreFactor]; push_cast; /-> ⊢ ((2 * ↑j + 2 * ↑m + 3) * z * legendreFactor m z 1 (j + 1) - (↑j + 2 * ↑m + 1) * 1 * legendreFactor m z 1 j) / (↑j + 2) = ((2 * (↑j + 1 + 1) + 2 * ↑m - 1) * (legendreFactor m z 1 (j + 1) * z) - (↑j + 1 + 1 + 2 * ↑m - 1) * legendreFactor m z 1 j) / (↑j + 1 + 1) -/ ring
theorem zmom_eq (n k : ℕ) : ∫ θ in 0..π, sin θ ^ (2 * n + 1) * cos θ ^ k = 2 * zmom n k := by
  rw [integral_sin_pow_odd_mul_cos_pow, cos_pi, cos_zero, zmom]
  --> ⊢ ∫ (u : ℝ) in -1..1, u ^ k * (1 - u ^ 2) ^ n = 2 * ∑ i ∈ range (n + 1), ↑(n.choose i) * (-1) ^ i * (1 + (-1) ^ k) / (2 * (2 * ↑i + ↑k + 1))
  have (u : ℝ) : u ^ k * (1 - u ^ 2) ^ n = ∑ i ∈ range (n + 1), n.choose i * (-1) ^ i * u ^ (2 * i + k) := by
    rw [sub_eq_neg_add, add_pow, mul_sum]; congr! 1; rw [neg_pow]; /-> a✝ : x✝ ∈ range (n + 1)  ⊢ u ^ k * ((-1) ^ x✝ * (u ^ 2) ^ x✝ * 1 ^ (n - x✝) * ↑(n.choose x✝)) = ↑(n.choose x✝) * (-1) ^ x✝ * u ^ (2 * x✝ + k) -/ ring
  simp only [this]
  --> ⊢ ∫ (u : ℝ) in -1..1, ∑ i ∈ range (n + 1), ↑(n.choose i) * (-1) ^ i * u ^ (2 * i + k) = …
  rw [intervalIntegral.integral_finsetSum fun i _ => Continuous.intervalIntegrable (by fun_prop) _ _, mul_sum]
  --> ⊢ ∑ i ∈ range (n + 1), ∫ (x : ℝ) in -1..1, ↑(n.choose i) * (-1) ^ i * x ^ (2 * i + k) = ∑ i ∈ range (n + 1), 2 * (… / (2 * (2 * ↑i + ↑k + 1)))
  congr! 1 with i
  --> i : ℕ;  a✝ : i ∈ range (n + 1)
  --> ⊢ ∫ (x : ℝ) in -1..1, ↑(n.choose i) * (-1) ^ i * x ^ (2 * i + k) = 2 * (↑(n.choose i) * (-1) ^ i * (1 + (-1) ^ k) / (2 * (2 * ↑i + ↑k + 1)))
  rw [intervalIntegral.integral_const_mul, integral_pow]; simp only [pow_add, pow_mul]; norm_num; /-> ⊢ ↑(n.choose i) * (-1) ^ i * ((1 + (-1) ^ k) / (2 * ↑i + ↑k + 1)) = … -/ field_simp
theorem azim_eq (a b c : ℕ) : ∫ φ in -π..π, trig (mz a) φ * trig (mz b) φ * trig (mz c) φ = 2 * π * if azsel a b c = 1 then azim a b c else 0 := by
  have I (m : ℤ) (α : ℝ) : ∫ φ in -π..π, cos (m * φ + α) = 2 * π * if m = 0 then cos α else 0 := by
    split_ifs with h
    --> h : m = 0  ⊢ ∫ (φ : ℝ) in -π..π, cos (↑m * φ + α) = 2 * π * cos α
    · simp [h, two_mul]
    --> h : ¬m = 0  ⊢ ∫ (φ : ℝ) in -π..π, cos (↑m * φ + α) = 2 * π * 0
    · rw [intervalIntegral.integral_comp_mul_add cos (by exact_mod_cast h), integral_cos]
      --> ⊢ (↑m)⁻¹ • (sin (↑m * π + α) - sin (↑m * -π + α)) = 2 * π * 0
      simp [sin_add, sin_int_mul_pi]
  have e (p q r : ℤ) (α β γ φ : ℝ) : cos (p * φ + α) * cos (q * φ + β) * cos (r * φ + γ) = (cos ((p + q - r : ℤ) * φ + (α + β - γ)) +
      cos ((p + r - q : ℤ) * φ + (α + γ - β)) + cos ((q + r - p : ℤ) * φ + (β + γ - α)) + cos ((p + q + r : ℤ) * φ + (α + β + γ))) / 4 := by
    have (x y z : ℝ) : cos x * cos y * cos z = (cos (x + y - z) + cos (x + z - y) + cos (y + z - x) + cos (x + y + z)) / 4 := by
      simp only [cos_sub, cos_add, sin_add]; /-> ⊢ cos x * cos y * cos z = ((cos x * cos y - sin x * sin y) * cos z + (sin x * cos y + cos x * sin y) * sin z + ((cos x * cos z - sin x * sin z) * cos y + (sin x * cos z + cos x * sin z) * sin y) + ((cos y * cos z - sin y * sin z) * cos x + (sin y * cos z + cos y * sin z) * sin x) + ((cos x * cos y - sin x * sin y) * cos z - (sin x * cos y + cos x * sin y) * sin z)) / 4 -/ ring
    rw [this]; push_cast; congr 2; congr 1; congr 1; /-> ⊢ cos (↑p * φ + α + (↑q * φ + β) - (↑r * φ + γ)) = cos ((↑p + ↑q - ↑r) * φ + (α + β - γ)) -/ all_goals congr 1; ring
  have sn (m) : issin m = 0 ∧ (m = 0 ∨ m % 2 = 1) ∨ issin m = 1 ∧ m ≠ 0 ∧ m % 2 = 0 := by unfold issin; /-> ⊢ (if m ≠ 0 ∧ m % 2 = 0 then 1 else 0) = 0 ∧ (m = 0 ∨ m % 2 = 1) ∨ (if m ≠ 0 ∧ m % 2 = 0 then 1 else 0) = 1 ∧ m ≠ 0 ∧ m % 2 = 0 -/ split_ifs <;> omega
  have t (m : ℕ) (φ) : trig (mz m) φ = cos ((((m + 1) / 2 : ℕ) : ℤ) * φ + -(issin m * (π / 2))) := by
    rcases sn m with ⟨h, _⟩ | ⟨h, _⟩
    --> h : issin m = 0;  right✝ : m = 0 ∨ m % 2 = 1
    · rw [show mz m = ((m + 1) / 2 : ℕ) by unfold mz; split_ifs <;> omega, trig, if_pos (by omega), h]; /-> ⊢ cos (↑↑((m + 1) / 2) * φ + 0) = cos (↑↑((m + 1) / 2) * φ + -(↑0 * (π / 2))) -/ simp
    --> h : issin m = 1;  right✝ : m ≠ 0 ∧ m % 2 = 0
    · rw [show mz m = -((m + 1) / 2 : ℕ) by unfold mz; split_ifs <;> omega, trig, if_neg (by omega), h, ← cos_neg, Int.cast_neg]; congr 1; /-> ⊢ -(-↑↑((m + 1) / 2) * φ + π / 2) = ↑↑((m + 1) / 2) * φ + -(↑1 * (π / 2)) -/ ring
  simp only [t, e]
  rw [intervalIntegral.integral_div, intervalIntegral.integral_add, intervalIntegral.integral_add, intervalIntegral.integral_add]
  any_goals exact Continuous.intervalIntegrable (by fun_prop) _ _
  simp only [I, ← mul_add, mul_div_assoc]; congr 1
  have z : (a + 1) / 2 + (b + 1) / 2 + (c + 1) / 2 = 0 ↔ a + b + c = 0 := by omega
  simp only [sub_eq_zero, ← Nat.cast_add, Nat.cast_inj, Nat.cast_eq_zero, z, azsel, azim, azim1]
  by_cases h0 : a + b + c = 0
  --> h0 : a + b + c = 0  ⊢ (long)
  · obtain ⟨rfl, rfl, rfl⟩ : a = 0 ∧ b = 0 ∧ c = 0 := by omega
    simp [issin]
  --> h0 : ¬a + b + c = 0  ⊢ (long)
  simp only [h0, if_false]
  generalize (a + 1) / 2 = p; generalize (b + 1) / 2 = q; generalize (c + 1) / 2 = r
  --> p q r : ℕ  ⊢ (long)
  rcases sn a with ⟨ha, -⟩ | ⟨ha, -⟩ <;> rcases sn b with ⟨hb, -⟩ | ⟨hb, -⟩ <;> rcases sn c with ⟨hc, -⟩ | ⟨hc, -⟩ <;>
    simp only [ha, hb, hc, cos_sub, cos_add, sin_add, cos_neg, sin_neg, Nat.cast_zero, Nat.cast_one, zero_mul, one_mul, cos_zero, sin_zero, cos_pi_div_two, sin_pi_div_two] <;>
    by_cases h1 : p + q = r <;> by_cases h2 : p + r = q <;> by_cases h3 : q + r = p <;> simp [h1, h2, h3]
theorem Hs_dir (a : ℕ) (θ φ : ℝ) : Hs a (direction θ φ) =
    hscale a * (∑ k ∈ range (lq a - muq a + 1), legc (muq a) (lq a - muq a) k * cos θ ^ k) * sin θ ^ muq a * trig (mz (mq a)) φ := by
  have n : ‖direction θ φ‖ ^ 2 = 1 := by
    simp [EuclideanSpace.norm_sq_eq, direction, Fin.sum_univ_three, mul_pow, ← mul_add]
  have s : √(4 * π) * scale (lq a) (mz (mq a)) = hscale a := by
    have : mz (mq a) = 0 ↔ mq a = 0 := by have := mz_abs (mq a); /-> this : (mz (mq a)).natAbs = (mq a + 1) / 2 -/ omega
    rw [scale, ← sqrt_mul (by positivity), hscale, mz_abs]; congr 1; simp only [this]
    --> ⊢ 4 * π * ((2 * ↑(lq a) + 1) * ↑(lq a - (mq a + 1) / 2).factorial / ((if mq a = 0 then 4 else 2) * π * ↑(lq a + (mq a + 1) / 2).factorial)) = (if mq a = 0 then 1 else 2) * (2 * ↑(lq a) + 1) * ↑(lq a - (mq a + 1) / 2).factorial / ↑(lq a + (mq a + 1) / 2).factorial
    split_ifs <;> field_simp; /-> h✝ : ¬mq a = 0  ⊢ 4 = 2 ^ 2 -/ norm_num
  rw [← legc_sum _ _ _ (Nat.lt_add_one _), Hs, solid_eq, ← s]
  --> ⊢ √(4 * π) * (fun x => scale (lq a) (mz (mq a)) * raw (phase (mz (mq a))) (mz (mq a)).natAbs (lq a - (mz (mq a)).natAbs) x) (direction θ φ) = √(4 * π) * scale (lq a) (mz (mq a)) * legendreFactor (muq a) (cos θ) 1 (lq a - muq a) * sin θ ^ muq a * trig (mz (mq a)) φ
  simp only [raw, planar_direction, n]; simp only [mz_abs, muq, show direction θ φ 2 = cos θ by simp [direction]]; /-> ⊢ √(4 * π) * (scale (lq a) (mz (mq a)) * (legendreFactor ((mq a + 1) / 2) (cos θ) 1 (lq a - (mq a + 1) / 2) * (sin θ ^ ((mq a + 1) / 2) * trig (mz (mq a)) φ))) = √(4 * π) * scale (lq a) (mz (mq a)) * legendreFactor ((mq a + 1) / 2) (cos θ) 1 (lq a - (mq a + 1) / 2) * sin θ ^ ((mq a + 1) / 2) * trig (mz (mq a)) φ -/ ring
theorem tri_iff {a b c : ℕ} : tri a b c = 1 ↔ c ≤ a + b ∧ a ≤ b + c ∧ b ≤ a + c ∧ (a + b + c) % 2 = 0 := by
  unfold tri; split_ifs <;> simp_all
theorem gaunt_eq (a b c : ℕ) : avg (fun ω => Hs a ω * Hs b ω * Hs c ω) = gaunt a b c := by
  unfold gaunt avg
  by_cases t : tri (lq a) (lq b) (lq c) = 1
  swap
  --> t : ¬tri (lq a) (lq b) (lq c) = 1  ⊢ (long)
  · rw [if_neg fun h => t h.1, div_eq_zero_iff]; left
    --> ⊢ ∫ (ω : Space), (fun ω => Hs a ω * Hs b ω * Hs c ω) ω ∂solidAngle = 0
    rw [tri_iff] at t
    --> t : ¬(lq c ≤ lq a + lq b ∧ lq a ≤ lq b + lq c ∧ lq b ≤ lq a + lq c ∧ (lq a + lq b + lq c) % 2 = 0)
    by_cases h1 : lq b + lq c < lq a
    --> h1 : lq b + lq c < lq a
    · rw [← (Hs_hm b).triple (Hs_hm c) (Hs_hm a) (.inl h1)]; congr! 2; /-> x✝ : Space  ⊢ (fun ω => Hs a ω * Hs b ω * Hs c ω) x✝ = Hs b x✝ * Hs c x✝ * Hs a x✝ -/ ring
    --> h1 : ¬lq b + lq c < lq a
    by_cases h2 : lq a + lq c < lq b
    --> h2 : lq a + lq c < lq b
    · rw [← (Hs_hm a).triple (Hs_hm c) (Hs_hm b) (.inl h2)]; congr! 2; /-> x✝ : Space  ⊢ (fun ω => Hs a ω * Hs b ω * Hs c ω) x✝ = Hs a x✝ * Hs c x✝ * Hs b x✝ -/ ring
    --> h2 : ¬lq a + lq c < lq b
    exact (Hs_hm a).triple (Hs_hm b) (Hs_hm c) (by omega)
  --> t : tri (lq a) (lq b) (lq c) = 1  ⊢ (long)
  let P (a : ℕ) (θ : ℝ) := ∑ k ∈ range (lq a - muq a + 1), legc (muq a) (lq a - muq a) k * cos θ ^ k
  have e (θ φ : ℝ) : sin θ * (Hs a (direction θ φ) * Hs b (direction θ φ) * Hs c (direction θ φ)) =
      hscale a * hscale b * hscale c * ((P a θ * (P b θ * (P c θ * sin θ ^ (muq a + muq b + muq c + 1)))) * (trig (mz (mq a)) φ * trig (mz (mq b)) φ * trig (mz (mq c)) φ)) := by
    simp only [Hs_dir, P]; ring
  rw [integral_solidAngle (by fun_prop)]
  simp only [e, intervalIntegral.integral_const_mul, azim_eq, intervalIntegral.integral_mul_const, t, true_and]
  split_ifs with h
  swap; /-> h : ¬azsel (mq a) (mq b) (mq c) = 1  ⊢ hscale a * hscale b * hscale c * ((∫ (x : ℝ) in 0..π, P a x * (P b x * (P c x * sin x ^ (muq a + muq b + muq c + 1)))) * (2 * π * 0)) / (4 * π) = 0 -/ simp
  --> h : azsel (mq a) (mq b) (mq c) = 1  ⊢ (long)
  obtain ⟨n, hn⟩ : ∃ n, muq a + muq b + muq c = 2 * n := by
    unfold azsel at h; split_ifs at h; refine ⟨(muq a + muq b + muq c) / 2, ?_⟩; unfold muq; /-> h✝ : (issin (mq a) + issin (mq b) + issin (mq c)) % 2 = 0 ∧ ((mq a + 1) / 2 + (mq b + 1) / 2 = (mq c + 1) / 2 ∨ (mq a + 1) / 2 + (mq c + 1) / 2 = (mq b + 1) / 2 ∨ (mq b + 1) / 2 + (mq c + 1) / 2 = (mq a + 1) / 2);  h : 1 = 1  ⊢ (mq a + 1) / 2 + (mq b + 1) / 2 + (mq c + 1) / 2 = 2 * (((mq a + 1) / 2 + (mq b + 1) / 2 + (mq c + 1) / 2) / 2) -/ omega
  have S (a) (F : ℝ → ℝ) (hF : Continuous F) : ∫ θ in 0..π, P a θ * F θ =
      ∑ k ∈ range (lq a - muq a + 1), legc (muq a) (lq a - muq a) k * ∫ θ in 0..π, F θ * cos θ ^ k := by
    simp only [P, sum_mul, ← intervalIntegral.integral_const_mul]
    --> ⊢ ∫ (θ : ℝ) in 0..π, ∑ i ∈ range (lq a - muq a + 1), legc (muq a) (lq a - muq a) i * cos θ ^ i * F θ = ∑ x ∈ range (lq a - muq a + 1), ∫ (x_1 : ℝ) in 0..π, legc (muq a) (lq a - muq a) x * (F x_1 * cos x_1 ^ x)
    rw [intervalIntegral.integral_finsetSum fun i _ => Continuous.intervalIntegrable (by fun_prop) _ _]
    --> ⊢ ∑ i ∈ range (lq a - muq a + 1), ∫ (x : ℝ) in 0..π, legc (muq a) (lq a - muq a) i * cos x ^ i * F x = …
    congr! 3; ring
  have cP (a) : Continuous (P a) := by fun_prop
  rw [S _ _ (by fun_prop), hn]; simp only [mul_assoc (P _ _)]
  rw [sum_congr rfl fun i _ => by rw [S _ _ (by fun_prop)]]; simp only [mul_assoc (P _ _)]
  rw [sum_congr rfl fun i _ => by rw [sum_congr rfl fun j _ => by rw [S _ _ (by fun_prop)]]]
  simp only [mul_assoc (sin _ ^ _), ← pow_add, ← add_assoc, zmom_eq, mul_left_comm _ (2 : ℝ), ← mul_sum, Nat.mul_div_cancel_left n two_pos]
  field_simp; ring
theorem gaunt_tri {a b c : ℕ} (h : gaunt a b c ≠ 0) : lq c ≤ lq a + lq b ∧ lq a ≤ lq b + lq c ∧ lq b ≤ lq a + lq c ∧ (lq a + lq b + lq c) % 2 = 0 :=
  tri_iff.1 (ite_ne_right_iff.1 h).1.1
theorem gaunt_12 (a b c : ℕ) : gaunt a b c = gaunt b a c := by simp only [← gaunt_eq, mul_comm (Hs a _)]
theorem gaunt_23 (a b c : ℕ) : gaunt a b c = gaunt a c b := by simp only [← gaunt_eq, mul_right_comm _ (Hs b _)]
def Y (a : ℕ) (x : Space) : ℝ := Hs a (‖x‖⁻¹ • x)
theorem slow_ang (hf : Continuous f) : Slow fun x : Space => f (‖x‖⁻¹ • x) := by
  obtain ⟨C, hC⟩ := (isCompact_closedBall (0 : Space) 1).exists_bound_of_continuousOn hf.continuousOn
  exact .of_bounded (hf.measurable.comp (by fun_prop)) C fun x => hC _ (inv_norm_smul_mem_unitClosedBall x)
@[fun_prop] theorem slow_Y (a : ℕ) : Slow (Y a) := slow_ang (Hs_cont a)
theorem Hs_Y (a : ℕ) {x : Space} (hx : x ≠ 0) : Hs a x = ‖x‖ ^ lq a * Y a x := by
  rw [Y, (Hs_hm a).hom, ← mul_assoc, ← mul_pow, mul_inv_cancel₀ (norm_ne_zero_iff.2 hx)]; /-> ⊢ Hs a x = 1 ^ lq a * Hs a x -/ simp
theorem ae_ne0 : ∀ᵐ x : Space, x ≠ 0 := by simp [ae_iff]
theorem polar_dir {r : ℝ} (hr : 0 < r) {ω : Space} (h : ‖ω‖ = 1) : ‖r • ω‖ = r ∧ r⁻¹ • r • ω = ω :=
  ⟨by simp [norm_smul, h, hr.le], inv_smul_smul₀ hr.ne' _⟩
theorem Y_mul : ∀ᵐ x, ∀ a b n, lq a + lq b < n → Y a x * Y b x = ∑ c ∈ range (n * n), gaunt a b c * Y c x := by
  simp only [ae_all_iff]; intro a b n hn
  --> a b n : ℕ;  hn : lq a + lq b < n
  --> ⊢ ∀ᵐ (a_1 : Space), Y a a_1 * Y b a_1 = ∑ c ∈ range (n * n), gaunt a b c * Y c a_1
  let d (ω : Space) := Hs a ω * Hs b ω - ∑ c ∈ range (n * n), gaunt a b c * Hs c ω
  have cd : Continuous d := by fun_prop
  have av (f) : ∫ ω, f ω ∂solidAngle = avg f * (4 * π) := by rw [avg]; /-> ⊢ ∫ (ω : Space), f ω ∂solidAngle = (∫ (ω : Space), f ω ∂solidAngle) / (4 * π) * (4 * π) -/ field_simp
  have z (k) : ∫ ω, d ω * Hs k ω ∂solidAngle = 0 := by
    simp only [d, sub_mul, sum_mul]
    --> ⊢ ∫ (ω : Space), Hs a ω * Hs b ω * Hs k ω - ∑ i ∈ range (n * n), gaunt a b i * Hs i ω * Hs k ω ∂solidAngle = 0
    rw [integral_sub (integrable_solidAngle (by fun_prop)) (integrable_solidAngle (by fun_prop)), integral_finsetSum _ fun k _ => integrable_solidAngle (by fun_prop), av, gaunt_eq]
    --> ⊢ gaunt a b k * (4 * π) - ∑ i ∈ range (n * n), ∫ (a_1 : Space), gaunt a b i * Hs i a_1 * Hs k a_1 ∂solidAngle = 0
    simp only [mul_assoc, integral_const_mul]; simp only [av, Hs_on]
    --> ⊢ gaunt a b k * (4 * π) - ∑ x ∈ range (n * n), gaunt a b x * ((if x = k then 1 else 0) * (4 * π)) = 0
    by_cases h : gaunt a b k = 0
    --> h : gaunt a b k = 0
    · simp [h]
    --> h : ¬gaunt a b k = 0
    · have : k < n * n := lq_lt.1 (by have := gaunt_tri h; /-> this : lq k ≤ lq a + lq b ∧ lq a ≤ lq b + lq k ∧ lq b ≤ lq a + lq k ∧ (lq a + lq b + lq k) % 2 = 0  ⊢ lq k < n -/ omega)
      simp [this]
  have d0 := solidHarmonic_basis.complete d ((memLp_two_iff_integrable_sq cd.aestronglyMeasurable).2 (integrable_solidAngle (by fun_prop))) fun ⟨l, m, hm⟩ => by
    --> x✝ : (l : ℕ) × ↥(Icc (-↑l) ↑l);  l : ℕ;  m : ℤ;  hm : m ∈ Icc (-↑l) ↑l
    --> ⊢ ∫ (x : Space), solidHarmonic ⟨l, ⟨m, hm⟩⟩.fst (↑⟨l, ⟨m, hm⟩⟩.snd) x * d x ∂solidAngle = 0
    obtain ⟨k, hk, rfl⟩ := mz_surj hm
    --> k : ℕ;  hk : k < 2 * l + 1;  hm : mz k ∈ Icc (-↑l) ↑l
    --> ⊢ ∫ (x : Space), solidHarmonic ⟨l, ⟨mz k, hm⟩⟩.fst (↑⟨l, ⟨mz k, hm⟩⟩.snd) x * d x ∂solidAngle = 0
    have := z (l * l + k)
    --> this : ∫ (ω : Space), d ω * Hs (l * l + k) ω ∂solidAngle = 0
    simp only [mul_comm (d _)] at this
    --> this : ∫ (ω : Space), Hs (l * l + k) ω * d ω ∂solidAngle = 0
    simp only [Hs, lq_add hk, mq_add hk, mul_assoc, integral_const_mul] at this
    --> this : √(4 * π) * ∫ (a : Space), solidHarmonic l (mz k) a * d a ∂solidAngle = 0
    exact (mul_eq_zero.1 this).resolve_left (by positivity)
  --> d0 : d =ᵐ[solidAngle] 0
  have := slow_ang cd
  --> this : Slow fun x => d (‖x‖⁻¹ • x)
  have i : Integrable fun x : Space => exp (-1 * ‖x - 0‖) * d (‖x‖⁻¹ • x) ^ 2 :=
    ((by fun_prop (disch := positivity) : Rapid fun x : Space => exp (-1 * ‖x - 0‖)) |> fun h => (h.mul_slow (this.pow 2)).integrable)
  have : ∫ x : Space, exp (-1 * ‖x - 0‖) * d (‖x‖⁻¹ • x) ^ 2 = 0 := by
    rw [integral_radius_solidAngle i]
    --> ⊢ ∫ (r : ℝ) in Set.Ioi 0, r ^ 2 * ∫ (ω : Space), rexp (-1 * ‖r • ω - 0‖) * d (‖r • ω‖⁻¹ • r • ω) ^ 2 ∂solidAngle = 0
    refine setIntegral_eq_zero_of_forall_eq_zero fun r hr => ?_
    --> r : ℝ;  hr : r ∈ Set.Ioi 0
    rw [solidAngle_congr (g := fun ω => exp (-1 * r) * d ω ^ 2) fun ω h => by simp only [sub_zero, polar_dir hr h]]
    --> ⊢ r ^ 2 * ∫ (ω : Space), rexp (-1 * r) * d ω ^ 2 ∂solidAngle = 0
    rw [integral_eq_zero_of_ae (d0.mono fun ω h => by simp [h]), mul_zero]
  filter_upwards [(integral_eq_zero_iff_of_nonneg (fun x => by positivity) i).1 this] with x hx
  --> x : Space;  hx : rexp (-1 * ‖x - 0‖) * d (‖x‖⁻¹ • x) ^ 2 = 0 x
  --> ⊢ Y a x * Y b x = ∑ c ∈ range (n * n), gaunt a b c * Y c x
  exact sub_eq_zero.1 (show d _ = 0 by simpa using hx)
theorem lq_0 : lq 0 = 0 := by simp [lq_eq]
theorem Hs_0 (x : Space) : Hs 0 x = 1 := by
  simp [Hs, solidHarmonic, mq, lq_0, mz, legendreFactor]; /-> ⊢ √4 * √π * ((√π)⁻¹ * (√4)⁻¹) = 1 -/ field_simp
theorem Y_0 (x : Space) : Y 0 x = 1 := Hs_0 _
def ax (k : Fin 3) : ℕ := (k + 1) % 3 + 1
theorem lq_ax (k : Fin 3) : lq (ax k) = 1 := by rw [ax, add_comm]; /-> ⊢ lq (1 + (↑k + 1) % 3) = 1 -/ exact lq_add (l := 1) (by omega)
theorem Hs_ax (k : Fin 3) (x : Space) : Hs (ax k) x = √3 * x k := by
  have : √4 = 2 := by rw [show (4 : ℝ) = 2 ^ 2 by norm_num]; /-> ⊢ √(2 ^ 2) = 2 -/ simp
  simp only [Hs, mq, lq_ax]
  --> ⊢ √(4 * π) * solidHarmonic 1 (mz (ax k - 1 * 1)) x = √3 * x.ofLp k
  fin_cases k <;> simp [solidHarmonic, ax, mz, legendreFactor] <;> norm_num [this] <;> field_simp <;> norm_num <;> ring
end
end NI
end

-- Module Alg
section
namespace NI
open QM QM.Fock Finset
open scoped RealInnerProductSpace
noncomputable section
scoped notation "Fn" => Space → ℝ
def ip (f g : Fn) : ℝ := ∫ x, f x * g x
theorem ip_comm (f g : Fn) : ip f g = ip g f := by simp only [ip, mul_comm]
def quad {K : Type*} [Fintype K] (M : K → K → ℝ) (v : K → ℝ) : ℝ := ∑ i, ∑ j, M i j * (v i * v j)
section
variable {K H : Type*} [Fintype K] [SeminormedAddCommGroup H] [InnerProductSpace ℝ H]
theorem inner_sums {K' : Type*} [Fintype K'] (c : K → ℝ) (d : K' → ℝ) (Y : K → H) (Z : K' → H) :
    ⟪∑ i, c i • Y i, ∑ j, d j • Z j⟫ = ∑ i, ∑ j, c i * d j * ⟪Y i, Z j⟫ := by
  rw [sum_inner]
  --> ⊢ ∑ i, ⟪c i • Y i, ∑ j, d j • Z j⟫ = ∑ i, ∑ j, c i * d j * ⟪Y i, Z j⟫
  refine sum_congr rfl fun i _ => ?_
  --> i : K;  x✝ : i ∈ univ  ⊢ ⟪c i • Y i, ∑ j, d j • Z j⟫ = ∑ j, c i * d j * ⟪Y i, Z j⟫
  rw [inner_sum]
  --> ⊢ ∑ i_1, ⟪c i • Y i, d i_1 • Z i_1⟫ = ∑ j, c i * d j * ⟪Y i, Z j⟫
  refine sum_congr rfl fun j _ => ?_
  --> j : K';  x✝ : j ∈ univ  ⊢ ⟪c i • Y i, d j • Z j⟫ = c i * d j * ⟪Y i, Z j⟫
  rw [real_inner_smul_left, real_inner_smul_right]; /-> ⊢ c i * (d j * ⟪Y i, Z j⟫) = c i * d j * ⟪Y i, Z j⟫ -/ ring
open scoped MatrixOrder in
theorem gram_factor (Y : K → H) : ∃ r : K → K → ℝ, ∀ i j, ⟪Y i, Y j⟫ = ∑ a, r i a * r j a := by
  classical
  obtain ⟨B, hB⟩ := CStarAlgebra.nonneg_iff_eq_star_mul_self.1 (Matrix.posSemidef_gram ℝ Y).nonneg
  --> B : Matrix K K ℝ;  hB : Matrix.gram ℝ Y = star B * B
  exact ⟨fun i a => B a i, fun i j => by simpa [Matrix.mul_apply] using congrFun (congrFun hB i) j⟩
theorem quad_inner_le {M M' : K → K → ℝ} (h : ∀ v, quad M v ≤ quad M' v) (Y : K → H) :
    ∑ i, ∑ j, M i j * ⟪Y i, Y j⟫ ≤ ∑ i, ∑ j, M' i j * ⟪Y i, Y j⟫ := by
  obtain ⟨r, hr⟩ := gram_factor Y
  --> r : K → K → ℝ;  hr : ∀ (i j : K), ⟪Y i, Y j⟫ = ∑ a, r i a * r j a
  have e (M : K → K → ℝ) : ∑ i, ∑ j, M i j * ⟪Y i, Y j⟫ = ∑ a, quad M (r · a) := by
    simp only [hr, quad, mul_sum]
    --> ⊢ ∑ x, ∑ x_1, ∑ i, M x x_1 * (r x i * r x_1 i) = ∑ a, ∑ x, ∑ x_1, M x x_1 * (r x a * r x_1 a)
    exact (sum_congr rfl fun _ _ => sum_comm).trans sum_comm
  rw [e, e]; /-> ⊢ (∑ a, quad M fun x => r x a) ≤ ∑ a, quad M' fun x => r x a -/ exact sum_le_sum fun a _ => h _
theorem quad_one [DecidableEq K] (c : ℝ) (v : K → ℝ) :
    quad (fun i j => if i = j then c else 0) v = c * ∑ i, v i ^ 2 := by
  simp [quad, mul_sum, sq]
theorem squares_inner_le {A : Type*} [Fintype A] {M : K → K → ℝ} (w : A → ℝ) (r : A → K → ℝ)
    (h : ∀ v : K → ℝ, ∑ a, w a * (∑ i, v i * r a i) ^ 2 ≤ quad M v) (Y : K → H) :
    ∑ a, w a * ‖∑ i, r a i • Y i‖ ^ 2 ≤ ∑ i, ∑ j, M i j * ⟪Y i, Y j⟫ := by
  have e (G : K → K → ℝ) : ∑ i, ∑ j, (∑ a, w a * (r a i * r a j)) * G i j =
      ∑ a, w a * ∑ i, ∑ j, r a i * r a j * G i j := by
    simp only [mul_sum, sum_mul, mul_assoc]
    --> ⊢ ∑ x, ∑ x_1, ∑ x_2, w x_2 * (r x_2 x * (r x_2 x_1 * G x x_1)) = ∑ x, ∑ x_1, ∑ i, w x * (r x x_1 * (r x i * G x_1 i))
    exact (sum_congr rfl fun _ _ => sum_comm).trans sum_comm
  refine le_of_eq_of_le ?_ (quad_inner_le (M := fun i j => ∑ a, w a * (r a i * r a j))
    (fun v => le_of_eq_of_le ?_ (h v)) Y)
  --> ⊢ ∑ a, w a * ‖∑ i, r a i • Y i‖ ^ 2 = ∑ i, ∑ j, (∑ a, w a * (r a i * r a j)) * ⟪Y i, Y j⟫
  · simp only [e, ← real_inner_self_eq_norm_sq, inner_sums]
  --> v : K → ℝ  ⊢ quad (fun i j => ∑ a, w a * (r a i * r a j)) v = ∑ a, w a * (∑ i, v i * r a i) ^ 2
  · simp only [quad, e, sq, sum_mul_sum]
    --> ⊢ ∑ a, w a * ∑ i, ∑ j, r a i * r a j * (v i * v j) = ∑ x, w x * ∑ i, ∑ j, v i * r x i * (v j * r x j)
    congr! 4; /-> x✝² : A;  a✝² : x✝² ∈ univ;  x✝¹ : K;  a✝¹ : x✝¹ ∈ univ;  x✝ : K;  a✝ : x✝ ∈ univ  ⊢ r x✝² x✝¹ * r x✝² x✝ * (v x✝¹ * v x✝) = v x✝¹ * r x✝² x✝¹ * (v x✝ * r x✝² x✝) -/ ring
theorem exists_proj (A : K → H) (Z : H) : ∃ d : K → ℝ, ∀ m, ⟪A m, Z - ∑ l, d l • A l⟫ = 0 := by
  classical
  have : ∀ s : Finset K, ∀ Z : H, ∃ W ∈ Submodule.span ℝ (A '' s), ∀ U ∈ Submodule.span ℝ (A '' s), ⟪U, Z - W⟫ = 0 := by
    intro s
    --> s : Finset K
    --> ⊢ ∀ (Z : H), ∃ W ∈ Submodule.span ℝ (A '' ↑s), ∀ U ∈ Submodule.span ℝ (A '' ↑s), ⟪U, Z - W⟫ = 0
    induction s using Finset.induction with
    --> ⊢ ∀ (Z : H), ∃ W ∈ Submodule.span ℝ (A '' ↑∅), ∀ U ∈ Submodule.span ℝ (A '' ↑∅), ⟪U, Z - W⟫ = 0
    | empty => intro Z; exact ⟨0, by simp, by simp⟩
    | insert k s _ ih =>
      --> k : K;  a✝ : k ∉ s
      --> ih : ∀ (Z : H), ∃ W ∈ Submodule.span ℝ (A '' ↑s), ∀ U ∈ Submodule.span ℝ (A '' ↑s), ⟪U, Z - W⟫ = 0
      --> ⊢ ∀ (Z : H), ∃ W ∈ Submodule.span ℝ (A '' ↑(insert k s)), ∀ U ∈ Submodule.span ℝ (A '' ↑(insert k s)), ⟪U, Z - W⟫ = 0
      intro Z
      obtain ⟨W, hW, h1⟩ := ih Z
      --> W : H;  hW : W ∈ Submodule.span ℝ (A '' ↑s);  h1 : ∀ U ∈ Submodule.span ℝ (A '' ↑s), ⟪U, Z - W⟫ = 0
      obtain ⟨V, hV, h2⟩ := ih (A k)
      --> V : H;  hV : V ∈ Submodule.span ℝ (A '' ↑s);  h2 : ∀ U ∈ Submodule.span ℝ (A '' ↑s), ⟪U, A k - V⟫ = 0
      have mono : Submodule.span ℝ (A '' s) ≤ Submodule.span ℝ (A '' ↑(insert k s)) :=
        Submodule.span_mono (Set.image_mono (by simp))
      have : ∃ t : ℝ, ⟪A k - V, Z - W⟫ = t * ⟪A k - V, A k - V⟫ := by
        by_cases h0 : ⟪A k - V, A k - V⟫ = 0
        --> h0 : ⟪A k - V, A k - V⟫ = 0
        · have := real_inner_mul_inner_self_le (A k - V) (Z - W)
          --> this : ⟪A k - V, Z - W⟫ * ⟪A k - V, Z - W⟫ ≤ ⟪A k - V, A k - V⟫ * ⟪Z - W, Z - W⟫
          exact ⟨0, by rw [h0] at this; /-> this : ⟪A k - V, Z - W⟫ * ⟪A k - V, Z - W⟫ ≤ 0 * ⟪Z - W, Z - W⟫  ⊢ ⟪A k - V, Z - W⟫ = 0 * ⟪A k - V, A k - V⟫ -/ nlinarith⟩
        --> h0 : ¬⟪A k - V, A k - V⟫ = 0
        · exact ⟨_, (div_mul_cancel₀ _ h0).symm⟩
      obtain ⟨t, ht⟩ := this
      --> t : ℝ;  ht : ⟪A k - V, Z - W⟫ = t * ⟪A k - V, A k - V⟫
      refine ⟨W + t • (A k - V), add_mem (mono hW) (Submodule.smul_mem _ _ (sub_mem
        (Submodule.subset_span ⟨k, by simp, rfl⟩) (mono hV))), fun U hU => ?_⟩
      --> U : H;  hU : U ∈ Submodule.span ℝ (A '' ↑(insert k s))  ⊢ ⟪U, Z - (W + t • (A k - V))⟫ = 0
      rw [coe_insert, Set.image_insert_eq, Submodule.mem_span_insert] at hU
      --> hU : ∃ a, ∃ z ∈ Submodule.span ℝ (A '' ↑s), U = a • A k + z
      obtain ⟨a, U, hU, rfl⟩ := hU
      --> a : ℝ;  hU : U ∈ Submodule.span ℝ (A '' ↑s)  ⊢ ⟪a • A k + U, Z - (W + t • (A k - V))⟫ = 0
      have e : a • A k + U = a • (A k - V) + (a • V + U) := by module
      have m := add_mem (Submodule.smul_mem _ a hV) hU
      --> m : a • V + U ∈ Submodule.span ℝ (A '' ↑s)
      rw [e, ← sub_sub, inner_sub_right _ (Z - W), real_inner_smul_right, inner_add_left (a • (A k - V)),
        inner_add_left (a • (A k - V)), h1 _ m, h2 _ m, real_inner_smul_left, real_inner_smul_left, ht]
      --> ⊢ a * (t * ⟪A k - V, A k - V⟫) + 0 - t * (a * ⟪A k - V, A k - V⟫ + 0) = 0
      ring
  obtain ⟨W, hW, h⟩ := this univ Z
  --> W : H;  hW : W ∈ Submodule.span ℝ (A '' ↑univ)
  --> h : ∀ U ∈ Submodule.span ℝ (A '' ↑univ), ⟪U, Z - W⟫ = 0
  rw [coe_univ, Set.image_univ] at hW h
  --> hW : W ∈ Submodule.span ℝ (Set.range A);  h : ∀ U ∈ Submodule.span ℝ (Set.range A), ⟪U, Z - W⟫ = 0
  obtain ⟨d, rfl⟩ := (Submodule.mem_span_range_iff_exists_fun ℝ).1 hW
  --> d : K → ℝ;  hW : ∑ i, d i • A i ∈ Submodule.span ℝ (Set.range A)
  --> h : ∀ U ∈ Submodule.span ℝ (Set.range A), ⟪U, Z - ∑ i, d i • A i⟫ = 0
  exact ⟨d, fun m => h _ (Submodule.subset_span ⟨m, rfl⟩)⟩
end

def an (σ : Fin 2) (f : Fn) : Module.End ℝ Fock := destroy σ f
def cr (σ : Fin 2) (f : Fn) : Module.End ℝ Fock := create σ f
variable {f g : Fn} {Φ Ψ : Fock} {k : ℝ}
theorem cr_inner (σ : Fin 2) (f : Fn) (Φ Ψ : Fock) : ⟪cr σ f Φ, Ψ⟫ = ⟪Φ, an σ f Ψ⟫ := inner_create ..
theorem inner_cr (σ : Fin 2) (f : Fn) (Φ Ψ : Fock) : ⟪Φ, cr σ f Ψ⟫ = ⟪an σ f Φ, Ψ⟫ := by
  rw [real_inner_comm, cr_inner, real_inner_comm]
theorem an_an (σ τ : Fin 2) (f g : Fn) (Φ : Fock) : an σ f (an τ g Φ) = -an τ g (an σ f Φ) := destroy_destroy ..
theorem an_cr (σ τ : Fin 2) (hf : Rapid f) (hg : Rapid g) (Φ : Fock) :
    an σ f (cr τ g Φ) = (if σ = τ then ip f g else 0) • Φ - cr τ g (an σ f Φ) := by
  simpa only [Fin.val_inj, an, cr, ip] using destroy_create σ τ Φ hf hg
def Num (k : ℝ) (Φ : Fock) : Prop := ∑ σ : Fin 2, number σ (fun _ => 1) Φ = k • Φ
theorem Num.an (h : Num k Φ) (σ : Fin 2) (hf : Rapid f) : Num (k - 1) (an σ f Φ) := by
  unfold Num at *
  --> h : ∑ σ, (number ↑σ fun x => 1) Φ = k • Φ
  --> ⊢ ∑ σ_1, (number ↑σ_1 fun x => 1) ((NI.an σ f) Φ) = (k - 1) • (NI.an σ f) Φ
  simp only [NI.an, number_destroy _ _ _ hf (v := fun _ => 1) (C := 1) measurable_const (by simp), sum_sub_distrib,
    ← map_sum, h, Fin.val_inj]
  --> ⊢ ((destroy (↑σ) f) (k • Φ) - ∑ x, if σ = x then (destroy ↑σ fun y => 1 * f y) Φ else 0) = (k - 1) • (destroy (↑σ) f) Φ
  simp [sub_smul]
theorem num_embed {ψ : Config 12 → ℝ} (hψ : Rapid ψ) : Num 12 (embed 6 ψ) := by
  unfold Num
  --> ⊢ ∑ σ, (number ↑σ fun x => 1) (embed 6 ψ) = 12 • embed 6 ψ
  simp only [number_embed _ hψ (v := fun _ => 1) (C := 1) measurable_const (by simp), sum_const,
    card_spin (by norm_num : 6 ≤ 12), embed_smul hψ, ← sum_smul]
  --> ⊢ ((∑ i, spinCount 12 6 ↑i) • 1) • embed 6 ψ = 12 • embed 6 ψ
  norm_num [spinCount]
structure Bessel {K : Type*} [Fintype K] (β : K → Fn) : Prop where
  rapid : ∀ b, Rapid (β b)
  le : ∀ u : Fn, MemLp u 2 → ∑ b, ip (β b) u ^ 2 ≤ ∫ x, u x ^ 2
variable {K : Type*} [Fintype K] {β : K → Fn}
theorem ip_sum {K : Type*} (s : Finset K) {β : K → Fn} (hf : Weight f) (h : ∀ b, Rapid (β b)) (c : K → ℝ) :
    ip f (fun x => ∑ b ∈ s, c b * β b x) = ∑ b ∈ s, c b * ip f (β b) := by
  simp only [ip, mul_sum, mul_left_comm (f _)]
  --> ⊢ ∫ (x : Space), ∑ x_1 ∈ s, c x_1 * (f x * β x_1 x) = ∑ b ∈ s, c b * ∫ (x : Space), f x * β b x
  rw [integral_finsetSum _ fun b _ => by have := h b; /-> b : K;  x✝ : b ∈ s;  this : Rapid (β b)  ⊢ Integrable (fun x => c b * (f x * β b x)) volume -/ fun_prop]
  --> ⊢ ∑ i ∈ s, ∫ (a : Space), c i * (f a * β i a) = ∑ b ∈ s, c b * ∫ (x : Space), f x * β b x
  simp only [integral_const_mul]
theorem ip_sum_left {K : Type*} (s : Finset K) {β : K → Fn} (hf : Weight f) (h : ∀ b, Rapid (β b)) (c : K → ℝ) :
    ip (fun x => ∑ b ∈ s, c b * β b x) f = ∑ b ∈ s, c b * ip (β b) f := by
  simp only [ip_comm _ f, ip_sum s hf h]
theorem sq_sum_quad (h : ∀ b, Rapid (β b)) (v : K → ℝ) :
    ∫ x, (∑ b, v b * β b x) ^ 2 = quad (fun a b => ip (β a) (β b)) v := by
  simp only [sq]
  --> ⊢ ∫ (x : Space), (∑ b, v b * β b x) * ∑ b, v b * β b x = quad (fun a b => ip (β a) (β b)) v
  rw [integral_sum_mul_sum _ _ _ _ fun a _ b _ => by have := h a; have := h b; /-> a : K;  x✝¹ : a ∈ univ;  b : K;  x✝ : b ∈ univ;  this✝ : Rapid (β a);  this : Rapid (β b)  ⊢ Integrable (fun x => β a x * β b x) volume -/ fun_prop]
  --> ⊢ ∑ i, ∑ j, (v i * ∫ (x : Space), β i x * β j x) * v j = quad (fun a b => ip (β a) (β b)) v
  simp only [quad, ip]; congr! 2; /-> x✝¹ : K;  a✝¹ : x✝¹ ∈ univ;  x✝ : K;  a✝ : x✝ ∈ univ  ⊢ (v x✝¹ * ∫ (x : Space), β x✝¹ x * β x✝ x) * v x✝ = (∫ (x : Space), β x✝¹ x * β x✝ x) * (v x✝¹ * v x✝) -/ ring
theorem Bessel.gram (h : Bessel β) (v : K → ℝ) : quad (fun a b => ip (β a) (β b)) v ≤ ∑ b, v b ^ 2 := by
  have hr := h.rapid
  --> hr : ∀ (b : K), Rapid (β b)
  have hu : Rapid fun x => ∑ b, v b * β b x := by fun_prop
  have h1 := h.le _ hu.memLp
  --> h1 : ∑ b, (ip (β b) fun x => ∑ b, v b * β b x) ^ 2 ≤ ∫ (x : Space), (∑ b, v b * β b x) ^ 2
  have h2 := ip_sum_left univ hu.weight hr v
  --> h2 : (ip (fun x => ∑ b, v b * β b x) fun x => ∑ b, v b * β b x) = ∑ b, v b * ip (β b) fun x => ∑ b, v b * β b x
  rw [← sq_sum_quad hr]
  --> ⊢ ∫ (x : Space), (∑ b, v b * β b x) ^ 2 ≤ ∑ b, v b ^ 2
  have h3 := sum_nonneg fun b (_ : b ∈ univ) => sq_nonneg (v b - ip (β b) fun x => ∑ b, v b * β b x)
  --> h3 : 0 ≤ ∑ i, (v i - ip (β i) fun x => ∑ b, v b * β b x) ^ 2
  simp only [sub_sq, sum_add_distrib, sum_sub_distrib, mul_assoc, ← mul_sum, ← h2] at h3
  --> h3 : 0 ≤ (∑ x, v x ^ 2 - 2 * ip (fun x => ∑ b, v b * β b x) fun x => ∑ b, v b * β b x) + ∑ x, (ip (β x) fun x => ∑ b, v b * β b x) ^ 2
  rw [show ip (fun x => ∑ b, v b * β b x) (fun x => ∑ b, v b * β b x) = ∫ x, (∑ b, v b * β b x) ^ 2 by
    simp only [ip, sq]] at h3
  --> h3 : 0 ≤ (∑ x, v x ^ 2 - 2 * ∫ (x : Space), (∑ b, v b * β b x) ^ 2) + ∑ x, (ip (β x) fun x => ∑ b, v b * β b x) ^ 2
  linarith
open QM.FockSpace in
theorem Bessel.num (h : Bessel β) (hΦ : Num k Φ) : ∑ b, ∑ σ, ‖an σ (β b) Φ‖ ^ 2 ≤ k * ‖Φ‖ ^ 2 := by
  simp only [← real_inner_self_eq_norm_sq]
  --> ⊢ ∑ x, ∑ x_1, ⟪(an x_1 (β x)) Φ, (an x_1 (β x)) Φ⟫ ≤ k * ⟪Φ, Φ⟫
  rw [← real_inner_smul_right, ← hΦ, inner_sum, sum_comm]
  --> ⊢ ∑ y, ∑ x, ⟪(an y (β x)) Φ, (an y (β x)) Φ⟫ ≤ ∑ i, ⟪Φ, (number ↑i fun x => 1) Φ⟫
  refine sum_le_sum fun σ _ => ?_
  --> σ : Fin 2;  x✝ : σ ∈ univ  ⊢ ∑ x, ⟪(an σ (β x)) Φ, (an σ (β x)) Φ⟫ ≤ ⟪Φ, (number ↑σ fun x => 1) Φ⟫
  have hb : FockSpace.Bounded (onSpin σ fun _ => 1) := Bounded.onSpin ⟨measurable_const, 1, by simp⟩ _
  --> hb : Bounded (onSpin ↑σ fun x => 1)
  refine sum_remove_le Φ (fun b _ => tame_orbital _ (h.rapid b)) hb fun w hw => ?_
  --> w : Label × Space → ℝ;  hw : Tame w
  --> ⊢ ∑ i, (∫ (y : Label × Space), tag { spin := ↑σ, copy := 0 } (β i) y * w y) ^ 2 ≤ ∫ (y : Label × Space), onSpin (↑σ) (fun x => 1) y * w y * w y
  have key := bessel_of_gram_le (μ := volume) (u := fun b => tag (⟨σ, 0⟩ : Label) (β b)) univ
    (fun b _ => (tame_orbital _ (h.rapid b)).memLp) (fun c => le_of_eq_of_le (by
      --> c : K → ℝ
      --> ⊢ ∑ i, ∑ j, (c i * ∫ (x : Label × Space), tag { spin := ↑σ, copy := 0 } (β i) x * tag { spin := ↑σ, copy := 0 } (β j) x) * c j = quad (fun a b => ip (β a) (β b)) c
      simp only [integral_tag (volume_label _), quad, ip]
      --> ⊢ ∑ x, ∑ x_1, (c x * ∫ (y : Space), β x y * tag { spin := ↑σ, copy := 0 } (β x_1) ({ spin := ↑σ, copy := 0 }, y)) * c x_1 = ∑ i, ∑ j, (∫ (x : Space), β i x * β j x) * (c i * c j)
      congr! 2; simp [tag]; ring) (h.gram c)) (hb.mul_tame hw).memLp
  --> key : ∑ i, (∫ (x : Label × Space), tag { spin := ↑σ, copy := 0 } (β i) x * (onSpin (↑σ) (fun x => 1) x * w x)) ^ 2 ≤ ∫ (x : Label × Space), (onSpin (↑σ) (fun x => 1) x * w x) ^ 2
  convert key using 3 with b _ z
  --> b : K;  a✝ : b ∈ univ
  --> ⊢ ∫ (y : Label × Space), tag { spin := ↑σ, copy := 0 } (β b) y * w y = ∫ (x : Label × Space), tag { spin := ↑σ, copy := 0 } (β b) x * (onSpin (↑σ) (fun x => 1) x * w x)
  · congr 1; ext z; /-> z : Label × Space  ⊢ tag { spin := ↑σ, copy := 0 } (β b) z * w z = tag { spin := ↑σ, copy := 0 } (β b) z * (onSpin (↑σ) (fun x => 1) z * w z) -/ by_cases hz : z.1 = ⟨σ, 0⟩ <;> simp [tag, onSpin, hz]
  --> z : Label × Space  ⊢ onSpin (↑σ) (fun x => 1) z * w z * w z = (onSpin (↑σ) (fun x => 1) z * w z) ^ 2
  · simp +contextual [onSpin, sq]

structure ON {K : Type*} [DecidableEq K] (φ : K → Fn) : Prop where
  rapid : ∀ b, Rapid (φ b)
  on : ∀ a b, ip (φ a) (φ b) = if a = b then 1 else 0
theorem ON.bessel [DecidableEq K] (h : ON β) : Bessel β :=
  ⟨h.rapid, fun u hu => QM.bessel univ (fun p _ => (h.rapid p).memLp) (fun p _ q _ => h.on p q) hu⟩
def gam (Ψ : Fock) (f g : Fn) : ℝ := ∑ σ, ⟪an σ f Ψ, an σ g Ψ⟫
def Gam (Ψ : Fock) (f f' g g' : Fn) : ℝ := ∑ σ, ∑ τ, ⟪an τ f' (an σ f Ψ), an τ g' (an σ g Ψ)⟫
theorem gam_comm (Ψ : Fock) (f g : Fn) : gam Ψ f g = gam Ψ g f := by simp only [gam, real_inner_comm]
theorem Gam_comm (Ψ : Fock) (f f' g g' : Fn) : Gam Ψ f f' g g' = Gam Ψ g g' f f' := by
  simp only [Gam, real_inner_comm]
theorem Gam_swap (Ψ : Fock) (f f' g g' : Fn) : Gam Ψ f f' g g' = Gam Ψ f' f g' g := by
  rw [Gam, sum_comm]
  --> ⊢ ∑ y, ∑ x, ⟪(an y f') ((an x f) Ψ), (an y g') ((an x g) Ψ)⟫ = Gam Ψ f' f g' g
  refine sum_congr rfl fun σ _ => sum_congr rfl fun τ _ => ?_
  --> σ : Fin 2;  x✝¹ : σ ∈ univ;  τ : Fin 2;  x✝ : τ ∈ univ
  --> ⊢ ⟪(an σ f') ((an τ f) Ψ), (an σ g') ((an τ g) Ψ)⟫ = ⟪(an τ f) ((an σ f') Ψ), (an τ g) ((an σ g') Ψ)⟫
  rw [an_an σ τ f', an_an σ τ g', inner_neg_neg]

theorem exchange (h : Bessel β) (ν : K → ℝ) (hν : ∀ b, 0 < ν b) (Y : K × Fin 2 → Fock) :
    ‖∑ m, cr m.2 (β m.1) (Y m)‖ ^ 2 ≤
      ∑ m, (‖Y m‖ ^ 2 + (ν m.1)⁻¹ * ∑ n : K × Fin 2, ν n.1 * ‖an n.2 (β n.1) (Y m)‖ ^ 2) := by
  classical
  have h1 : ∑ m : K × Fin 2, ∑ n : K × Fin 2, (if m.2 = n.2 then ip (β m.1) (β n.1) else 0) * ⟪Y m, Y n⟫ ≤
      ∑ m, ‖Y m‖ ^ 2 := by
    rw [Fintype.sum_prod_type_right, Fintype.sum_prod_type_right]
    --> ⊢ ∑ y, ∑ x, ∑ n, (if (x, y).2 = n.2 then ip (β (x, y).1) (β n.1) else 0) * ⟪Y (x, y), Y n⟫ ≤ ∑ y, ∑ x, ‖Y (x, y)‖ ^ 2
    refine sum_le_sum fun σ _ => ?_
    --> σ : Fin 2;  x✝ : σ ∈ univ
    --> ⊢ ∑ x, ∑ n, (if (x, σ).2 = n.2 then ip (β (x, σ).1) (β n.1) else 0) * ⟪Y (x, σ), Y n⟫ ≤ ∑ x, ‖Y (x, σ)‖ ^ 2
    have := quad_inner_le (M := fun a b => ip (β a) (β b)) (M' := fun i j => if i = j then 1 else 0)
      (fun v => by rw [quad_one, one_mul]; exact h.gram v) fun b => Y (b, σ)
    --> this : ∑ i, ∑ j, ip (β i) (β j) * ⟪Y (i, σ), Y (j, σ)⟫ ≤ ∑ i, ∑ j, (if i = j then 1 else 0) * ⟪Y (i, σ), Y (j, σ)⟫
    simpa [Fintype.sum_prod_type, -Fin.sum_univ_two] using this
  have h2 : 0 ≤ ∑ m : K × Fin 2, ∑ n : K × Fin 2, (2 * ⟪an n.2 (β n.1) (Y m), an m.2 (β m.1) (Y n)⟫ +
      (ν m.1)⁻¹ * (ν n.1 * ‖an n.2 (β n.1) (Y m)‖ ^ 2) + (ν n.1)⁻¹ * (ν m.1 * ‖an m.2 (β m.1) (Y n)‖ ^ 2)) := by
    refine sum_nonneg fun m _ => sum_nonneg fun n _ => ?_
    --> m : K × Fin 2;  x✝¹ : m ∈ univ;  n : K × Fin 2;  x✝ : n ∈ univ
    --> ⊢ 0 ≤ 2 * ⟪(an n.2 (β n.1)) (Y m), (an m.2 (β m.1)) (Y n)⟫ + (ν m.1)⁻¹ * (ν n.1 * ‖(an n.2 (β n.1)) (Y m)‖ ^ 2) + (ν n.1)⁻¹ * (ν m.1 * ‖(an m.2 (β m.1)) (Y n)‖ ^ 2)
    have a := hν m.1; have b := hν n.1
    --> a : 0 < ν m.1;  b : 0 < ν n.1
    have : 0 ≤ ‖ν n.1 • an n.2 (β n.1) (Y m) + ν m.1 • an m.2 (β m.1) (Y n)‖ ^ 2 / (ν m.1 * ν n.1) := by positivity
    refine this.trans_eq ?_
    --> ⊢ ‖ν n.1 • (an n.2 (β n.1)) (Y m) + ν m.1 • (an m.2 (β m.1)) (Y n)‖ ^ 2 / (ν m.1 * ν n.1) = …
    simp only [norm_add_sq_real, norm_smul, real_inner_smul_left, real_inner_smul_right, mul_pow, Real.norm_eq_abs, sq_abs]
    --> ⊢ (ν n.1 ^ 2 * ‖(an n.2 (β n.1)) (Y m)‖ ^ 2 + 2 * (ν m.1 * (ν n.1 * …)) + ν m.1 ^ 2 * ‖(an m.2 (β m.1)) (Y n)‖ ^ 2) / (ν m.1 * ν n.1) = 2 * ⟪(an n.2 (β n.1)) (Y m), (an m.2 (β m.1)) (Y n)⟫ + … + …
    field_simp; /-> ⊢ ν n.1 * (ν n.1 * ‖(an n.2 (β n.1)) (Y m)‖ ^ 2 + 2 * ν m.1 * …) + … = ν n.1 * (2 * ν m.1 * … + ν n.1 * ‖(an n.2 (β n.1)) (Y m)‖ ^ 2) + ν m.1 ^ 2 * ‖(an m.2 (β m.1)) (Y n)‖ ^ 2 -/ ring
  simp only [sum_add_distrib] at h2 ⊢
  --> h2 : 0 ≤ ∑ x, ∑ x_1, 2 * ⟪(an x_1.2 (β x_1.1)) (Y x), (an x.2 (β x.1)) (Y x_1)⟫ + ∑ x, ∑ x_1, (ν x.1)⁻¹ * (ν x_1.1 * ‖(an x_1.2 (β x_1.1)) (Y x)‖ ^ 2) + ∑ x, ∑ x_1, (ν x_1.1)⁻¹ * (ν x.1 * ‖(an x.2 (β x.1)) (Y x_1)‖ ^ 2)
  --> ⊢ ‖∑ m, (cr m.2 (β m.1)) (Y m)‖ ^ 2 ≤ ∑ x, ‖Y x‖ ^ 2 + ∑ x, (ν x.1)⁻¹ * ∑ n, ν n.1 * ‖(an n.2 (β n.1)) (Y x)‖ ^ 2
  rw [sum_comm (f := fun m n : K × Fin 2 => (ν n.1)⁻¹ * (ν m.1 * ‖an m.2 (β m.1) (Y n)‖ ^ 2))] at h2
  --> h2 : 0 ≤ … + ∑ y, ∑ x, (ν y.1)⁻¹ * (ν x.1 * ‖(an x.2 (β x.1)) (Y y)‖ ^ 2)
  simp only [← mul_sum] at h2
  --> h2 : 0 ≤ 2 * ∑ i, ∑ i_1, ⟪(an i_1.2 (β i_1.1)) (Y i), (an i.2 (β i.1)) (Y i_1)⟫ + ∑ x, (ν x.1)⁻¹ * ∑ i, ν i.1 * ‖(an i.2 (β i.1)) (Y x)‖ ^ 2 + ∑ x, (ν x.1)⁻¹ * ∑ i, ν i.1 * ‖(an i.2 (β i.1)) (Y x)‖ ^ 2
  rw [← real_inner_self_eq_norm_sq, sum_inner]
  --> ⊢ ∑ i, ⟪(cr i.2 (β i.1)) (Y i), ∑ m, (cr m.2 (β m.1)) (Y m)⟫ ≤ …
  simp only [inner_sum, cr_inner, an_cr _ _ (h.rapid _) (h.rapid _)]
  --> ⊢ ∑ x, ∑ x_1, ⟪Y x, (if x.2 = x_1.2 then ip (β x.1) (β x_1.1) else 0) • Y x_1 - (cr x_1.2 (β x_1.1)) ((an x.2 (β x.1)) (Y x_1))⟫ ≤ …
  simp only [inner_sub_right, inner_cr, real_inner_smul_right, sum_sub_distrib]
  --> ⊢ ∑ x, ∑ x_1, … * ⟪Y x, Y x_1⟫ - ∑ x, ∑ x_1, ⟪(an x_1.2 (β x_1.1)) (Y x), (an x.2 (β x.1)) (Y x_1)⟫ ≤ …
  linarith

theorem tail_norm {A C : Type*} [Fintype A] [Fintype C] {o : A → Fn} (ho : Bessel o) (h : Bessel β) (hΨ : Num 12 Ψ)
    {ε lam : ℝ} (hε : 0 < ε) (hl : 0 ≤ lam) {t : K → ℝ} (ht : ∀ b, 0 ≤ t b) (r : K × C → A × A → ℝ) (S : A × A → A × A → ℝ)
    (h1 : ∀ v : A × A → ℝ, ∑ a, (1 + 10 * ε / (ε + t a.1)) * (∑ I, v I * r a I) ^ 2 ≤ quad S v)
    (h2 : ∀ v : A × A → ℝ, ∑ a, (ε + t a.1)⁻¹ * (∑ I, v I * r a I) ^ 2 ≤ lam * ∑ I, v I ^ 2) :
    ∑ σ, ∑ α, ‖∑ m : K × Fin 2, cr m.2 (β m.1) (∑ I, r (m.1, α) I • an m.2 (o I.2) (an σ (o I.1) Ψ))‖ ^ 2 ≤
      ∑ I, ∑ J, S I J * Gam Ψ (o I.1) (o I.2) (o J.1) (o J.2) + 110 * lam * ∑ b, t b * gam Ψ (β b) (β b) := by
  classical
  set Y : Fock → Fin 2 → Fin 2 → K × C → Fock := fun Ψ σ τ a => ∑ I, r a I • an τ (o I.2) (an σ (o I.1) Ψ) with hY
  have pos b : 0 < ε + t b := by linarith [ht b]
  have num σ τ a : Num 10 (Y Ψ σ τ a) := by
    have (I : A × A) := (hΨ.an σ (ho.rapid I.1)).an τ (ho.rapid I.2)
    --> this : ∀ (I : A × A), Num (12 - 1 - 1) ((an τ (o I.2)) ((an σ (o I.1)) Ψ))
    rw [show (12 - 1 - 1 : ℝ) = 10 by norm_num] at this
    --> this : ∀ (I : A × A), Num 10 ((an τ (o I.2)) ((an σ (o I.1)) Ψ))
    unfold Num at *
    --> hΨ : ∑ σ, (number ↑σ fun x => 1) Ψ = 12 • Ψ
    --> this : ∀ (I : A × A), ∑ σ_1, (number ↑σ_1 fun x => 1) ((an τ (o I.2)) ((an σ (o I.1)) Ψ)) = 10 • (an τ (o I.2)) ((an σ (o I.1)) Ψ)
    --> ⊢ ∑ σ_1, (number ↑σ_1 fun x => 1) (Y Ψ σ τ a) = 10 • Y Ψ σ τ a
    simp only [hY, map_sum, map_smul]
    --> ⊢ ∑ x, ∑ x_1, r a x_1 • (number ↑x fun x => 1) ((an τ (o x_1.2)) ((an σ (o x_1.1)) Ψ)) = 10 • ∑ I, r a I • (an τ (o I.2)) ((an σ (o I.1)) Ψ)
    rw [sum_comm]
    --> ⊢ ∑ y, ∑ x, r a y • (number ↑x fun x => 1) ((an τ (o y.2)) ((an σ (o y.1)) Ψ)) = …
    simp only [← smul_sum, this, smul_comm _ (10 : ℝ)]
  have comm ρ f σ τ a : an ρ f (Y Ψ σ τ a) = Y (an ρ f Ψ) σ τ a := by
    simp only [hY, map_sum, map_smul]
    --> ⊢ ∑ x, r a x • (an ρ f) ((an τ (o x.2)) ((an σ (o x.1)) Ψ)) = ∑ I, r a I • (an τ (o I.2)) ((an σ (o I.1)) ((an ρ f) Ψ))
    congr! 2
    --> x✝ : A × A;  a✝ : x✝ ∈ univ
    --> ⊢ (an ρ f) ((an τ (o x✝.2)) ((an σ (o x✝.1)) Ψ)) = (an τ (o x✝.2)) ((an σ (o x✝.1)) ((an ρ f) Ψ))
    rw [an_an ρ, an_an ρ σ, map_neg, neg_neg]
  have s1 σ : ∑ α, ‖∑ m : K × Fin 2, cr m.2 (β m.1) (Y Ψ σ m.2 (m.1, α))‖ ^ 2 ≤
      ∑ τ, ∑ a : K × C, ((1 + 10 * ε / (ε + t a.1)) * ‖Y Ψ σ τ a‖ ^ 2 +
        ∑ n : K × Fin 2, t n.1 * ((ε + t a.1)⁻¹ * ‖Y (an n.2 (β n.1) Ψ) σ τ a‖ ^ 2)) := by
    rw [sum_comm, Fintype.sum_prod_type_right]
    --> ⊢ … ≤ ∑ y, ∑ x, ∑ x_1, ((1 + 10 * ε / (ε + t (x, y).1)) * ‖Y Ψ σ x_1 (x, y)‖ ^ 2 + ∑ n, t n.1 * ((ε + t (x, y).1)⁻¹ * ‖Y ((an n.2 (β n.1)) Ψ) σ x_1 (x, y)‖ ^ 2))
    refine sum_le_sum fun α _ => (exchange h _ pos _).trans ?_
    --> α : C;  x✝ : α ∈ univ
    --> ⊢ ∑ m, (‖Y Ψ σ m.2 (m.1, α)‖ ^ 2 + (ε + t m.1)⁻¹ * ∑ n, (ε + t n.1) * ‖(an n.2 (β n.1)) (Y Ψ σ m.2 (m.1, α))‖ ^ 2) ≤ ∑ x, ∑ x_1, ((1 + 10 * ε / (ε + t (x, α).1)) * ‖Y Ψ σ x_1 (x, α)‖ ^ 2 + ∑ n, t n.1 * ((ε + t (x, α).1)⁻¹ * ‖Y ((an n.2 (β n.1)) Ψ) σ x_1 (x, α)‖ ^ 2))
    rw [Fintype.sum_prod_type]
    --> ⊢ ∑ x, ∑ y, (‖Y Ψ σ (x, y).2 ((x, y).1, α)‖ ^ 2 + (ε + t (x, y).1)⁻¹ * ∑ n, (ε + t n.1) * ‖(an n.2 (β n.1)) (Y Ψ σ (x, y).2 ((x, y).1, α))‖ ^ 2) ≤ …
    refine sum_le_sum fun b _ => sum_le_sum fun τ _ => ?_
    --> b : K;  x✝¹ : b ∈ univ;  τ : Fin 2;  x✝ : τ ∈ univ
    --> ⊢ ‖Y Ψ σ (b, τ).2 ((b, τ).1, α)‖ ^ 2 + (ε + t (b, τ).1)⁻¹ * ∑ n, (ε + t n.1) * ‖(an n.2 (β n.1)) (Y Ψ σ (b, τ).2 ((b, τ).1, α))‖ ^ 2 ≤ (1 + 10 * ε / (ε + t (b, α).1)) * ‖Y Ψ σ τ (b, α)‖ ^ 2 + ∑ n, t n.1 * ((ε + t (b, α).1)⁻¹ * ‖Y ((an n.2 (β n.1)) Ψ) σ τ (b, α)‖ ^ 2)
    have := h.num (num σ τ (b, α))
    --> this : ∑ b_1, ∑ σ_1, ‖(an σ_1 (β b_1)) (Y Ψ σ τ (b, α))‖ ^ 2 ≤ 10 * ‖Y Ψ σ τ (b, α)‖ ^ 2
    rw [← Fintype.sum_prod_type'] at this
    --> this : ∑ x, ‖(an x.2 (β x.1)) (Y Ψ σ τ (b, α))‖ ^ 2 ≤ 10 * ‖Y Ψ σ τ (b, α)‖ ^ 2
    have := mul_le_mul_of_nonneg_left this (div_pos hε (pos b)).le
    --> this : ε / (ε + t b) * ∑ x, ‖(an x.2 (β x.1)) (Y Ψ σ τ (b, α))‖ ^ 2 ≤ ε / (ε + t b) * (10 * ‖Y Ψ σ τ (b, α)‖ ^ 2)
    simp only [add_mul, sum_add_distrib, mul_left_comm (t _), ← mul_sum, ← comm, div_eq_mul_inv] at this ⊢
    --> this : ε * (ε + t b)⁻¹ * ∑ x, ‖(an x.2 (β x.1)) (Y Ψ σ τ (b, α))‖ ^ 2 ≤ ε * (ε + t b)⁻¹ * (10 * ‖Y Ψ σ τ (b, α)‖ ^ 2)
    --> ⊢ ‖Y Ψ σ τ (b, α)‖ ^ 2 + (ε + t b)⁻¹ * (ε * ∑ i, ‖(an i.2 (β i.1)) (Y Ψ σ τ (b, α))‖ ^ 2 + ∑ x, t x.1 * ‖(an x.2 (β x.1)) (Y Ψ σ τ (b, α))‖ ^ 2) ≤ 1 * ‖Y Ψ σ τ (b, α)‖ ^ 2 + 10 * ε * (ε + t b)⁻¹ * ‖Y Ψ σ τ (b, α)‖ ^ 2 + (ε + t b)⁻¹ * ∑ i, t i.1 * ‖(an i.2 (β i.1)) (Y Ψ σ τ (b, α))‖ ^ 2
    linarith
  refine (sum_le_sum fun σ _ => s1 σ).trans ?_
  --> ⊢ ∑ i, ∑ τ, ∑ a, ((1 + 10 * ε / (ε + t a.1)) * ‖Y Ψ i τ a‖ ^ 2 + ∑ n, t n.1 * ((ε + t a.1)⁻¹ * ‖Y ((an n.2 (β n.1)) Ψ) i τ a‖ ^ 2)) ≤ …
  simp only [sum_add_distrib]
  --> ⊢ ∑ x, ∑ x_1, ∑ x_2, (1 + 10 * ε / (ε + t x_2.1)) * ‖Y Ψ x x_1 x_2‖ ^ 2 + ∑ x, ∑ x_1, ∑ x_2, ∑ n, t n.1 * ((ε + t x_2.1)⁻¹ * ‖Y ((an n.2 (β n.1)) Ψ) x x_1 x_2‖ ^ 2) ≤ …
  refine add_le_add ?_ ?_
  --> ⊢ ∑ x, ∑ x_1, ∑ x_2, (1 + 10 * ε / (ε + t x_2.1)) * ‖Y Ψ x x_1 x_2‖ ^ 2 ≤ ∑ I, ∑ J, S I J * Gam Ψ (o I.1) (o I.2) (o J.1) (o J.2)
  · refine (sum_le_sum fun σ _ => sum_le_sum fun τ _ => squares_inner_le _ r h1 _).trans_eq ?_
    --> ⊢ ∑ i, ∑ i_1, ∑ i_2, ∑ j, S i_2 j * ⟪(an i_1 (o i_2.2)) ((an i (o i_2.1)) Ψ), (an i_1 (o j.2)) ((an i (o j.1)) Ψ)⟫ = …
    simp only [Gam, Fin.sum_univ_two, mul_add, sum_add_distrib]
  --> ⊢ ∑ x, ∑ x_1, ∑ x_2, ∑ n, t n.1 * ((ε + t x_2.1)⁻¹ * ‖Y ((an n.2 (β n.1)) Ψ) x x_1 x_2‖ ^ 2) ≤ 110 * lam * ∑ b, t b * gam Ψ (β b) (β b)
  · have s2 Φ (hΦ : Num (12 - 1) Φ) : ∑ σ, ∑ τ, ∑ a, (ε + t a.1)⁻¹ * ‖Y Φ σ τ a‖ ^ 2 ≤ 110 * lam * ‖Φ‖ ^ 2 := by
      refine (sum_le_sum fun σ _ => sum_le_sum fun τ _ => squares_inner_le
        (M := fun i j => if i = j then lam else 0) _ r (fun v => by rw [quad_one]; exact h2 v) _).trans ?_
      --> ⊢ ∑ i, ∑ i_1, ∑ i_2, ∑ j, (if i_2 = j then lam else 0) * ⟪(an i_1 (o i_2.2)) ((an i (o i_2.1)) Φ), (an i_1 (o j.2)) ((an i (o j.1)) Φ)⟫ ≤ 110 * lam * ‖Φ‖ ^ 2
      have a := ho.num hΦ
      --> a : ∑ b, ∑ σ, ‖(an σ (o b)) Φ‖ ^ 2 ≤ (12 - 1) * ‖Φ‖ ^ 2
      have b := sum_le_sum fun i (_ : i ∈ univ) => sum_le_sum fun σ (_ : σ ∈ univ) => ho.num (hΦ.an σ (ho.rapid i))
      --> b : ∑ i, ∑ i_1, ∑ b, ∑ σ, ‖(an σ (o b)) ((an i_1 (o i)) Φ)‖ ^ 2 ≤ ∑ i, ∑ i_1, (12 - 1 - 1) * ‖(an i_1 (o i)) Φ‖ ^ 2
      simp only [ite_mul, zero_mul, sum_ite_eq, mem_univ, if_true, ← mul_sum, real_inner_self_eq_norm_sq] at b ⊢
      --> b : … ≤ (12 - 1 - 1) * ∑ i, ∑ i_1, ‖(an i_1 (o i)) Φ‖ ^ 2
      --> ⊢ lam * ∑ i, ∑ i_1, ∑ i_2, ‖(an i_1 (o i_2.2)) ((an i (o i_2.1)) Φ)‖ ^ 2 ≤ 110 * lam * ‖Φ‖ ^ 2
      simp only [Fin.sum_univ_two, Fintype.sum_prod_type, sum_add_distrib] at a b ⊢
      --> a : ∑ x, ‖(an 0 (o x)) Φ‖ ^ 2 + ∑ x, ‖(an 1 (o x)) Φ‖ ^ 2 ≤ (12 - 1) * ‖Φ‖ ^ 2
      --> b : ∑ x, ∑ x_1, ‖(an 0 (o x_1)) ((an 0 (o x)) Φ)‖ ^ 2 + ∑ x, ∑ x_1, ‖(an 0 (o x_1)) ((an 1 (o x)) Φ)‖ ^ 2 + (∑ x, ∑ x_1, ‖(an 1 (o x_1)) ((an 0 (o x)) Φ)‖ ^ 2 + ∑ x, ∑ x_1, ‖(an 1 (o x_1)) ((an 1 (o x)) Φ)‖ ^ 2) ≤ (12 - 1 - 1) * (∑ x, ‖(an 0 (o x)) Φ‖ ^ 2 + ∑ x, ‖(an 1 (o x)) Φ‖ ^ 2)
      --> ⊢ lam * (∑ x, ∑ x_1, ‖(an 0 (o x_1)) ((an 0 (o x)) Φ)‖ ^ 2 + ∑ x, ∑ x_1, ‖(an 0 (o x_1)) ((an 1 (o x)) Φ)‖ ^ 2 + (∑ x, ∑ x_1, ‖(an 1 (o x_1)) ((an 0 (o x)) Φ)‖ ^ 2 + ∑ x, ∑ x_1, ‖(an 1 (o x_1)) ((an 1 (o x)) Φ)‖ ^ 2)) ≤ 110 * lam * ‖Φ‖ ^ 2
      nlinarith
    have := sum_le_sum fun (n : K × Fin 2) (_ : n ∈ univ) =>
      mul_le_mul_of_nonneg_left (s2 _ (hΨ.an n.2 (h.rapid n.1))) (ht n.1)
    --> this : ∑ i, t i.1 * ∑ σ, ∑ τ, ∑ a, (ε + t a.1)⁻¹ * ‖Y ((an i.2 (β i.1)) Ψ) σ τ a‖ ^ 2 ≤ ∑ i, t i.1 * (110 * lam * ‖(an i.2 (β i.1)) Ψ‖ ^ 2)
    convert this using 1
    --> ⊢ … = ∑ i, t i.1 * ∑ σ, ∑ τ, ∑ a, (ε + t a.1)⁻¹ * ‖Y ((an i.2 (β i.1)) Ψ) σ τ a‖ ^ 2
    · simp only [mul_sum]
      --> ⊢ … = ∑ x, ∑ x_1, ∑ x_2, ∑ i, t x.1 * ((ε + t i.1)⁻¹ * ‖Y ((an x.2 (β x.1)) Ψ) x_1 x_2 i‖ ^ 2)
      exact (sum_congr rfl fun _ _ => (sum_congr rfl fun _ _ => sum_comm).trans sum_comm).trans sum_comm
    --> ⊢ 110 * lam * ∑ b, t b * gam Ψ (β b) (β b) = ∑ i, t i.1 * (110 * lam * ‖(an i.2 (β i.1)) Ψ‖ ^ 2)
    · simp only [gam, mul_sum, Fintype.sum_prod_type, real_inner_self_eq_norm_sq]
      --> ⊢ ∑ x, ∑ i, 110 * lam * (t x * ‖(an i (β x)) Ψ‖ ^ 2) = ∑ x, ∑ x_1, t x * (110 * lam * ‖(an x_1 (β x)) Ψ‖ ^ 2)
      congr! 2; /-> x✝¹ : K;  a✝¹ : x✝¹ ∈ univ;  x✝ : Fin 2;  a✝ : x✝ ∈ univ  ⊢ 110 * lam * (t x✝¹ * ‖(an x✝ (β x✝¹)) Ψ‖ ^ 2) = t x✝¹ * (110 * lam * ‖(an x✝ (β x✝¹)) Ψ‖ ^ 2) -/ ring
end
end NI
end

-- Module Tail
section
namespace NI
open QM QM.Fock Finset
open scoped RealInnerProductSpace
noncomputable section
theorem riesz₀ {V K : Type*} [Fintype K] [SeminormedAddCommGroup V] [InnerProductSpace ℝ V] (l : K → V →ₗ[ℝ] ℝ)
    (hb : ∀ k, ∃ B, ∀ u, 2 * l k u ≤ ⟪u, u⟫ + B) : ∃ r : K → K → ℝ, ∀ (z : K → ℝ) (B : ℝ),
      (∀ u, 2 * ∑ k, z k * l k u ≤ ⟪u, u⟫ + B) ↔ ∑ a, (∑ k, z k * r k a) ^ 2 ≤ B := by
  have (k : K) : ∃ x : UniformSpace.Completion V, ∀ u : V, l k u = ⟪x, (u : UniformSpace.Completion V)⟫ := by
    obtain ⟨B, hB⟩ := hb k
    --> B : ℝ;  hB : ∀ (u : V), 2 * (l k) u ≤ ⟪u, u⟫ + B
    have h0 : 0 ≤ B := by simpa using hB 0
    have bd (u : V) : ‖l k u‖ ≤ √B * ‖u‖ := by
      have := discrim_le_zero (a := ‖u‖ ^ 2) (b := -2 * l k u) (c := B) fun t => by
        --> t : ℝ  ⊢ 0 ≤ ‖u‖ ^ 2 * (t * t) + -2 * (l k) u * t + B
        have := hB (t • u)
        --> this : 2 * (l k) (t • u) ≤ ⟪t • u, t • u⟫ + B
        rw [real_inner_smul_left, real_inner_smul_right, real_inner_self_eq_norm_sq, map_smul, smul_eq_mul] at this
        --> this : 2 * (t * (l k) u) ≤ t * (t * ‖u‖ ^ 2) + B
        linarith
      --> this : discrim (‖u‖ ^ 2) (-2 * (l k) u) B ≤ 0
      refine abs_le_of_sq_le_sq ?_ (by positivity)
      --> ⊢ (l k) u ^ 2 ≤ (√B * ‖u‖) ^ 2
      rw [mul_pow, Real.sq_sqrt h0]; unfold discrim at this; /-> this : (-2 * (l k) u) ^ 2 - 4 * ‖u‖ ^ 2 * B ≤ 0  ⊢ (l k) u ^ 2 ≤ B * ‖u‖ ^ 2 -/ linarith
    let F := ((l k).mkContinuous _ bd).extend (UniformSpace.Completion.toComplL : V →L[ℝ] _)
    refine ⟨(InnerProductSpace.toDual ℝ _).symm F, fun u => ?_⟩
    --> u : V  ⊢ (l k) u = ⟪(InnerProductSpace.toDual ℝ (UniformSpace.Completion V)).symm F, ↑u⟫
    rw [InnerProductSpace.toDual_symm_apply]
    --> ⊢ (l k) u = F ↑u
    exact (ContinuousLinearMap.extend_eq ((l k).mkContinuous _ bd) (e := (UniformSpace.Completion.toComplL : V →L[ℝ] _))
      UniformSpace.Completion.denseRange_coe (UniformSpace.Completion.isUniformInducing_coe V) u).symm
  choose x hx using this
  --> x : K → UniformSpace.Completion V;  hx : ∀ (k : K) (u : V), (l k) u = ⟪x k, ↑u⟫
  obtain ⟨r, hr⟩ := gram_factor x
  --> r : K → K → ℝ;  hr : ∀ (i j : K), ⟪x i, x j⟫ = ∑ a, r i a * r j a
  refine ⟨r, fun z B => ?_⟩
  --> z : K → ℝ;  B : ℝ
  have e1 : ∑ a, (∑ k, z k * r k a) ^ 2 = ⟪∑ k, z k • x k, ∑ k, z k • x k⟫ := by
    simp only [inner_sums, hr, sq, sum_mul_sum]
    --> ⊢ ∑ x, ∑ i, ∑ j, z i * r i x * (z j * r j x) = ∑ x, ∑ x_1, z x * z x_1 * ∑ a, r x a * r x_1 a
    simp only [mul_sum]
    --> ⊢ ∑ x, ∑ i, ∑ j, z i * r i x * (z j * r j x) = ∑ x, ∑ x_1, ∑ i, z x * z x_1 * (r x i * r x_1 i)
    rw [sum_comm]; refine sum_congr rfl fun _ _ => ?_
    --> x✝¹ : K;  x✝ : x✝¹ ∈ univ
    --> ⊢ ∑ x, ∑ j, z x✝¹ * r x✝¹ x * (z j * r j x) = ∑ x, ∑ i, z x✝¹ * z x * (r x✝¹ i * r x i)
    rw [sum_comm]; congr! 2; /-> x✝² : x✝³ ∈ univ;  a✝ : x✝ ∈ univ  ⊢ z x✝³ * r x✝³ x✝ * (z x✝¹ * r x✝¹ x✝) = z x✝³ * z x✝¹ * (r x✝³ x✝ * r x✝¹ x✝) -/ ring
  have e2 (u : V) : ∑ k, z k * l k u = ⟪∑ k, z k • x k, (u : UniformSpace.Completion V)⟫ := by
    simp only [sum_inner, real_inner_smul_left, hx]
  simp only [e1, e2]
  --> ⊢ (∀ (u : V), 2 * ⟪∑ k, z k • x k, ↑u⟫ ≤ ⟪u, u⟫ + B) ↔ ⟪∑ k, z k • x k, ∑ k, z k • x k⟫ ≤ B
  generalize ∑ k, z k • x k = X
  --> X : UniformSpace.Completion V  ⊢ (∀ (u : V), 2 * ⟪X, ↑u⟫ ≤ ⟪u, u⟫ + B) ↔ ⟪X, X⟫ ≤ B
  constructor
  --> ⊢ (∀ (u : V), 2 * ⟪X, ↑u⟫ ≤ ⟪u, u⟫ + B) → ⟪X, X⟫ ≤ B
  · intro h
    --> h : ∀ (u : V), 2 * ⟪X, ↑u⟫ ≤ ⟪u, u⟫ + B
    have (Y : UniformSpace.Completion V) : 2 * ⟪X, Y⟫ ≤ ⟪Y, Y⟫ + B :=
      UniformSpace.Completion.induction_on Y (isClosed_le (by fun_prop) (by fun_prop)) fun u => by
        --> Y : UniformSpace.Completion V;  u : V  ⊢ 2 * ⟪X, ↑u⟫ ≤ ⟪↑u, ↑u⟫ + B
        rw [UniformSpace.Completion.inner_coe]; /-> ⊢ 2 * ⟪X, ↑u⟫ ≤ ⟪u, u⟫ + B -/ exact h u
    linarith [this X]
  --> ⊢ ⟪X, X⟫ ≤ B → ∀ (u : V), 2 * ⟪X, ↑u⟫ ≤ ⟪u, u⟫ + B
  · intro h u
    --> h : ⟪X, X⟫ ≤ B;  u : V
    have := real_inner_self_nonneg (x := X - u)
    --> this : 0 ≤ ⟪X - ↑u, X - ↑u⟫
    rw [real_inner_sub_sub_self, UniformSpace.Completion.inner_coe] at this
    --> this : 0 ≤ ⟪X, X⟫ - 2 * ⟪X, ↑u⟫ + ⟪u, u⟫
    linarith

def tests : Submodule ℝ (Space → ℝ) where
  carrier := {u | Test u}
  add_mem' := fun {u v} hu hv => ⟨hu.1.add hv.1, hu.2.add hv.2⟩
  zero_mem' := ⟨contDiff_const, .zero⟩
  smul_mem' := fun c u hu => ⟨hu.1.const_smul c, hu.2.mul_left⟩

variable {ι K : Type} [Fintype ι] [Fintype K]
def Lq (v : Fn) (φ : ι → Fn) (hP : ι → ι → ℝ) (u : Fn) : ℝ := form₁ v u u - quad hP fun p => ip (φ p) u
variable {v : Fn} {φ : ι → Fn} {hP : ι → ι → ℝ}
theorem ip_add {f u w : Fn} (hf : Weight f) (hu : Rapid u) (hw : Rapid w) : ip f (fun x => u x + w x) = ip f u + ip f w := by
  simp (disch := fun_prop) only [ip, mul_add, integral_add]
theorem ip_sub {f u w : Fn} (hf : Weight f) (hu : Rapid u) (hw : Rapid w) : ip f (fun x => u x - w x) = ip f u - ip f w := by
  simp (disch := fun_prop) only [ip, mul_sub, integral_sub]
theorem ip_mul (f u : Fn) (c : ℝ) : ip f (fun x => c * u x) = c * ip f u := by
  simp only [ip, mul_left_comm _ c, integral_const_mul]

theorem riesz (hv : Weight v) (hφ : ∀ p, Rapid (φ p)) (pos : ∀ u, Test u → 0 ≤ Lq v φ hP u) {g : K → Fn} (hg : ∀ k, Rapid (g k))
    (hb : ∀ k, ∃ B, ∀ u, Test u → 2 * ip (g k) u ≤ Lq v φ hP u + B) : ∃ r : K → K → ℝ, ∀ (z : K → ℝ) (B : ℝ),
      (∀ u, Test u → 2 * ∑ k, z k * ip (g k) u ≤ Lq v φ hP u + B) ↔ ∑ a, (∑ k, z k * r k a) ^ 2 ≤ B := by
  have gen (V : Type) [AddCommGroup V] [Module ℝ V] (f : V →ₗ[ℝ] Space → ℝ) (hf : ∀ u, Test (f u)) :
      ∃ r : K → K → ℝ, ∀ (z : K → ℝ) (B : ℝ),
      (∀ u, 2 * ∑ k, z k * ip (g k) (f u) ≤ Lq v φ hP (f u) + B) ↔ ∑ a, (∑ k, z k * r k a) ^ 2 ≤ B := by
    have a1 (u w : V) : f (u + w) = fun x => f u x + f w x := map_add f u w
    have a2 (c : ℝ) (u : V) : f (c • u) = fun x => c * f u x := map_smul f c u
    let L (u w : V) : ℝ := form₁ v (f w) (f u) - ∑ p, ∑ q, hP p q *
      ((ip (φ p) (f u) * ip (φ q) (f w) + ip (φ p) (f w) * ip (φ q) (f u)) / 2)
    have hL u : L u u = Lq v φ hP (f u) := by simp only [L, Lq, quad, add_self_div_two]
    let c : PreInnerProductSpace.Core ℝ V :=
      { inner := L
        conj_inner_symm := fun u w => by simp only [L, conj_trivial, add_comm]; /-> u w : V  ⊢ form₁ v (f u) (f w) - ∑ x, ∑ x_1, hP x x_1 * ((ip (φ x) (f w) * ip (φ x_1) (f u) + ip (φ x) (f u) * ip (φ x_1) (f w)) / 2) = form₁ v (f w) (f u) - ∑ x, ∑ x_1, hP x x_1 * ((ip (φ x) (f w) * ip (φ x_1) (f u) + ip (φ x) (f u) * ip (φ x_1) (f w)) / 2) -/ rw [form₁_comm]
        re_inner_nonneg := fun u => by simpa [hL] using pos _ (hf u)
        add_left := fun u w t => by
          --> u w t : V  ⊢ L (u + w) t = L u t + L w t
          simp only [L, a1, ip_add (hφ _).weight (hf u).rapid (hf w).rapid]
          --> ⊢ (form₁ v (f t) fun x => f u x + f w x) - ∑ x, ∑ x_1, hP x x_1 * (((ip (φ x) (f u) + ip (φ x) (f w)) * ip (φ x_1) (f t) + ip (φ x) (f t) * (ip (φ x_1) (f u) + ip (φ x_1) (f w))) / 2) = form₁ v (f t) (f u) - ∑ p, ∑ q, hP p q * ((ip (φ p) (f u) * ip (φ q) (f t) + ip (φ p) (f t) * ip (φ q) (f u)) / 2) + (form₁ v (f t) (f w) - ∑ p, ∑ q, hP p q * ((ip (φ p) (f w) * ip (φ q) (f t) + ip (φ p) (f t) * ip (φ q) (f w)) / 2))
          rw [form₁_comm, form₁_add hv (hf _).trial (hf _).trial (hf _).trial, form₁_comm (φ := f u), form₁_comm (φ := f w)]
          --> ⊢ form₁ v (f t) (f u) + form₁ v (f t) (f w) - … = …
          rw [sub_add_sub_comm]
          --> ⊢ … = form₁ v (f t) (f u) + form₁ v (f t) (f w) - (… + …)
          simp only [← sum_add_distrib]; congr! 3; /-> x✝¹ : ι;  a✝¹ : x✝¹ ∈ univ;  x✝ : ι;  a✝ : x✝ ∈ univ  ⊢ hP x✝¹ x✝ * (((ip (φ x✝¹) (f u) + ip (φ x✝¹) (f w)) * ip (φ x✝) (f t) + ip (φ x✝¹) (f t) * (ip (φ x✝) (f u) + ip (φ x✝) (f w))) / 2) = hP x✝¹ x✝ * ((ip (φ x✝¹) (f u) * ip (φ x✝) (f t) + ip (φ x✝¹) (f t) * ip (φ x✝) (f u)) / 2) + hP x✝¹ x✝ * ((ip (φ x✝¹) (f w) * ip (φ x✝) (f t) + ip (φ x✝¹) (f t) * ip (φ x✝) (f w)) / 2) -/ ring
        smul_left := fun u w c => by
          --> u w : V;  c : ℝ  ⊢ L (c • u) w = (starRingEnd ℝ) c * L u w
          simp only [L, a2, ip_mul, conj_trivial]
          --> ⊢ (form₁ v (f w) fun x => c * f u x) - ∑ x, ∑ x_1, hP x x_1 * ((c * ip (φ x) (f u) * ip (φ x_1) (f w) + ip (φ x) (f w) * (c * ip (φ x_1) (f u))) / 2) = c * (form₁ v (f w) (f u) - ∑ p, ∑ q, hP p q * ((ip (φ p) (f u) * ip (φ q) (f w) + ip (φ p) (f w) * ip (φ q) (f u)) / 2))
          first
          | rw [form₁_const_mul]
          | rw [form₁_comm, form₁_const_mul, form₁_comm]
          --> ⊢ c * form₁ v (f w) (f u) - … = …
          simp only [mul_sub, mul_sum]; congr! 3; ring }
    let _ : SeminormedAddCommGroup V := InnerProductSpace.Core.toSeminormedAddCommGroup (𝕜 := ℝ) (c := c)
    let _ : InnerProductSpace ℝ V := InnerProductSpace.ofCore c
    have hi (u : V) : ⟪u, u⟫ = Lq v φ hP (f u) := hL u
    have := riesz₀ (V := V) (fun k => ⟨⟨fun u => ip (g k) (f u), fun u w => by
      --> k : K;  u w : V  ⊢ ip (g k) (f (u + w)) = ip (g k) (f u) + ip (g k) (f w)
      rw [a1, ip_add (hg _).weight (hf u).rapid (hf w).rapid]⟩, fun c u => (congrArg _ (a2 c u)).trans (ip_mul ..)⟩)
      fun k => (hb k).imp fun B h u => by rw [hi]; /-> k : K;  B : ℝ;  h : ∀ (u : Space → ℝ), Test u → 2 * ip (g k) u ≤ Lq v φ hP u + B;  u : V  ⊢ 2 * { toFun := fun u => ip (g k) (f u), map_add' := ⋯, map_smul' := ⋯ } u ≤ Lq v φ hP (f u) + B -/ exact h _ (hf u)
    --> this : ∃ r, ∀ (z : K → ℝ) (B : ℝ), (∀ (u : V), 2 * ∑ k, z k * { toFun := fun u => ip (g k) (f u), map_add' := ⋯, map_smul' := ⋯ } u ≤ ⟪u, u⟫ + B) ↔ ∑ a, (∑ k, z k * r k a) ^ 2 ≤ B
    simp only [hi] at this
    --> this : ∃ r, ∀ (z : K → ℝ) (B : ℝ), (∀ (u : V), … ≤ Lq v φ hP (f u) + B) ↔ ∑ a, (∑ k, z k * r k a) ^ 2 ≤ B
    exact this
  obtain ⟨r, hr⟩ := gen tests tests.subtype fun u => u.2
  --> r : K → K → ℝ
  --> hr : ∀ (z : K → ℝ) (B : ℝ), (∀ (u : ↥tests), 2 * ∑ k, z k * ip (g k) (tests.subtype u) ≤ Lq v φ hP (tests.subtype u) + B) ↔ ∑ a, (∑ k, z k * r k a) ^ 2 ≤ B
  exact ⟨r, fun z B => Iff.trans (b := ∀ u : tests, 2 * ∑ k, z k * ip (g k) u ≤ Lq v φ hP u + B) ⟨fun h u => h u u.2, fun h u hu => h ⟨u, hu⟩⟩ (hr z B)⟩

variable {ψ : Config 12 → ℝ}
/-- The sum of a one-particle form over the electrons. -/
def Lift1 (ψ : Config 12 → ℝ) (q : (Space → ℝ) → ℝ) (Q : ℝ) : Prop :=
  ∃ F : Fin 12 → ℝ, (∀ i, (Slice.one i).Lifts ψ q (F i)) ∧ Q = ∑ i, F i
section
variable {q r : (Space → ℝ) → ℝ} {Q R : ℝ}
theorem Lift1.add (h : Lift1 ψ q Q) (h' : Lift1 ψ r R) : Lift1 ψ (fun u => q u + r u) (Q + R) := by
  obtain ⟨F, h, rfl⟩ := h; obtain ⟨G, h', rfl⟩ := h'
  --> F : Fin 12 → ℝ;  h : ∀ (i : Fin 12), (Slice.one i).Lifts ψ q (F i);  G : Fin 12 → ℝ
  --> h' : ∀ (i : Fin 12), (Slice.one i).Lifts ψ r (G i)
  --> ⊢ Lift1 ψ (fun u => q u + r u) (∑ i, F i + ∑ i, G i)
  exact ⟨_, fun i => (h i).add (h' i), sum_add_distrib.symm⟩
theorem Lift1.mul (c : ℝ) (h : Lift1 ψ q Q) : Lift1 ψ (fun u => c * q u) (c * Q) := by
  obtain ⟨F, h, rfl⟩ := h
  --> F : Fin 12 → ℝ;  h : ∀ (i : Fin 12), (Slice.one i).Lifts ψ q (F i)
  --> ⊢ Lift1 ψ (fun u => c * q u) (c * ∑ i, F i)
  exact ⟨_, fun i => (h i).const_mul c, mul_sum ..⟩
theorem Lift1.sum {q : K → (Space → ℝ) → ℝ} {Q : K → ℝ} (h : ∀ k, Lift1 ψ (q k) (Q k)) :
    Lift1 ψ (fun u => ∑ k, q k u) (∑ k, Q k) := by
  choose F h e using h
  --> F : K → Fin 12 → ℝ;  h : ∀ (k : K) (i : Fin 12), (Slice.one i).Lifts ψ (q k) (F k i)
  --> e : ∀ (k : K), Q k = ∑ i, F k i
  exact ⟨fun i => ∑ k, F k i, fun i => Slice.Lifts.sum univ fun k _ => h k i, by simp only [e]; /-> ⊢ ∑ x, ∑ i, F x i = ∑ x, ∑ k, F k x -/ exact sum_comm⟩
theorem Lift1.le (hψ : Test ψ) (h : Lift1 ψ q Q) (h' : Lift1 ψ r R) (le : ∀ u, Test u → q u ≤ r u) : Q ≤ R := by
  obtain ⟨F, h, rfl⟩ := h; obtain ⟨G, h', rfl⟩ := h'
  --> F : Fin 12 → ℝ;  h : ∀ (i : Fin 12), (Slice.one i).Lifts ψ q (F i);  G : Fin 12 → ℝ
  --> h' : ∀ (i : Fin 12), (Slice.one i).Lifts ψ r (G i)  ⊢ ∑ i, F i ≤ ∑ i, G i
  exact sum_le_sum fun i _ => (h i).le (h' i) fun x => le _ (Slice.test _ hψ x)
theorem Lift1.gam (hψ : Test ψ) (hp : Pauli 6 ψ) {f g : Fn} (hf : Rapid f) (hg : Rapid g) :
    Lift1 ψ (fun u => ip f u * ip g u) (gam (embed 6 ψ) f g) := by
  refine ⟨_, fun i => (Slice.one i).lifts_overlaps hψ.rapid hf.weight hg.weight, ?_⟩
  --> ⊢ NI.gam (embed 6 ψ) f g = ∑ i, (Slice.one i).rdm ψ f g
  rw [sum_by_spin 6, sum_range]
  --> ⊢ NI.gam (embed 6 ψ) f g = ∑ i, ∑ i with spin 6 i = ↑i, (Slice.one i).rdm ψ f g
  simp only [NI.gam, an, inner_destroy₁ _ hp hψ.rapid hf hg, spinRdm₁]
  --> ⊢ ∑ σ, ∑ i with spin 6 i = ↑σ, rdm₁ ψ i f g = ∑ i, ∑ i with spin 6 i = ↑i, (Slice.one i).rdm ψ f g
  congr! 2; /-> x✝¹ : Fin 2;  a✝¹ : x✝¹ ∈ univ;  x✝ : Fin 12;  a✝ : x✝ ∈ {i | spin 6 i = ↑x✝¹}  ⊢ rdm₁ ψ x✝ f g = (Slice.one x✝).rdm ψ f g -/ simp
def oneBody (v : Fn) (ψ : Config 12 → ℝ) : ℝ := ∑ i, ((∫ x, gradSqOf i ψ x) / 2 + ∫ x, v (x i) * ψ x ^ 2)
theorem Lift1.form (hψ : Test ψ) (hv : Weight v) : Lift1 ψ (fun u => (∫ y, gradSq u y) / 2 + ∫ y, v y * u y ^ 2) (oneBody v ψ) := by
  refine ⟨_, fun i => ?_, rfl⟩
  --> i : Fin 12
  --> ⊢ (Slice.one i).Lifts ψ … ((∫ (x : Config 12), gradSqOf i ψ x) / 2 + ∫ (x : Config 12), v (x i) * ψ x ^ 2)
  simpa using ((lifts_gradSq hψ i (.const 1)).div_const 2).add ((Slice.one i).lifts_mean hψ.rapid hv)
end

theorem square_complete (hψ : Test ψ) (hp : Pauli 6 ψ) (hv : Weight v) (hφ : ∀ p, Rapid (φ p)) {g : K → Fn} (hg : ∀ k, Rapid (g k))
    (r : K → K → ℝ) (h : ∀ (z : K → ℝ) u, Test u → 2 * ∑ k, z k * ip (g k) u ≤ Lq v φ hP u + ∑ a, (∑ k, z k * r k a) ^ 2)
    (Z : Fin 2 → K → Fock) :
    ∑ p, ∑ q, hP p q * gam (embed 6 ψ) (φ p) (φ q) + 2 * ∑ σ, ∑ k, ⟪Z σ k, an σ (g k) (embed 6 ψ)⟫ ≤
      oneBody v ψ + ∑ σ, ∑ a, ‖∑ k, r k a • Z σ k‖ ^ 2 := by
  have gen (H : Type) [SeminormedAddCommGroup H] [InnerProductSpace ℝ H] (A Z : K → H)
      (hA : ∀ k l, gam (embed 6 ψ) (g k) (g l) = ⟪A k, A l⟫) :
      ∑ p, ∑ q, hP p q * gam (embed 6 ψ) (φ p) (φ q) + 2 * ∑ k, ⟪Z k, A k⟫ ≤
        oneBody v ψ + ∑ a, ⟪∑ k, r k a • Z k, ∑ k, r k a • Z k⟫ := by
    choose d hd using fun k => exists_proj A (Z k)
    --> d : K → K → ℝ;  hd : ∀ (k m : K), ⟪A m, Z k - ∑ l, d k l • A l⟫ = 0
    have G k l := Lift1.gam hψ hp (hg k) (hg l)
    --> G : ∀ (k l : K), Lift1 ψ (fun u => ip (g k) u * ip (g l) u) (gam (embed 6 ψ) (g k) (g l))
    have := ((Lift1.sum fun p => .sum fun q => .mul (hP p q) (.gam hψ hp (hφ p) (hφ q))).add
      (.mul 2 (.sum fun k => .sum fun l => .mul (d k l) (G l k)))).le hψ ((Lift1.form hψ hv).add
      (.sum fun a => .sum fun l => .sum fun m => .mul ((∑ k, r k a * d k l) * ∑ k, r k a * d k m) (G l m))) fun u hu => by
        --> u : Space → ℝ;  hu : Test u
        --> ⊢ ∑ k, ∑ k_1, hP k k_1 * (ip (φ k) u * ip (φ k_1) u) + 2 * ∑ k, ∑ k_1, d k k_1 * (ip (g k_1) u * ip (g k) u) ≤ ((∫ (y : Space), gradSq u y) / 2 + ∫ (y : Space), v y * u y ^ 2) + ∑ k, ∑ k_1, ∑ k_2, ((∑ k_3, r k_3 k * d k_3 k_1) * ∑ k_3, r k_3 k * d k_3 k_2) * (ip (g k_1) u * ip (g k_2) u)
        have := h (fun k => ∑ l, d k l * ip (g l) u) u hu
        --> this : 2 * ∑ k, (∑ l, d k l * ip (g l) u) * ip (g k) u ≤ Lq v φ hP u + ∑ a, (∑ k, (∑ l, d k l * ip (g l) u) * r k a) ^ 2
        have e a : (∑ k, (∑ l, d k l * ip (g l) u) * r k a) ^ 2 =
            ∑ l, ∑ m, ((∑ k, r k a * d k l) * ∑ k, r k a * d k m) * (ip (g l) u * ip (g m) u) := by
          have : ∑ k, (∑ l, d k l * ip (g l) u) * r k a = ∑ l, (∑ k, r k a * d k l) * ip (g l) u := by
            simp only [sum_mul]; rw [sum_comm]; congr! 2; /-> a✝¹ : x✝¹ ∈ univ;  a✝ : x✝ ∈ univ  ⊢ d x✝ x✝¹ * ip (g x✝¹) u * r x✝ a = r x✝ a * d x✝ x✝¹ * ip (g x✝¹) u -/ ring
          rw [this, sq, sum_mul_sum]
          --> ⊢ ∑ i, ∑ j, (∑ k, r k a * d k i) * ip (g i) u * ((∑ k, r k a * d k j) * ip (g j) u) = …
          exact sum_congr rfl fun _ _ => sum_congr rfl fun _ _ => by ring
        simp only [e, Lq, form₁_self hv hu.trial, quad] at this
        --> this : … ≤ ((∫ (x : Space), gradSq u x) / 2 + ∫ (x : Space), v x * u x ^ 2) - ∑ x, ∑ x_1, hP x x_1 * (ip (φ x) u * ip (φ x_1) u) + ∑ x, ∑ l, ∑ m, ((∑ k, r k x * d k l) * ∑ k, r k x * d k m) * (ip (g l) u * ip (g m) u)
        have e' : ∑ k, (∑ l, d k l * ip (g l) u) * ip (g k) u = ∑ k, ∑ l, d k l * (ip (g l) u * ip (g k) u) := by
          simp only [sum_mul, mul_assoc]
        linarith
    --> this : ∑ k, ∑ k_1, hP k k_1 * gam (embed 6 ψ) (φ k) (φ k_1) + 2 * ∑ k, ∑ k_1, d k k_1 * gam (embed 6 ψ) (g k_1) (g k) ≤ oneBody v ψ + ∑ k, ∑ k_1, ∑ k_2, ((∑ k_3, r k_3 k * d k_3 k_1) * ∑ k_3, r k_3 k * d k_3 k_2) * gam (embed 6 ψ) (g k_1) (g k_2)
    refine le_trans (le_of_eq ?_) (this.trans (add_le_add le_rfl (sum_le_sum fun a _ => ?_)))
    --> ⊢ … = ∑ k, ∑ k_1, hP k k_1 * gam (embed 6 ψ) (φ k) (φ k_1) + 2 * ∑ k, ∑ k_1, d k k_1 * gam (embed 6 ψ) (g k_1) (g k)
    · congr! 3 with k
      --> k : K;  a✝ : k ∈ univ  ⊢ ⟪Z k, A k⟫ = ∑ k_1, d k k_1 * gam (embed 6 ψ) (g k_1) (g k)
      have := hd k k
      --> this : ⟪A k, Z k - ∑ l, d k l • A l⟫ = 0
      rw [real_inner_comm, inner_sub_left, sub_eq_zero] at this
      --> this : ⟪Z k, A k⟫ = ⟪∑ l, d k l • A l, A k⟫
      simp only [this, hA, sum_inner, real_inner_smul_left]
    --> a : K;  x✝ : a ∈ univ
    --> ⊢ ∑ k, ∑ k_1, ((∑ k_2, r k_2 a * d k_2 k) * ∑ k, r k a * d k k_1) * gam (embed 6 ψ) (g k) (g k_1) ≤ …
    · simp only [hA]
      --> ⊢ ∑ x, ∑ x_1, ((∑ k, r k a * d k x) * ∑ k, r k a * d k x_1) * ⟪A x, A x_1⟫ ≤ …
      rw [← inner_sums]
      --> ⊢ ⟪∑ i, (∑ k, r k a * d k i) • A i, ∑ j, (∑ k, r k a * d k j) • A j⟫ ≤ ⟪∑ k, r k a • Z k, ∑ k, r k a • Z k⟫
      have e : ∑ k, r k a • Z k = ∑ l, (∑ k, r k a * d k l) • A l + ∑ k, r k a • (Z k - ∑ l, d k l • A l) := by
        simp only [smul_sub, sum_sub_distrib, sum_smul, smul_sum, mul_smul]
        --> ⊢ ∑ k, r k a • Z k = ∑ x, ∑ x_1, r x_1 a • d x_1 x • A x + (∑ k, r k a • Z k - ∑ x, ∑ x_1, r x a • d x x_1 • A x_1)
        rw [sum_comm]; /-> ⊢ ∑ k, r k a • Z k = ∑ y, ∑ x, r y a • d y x • A x + (∑ k, r k a • Z k - ∑ x, ∑ x_1, r x a • d x x_1 • A x_1) -/ abel
      rw [e, real_inner_add_add_self, inner_sums _ (r · a)]
      --> ⊢ … ≤ ⟪∑ l, (∑ k, r k a * d k l) • A l, ∑ l, (∑ k, r k a * d k l) • A l⟫ + 2 * ∑ i, ∑ j, (∑ k, r k a * d k i) * r j a * ⟪A i, Z j - ∑ l, d j l • A l⟫ + ⟪∑ k, r k a • (Z k - ∑ l, d k l • A l), ∑ k, r k a • (Z k - ∑ l, d k l • A l)⟫
      simp only [hd, mul_zero, sum_const_zero, add_zero]
      --> ⊢ ⟪∑ i, (∑ k, r k a * d k i) • A i, ∑ i, (∑ k, r k a * d k i) • A i⟫ ≤ ⟪∑ i, (∑ k, r k a * d k i) • A i, ∑ i, (∑ k, r k a * d k i) • A i⟫ + …
      exact le_add_of_nonneg_right real_inner_self_nonneg
  let c : PreInnerProductSpace.Core ℝ (Fin 2 → Fock) :=
    { inner := fun u w => ∑ σ, ⟪u σ, w σ⟫
      conj_inner_symm := fun u w => sum_congr rfl fun σ _ => real_inner_comm _ _
      re_inner_nonneg := fun u => show 0 ≤ ∑ σ, ⟪u σ, u σ⟫ from sum_nonneg fun σ _ => real_inner_self_nonneg
      add_left := fun u w t => by simp only [Pi.add_apply, inner_add_left, sum_add_distrib]
      smul_left := fun u w c => by simp only [Pi.smul_apply, real_inner_smul_left, mul_sum, conj_trivial] }
  have := @gen (Fin 2 → Fock) (InnerProductSpace.Core.toSeminormedAddCommGroup (𝕜 := ℝ) (c := c)) (InnerProductSpace.ofCore c)
    (fun k σ => an σ (g k) (embed 6 ψ)) (fun k σ => Z σ k) fun k l => rfl
  --> this : ∑ p, ∑ q, hP p q * gam (embed 6 ψ) (φ p) (φ q) + 2 * ∑ k, ⟪fun σ => Z σ k, fun σ => (an σ (g k)) (embed 6 ψ)⟫ ≤ oneBody v ψ + ∑ a, ⟪∑ k, r k a • fun σ => Z σ k, ∑ k, r k a • fun σ => Z σ k⟫
  change _ + 2 * ∑ k, ∑ σ, ⟪Z σ k, an σ (g k) (embed 6 ψ)⟫ ≤
    _ + ∑ a, ∑ σ, ⟪(∑ k, r k a • fun σ => Z σ k) σ, (∑ k, r k a • fun σ => Z σ k) σ⟫ at this
  --> this : … + 2 * ∑ k, ∑ σ, ⟪Z σ k, (an σ (g k)) (embed 6 ψ)⟫ ≤ oneBody v ψ + ∑ a, ∑ σ, ⟪(∑ k, r k a • fun σ => Z σ k) σ, (∑ k, r k a • fun σ => Z σ k) σ⟫
  simpa only [Finset.sum_apply, Pi.smul_apply, real_inner_self_eq_norm_sq, Fin.sum_univ_two, sum_add_distrib] using this

theorem tail_bound {A : Type} [Fintype A] (hψ : Test ψ) (hp : Pauli 6 ψ) (hv : Weight v) (hφ : ∀ p, Rapid (φ p))
    (pos : ∀ u, Test u → 0 ≤ Lq v φ hP u) {o : A → Fn} {β : K → Fn} (ho : Bessel o) (hβ : Bessel β)
    {g : K → A × A → Fn} (hg : ∀ b I, Rapid (g b I)) {ε lam : ℝ} (hε : 0 < ε) (hl : 0 ≤ lam) {t : K → ℝ} (ht : ∀ b, 0 ≤ t b)
    (S : A × A → A × A → ℝ)
    (h : ∀ z : A × A → ℝ, ∃ B : K → ℝ, (∀ b u, Test u → 2 * ∑ I, z I * ip (g b I) u ≤ Lq v φ hP u + B b) ∧
      ∑ b, (1 + 10 * ε / (ε + t b)) * B b ≤ quad S z ∧ ∑ b, (ε + t b)⁻¹ * B b ≤ lam * ∑ I, z I ^ 2) :
    ∑ p, ∑ q, hP p q * gam (embed 6 ψ) (φ p) (φ q) ≤ oneBody v ψ + ∑ b, ∑ I, Gam (embed 6 ψ) (o I.1) (o I.2) (g b I) (β b) +
      (∑ I, ∑ J, S I J * Gam (embed 6 ψ) (o I.1) (o I.2) (o J.1) (o J.2) + 110 * lam * ∑ b, t b * gam (embed 6 ψ) (β b) (β b)) / 4 := by
  classical
  choose B hB h1 h2 using h
  --> B : (A × A → ℝ) → K → ℝ
  --> hB : ∀ (z : A × A → ℝ) (b : K) (u : Space → ℝ), Test u → 2 * ∑ I, z I * ip (g b I) u ≤ Lq v φ hP u + B z b
  --> h1 : ∀ (z : A × A → ℝ), ∑ b, (1 + 10 * ε / (ε + t b)) * B z b ≤ quad S z
  --> h2 : ∀ (z : A × A → ℝ), ∑ b, (ε + t b)⁻¹ * B z b ≤ lam * ∑ I, z I ^ 2
  obtain ⟨r, hr⟩ := riesz hv hφ pos (g := fun k : K × A × A => g k.1 k.2) (fun k => hg _ _) fun k =>
    ⟨_, fun u hu => by simpa using hB (fun I => if I = k.2 then 1 else 0) k.1 u hu⟩
  --> r : K × A × A → K × A × A → ℝ
  --> hr : ∀ (z : K × A × A → ℝ) (B : ℝ), (∀ (u : Space → ℝ), Test u → 2 * ∑ k, z k * ip (g k.1 k.2) u ≤ Lq v φ hP u + B) ↔ ∑ a, (∑ k, z k * r k a) ^ 2 ≤ B
  have le z b : ∑ α, (∑ I, z I * r (b, I) α) ^ 2 ≤ B z b := by
    have e (F : K × A × A → ℝ) : ∑ k : K × A × A, (if k.1 = b then z k.2 else 0) * F k = ∑ I, z I * F (b, I) := by
      rw [Fintype.sum_prod_type_right]; /-> ⊢ ∑ y, ∑ x, (if (x, y).1 = b then z (x, y).2 else 0) * F (x, y) = ∑ I, z I * F (b, I) -/ simp
    have := (hr (fun k => if k.1 = b then z k.2 else 0) (B z b)).1
    --> this : (∀ (u : Space → ℝ), Test u → 2 * ∑ k, (if k.1 = b then z k.2 else 0) * ip (g k.1 k.2) u ≤ Lq v φ hP u + B z b) → ∑ a, (∑ k, (if k.1 = b then z k.2 else 0) * r k a) ^ 2 ≤ B z b
    simp only [e] at this
    --> this : (∀ (u : Space → ℝ), Test u → 2 * ∑ x, z x * ip (g b x) u ≤ Lq v φ hP u + B z b) → ∑ x, (∑ I, z I * r (b, I) x) ^ 2 ≤ B z b
    exact this (hB z b)
  have a1 := tail_norm ho hβ (num_embed hψ.rapid) hε hl ht (fun a I => r (a.1, I) a.2) S
    (fun z => le_trans (by
      --> z : A × A → ℝ
      --> ⊢ ∑ a, (1 + 10 * ε / (ε + t a.1)) * (∑ I, z I * r (a.1, I) a.2) ^ 2 ≤ ∑ b, (1 + 10 * ε / (ε + t b)) * B z b
      rw [Fintype.sum_prod_type]; simp only [← mul_sum]
      --> ⊢ ∑ x, (1 + 10 * ε / (ε + t x)) * ∑ i, (∑ x_1, z x_1 * r (x, x_1) i) ^ 2 ≤ ∑ b, (1 + 10 * ε / (ε + t b)) * B z b
      exact sum_le_sum fun b _ => mul_le_mul_of_nonneg_left (le z b) (by have := ht b; positivity)) (h1 z))
    (fun z => le_trans (by
      --> z : A × A → ℝ  ⊢ ∑ a, (ε + t a.1)⁻¹ * (∑ I, z I * r (a.1, I) a.2) ^ 2 ≤ ∑ b, (ε + t b)⁻¹ * B z b
      rw [Fintype.sum_prod_type]; simp only [← mul_sum]
      --> ⊢ ∑ x, (ε + t x)⁻¹ * ∑ i, (∑ x_1, z x_1 * r (x, x_1) i) ^ 2 ≤ ∑ b, (ε + t b)⁻¹ * B z b
      exact sum_le_sum fun b _ => mul_le_mul_of_nonneg_left (le z b) (by have := ht b; positivity)) (h2 z))
  --> a1 : ∑ σ, ∑ α, ‖∑ m, (cr m.2 (β m.1)) (∑ I, r ((m.1, α).1, I) (m.1, α).2 • (an m.2 (o I.2)) ((an σ (o I.1)) (embed 6 ψ)))‖ ^ 2 ≤ ∑ I, ∑ J, S I J * Gam (embed 6 ψ) (o I.1) (o I.2) (o J.1) (o J.2) + 110 * lam * ∑ b, t b * gam (embed 6 ψ) (β b) (β b)
  have a2 := square_complete hψ hp hv hφ (g := fun k : K × A × A => g k.1 k.2) (fun k => hg _ _) r (fun z => (hr z _).2 le_rfl)
    fun σ k => (-1 / 2 : ℝ) • ∑ τ, cr τ (β k.1) (an τ (o k.2.2) (an σ (o k.2.1) (embed 6 ψ)))
  --> a2 : ∑ p, ∑ q, hP p q * gam (embed 6 ψ) (φ p) (φ q) + 2 * ∑ σ, ∑ k, ⟪(-1 / 2) • ∑ τ, (cr τ (β k.1)) ((an τ (o k.2.2)) ((an σ (o k.2.1)) (embed 6 ψ))), (an σ (g k.1 k.2)) (embed 6 ψ)⟫ ≤ oneBody v ψ + ∑ σ, ∑ a, ‖∑ k, r k a • (-1 / 2) • ∑ τ, (cr τ (β k.1)) ((an τ (o k.2.2)) ((an σ (o k.2.1)) (embed 6 ψ)))‖ ^ 2
  generalize embed 6 ψ = Ψ at *
  --> Ψ : Fock
  --> a1 : ∑ σ, ∑ α, ‖∑ m, (cr m.2 (β m.1)) (∑ I, r ((m.1, α).1, I) (m.1, α).2 • (an m.2 (o I.2)) ((an σ (o I.1)) Ψ))‖ ^ 2 ≤ ∑ I, ∑ J, S I J * Gam Ψ (o I.1) (o I.2) (o J.1) (o J.2) + 110 * lam * ∑ b, t b * gam Ψ (β b) (β b)
  --> a2 : ∑ p, ∑ q, hP p q * gam Ψ (φ p) (φ q) + 2 * ∑ σ, ∑ k, ⟪(-1 / 2) • ∑ τ, (cr τ (β k.1)) ((an τ (o k.2.2)) ((an σ (o k.2.1)) Ψ)), (an σ (g k.1 k.2)) Ψ⟫ ≤ oneBody v ψ + ∑ σ, ∑ a, ‖∑ k, r k a • (-1 / 2) • ∑ τ, (cr τ (β k.1)) ((an τ (o k.2.2)) ((an σ (o k.2.1)) Ψ))‖ ^ 2
  --> ⊢ ∑ p, ∑ q, hP p q * gam Ψ (φ p) (φ q) ≤ oneBody v ψ + ∑ b, ∑ I, Gam Ψ (o I.1) (o I.2) (g b I) (β b) + (∑ I, ∑ J, S I J * Gam Ψ (o I.1) (o I.2) (o J.1) (o J.2) + 110 * lam * ∑ b, t b * gam Ψ (β b) (β b)) / 4
  have e1 σ α : ∑ k : K × A × A, r k α • ∑ τ, cr τ (β k.1) (an τ (o k.2.2) (an σ (o k.2.1) Ψ)) =
      ∑ m : K × Fin 2, cr m.2 (β m.1) (∑ I, r (m.1, I) α • an m.2 (o I.2) (an σ (o I.1) Ψ)) := by
    rw [Fintype.sum_prod_type, Fintype.sum_prod_type]
    --> ⊢ ∑ x, ∑ y, r (x, y) α • ∑ τ, (cr τ (β (x, y).1)) ((an τ (o (x, y).2.2)) ((an σ (o (x, y).2.1)) Ψ)) = ∑ x, ∑ y, (cr (x, y).2 (β (x, y).1)) (∑ I, r ((x, y).1, I) α • (an (x, y).2 (o I.2)) ((an σ (o I.1)) Ψ))
    simp only [map_sum, map_smul, smul_sum]
    --> ⊢ ∑ x, ∑ x_1, ∑ x_2, r (x, x_1) α • (cr x_2 (β x)) ((an x_2 (o x_1.2)) ((an σ (o x_1.1)) Ψ)) = ∑ x, ∑ x_1, ∑ x_2, r (x, x_2) α • (cr x_1 (β x)) ((an x_1 (o x_2.2)) ((an σ (o x_2.1)) Ψ))
    exact sum_congr rfl fun _ _ => sum_comm
  have e2 : ∑ σ, ∑ k : K × A × A, ⟪∑ τ, cr τ (β k.1) (an τ (o k.2.2) (an σ (o k.2.1) Ψ)), an σ (g k.1 k.2) Ψ⟫ =
      ∑ b, ∑ I, Gam Ψ (o I.1) (o I.2) (g b I) (β b) := by
    rw [sum_comm, Fintype.sum_prod_type]
    --> ⊢ ∑ x, ∑ y, ∑ x_1, ⟪∑ τ, (cr τ (β (x, y).1)) ((an τ (o (x, y).2.2)) ((an x_1 (o (x, y).2.1)) Ψ)), (an x_1 (g (x, y).1 (x, y).2)) Ψ⟫ = …
    simp only [sum_inner, cr_inner, Gam]
  simp only [smul_comm (r _ _) (-1 / 2 : ℝ), ← smul_sum (r := (-1 / 2 : ℝ)), norm_smul, mul_pow, real_inner_smul_left, ← mul_sum, e1, e2,
    Real.norm_eq_abs, sq_abs] at a2
  --> a2 : … + 2 * (-1 / 2 * ∑ b, ∑ I, Gam Ψ (o I.1) (o I.2) (g b I) (β b)) ≤ oneBody v ψ + (-1 / 2) ^ 2 * ∑ i, ∑ i_1, ‖∑ m, (cr m.2 (β m.1)) (∑ I, r (m.1, I) i_1 • (an m.2 (o I.2)) ((an i (o I.1)) Ψ))‖ ^ 2
  linarith
end
end NI
end

-- Module Frame
section
namespace NI
open QM QM.Fock Finset Filter
noncomputable section
structure Frame {κ : Type} (β : κ → Fn) : Prop where
  rapid : ∀ b, Rapid (β b)
  hasSum : ∀ u : Fn, MemLp u 2 → HasSum (fun b => ip (β b) u ^ 2) (∫ x, u x ^ 2)
theorem Frame.bessel {κ K : Type} [Fintype K] {β : κ → Fn} (h : Frame β) (e : K ↪ κ) : Bessel fun k => β (e k) :=
  ⟨fun _ => h.rapid _, fun u hu => by
    --> ⊢ ∑ b, ip (β (e b)) u ^ 2 ≤ ∫ (x : Space), u x ^ 2
    simpa using sum_le_hasSum (univ.map e) (fun _ _ => sq_nonneg _) (h.hasSum u hu)⟩

theorem exists_basis : ∃ h : (Fin 3 → ℕ) → Fn, Frame h := by
  have hω : ∀ k : Fin 3, (0 : ℝ) < (fun _ => 1) k := fun _ => one_pos
  --> hω : ∀ (k : Fin 3), 0 < (fun x => 1) k
  have hr m := (trial_oscillatorState hω 0 m).rapid
  --> hr : ∀ (m : Fin 3 → ℕ), Rapid (oscillatorState (fun x => 1) 0 m)
  have on := integral_oscillatorState_mul hω 0
  --> on : ∀ (m n : Fin 3 → ℕ), ∫ (x : Space), oscillatorState (fun x => 1) 0 m x * oscillatorState (fun x => 1) 0 n x = if m = n then 1 else 0
  have ex (f : Fn) (hf : Test f) := (expands_oscillator hω 0 hf).norm
  --> ex : ∀ (f : Space → ℝ), Test f → HasSum (fun m => (∫ (x : Space), oscillatorState (fun x => 1) 0 m x * f x) ^ 2) (∫ (x : Space), f x ^ 2)
  generalize oscillatorState (fun _ => 1) 0 = h at *
  --> h : (Fin 3 → ℕ) → Space → ℝ;  hr : ∀ (m : Fin 3 → ℕ), Rapid (h m)
  --> on : ∀ (m n : Fin 3 → ℕ), ∫ (x : Space), h m x * h n x = if m = n then 1 else 0
  --> ex : ∀ (f : Space → ℝ), Test f → HasSum (fun m => (∫ (x : Space), h m x * f x) ^ 2) (∫ (x : Space), f x ^ 2)
  refine ⟨h, hr, fun u hu => IsL2Basis.hasSum ⟨fun m => (hr m).memLp, fun a b => by convert on a b, fun g hg h0 => ?_⟩ hu⟩
  --> u : Space → ℝ;  hu : MemLp u 2 volume;  g : Space → ℝ;  hg : MemLp g 2 volume
  --> h0 : ∀ (i : Fin 3 → ℕ), ∫ (x : Space), h i x * g x = 0  ⊢ g =ᵐ[volume] 0
  refine ae_eq_zero_of_integral_contDiff_smul_eq_zero (hg.locallyIntegrable (by norm_num)) fun f f1 f2 => ?_
  --> f : Space → ℝ;  f1 : ContDiff ℝ (↑⊤) f;  f2 : HasCompactSupport f  ⊢ ∫ (x : Space), f x • g x = 0
  have hf : Test f := ⟨f1, f2⟩
  have wg := (Weight₂.of_memLp hg).weight
  --> wg : Weight g
  have ig := hg.integrable_sq
  --> ig : Integrable (fun x => g x ^ 2) volume
  have := discrim_le_zero (a := ∫ x, g x ^ 2) (b := 2 * ∫ x, f x * g x) (c := 0) fun t => by
    --> t : ℝ  ⊢ 0 ≤ (∫ (x : Space), g x ^ 2) * (t * t) + (2 * ∫ (x : Space), f x * g x) * t + 0
    have := hasSum_le_of_sum_le (ex f hf) fun s => le_of_eq_of_le (sum_congr rfl fun m _ => by
      --> s : Finset (Fin 3 → ℕ);  m : Fin 3 → ℕ;  x✝ : m ∈ s
      --> ⊢ (∫ (x : Space), h m x * f x) ^ 2 = (∫ (x : Space), h m x * (f + fun x => t * g x) x) ^ 2
      have := hr m
      --> this : Rapid (h m)
      simp (disch := fun_prop) only [Pi.add_apply, mul_add, mul_left_comm _ t, integral_add, integral_const_mul, h0, mul_zero, add_zero])
      (QM.bessel s (fun m _ => (hr m).memLp) (fun a _ b _ => by convert on a b) (hf.memLp.add (hg.const_mul t)))
    --> this : ∫ (x : Space), f x ^ 2 ≤ ∫ (x : Space), (f + fun x => t * g x) x ^ 2
    have e x : (f + fun x => t * g x) x ^ 2 = f x ^ 2 + 2 * t * (f x * g x) + t ^ 2 * g x ^ 2 := by simp only [Pi.add_apply]; /-> ⊢ (f x + t * g x) ^ 2 = f x ^ 2 + 2 * t * (f x * g x) + t ^ 2 * g x ^ 2 -/ ring
    simp only [e] at this
    --> this : ∫ (x : Space), f x ^ 2 ≤ ∫ (x : Space), f x ^ 2 + 2 * t * (f x * g x) + t ^ 2 * g x ^ 2
    rw [integral_add (by fun_prop) (ig.const_mul _), integral_add (by fun_prop) (by fun_prop), integral_const_mul, integral_const_mul] at this
    --> this : ∫ (x : Space), f x ^ 2 ≤ ((∫ (a : Space), f a ^ 2) + 2 * t * ∫ (a : Space), f a * g a) + t ^ 2 * ∫ (a : Space), g a ^ 2
    linarith
  --> this : discrim (∫ (x : Space), g x ^ 2) (2 * ∫ (x : Space), f x * g x) 0 ≤ 0
  unfold discrim at this
  --> this : (2 * ∫ (x : Space), f x * g x) ^ 2 - (4 * ∫ (x : Space), g x ^ 2) * 0 ≤ 0
  simp only [smul_eq_mul]; /-> ⊢ ∫ (x : Space), f x * g x = 0 -/ nlinarith

variable {ι : Type} [Fintype ι] [DecidableEq ι] {φ : ι → Fn}
theorem ON.extend (hφ : ON φ) : ∃ β : (Fin 3 → ℕ) → Fn, Frame (Sum.elim φ β) := by
  obtain ⟨h, hr, hs⟩ := exists_basis
  --> h : (Fin 3 → ℕ) → Space → ℝ;  hr : ∀ (b : Fin 3 → ℕ), Rapid (h b)
  --> hs : ∀ (u : Space → ℝ), MemLp u 2 volume → HasSum (fun b => ip (h b) u ^ 2) (∫ (x : Space), u x ^ 2)
  have pr := hφ.rapid
  --> pr : ∀ (b : ι), Rapid (φ b)
  refine ⟨fun n x => h n x - ∑ p, ip (φ p) (h n) * φ p x, ?_, fun u hu => ?_⟩
  --> ⊢ ∀ (b : ι ⊕ (Fin 3 → ℕ)), Rapid (Sum.elim φ (fun n x => h n x - ∑ p, ip (φ p) (h n) * φ p x) b)
  · rintro (p | n)
    --> p : ι  ⊢ Rapid (Sum.elim φ (fun n x => h n x - ∑ p, ip (φ p) (h n) * φ p x) (Sum.inl p))
    · exact pr p
    --> n : Fin 3 → ℕ  ⊢ Rapid (Sum.elim φ (fun n x => h n x - ∑ p, ip (φ p) (h n) * φ p x) (Sum.inr n))
    · simp only [Sum.elim_inr]; /-> ⊢ Rapid fun x => h n x - ∑ p, ip (φ p) (h n) * φ p x -/ fun_prop
  --> u : Space → ℝ;  hu : MemLp u 2 volume
  --> ⊢ HasSum (fun b => ip (Sum.elim φ (fun n x => h n x - ∑ p, ip (φ p) (h n) * φ p x) b) u ^ 2) (∫ (x : Space), u x ^ 2)
  have wu := (Weight₂.of_memLp hu).weight
  --> wu : Weight u
  have hw : Rapid fun x => ∑ p, ip (φ p) u * φ p x := by fun_prop
  have := hs _ (hu.sub hw.memLp)
  --> this : HasSum (fun b => ip (h b) (u - fun x => ∑ p, ip (φ p) u * φ p x) ^ 2) (∫ (x : Space), (u - fun x => ∑ p, ip (φ p) u * φ p x) x ^ 2)
  convert HasSum.sum (f := fun b => ip (Sum.elim φ (fun n x => h n x - ∑ p, ip (φ p) (h n) * φ p x) b) u ^ 2)
    (hasSum_fintype _) (this.congr_fun fun n => ?_) using 1
  --> ⊢ ∫ (x : Space), u x ^ 2 = ∑ b, (… ∘ Sum.inl) b + ∫ (x : Space), (u - fun x => ∑ p, ip (φ p) u * φ p x) x ^ 2
  · have e x : (u - fun x => ∑ p, ip (φ p) u * φ p x) x ^ 2 =
        u x ^ 2 + ((∑ p, ip (φ p) u * φ p x) ^ 2 - 2 * (u x * ∑ p, ip (φ p) u * φ p x)) := by simp only [Pi.sub_apply]; /-> ⊢ (u x - ∑ p, ip (φ p) u * φ p x) ^ 2 = … -/ ring
    simp only [e]
    --> ⊢ ∫ (x : Space), u x ^ 2 = … + ∫ (x : Space), u x ^ 2 + ((∑ p, ip (φ p) u * φ p x) ^ 2 - 2 * (u x * ∑ p, ip (φ p) u * φ p x))
    rw [integral_add hu.integrable_sq (by fun_prop), integral_sub (by fun_prop) (by fun_prop), integral_const_mul, sq_sum_quad pr]
    --> ⊢ ∫ (x : Space), u x ^ 2 = … + (∫ (a : Space), u a ^ 2 ∂volume + ((quad (fun a b => ip (φ a) (φ b)) fun p => ip (φ p) u) - 2 * ∫ (a : Space), u a * ∑ p, ip (φ p) u * φ p a ∂volume))
    change _ = _ + (_ + (_ - 2 * ip u _))
    --> ⊢ ∫ (x : Space), u x ^ 2 = … + (∫ (a : Space), u a ^ 2 ∂volume + (… - 2 * ip u fun x => ∑ p, ip (φ p) u * φ p x))
    simp only [ip_sum _ wu pr, hφ.on, quad_one, ip_comm u, ← sq, Function.comp, Sum.elim_inl]; /-> ⊢ ∫ (x : Space), u x ^ 2 = ∑ b, ip (φ b) u ^ 2 + (∫ (x : Space), u x ^ 2 ∂volume + (1 * ∑ b, ip (φ b) u ^ 2 - 2 * ∑ b, ip (φ b) u ^ 2)) -/ ring
  --> n : Fin 3 → ℕ  ⊢ (… ∘ Sum.inr) n = ip (h n) (u - fun x => ∑ p, ip (φ p) u * φ p x) ^ 2
  · simp only [Function.comp, Sum.elim_inr]
    --> ⊢ ip (fun x => h n x - ∑ p, ip (φ p) (h n) * φ p x) u ^ 2 = ip (h n) (u - fun x => ∑ p, ip (φ p) u * φ p x) ^ 2
    congr 1
    --> ⊢ ip (fun x => h n x - ∑ p, ip (φ p) (h n) * φ p x) u = ip (h n) (u - fun x => ∑ p, ip (φ p) u * φ p x)
    rw [ip_comm _ u, ip_sub wu (hr n) (by fun_prop), ip_sum _ wu pr]
    --> ⊢ ip u (h n) - ∑ b, ip (φ b) (h n) * ip u (φ b) = ip (h n) (u - fun x => ∑ p, ip (φ p) u * φ p x)
    have : ip (h n) (u - fun x => ∑ p, ip (φ p) u * φ p x) = ip (h n) u - ip (h n) fun x => ∑ p, ip (φ p) u * φ p x := by
      have := hr n
      --> this : Rapid (h n)
      rw [ip]; simp only [Pi.sub_apply, mul_sub]
      --> ⊢ ∫ (x : Space), h n x * u x - h n x * ∑ p, ip (φ p) u * φ p x = …
      exact integral_sub (by fun_prop) (by fun_prop)
    rw [this, ip_sum _ (hr n).weight pr]
    --> ⊢ ip u (h n) - ∑ b, ip (φ b) (h n) * ip u (φ b) = ip (h n) u - ∑ b, ip (φ b) u * ip (h n) (φ b)
    simp only [ip_comm u, ip_comm (h n) (φ _), mul_comm]

def ov (f g : Fn) (u : Config 2 → ℝ) : ℝ := ∫ y, f (y 0) * g (y 1) * u y
theorem integral_pair (f g : Fn) : ∫ y : Config 2, f (y 0) * g (y 1) = (∫ x, f x) * ∫ x, g x := by
  simpa using integral_fintype_prod_volume_eq_prod (E := fun _ : Fin 2 => Space) ![f, g]
theorem ov_pair (f g f' g' : Fn) : ov f g (fun y => f' (y 0) * g' (y 1)) = ip f f' * ip g g' := by
  rw [ip, ip, ← integral_pair, ov]; congr 1; ext y; /-> y : Config 2  ⊢ f (y 0) * g (y 1) * (f' (y 0) * g' (y 1)) = f (y 0) * f' (y 0) * (g (y 1) * g' (y 1)) -/ ring

theorem Frame.approx {κ : Type} [Countable κ] {β : κ → Fn} (h : Frame β) {F : Config 2 → ℝ} (hF : Decays₂ F)
    (hx : ∀ x, MemLp (fun y => F ![x, y]) 2) {g : κ → Fn} (hg : ∀ n, Rapid (g n))
    (e : ∀ n x, ip (β n) (fun y => F ![x, y]) = g n x) {η : ℝ} (hη : 0 < η) :
    ∀ᶠ s : Finset κ in atTop, ∀ u, Test u → ((∫ y, F y * u y) - ∑ n ∈ s, ov (g n) (β n) u) ^ 2 ≤ η * ∫ y, u y ^ 2 := by
  have iF : Integrable fun y => F y ^ 2 := hF.memLp.integrable_sq
  have hs x : HasSum (fun n => g n x ^ 2) (∫ y, F ![x, y] ^ 2) := by simpa only [e] using h.hasSum _ (hx x)
  have i2 : Integrable fun x => ∫ y, F ![x, y] ^ 2 :=
    (((volume_preserving_finTwoArrow Space).symm.integrable_comp_emb (MeasurableEquiv.measurableEmbedding _)).2 iF).integral_prod_left
  have hS : HasSum (fun n => ∫ x, g n x ^ 2) (∫ y, F y ^ 2) := by
    rw [(integral_two_particles iF).1]
    --> ⊢ HasSum (fun n => ∫ (x : Space), g n x ^ 2) (∫ (y : Space) (z : Space), F ![y, z] ^ 2)
    exact hasSum_integral_of_dominated_convergence (fun n x => g n x ^ 2) (fun n => by have := hg n; /-> n : κ;  this : Rapid (g n)  ⊢ AEStronglyMeasurable (fun x => g n x ^ 2) volume -/ fun_prop)
      (fun n => .of_forall fun x => by simp) (.of_forall fun x => (hs x).summable) (by simpa only [(hs _).tsum_eq] using i2) (.of_forall hs)
  filter_upwards [Tendsto.eventually_const_lt (sub_lt_self _ hη) hS] with s lt u hu
  --> s : Finset κ;  lt : (∫ (y : Config 2), F y ^ 2) - η < ∑ b ∈ s, ∫ (x : Space), g b x ^ 2
  --> u : Config 2 → ℝ;  hu : Test u
  have hr n := (hg n).pair (h.rapid n)
  --> hr : ∀ (n : κ), Rapid fun x => g n (x 0) * β n (x 1)
  obtain ⟨G, hG⟩ : ∃ G : Config 2 → ℝ, G = fun y => ∑ n ∈ s, g n (y 0) * β n (y 1) := ⟨_, rfl⟩
  have rG : Rapid G := hG ▸ Rapid.sum _ fun n _ => hr n
  have lin (w : Config 2 → ℝ) (hw : Weight w) : ∑ n ∈ s, ov (g n) (β n) w = ∫ y, G y * w y := by
    simp only [hG, sum_mul]
    --> ⊢ ∑ n ∈ s, ov (g n) (β n) w = ∫ (y : Config 2), ∑ i ∈ s, g i (y 0) * β i (y 1) * w y
    exact (integral_finsetSum _ fun n _ => by have := hg n; have := h.rapid n; fun_prop).symm
  have a1 : ∫ y, G y * F y = ∑ n ∈ s, ∫ x, g n x ^ 2 := by
    rw [← lin F hF.weight]
    --> ⊢ ∑ n ∈ s, ov (g n) (β n) F = ∑ n ∈ s, ∫ (x : Space), g n x ^ 2
    refine sum_congr rfl fun n _ => ?_
    --> n : κ;  x✝ : n ∈ s  ⊢ ov (g n) (β n) F = ∫ (x : Space), g n x ^ 2
    rw [ov, (integral_two_particles (by have := hg n; have := h.rapid n; have := hF.weight; fun_prop)).1]
    --> ⊢ ∫ (y : Space) (z : Space), g n (![y, z] 0) * β n (![y, z] 1) * F ![y, z] = ∫ (x : Space), g n x ^ 2
    simp only [Matrix.cons_val_zero, Matrix.cons_val_one, mul_assoc, integral_const_mul, sq]
    --> ⊢ ∫ (y : Space), g n y * ∫ (a : Space), β n a * F ![y, a] = ∫ (x : Space), g n x * g n x
    congr 1; ext x; congr 1; /-> x : Space  ⊢ ∫ (a : Space), β n a * F ![x, a] = g n x -/ exact e n x
  have a2 : ∫ y, G y ^ 2 ≤ ∑ n ∈ s, ∫ x, g n x ^ 2 := by
    rw [(integral_two_particles (u := fun y => G y ^ 2) (by fun_prop)).1, ← integral_finsetSum _ fun n _ => by have := hg n; /-> n : κ;  x✝ : n ∈ s;  this : Rapid (g n)  ⊢ Integrable (fun x => g n x ^ 2) volume -/ fun_prop]
    --> ⊢ ∫ (y : Space) (z : Space), G ![y, z] ^ 2 ≤ ∫ (a : Space), ∑ i ∈ s, g i a ^ 2
    refine integral_mono_of_nonneg (.of_forall fun x => integral_nonneg fun y => sq_nonneg _) (by fun_prop) (.of_forall fun x => ?_)
    --> x : Space  ⊢ (fun y => ∫ (z : Space), G ![y, z] ^ 2) x ≤ (fun a => ∑ i ∈ s, g i a ^ 2) x
    have b := h.bessel (Function.Embedding.subtype (· ∈ s))
    --> b : Bessel fun k => β ((Function.Embedding.subtype fun x => x ∈ s) k)
    have := b.gram fun n => g n x
    --> this : (quad (fun a b => ip (β ((Function.Embedding.subtype fun x => x ∈ s) a)) (β ((Function.Embedding.subtype fun x => x ∈ s) b))) fun n => g (↑n) x) ≤ ∑ b, g (↑b) x ^ 2
    rw [← sq_sum_quad b.rapid] at this
    --> this : ∫ (x_1 : Space), (∑ b, g (↑b) x * β … x_1) ^ 2 ≤ ∑ b, g (↑b) x ^ 2
    simpa only [hG, ← sum_coe_sort s, Matrix.cons_val_zero, Matrix.cons_val_one, Function.Embedding.coe_subtype] using this
  rw [lin u hu.weight, ← integral_sub (by have := hF.weight; fun_prop) (by fun_prop)]
  --> ⊢ (∫ (a : Config 2), F a * u a - G a * u a) ^ 2 ≤ η * ∫ (y : Config 2), u y ^ 2
  simp only [← sub_mul]
  --> ⊢ (∫ (a : Config 2), (F a - G a) * u a) ^ 2 ≤ η * ∫ (y : Config 2), u y ^ 2
  refine (cauchy_schwarz (hF.memLp.sub rG.memLp) hu.memLp).trans (mul_le_mul_of_nonneg_right ?_ (integral_nonneg fun _ => sq_nonneg _))
  --> ⊢ ∫ (x : Config 2), (F - G) x ^ 2 ≤ η
  have e' y : (F - G) y ^ 2 = F y ^ 2 + (G y ^ 2 - 2 * (G y * F y)) := by simp only [Pi.sub_apply]; /-> ⊢ (F y - G y) ^ 2 = F y ^ 2 + (G y ^ 2 - 2 * (G y * F y)) -/ ring
  have := hF.weight
  --> this : Weight F
  simp only [e']
  --> ⊢ ∫ (x : Config 2), F x ^ 2 + (G x ^ 2 - 2 * (G x * F x)) ≤ η
  rw [integral_add iF (by fun_prop), integral_sub (by fun_prop) (by fun_prop), integral_const_mul]
  --> ⊢ (∫ (a : Config 2), F a ^ 2) + ((∫ (a : Config 2), G a ^ 2) - 2 * ∫ (a : Config 2), G a * F a) ≤ η
  linarith

def pot (ρ : Fn) (x : Space) : ℝ := ∫ y, ρ y / ‖x - y‖
def upot (ρ : Fn) (x : Space) : ℝ := ∫ y, ‖x - y‖ * ρ y
theorem slow_conv {k ρ : Fn} (hk : Weight k) (mk : Measurable k) (hρ : Rapid ρ) : Slow fun x => ∫ y, k (x - y) * ρ y := by
  obtain ⟨n, hn⟩ := hk
  --> n : ℕ;  hn : Integrable (fun x => k x / (1 + ‖x‖) ^ n) volume
  obtain ⟨C, hC⟩ := hρ.decay n
  --> C : ℝ;  hC : ∀ (x : Space), (1 + ‖x‖) ^ n * |ρ x| ≤ C
  have := hρ.measurable
  --> this : Measurable ρ
  refine ⟨(StronglyMeasurable.integral_prod_right (f := fun x y : Space => k (x - y) * ρ y)
    (Measurable.stronglyMeasurable (by fun_prop))).measurable, (∫ x, |k x / (1 + ‖x‖) ^ n|) * C, n, fun x => ?_⟩
  --> x : Space
  --> ⊢ |∫ (y : Space), k (x - y) * ρ y| ≤ (∫ (x : Space), |k x / (1 + ‖x‖) ^ n|) * C * (1 + ‖x‖) ^ n
  rw [mul_assoc, ← integral_sub_left_eq_self (fun x => |k x / (1 + ‖x‖) ^ n|) volume x, ← integral_mul_const, ← Real.norm_eq_abs]
  --> ⊢ ‖∫ (y : Space), k (x - y) * ρ y‖ ≤ ∫ (a : Space), |k (x - a) / (1 + ‖x - a‖) ^ n| * (C * (1 + ‖x‖) ^ n)
  refine norm_integral_le_of_norm_le ((hn.abs.comp_sub_left x).mul_const _) (.of_forall fun y => ?_)
  --> y : Space  ⊢ ‖k (x - y) * ρ y‖ ≤ |k (x - y) / (1 + ‖x - y‖) ^ n| * (C * (1 + ‖x‖) ^ n)
  rw [Real.norm_eq_abs, abs_mul, abs_div, abs_of_pos (a := _ ^ n) (by positivity), div_mul_eq_mul_div, le_div_iff₀ (by positivity), mul_assoc]
  --> ⊢ |k (x - y)| * (|ρ y| * (1 + ‖x - y‖) ^ n) ≤ |k (x - y)| * (C * (1 + ‖x‖) ^ n)
  gcongr _ * ?_
  --> ⊢ |ρ y| * (1 + ‖x - y‖) ^ n ≤ C * (1 + ‖x‖) ^ n
  calc _ ≤ |ρ y| * ((1 + ‖y‖) * (1 + ‖x‖)) ^ n := by
        gcongr; /-> ⊢ 1 + ‖x - y‖ ≤ (1 + ‖y‖) * (1 + ‖x‖) -/ nlinarith [norm_sub_le x y, norm_nonneg x, norm_nonneg y]
    _ = (1 + ‖y‖) ^ n * |ρ y| * (1 + ‖x‖) ^ n := by rw [mul_pow]; /-> ⊢ |ρ y| * ((1 + ‖y‖) ^ n * (1 + ‖x‖) ^ n) = (1 + ‖y‖) ^ n * |ρ y| * (1 + ‖x‖) ^ n -/ ring
    _ ≤ _ := by gcongr; /-> ⊢ (1 + ‖y‖) ^ n * |ρ y| ≤ C -/ exact hC y
@[fun_prop] theorem slow_pot {ρ : Fn} (hρ : Rapid ρ) : Slow (pot ρ) := by
  convert slow_conv (k := fun x => ‖x‖⁻¹) (by fun_prop) (by fun_prop) hρ using 1
  --> ⊢ pot ρ = fun x => ∫ (y : Space), ‖x - y‖⁻¹ * ρ y
  ext x; /-> x : Space  ⊢ pot ρ x = ∫ (y : Space), ‖x - y‖⁻¹ * ρ y -/ simp only [pot, div_eq_inv_mul]
@[fun_prop] theorem slow_upot {ρ : Fn} (hρ : Rapid ρ) : Slow (upot ρ) :=
  slow_conv (k := fun x => ‖x‖) (by fun_prop) (by fun_prop) hρ
/-- The Coulomb and distance integrals of two densities. -/
def coul (ρ τ : Fn) : ℝ := ip ρ (pot τ)
def dist2 (ρ τ : Fn) : ℝ := ip ρ (upot τ)
theorem coul_eq {ρ τ : Fn} (hρ : Rapid ρ) (hτ : Rapid τ) :
    ∫ y : Config 2, ρ (y 0) * τ (y 1) / ‖y 0 - y 1‖ = coul ρ τ := by
  rw [(integral_two_particles (by fun_prop)).1]
  --> ⊢ ∫ (y : Space) (z : Space), ρ (![y, z] 0) * τ (![y, z] 1) / ‖![y, z] 0 - ![y, z] 1‖ = coul ρ τ
  simp [coul, ip, pot, mul_div_assoc, integral_const_mul]
theorem coul_comm {ρ τ : Fn} (hρ : Rapid ρ) (hτ : Rapid τ) : coul ρ τ = coul τ ρ := by
  rw [← coul_eq hρ hτ, (integral_two_particles (by fun_prop)).2]
  --> ⊢ ∫ (z : Space) (y : Space), ρ (![y, z] 0) * τ (![y, z] 1) / ‖![y, z] 0 - ![y, z] 1‖ = coul τ ρ
  simp only [coul, ip, pot, ← integral_const_mul, Matrix.cons_val_zero, Matrix.cons_val_one]
  --> ⊢ ∫ (z : Space) (y : Space), ρ y * τ z / ‖y - z‖ = ∫ (x : Space) (a : Space), τ x * (ρ a / ‖x - a‖)
  congr 1; ext x; congr 1; ext y; rw [norm_sub_rev]; /-> x y : Space  ⊢ ρ y * τ x / ‖x - y‖ = τ x * (ρ y / ‖x - y‖) -/ ring
theorem dist2_eq {ρ τ : Fn} (hρ : Rapid ρ) (hτ : Rapid τ) :
    ∫ y : Config 2, ρ (y 0) * τ (y 1) * ‖y 0 - y 1‖ = dist2 ρ τ := by
  rw [(integral_two_particles (by fun_prop)).1]
  --> ⊢ ∫ (y : Space) (z : Space), ρ (![y, z] 0) * τ (![y, z] 1) * ‖![y, z] 0 - ![y, z] 1‖ = dist2 ρ τ
  simp only [dist2, ip, upot, ← integral_const_mul, Matrix.cons_val_zero, Matrix.cons_val_one]
  --> ⊢ ∫ (y : Space) (z : Space), ρ y * τ z * ‖y - z‖ = ∫ (x : Space) (a : Space), ρ x * (‖x - a‖ * τ a)
  congr 1; ext x; congr 1; ext y; /-> x y : Space  ⊢ ρ x * τ y * ‖x - y‖ = ρ x * (‖x - y‖ * τ y) -/ ring
end
end NI
end

-- Module Sos
section
namespace NI
open QM QM.Fock Finset
open scoped RealInnerProductSpace
noncomputable section
abbrev T4 (ι : Type*) := ι → ι → ι → ι → ℝ
variable {ι : Type*} [Fintype ι] [DecidableEq ι]
def kd (p q : ι) : ℝ := if p = q then 1 else 0
omit [Fintype ι] in
theorem kd_comm (p q : ι) : kd p q = kd q p := by simp only [kd, eq_comm]
/-- What is used about the spin-free density matrices. -/
structure Rdm (γ : ι → ι → ℝ) (Γ : T4 ι) : Prop where
  g1 : ∀ p q, γ p q = γ q p
  s1 : ∀ p q r s, Γ p q r s = Γ r s p q
  s2 : ∀ p q r s, Γ p q r s = Γ q p s r
  b1 : ∀ p q, |γ p q| ≤ 2
  b2 : ∀ p q r s, |Γ p q r s| ≤ 4
  d1 : ∀ v, 0 ≤ quad γ v
  d2 : ∀ v, 0 ≤ quad (fun I J : ι × ι => Γ I.1 I.2 J.1 J.2) v
  contr : ∀ v, 0 ≤ quad (fun p q => 11 * γ p q - ∑ r, Γ p r q r) v
  trace : 0 ≤ 132 - 22 * ∑ p, γ p p + ∑ p, ∑ q, Γ p q p q
  sos : ∀ (A B : ι → ℝ) (X : ι × ι × ι → ℝ), 0 ≤ quad γ A + quad (fun p q => 2 * kd p q - γ p q) B +
    2 * ∑ q, ∑ I, A q * X I * Γ q I.1 I.2.1 I.2.2 +
    2 * ∑ q, ∑ I, B q * X I * (2 * kd q I.2.1 * γ I.1 I.2.2 - kd q I.2.2 * γ I.1 I.2.1 - Γ q I.1 I.2.1 I.2.2) +
    quad (fun I J => kd I.1 J.1 * Γ I.2.1 I.2.2 J.2.1 J.2.2 +
      (2 * kd I.2.1 J.2.1 * kd I.2.2 J.2.2 - kd I.2.1 J.2.2 * kd I.2.2 J.2.1) * γ I.1 J.1 +
      2 * kd I.2.1 J.2.1 * Γ I.1 J.2.2 I.2.2 J.1 - kd I.2.2 J.2.2 * Γ I.1 J.2.1 J.1 I.2.1 -
      kd I.2.1 J.2.2 * Γ I.1 J.2.1 I.2.2 J.1 - kd I.2.2 J.2.1 * Γ I.1 J.2.2 I.2.1 J.1) X

variable {φ : ι → Fn} {Ψ : Fock}
omit [Fintype ι] in
theorem ON.ac (h : ON φ) (σ τ : Fin 2) (p q : ι) (Φ : Fock) :
    an σ (φ p) (cr τ (φ q) Φ) = (kd σ τ * kd p q) • Φ - cr τ (φ q) (an σ (φ p) Φ) := by
  rw [an_cr _ _ (h.rapid p) (h.rapid q), h.on]; /-> ⊢ (if σ = τ then if p = q then 1 else 0 else 0) • Φ - (cr τ (φ q)) ((an σ (φ p)) Φ) = … -/ simp only [kd, ite_mul, one_mul, zero_mul]
omit [Fintype ι] in
theorem ON.norm_le (h : ON φ) (σ : Fin 2) (p : ι) (Φ : Fock) : ‖an σ (φ p) Φ‖ ≤ ‖Φ‖ := by
  have := real_inner_self_nonneg (x := cr σ (φ p) Φ)
  --> this : 0 ≤ ⟪(cr σ (φ p)) Φ, (cr σ (φ p)) Φ⟫
  rw [cr_inner, h.ac, inner_sub_right, inner_cr] at this
  --> this : 0 ≤ ⟪Φ, (kd σ σ * kd p p) • Φ⟫ - ⟪(an σ (φ p)) Φ, (an σ (φ p)) Φ⟫
  simp only [kd, if_true, mul_one, one_smul, real_inner_self_eq_norm_sq] at this
  --> this : 0 ≤ ‖Φ‖ ^ 2 - ‖(an σ (φ p)) Φ‖ ^ 2
  exact abs_le_of_sq_le_sq' (by linarith) (norm_nonneg _) |>.2

theorem integer_count {M : Type*} [DecidableEq M] (n : M → Module.End ℝ Fock) (sy : ∀ m u v, ⟪n m u, v⟫ = ⟪u, n m v⟫)
    (co : ∀ m k u, n m (n k u) = n k (n m u)) (id : ∀ m u, n m (n m u) = n m u) (s : Finset M) :
    ∀ (k : ℤ) (u : Fock), 0 ≤ (k * (k + 1) : ℝ) * ⟪u, u⟫ - (2 * k + 1) * ∑ a ∈ s, ⟪u, n a u⟫ +
      ∑ a ∈ s, ∑ b ∈ s, ⟪u, n a (n b u)⟫ := by
  induction s using Finset.induction with
  | empty =>
    --> ⊢ ∀ (k : ℤ) (u : Fock), 0 ≤ ↑k * (↑k + 1) * ⟪u, u⟫ - (2 * ↑k + 1) * ∑ a ∈ ∅, ⟪u, (n a) u⟫ + ∑ a ∈ ∅, ∑ b ∈ ∅, ⟪u, (n a) ((n b) u)⟫
    intro k u
    --> k : ℤ;  u : Fock
    have : 0 ≤ k * (k + 1) := by rcases le_or_gt 0 k with h | h <;> nlinarith
    have : (0 : ℝ) ≤ k * (k + 1) := by exact_mod_cast this
    simpa only [sum_empty, mul_zero, sub_zero, add_zero] using mul_nonneg this real_inner_self_nonneg
  | insert m s hm ih =>
    --> m : M;  hm : m ∉ s
    --> ih : ∀ (k : ℤ) (u : Fock), 0 ≤ ↑k * (↑k + 1) * ⟪u, u⟫ - (2 * ↑k + 1) * ∑ a ∈ s, ⟪u, (n a) u⟫ + ∑ a ∈ s, ∑ b ∈ s, ⟪u, (n a) ((n b) u)⟫
    --> ⊢ ∀ (k : ℤ) (u : Fock), 0 ≤ ↑k * (↑k + 1) * ⟪u, u⟫ - (2 * ↑k + 1) * ∑ a ∈ insert m s, ⟪u, (n a) u⟫ + ∑ a ∈ insert m s, ∑ b ∈ insert m s, ⟪u, (n a) ((n b) u)⟫
    intro k u
    --> k : ℤ;  u : Fock
    have h1 := ih (k - 1) (n m u)
    --> h1 : 0 ≤ ↑(k - 1) * (↑(k - 1) + 1) * ⟪(n m) u, (n m) u⟫ - (2 * ↑(k - 1) + 1) * ∑ a ∈ s, ⟪(n m) u, (n a) ((n m) u)⟫ + ∑ a ∈ s, ∑ b ∈ s, ⟪(n m) u, (n a) ((n b) ((n m) u))⟫
    have h2 := ih k (u - n m u)
    --> h2 : 0 ≤ ↑k * (↑k + 1) * ⟪u - (n m) u, u - (n m) u⟫ - (2 * ↑k + 1) * ∑ a ∈ s, ⟪u - (n m) u, (n a) (u - (n m) u)⟫ + ∑ a ∈ s, ∑ b ∈ s, ⟪u - (n m) u, (n a) ((n b) (u - (n m) u))⟫
    obtain ⟨P, hP⟩ : ∃ P, P = n m := ⟨_, rfl⟩
    have sy' := sy m; have id' := id m
    --> sy' : ∀ (u v : Fock), ⟪(n m) u, v⟫ = ⟪u, (n m) v⟫;  id' : ∀ (u : Fock), (n m) ((n m) u) = (n m) u
    have co' (a u) : n a (n m u) = n m (n a u) := co ..
    simp only [sum_insert hm, sum_add_distrib]
    --> ⊢ 0 ≤ ↑k * (↑k + 1) * ⟪u, u⟫ - (2 * ↑k + 1) * (⟪u, (n m) u⟫ + ∑ a ∈ s, ⟪u, (n a) u⟫) + (⟪u, (n m) ((n m) u)⟫ + ∑ b ∈ s, ⟪u, (n m) ((n b) u)⟫ + (∑ x ∈ s, ⟪u, (n x) ((n m) u)⟫ + ∑ x ∈ s, ∑ b ∈ s, ⟪u, (n x) ((n b) u)⟫))
    rw [← hP] at h1 h2 sy' id' co' ⊢
    --> h2 : 0 ≤ ↑k * (↑k + 1) * ⟪u - P u, u - P u⟫ - (2 * ↑k + 1) * ∑ a ∈ s, ⟪u - P u, (n a) (u - P u)⟫ + ∑ a ∈ s, ∑ b ∈ s, ⟪u - P u, (n a) ((n b) (u - P u))⟫
    --> h1 : 0 ≤ ↑(k - 1) * (↑(k - 1) + 1) * ⟪P u, P u⟫ - (2 * ↑(k - 1) + 1) * ∑ a ∈ s, ⟪P u, (n a) (P u)⟫ + ∑ a ∈ s, ∑ b ∈ s, ⟪P u, (n a) ((n b) (P u))⟫
    --> sy' : ∀ (u v : Fock), ⟪P u, v⟫ = ⟪u, P v⟫;  id' : ∀ (u : Fock), P (P u) = P u
    --> co' : ∀ (a : M) (u : Fock), (n a) (P u) = P ((n a) u)
    --> ⊢ 0 ≤ ↑k * (↑k + 1) * ⟪u, u⟫ - (2 * ↑k + 1) * (⟪u, P u⟫ + ∑ a ∈ s, ⟪u, (n a) u⟫) + (⟪u, P (P u)⟫ + ∑ b ∈ s, ⟪u, P ((n b) u)⟫ + (∑ x ∈ s, ⟪u, (n x) (P u)⟫ + …))
    simp only [map_sub, inner_sub_left, inner_sub_right, sy', co', id', sum_sub_distrib, Int.cast_sub, Int.cast_one] at h1 h2 ⊢
    --> h1 : 0 ≤ (↑k - 1) * (↑k - 1 + 1) * ⟪u, P u⟫ - (2 * (↑k - 1) + 1) * ∑ x ∈ s, ⟪u, P ((n x) u)⟫ + ∑ x ∈ s, ∑ x_1 ∈ s, ⟪u, P ((n x) ((n x_1) u))⟫
    --> h2 : 0 ≤ ↑k * (↑k + 1) * (⟪u, u⟫ - ⟪u, P u⟫ - (⟪u, P u⟫ - ⟪u, P u⟫)) - (2 * ↑k + 1) * (∑ x ∈ s, ⟪u, (n x) u⟫ - ∑ x ∈ s, ⟪u, P ((n x) u)⟫ - (∑ x ∈ s, ⟪u, P ((n x) u)⟫ - ∑ x ∈ s, ⟪u, P ((n x) u)⟫)) + (∑ x ∈ s, ∑ x_1 ∈ s, ⟪u, (n x) ((n x_1) u)⟫ - ∑ x ∈ s, ∑ x_1 ∈ s, ⟪u, P ((n x) ((n x_1) u))⟫ - (∑ x ∈ s, ∑ x_1 ∈ s, ⟪u, P ((n x) ((n x_1) u))⟫ - ∑ x ∈ s, ∑ x_1 ∈ s, ⟪u, P ((n x) ((n x_1) u))⟫))
    --> ⊢ 0 ≤ … + (⟪u, P u⟫ + ∑ b ∈ s, ⟪u, P ((n b) u)⟫ + (∑ b ∈ s, ⟪u, P ((n b) u)⟫ + …))
    linarith

theorem ON.rdm (h : ON φ) (hΨ : Num 12 Ψ) (h1 : ‖Ψ‖ = 1) :
    Rdm (fun p q => gam Ψ (φ p) (φ q)) fun p q r s => Gam Ψ (φ p) (φ q) (φ r) (φ s) := by
  have one : ⟪Ψ, Ψ⟫ = 1 := by rw [real_inner_self_eq_norm_sq, h1, one_pow]
  have bd (u v : Fock) (hu : ‖u‖ ≤ 1) (hv : ‖v‖ ≤ 1) : |⟪u, v⟫| ≤ 1 :=
    (abs_real_inner_le_norm u v).trans (mul_le_one₀ hu (norm_nonneg _) hv)
  have n1 σ p := (h.norm_le σ p Ψ).trans_eq h1
  --> n1 : ∀ (σ : Fin 2) (p : ι), ‖(an σ (φ p)) Ψ‖ ≤ 1
  refine ⟨fun _ _ => gam_comm .., fun _ _ _ _ => Gam_comm .., fun _ _ _ _ => Gam_swap .., fun p q => ?_,
    fun p q r s => ?_, fun v => ?_, fun v => ?_, fun v => ?_, ?_, fun A B X => ?_⟩
  --> p q : ι  ⊢ |gam Ψ (φ p) (φ q)| ≤ 2
  · exact (abs_sum_le_sum_abs _ _).trans ((sum_le_sum fun σ _ => bd _ _ (n1 σ p) (n1 σ q)).trans (by simp))
  --> p q r s : ι  ⊢ |Gam Ψ (φ p) (φ q) (φ r) (φ s)| ≤ 4
  · exact (abs_sum_le_sum_abs _ _).trans ((sum_le_sum fun σ _ => (abs_sum_le_sum_abs _ _).trans
      (sum_le_sum fun τ _ => bd _ _ ((h.norm_le ..).trans (n1 σ p)) ((h.norm_le ..).trans (n1 σ r)))).trans (by norm_num))
  --> v : ι → ℝ  ⊢ 0 ≤ quad (fun p q => gam Ψ (φ p) (φ q)) v
  · refine (sum_nonneg fun σ (_ : σ ∈ univ) => real_inner_self_nonneg (x := ∑ p, v p • an σ (φ p) Ψ)).trans_eq ?_
    --> ⊢ ∑ i, ⟪∑ p, v p • (an i (φ p)) Ψ, ∑ p, v p • (an i (φ p)) Ψ⟫ = quad (fun p q => gam Ψ (φ p) (φ q)) v
    simp only [inner_sums, quad, gam, Fin.sum_univ_two, ← sum_add_distrib]
    --> ⊢ ∑ x, ∑ x_1, (v x * v x_1 * ⟪(an 0 (φ x)) Ψ, (an 0 (φ x_1)) Ψ⟫ + v x * v x_1 * ⟪(an 1 (φ x)) Ψ, (an 1 (φ x_1)) Ψ⟫) = ∑ x, ∑ x_1, (⟪(an 0 (φ x)) Ψ, (an 0 (φ x_1)) Ψ⟫ + ⟪(an 1 (φ x)) Ψ, (an 1 (φ x_1)) Ψ⟫) * (v x * v x_1)
    congr! 2; /-> x✝¹ : ι;  a✝¹ : x✝¹ ∈ univ;  x✝ : ι;  a✝ : x✝ ∈ univ  ⊢ v x✝¹ * v x✝ * ⟪(an 0 (φ x✝¹)) Ψ, (an 0 (φ x✝)) Ψ⟫ + v x✝¹ * v x✝ * ⟪(an 1 (φ x✝¹)) Ψ, (an 1 (φ x✝)) Ψ⟫ = (⟪(an 0 (φ x✝¹)) Ψ, (an 0 (φ x✝)) Ψ⟫ + ⟪(an 1 (φ x✝¹)) Ψ, (an 1 (φ x✝)) Ψ⟫) * (v x✝¹ * v x✝) -/ ring
  --> v : ι × ι → ℝ  ⊢ 0 ≤ quad (fun I J => Gam Ψ (φ I.1) (φ I.2) (φ J.1) (φ J.2)) v
  · refine (sum_nonneg fun σ (_ : σ ∈ univ) => sum_nonneg fun τ (_ : τ ∈ univ) =>
      real_inner_self_nonneg (x := ∑ I, v I • an τ (φ I.2) (an σ (φ I.1) Ψ))).trans_eq ?_
    --> ⊢ ∑ i, ∑ i_1, ⟪∑ I, v I • (an i_1 (φ I.2)) ((an i (φ I.1)) Ψ), ∑ I, v I • (an i_1 (φ I.2)) ((an i (φ I.1)) Ψ)⟫ = …
    simp only [inner_sums, quad, Gam, Fin.sum_univ_two, ← sum_add_distrib]
    congr! 2; /-> x✝¹ : ι × ι;  a✝¹ : x✝¹ ∈ univ;  x✝ : ι × ι;  a✝ : x✝ ∈ univ  ⊢ (long) -/ ring
  --> v : ι → ℝ  ⊢ 0 ≤ quad (fun p q => 11 * gam Ψ (φ p) (φ q) - ∑ r, Gam Ψ (φ p) (φ r) (φ q) (φ r)) v
  · have num σ : Num (12 - 1) (∑ p, v p • an σ (φ p) Ψ) := by
      have hr := h.rapid
      --> hr : ∀ (b : ι), Rapid (φ b)
      have := hΨ.an σ (f := fun y => ∑ p, v p * φ p y) (by fun_prop)
      --> this : Num (12 - 1) ((an σ fun y => ∑ p, v p * φ p y) Ψ)
      rwa [an, destroy_sum _ _ fun p _ => hr p] at this
    have := sub_nonneg.2 (sum_le_sum fun σ (_ : σ ∈ univ) => h.bessel.num (num σ))
    --> this : 0 ≤ ∑ i, (12 - 1) * ‖∑ p, v p • (an i (φ p)) Ψ‖ ^ 2 - ∑ i, ∑ b, ∑ σ, ‖(an σ (φ b)) (∑ p, v p • (an i (φ p)) Ψ)‖ ^ 2
    refine this.trans_eq ?_
    --> ⊢ ∑ i, (12 - 1) * ‖∑ p, v p • (an i (φ p)) Ψ‖ ^ 2 - ∑ i, ∑ b, ∑ σ, ‖(an σ (φ b)) (∑ p, v p • (an i (φ p)) Ψ)‖ ^ 2 = …
    have e (F : ι → ι → ι → ℝ) : ∑ p, ∑ q, ∑ r, F p q r = ∑ r, ∑ p, ∑ q, F p q r :=
      (sum_congr rfl fun _ _ => sum_comm).trans sum_comm
    simp only [quad, sub_mul ((11 : ℝ) * _), sum_sub_distrib, sum_mul]
    --> ⊢ … = ∑ x, ∑ x_1, 11 * gam Ψ (φ x) (φ x_1) * (v x * v x_1) - ∑ x, ∑ x_1, ∑ i, Gam Ψ (φ x) (φ i) (φ x_1) (φ i) * (v x * v x_1)
    rw [e fun p q r => Gam Ψ (φ p) (φ r) (φ q) (φ r) * (v p * v q)]
    --> ⊢ … = … - ∑ r, ∑ p, ∑ q, Gam Ψ (φ p) (φ r) (φ q) (φ r) * (v p * v q)
    simp only [← real_inner_self_eq_norm_sq, map_sum, map_smul, inner_sums, gam, Gam, Fin.sum_univ_two, mul_sum, ← sum_add_distrib]
    congr 1
    --> ⊢ ∑ x, ∑ x_1, ((12 - 1) * (v x * v x_1 * ⟪(an 0 (φ x)) Ψ, (an 0 (φ x_1)) Ψ⟫) + (12 - 1) * (v x * v x_1 * ⟪(an 1 (φ x)) Ψ, (an 1 (φ x_1)) Ψ⟫)) = ∑ x, ∑ x_1, 11 * (⟪(an 0 (φ x)) Ψ, (an 0 (φ x_1)) Ψ⟫ + ⟪(an 1 (φ x)) Ψ, (an 1 (φ x_1)) Ψ⟫) * (v x * v x_1)
    · congr! 2; /-> x✝¹ : ι;  a✝¹ : x✝¹ ∈ univ;  x✝ : ι;  a✝ : x✝ ∈ univ  ⊢ (12 - 1) * (v x✝¹ * v x✝ * ⟪(an 0 (φ x✝¹)) Ψ, (an 0 (φ x✝)) Ψ⟫) + (12 - 1) * (v x✝¹ * v x✝ * ⟪(an 1 (φ x✝¹)) Ψ, (an 1 (φ x✝)) Ψ⟫) = 11 * (⟪(an 0 (φ x✝¹)) Ψ, (an 0 (φ x✝)) Ψ⟫ + ⟪(an 1 (φ x✝¹)) Ψ, (an 1 (φ x✝)) Ψ⟫) * (v x✝¹ * v x✝) -/ ring
    · congr! 3; /-> x✝² : ι;  a✝² : x✝² ∈ univ;  x✝¹ : ι;  a✝¹ : x✝¹ ∈ univ;  x✝ : ι;  a✝ : x✝ ∈ univ  ⊢ (long) -/ ring
  --> ⊢ 0 ≤ 132 - 22 * ∑ p, gam Ψ (φ p) (φ p) + ∑ p, ∑ q, Gam Ψ (φ p) (φ q) (φ p) (φ q)
  · have z σ f Φ : an σ f (an σ f Φ) = 0 := by
      have := an_an σ σ f f Φ
      --> this : (an σ f) ((an σ f) Φ) = -(an σ f) ((an σ f) Φ)
      rw [eq_neg_iff_add_eq_zero, ← two_smul ℝ] at this
      --> this : 2 • (an σ f) ((an σ f) Φ) = 0
      exact (smul_eq_zero.1 this).resolve_left two_ne_zero
    have cc σ τ f g Φ : cr σ f (cr τ g Φ) = -cr τ g (cr σ f Φ) := create_create ..
    have := integer_count (fun m : ι × Fin 2 => cr m.2 (φ m.1) * an m.2 (φ m.1))
      (fun m u v => by simp only [Module.End.mul_apply, cr_inner, inner_cr])
      (fun m k u => by
        --> m k : ι × Fin 2;  u : Fock
        --> ⊢ (cr m.2 (φ m.1) * an m.2 (φ m.1)) ((cr k.2 (φ k.1) * an k.2 (φ k.1)) u) = (cr k.2 (φ k.1) * an k.2 (φ k.1)) ((cr m.2 (φ m.1) * an m.2 (φ m.1)) u)
        by_cases e : m = k
        --> e : m = k
        · rw [e]
        --> e : ¬m = k
        have : kd m.2 k.2 * kd m.1 k.1 = 0 := by
          simp only [kd]; split_ifs with a b <;> simp; /-> a : m.2 = k.2;  b : m.1 = k.1  ⊢ False -/ exact e (Prod.ext b a)
        simp only [Module.End.mul_apply, h.ac, kd_comm k.2, kd_comm k.1, this, zero_smul, zero_sub, map_neg]
        --> ⊢ -(cr m.2 (φ m.1)) ((cr k.2 (φ k.1)) ((an m.2 (φ m.1)) ((an k.2 (φ k.1)) u))) = -(cr k.2 (φ k.1)) ((cr m.2 (φ m.1)) ((an k.2 (φ k.1)) ((an m.2 (φ m.1)) u)))
        rw [cc, an_an]; /-> ⊢ - -(cr k.2 (φ k.1)) ((cr m.2 (φ m.1)) (-(an k.2 (φ k.1)) ((an m.2 (φ m.1)) u))) = … -/ simp)
      (fun m u => by simp [h.ac, z, kd]) univ 11 Ψ
    --> this : 0 ≤ ↑11 * (↑11 + 1) * ⟪Ψ, Ψ⟫ - (2 * ↑11 + 1) * ∑ a, ⟪Ψ, (cr a.2 (φ a.1) * an a.2 (φ a.1)) Ψ⟫ + ∑ a, ∑ b, ⟪Ψ, (cr a.2 (φ a.1) * an a.2 (φ a.1)) ((cr b.2 (φ b.1) * an b.2 (φ b.1)) Ψ)⟫
    refine this.trans_eq ?_
    --> ⊢ ↑11 * (↑11 + 1) * ⟪Ψ, Ψ⟫ - (2 * ↑11 + 1) * ∑ a, ⟪Ψ, (cr a.2 (φ a.1) * an a.2 (φ a.1)) Ψ⟫ + ∑ a, ∑ b, ⟪Ψ, (cr a.2 (φ a.1) * an a.2 (φ a.1)) ((cr b.2 (φ b.1) * an b.2 (φ b.1)) Ψ)⟫ = …
    simp only [Module.End.mul_apply, h.ac, inner_cr, inner_sub_right, real_inner_smul_right, one, sum_sub_distrib]
    --> ⊢ ↑11 * (↑11 + 1) * 1 - (2 * ↑11 + 1) * ∑ x, ⟪(an x.2 (φ x.1)) Ψ, (an x.2 (φ x.1)) Ψ⟫ + (∑ x, ∑ x_1, kd x.2 x_1.2 * kd x.1 x_1.1 * ⟪(an x.2 (φ x.1)) Ψ, (an x_1.2 (φ x_1.1)) Ψ⟫ - ∑ x, ∑ x_1, ⟪(an x_1.2 (φ x_1.1)) ((an x.2 (φ x.1)) Ψ), (an x.2 (φ x.1)) ((an x_1.2 (φ x_1.1)) Ψ)⟫) = …
    have e (a b : ι × Fin 2) : ⟪an b.2 (φ b.1) (an a.2 (φ a.1) Ψ), an a.2 (φ a.1) (an b.2 (φ b.1) Ψ)⟫ =
        -‖an b.2 (φ b.1) (an a.2 (φ a.1) Ψ)‖ ^ 2 := by rw [an_an a.2, inner_neg_right, real_inner_self_eq_norm_sq]
    simp only [e]
    --> ⊢ … + (… - ∑ x, ∑ x_1, -‖…‖ ^ 2) = …
    simp [Fintype.sum_prod_type, kd, gam, Gam, sum_add_distrib]
    ring
  --> A B : ι → ℝ;  X : ι × ι × ι → ℝ  ⊢ (long)
  · let u (σ : Fin 2) (I : ι × ι × ι) : Fock := ∑ τ, cr τ (φ I.1) (an τ (φ I.2.2) (an σ (φ I.2.1) Ψ))
    let w (σ : Fin 2) (I : ι × ι × ι) : Fock := ∑ τ, cr σ (φ I.2.1) (cr τ (φ I.2.2) (an τ (φ I.1) Ψ))
    have := sum_nonneg fun σ (_ : σ ∈ univ) => add_nonneg
      (real_inner_self_nonneg (x := ∑ p, A p • an σ (φ p) Ψ + ∑ I, X I • u σ I))
      (real_inner_self_nonneg (x := ∑ p, B p • cr σ (φ p) Ψ + ∑ I, X I • w σ I))
    --> this : 0 ≤ ∑ i, (⟪∑ p, A p • (an i (φ p)) Ψ + ∑ I, X I • u i I, ∑ p, A p • (an i (φ p)) Ψ + ∑ I, X I • u i I⟫ + ⟪∑ p, B p • (cr i (φ p)) Ψ + ∑ I, X I • w i I, ∑ p, B p • (cr i (φ p)) Ψ + ∑ I, X I • w i I⟫)
    --> ⊢ (long)
    refine this.trans_eq ?_
    have k01 : kd (0 : Fin 2) 1 = 0 := by simp [kd]
    have k10 : kd (1 : Fin 2) 0 = 0 := by simp [kd]
    have k00 (σ : Fin 2) : kd σ σ = 1 := by simp [kd]
    have e1 p q : 2 * kd p q - gam Ψ (φ p) (φ q) = ∑ σ, ⟪cr σ (φ p) Ψ, cr σ (φ q) Ψ⟫ := by
      rw [gam_comm]
      --> ⊢ 2 * kd p q - gam Ψ (φ q) (φ p) = ∑ σ, ⟪(cr σ (φ p)) Ψ, (cr σ (φ q)) Ψ⟫
      simp only [cr_inner, h.ac]
      --> ⊢ 2 * kd p q - gam Ψ (φ q) (φ p) = ∑ x, ⟪Ψ, (kd x x * kd p q) • Ψ - (cr x (φ q)) ((an x (φ p)) Ψ)⟫
      simp only [inner_sub_right, inner_cr, real_inner_smul_right, one, gam, Fin.sum_univ_two, k00]; /-> ⊢ 2 * kd p q - (⟪(an 0 (φ q)) Ψ, (an 0 (φ p)) Ψ⟫ + ⟪(an 1 (φ q)) Ψ, (an 1 (φ p)) Ψ⟫) = 1 * kd p q * 1 - ⟪(an 0 (φ q)) Ψ, (an 0 (φ p)) Ψ⟫ + (1 * kd p q * 1 - ⟪(an 1 (φ q)) Ψ, (an 1 (φ p)) Ψ⟫) -/ ring
    have e2 q (I : ι × ι × ι) : Gam Ψ (φ q) (φ I.1) (φ I.2.1) (φ I.2.2) = ∑ σ, ⟪an σ (φ q) Ψ, u σ I⟫ := by
      simp only [u, inner_sum, inner_cr, Gam]
    have e3 q (I : ι × ι × ι) : 2 * kd q I.2.1 * gam Ψ (φ I.1) (φ I.2.2) - kd q I.2.2 * gam Ψ (φ I.1) (φ I.2.1) -
        Gam Ψ (φ q) (φ I.1) (φ I.2.1) (φ I.2.2) = ∑ σ, ⟪cr σ (φ q) Ψ, w σ I⟫ := by
      rw [Gam_comm, gam_comm _ (φ I.1), gam_comm _ (φ I.1)]
      --> ⊢ 2 * kd q I.2.1 * gam Ψ (φ I.2.2) (φ I.1) - kd q I.2.2 * gam Ψ (φ I.2.1) (φ I.1) - Gam Ψ (φ I.2.1) (φ I.2.2) (φ q) (φ I.1) = ∑ σ, ⟪(cr σ (φ q)) Ψ, w σ I⟫
      simp only [w, inner_sum, cr_inner, h.ac]
      --> ⊢ … = ∑ x, ∑ x_1, ⟪Ψ, (kd x x * kd q I.2.1) • (cr x_1 (φ I.2.2)) ((an x_1 (φ I.1)) Ψ) - (cr x (φ I.2.1)) ((kd x x_1 * kd q I.2.2) • (an x_1 (φ I.1)) Ψ - (cr x_1 (φ I.2.2)) ((an x (φ q)) ((an x_1 (φ I.1)) Ψ)))⟫
      simp only [inner_sub_right, inner_cr, real_inner_smul_right, gam, Gam, an_an _ _ (φ q) (φ I.1), inner_neg_right,
        Fin.sum_univ_two, k00, k01, k10]; ring
    have e4 (I J : ι × ι × ι) : kd I.1 J.1 * Gam Ψ (φ I.2.1) (φ I.2.2) (φ J.2.1) (φ J.2.2) +
      (2 * kd I.2.1 J.2.1 * kd I.2.2 J.2.2 - kd I.2.1 J.2.2 * kd I.2.2 J.2.1) * gam Ψ (φ I.1) (φ J.1) +
      2 * kd I.2.1 J.2.1 * Gam Ψ (φ I.1) (φ J.2.2) (φ I.2.2) (φ J.1) - kd I.2.2 J.2.2 * Gam Ψ (φ I.1) (φ J.2.1) (φ J.1) (φ I.2.1) -
      kd I.2.1 J.2.2 * Gam Ψ (φ I.1) (φ J.2.1) (φ I.2.2) (φ J.1) - kd I.2.2 J.2.1 * Gam Ψ (φ I.1) (φ J.2.2) (φ I.2.1) (φ J.1) =
        ∑ σ, (⟪u σ I, u σ J⟫ + ⟪w σ J, w σ I⟫) := by
      obtain ⟨r, s, t⟩ := I
      --> r s t : ι  ⊢ (long)
      obtain ⟨r', s', t'⟩ := J
      --> r' s' t' : ι  ⊢ (long)
      simp only [u, w, inner_sum, sum_inner, cr_inner, h.ac, map_sub, map_smul]
      simp only [inner_sub_right, inner_cr, real_inner_smul_right, gam, Gam, inner_neg_right, inner_neg_left, map_neg,
        an_an _ _ (φ r) (φ t'), an_an _ _ (φ r) (φ s'), an_an _ _ (φ r') (φ t), an_an _ _ (φ r') (φ s),
        real_inner_comm (an _ _ (an _ _ (an _ (φ r) Ψ))) (an _ _ (an _ _ (an _ (φ r') Ψ))),
        real_inner_comm (an _ _ (an _ (φ r) Ψ)) (an _ _ (an _ (φ r') Ψ)),
        real_inner_comm (an _ (φ r) Ψ) (an _ (φ r') Ψ),
        Fin.sum_univ_two, k00, k01, k10, kd_comm s' s, kd_comm s' t, kd_comm t' s, kd_comm t' t]
      ring
    have e5 (σ : Fin 2) : ⟪∑ I, X I • w σ I, ∑ I, X I • w σ I⟫ = ∑ I, ∑ J, X J * X I * ⟪w σ J, w σ I⟫ := by
      rw [inner_sums, sum_comm]
    simp only [e1, e3, e4]
    simp only [e2, real_inner_add_add_self, e5]
    simp only [inner_sums, quad, gam, Fin.sum_univ_two, mul_add, add_mul, sum_add_distrib, mul_comm ⟪_, _⟫]
    have e6 (σ : Fin 2) : ∑ I, ∑ J, X J * X I * ⟪w σ J, w σ I⟫ = ∑ I, ∑ J, X I * X J * ⟪w σ J, w σ I⟫ := by
      congr! 2; /-> x✝¹ : ι × ι × ι;  a✝¹ : x✝¹ ∈ univ;  x✝ : ι × ι × ι;  a✝ : x✝ ∈ univ  ⊢ X x✝ * X x✝¹ * ⟪w σ x✝, w σ x✝¹⟫ = X x✝¹ * X x✝ * ⟪w σ x✝, w σ x✝¹⟫ -/ ring
    rw [e6, e6]; ring
end
end NI
end

-- Module Master
section
namespace NI
open QM QM.Fock Finset Filter
noncomputable section
variable {ψ : Config 12 → ℝ}
abbrev Pr := {p : Fin 12 × Fin 12 // p.1 ≠ p.2}
def prS (p : Pr) : Slice (Config 2) (Config 12) := Slice.several ![p.1.1, p.1.2] (Slice.injective_pair p.2)
def Lift2 (ψ : Config 12 → ℝ) (q : (Config 2 → ℝ) → ℝ) (Q : ℝ) : Prop :=
  ∃ F : Pr → ℝ, (∀ i, (prS i).Lifts ψ q (F i)) ∧ Q = ∑ i, F i
theorem sum_Pr (F : Fin 12 → Fin 12 → ℝ) : ∑ p : Pr, F p.1.1 p.1.2 = ∑ i, ∑ j with j ≠ i, F i j := by
  rw [← sum_subtype (univ.filter fun p : Fin 12 × Fin 12 => p.1 ≠ p.2) (by simp) (fun p => F p.1 p.2)]
  --> ⊢ ∑ a with a.1 ≠ a.2, F a.1 a.2 = ∑ i, ∑ j with j ≠ i, F i j
  simp only [sum_filter, Fintype.sum_prod_type, ne_comm]
section
variable {q r : (Config 2 → ℝ) → ℝ} {Q R : ℝ}
theorem Lift2.add (h : Lift2 ψ q Q) (h' : Lift2 ψ r R) : Lift2 ψ (fun u => q u + r u) (Q + R) := by
  obtain ⟨F, a, rfl⟩ := h; obtain ⟨G, b, rfl⟩ := h'
  --> F : Pr → ℝ;  a : ∀ (i : Pr), (prS i).Lifts ψ q (F i);  G : Pr → ℝ
  --> b : ∀ (i : Pr), (prS i).Lifts ψ r (G i)  ⊢ Lift2 ψ (fun u => q u + r u) (∑ i, F i + ∑ i, G i)
  exact ⟨_, fun i => (a i).add (b i), sum_add_distrib.symm⟩
theorem Lift2.sub (h : Lift2 ψ q Q) (h' : Lift2 ψ r R) : Lift2 ψ (fun u => q u - r u) (Q - R) := by
  obtain ⟨F, a, rfl⟩ := h; obtain ⟨G, b, rfl⟩ := h'
  --> F : Pr → ℝ;  a : ∀ (i : Pr), (prS i).Lifts ψ q (F i);  G : Pr → ℝ
  --> b : ∀ (i : Pr), (prS i).Lifts ψ r (G i)  ⊢ Lift2 ψ (fun u => q u - r u) (∑ i, F i - ∑ i, G i)
  exact ⟨_, fun i => (a i).sub (b i), (sum_sub_distrib _ _).symm⟩
theorem Lift2.mul (c : ℝ) (h : Lift2 ψ q Q) : Lift2 ψ (fun u => c * q u) (c * Q) := by
  obtain ⟨F, a, rfl⟩ := h
  --> F : Pr → ℝ;  a : ∀ (i : Pr), (prS i).Lifts ψ q (F i)  ⊢ Lift2 ψ (fun u => c * q u) (c * ∑ i, F i)
  exact ⟨_, fun i => (a i).const_mul c, mul_sum _ _ _⟩
theorem Lift2.sum {K : Type*} (s : Finset K) {q : K → (Config 2 → ℝ) → ℝ} {Q : K → ℝ} (h : ∀ k, Lift2 ψ (q k) (Q k)) :
    Lift2 ψ (fun u => ∑ k ∈ s, q k u) (∑ k ∈ s, Q k) := by
  choose F a b using h
  --> F : K → Pr → ℝ;  a : ∀ (k : K) (i : Pr), (prS i).Lifts ψ (q k) (F k i)
  --> b : ∀ (k : K), Q k = ∑ i, F k i
  exact ⟨_, fun i => Slice.Lifts.sum s fun k _ => a k i, by simp only [b]; /-> ⊢ ∑ x ∈ s, ∑ i, F x i = ∑ i, ∑ a ∈ s, F a i -/ exact sum_comm⟩
theorem Lift2.le (hψ : Test ψ) (h : Lift2 ψ q Q) (h' : Lift2 ψ r R) (le : ∀ u, Test u → q u ≤ r u) : Q ≤ R := by
  obtain ⟨F, a, rfl⟩ := h; obtain ⟨G, b, rfl⟩ := h'
  --> F : Pr → ℝ;  a : ∀ (i : Pr), (prS i).Lifts ψ q (F i);  G : Pr → ℝ
  --> b : ∀ (i : Pr), (prS i).Lifts ψ r (G i)  ⊢ ∑ i, F i ≤ ∑ i, G i
  exact sum_le_sum fun i _ => (a i).le (b i) fun x => le _ ((prS i).test hψ x)
theorem Lift2.Gam (hψ : Test ψ) (hp : Pauli 6 ψ) {f f' g g' : Fn} (hf : Rapid f) (hf' : Rapid f') (hg : Rapid g) (hg' : Rapid g') :
    Lift2 ψ (fun u => ov f f' u * ov g g' u) (Gam (embed 6 ψ) f f' g g') := by
  have w {f g : Fn} (hf : Rapid f) (hg : Rapid g) : Rapid fun y : Config 2 => f (y 0) * g (y 1) := by fun_prop
  refine ⟨_, fun i => (prS i).lifts_overlaps hψ.rapid (w hf hf').weight (w hg hg').weight, ?_⟩
  --> ⊢ NI.Gam (embed 6 ψ) f f' g g' = ∑ i, (prS i).rdm ψ (fun y => f (y 0) * f' (y 1)) fun y => g (y 0) * g' (y 1)
  simp only [prS, Slice.pair_rdm]
  --> ⊢ NI.Gam (embed 6 ψ) f f' g g' = ∑ i, rdm₂ ψ (↑i).1 (↑i).2 (fun y => f (y 0) * f' (y 1)) fun y => g (y 0) * g' (y 1)
  rw [sum_Pr (fun i j => rdm₂ ψ i j _ _), sum_by_spin 6, sum_range]
  --> ⊢ NI.Gam (embed 6 ψ) f f' g g' = ∑ i, ∑ i with spin 6 i = ↑i, ∑ j with j ≠ i, rdm₂ ψ i j (fun y => f (y 0) * f' (y 1)) fun y => g (y 0) * g' (y 1)
  simp only [NI.Gam, an, inner_destroy₂ _ _ hp hψ.rapid hf hf' hg hg', spinRdm₂]
  --> ⊢ (∑ x, ∑ τ, ∑ i with spin 6 i = ↑x, ∑ j with spin 6 j = ↑τ ∧ j ≠ i, …) = ∑ i, ∑ i with spin 6 i = ↑i, ∑ j with j ≠ i, rdm₂ ψ i j (fun y => f (y 0) * f' (y 1)) fun y => g (y 0) * g' (y 1)
  refine sum_congr rfl fun σ _ => ?_
  --> σ : Fin 2;  x✝ : σ ∈ univ  ⊢ (∑ τ, ∑ i with spin 6 i = ↑σ, …) = ∑ i with spin 6 i = ↑σ, …
  rw [sum_comm]; refine sum_congr rfl fun i _ => ?_
  --> i : Fin 12;  x✝ : i ∈ {i | spin 6 i = ↑σ}  ⊢ (∑ x, ∑ j with spin 6 j = ↑x ∧ j ≠ i, …) = …
  rw [sum_filter (· ≠ i), sum_by_spin 6 (N := 12), sum_range]
  --> ⊢ … = ∑ i_1, ∑ i_2 with spin 6 i_2 = ↑i_1, if i_2 ≠ i then rdm₂ ψ i i_2 (fun y => f (y 0) * f' (y 1)) fun y => g (y 0) * g' (y 1) else 0
  simp only [← sum_filter, filter_filter]
theorem Lift2.sq (hψ : Test ψ) : Lift2 ψ (fun u => ∫ y, u y ^ 2) (132 * ∫ x, ψ x ^ 2) := by
  refine ⟨_, fun i => (prS i).lifts_sq hψ.rapid, ?_⟩
  --> ⊢ 132 * ∫ (x : Config 12), ψ x ^ 2 = ∑ i, ∫ (x : Config 12), ψ x ^ 2
  rw [sum_const, show (univ : Finset Pr).card = 132 by decide +kernel]; /-> ⊢ 132 * ∫ (x : Config 12), ψ x ^ 2 = 132 • ∫ (x : Config 12), ψ x ^ 2 -/ simp
def vv (x : Space) : ℝ := 20 - 28 / ‖x‖
@[fun_prop] theorem weight_inv : Weight₂ fun x : Space => ‖x‖⁻¹ := by
  simpa using (by fun_prop : Weight₂ fun x : Space => 1 / ‖x - 0‖)
theorem weight_vv : Weight vv := by
  have := weight_inv.weight
  --> this : Weight fun x => ‖x‖⁻¹
  unfold vv; simp only [div_eq_mul_inv]; /-> ⊢ Weight fun x => 20 - 28 * ‖x‖⁻¹ -/ fun_prop
theorem Lift2.energy (hψ : Test ψ) (h1 : ∫ x, ψ x ^ 2 = 1) :
    Lift2 ψ (fun u => ∫ y, 1 / ‖y 0 - y 1‖ * u y ^ 2) (2 * ((molecule 12 6 nuclei).energy ψ + 240 - oneBody vv ψ)) := by
  refine ⟨fun p => ∫ x, 1 / ‖x p.1.1 - x p.1.2‖ * ψ x ^ 2, fun i => ?_, ?_⟩
  --> i : Pr  ⊢ (prS i).Lifts ψ … ((fun p => ∫ (x : Config 12), 1 / ‖x (↑p).1 - x (↑p).2‖ * ψ x ^ 2) i)
  · simpa [prS] using (prS i).lifts_mean hψ.rapid (v := fun y => 1 / ‖y 0 - y 1‖) (by fun_prop)
  --> ⊢ 2 * … = ∑ i, (fun p => ∫ (x : Config 12), 1 / ‖x (↑p).1 - x (↑p).2‖ * ψ x ^ 2) i
  rw [sum_Pr fun i j => ∫ x, 1 / ‖x i - x j‖ * ψ x ^ 2, energy_eq (Weight.molecule _ _) hψ.trial]
  --> ⊢ 2 * ((∑ i, (∫ (x : Config 12), gradSqOf i ψ x) / (2 * (molecule 12 6 nuclei).mass i) + ∫ (x : Fin 12 → Space), (molecule 12 6 nuclei).potential x * ψ x ^ 2) + 240 - oneBody vv ψ) = ∑ i, ∑ j with j ≠ i, ∫ (x : Config 12), 1 / ‖x i - x j‖ * ψ x ^ 2
  have i1 (i : Fin 12) : Integrable fun x : Config 12 => 28 / ‖x i‖ * ψ x ^ 2 := by
    simpa using (by fun_prop : Integrable fun x : Config 12 => 28 / ‖x i - 0‖ * ψ x ^ 2)
  have i2 (i j : Fin 12) : Integrable fun x : Config 12 => 1 / ‖x i - x j‖ * ψ x ^ 2 := by fun_prop
  have z : (!₂[0, 0, 0] : Space) = 0 := by ext i; /-> i : Fin 3  ⊢ !₂[0, 0, 0].ofLp i = WithLp.ofLp 0 i -/ fin_cases i <;> simp
  have e1 : ∫ x, (molecule 12 6 nuclei).potential x * ψ x ^ 2 =
      ∑ i, ((∑ j ∈ Iio i, ∫ x, 1 / ‖x i - x j‖ * ψ x ^ 2) - ∫ x, 28 / ‖x i‖ * ψ x ^ 2) := by
    simp only [molecule, coulomb, nuclei, nuclearRepulsion, z, List.map, List.sum_cons, List.sum_nil, add_zero, sub_zero, sum_mul, sub_mul]
    --> ⊢ ∫ (x : Fin 12 → Space), ∑ x_1, (∑ i < x_1, 1 / ‖x x_1 - x i‖ * ψ x ^ 2 - 28 / ‖x x_1‖ * ψ x ^ 2) = …
    rw [integral_finsetSum _ fun i _ => by exact (integrable_finsetSum _ fun j _ => i2 i j).sub (i1 i)]
    --> ⊢ ∑ i, ∫ (a : Fin 12 → Space), ∑ i_1 < i, 1 / ‖a i - a i_1‖ * ψ a ^ 2 - 28 / ‖a i‖ * ψ a ^ 2 = …
    refine sum_congr rfl fun i _ => ?_
    --> i : Fin 12;  x✝ : i ∈ univ
    --> ⊢ ∫ (a : Fin 12 → Space), ∑ i_1 < i, 1 / ‖a i - a i_1‖ * ψ a ^ 2 - 28 / ‖a i‖ * ψ a ^ 2 = (∑ j < i, ∫ (x : Config 12), 1 / ‖x i - x j‖ * ψ x ^ 2) - ∫ (x : Config 12), 28 / ‖x i‖ * ψ x ^ 2
    rw [integral_sub (integrable_finsetSum _ fun j _ => i2 i j) (i1 i), integral_finsetSum _ fun j _ => i2 i j]
  have e2 (i : Fin 12) : ∫ x, vv (x i) * ψ x ^ 2 = 20 - ∫ x, 28 / ‖x i‖ * ψ x ^ 2 := by
    simp only [vv, sub_mul]; /-> ⊢ ∫ (x : Config 12), 20 * ψ x ^ 2 - 28 / ‖x i‖ * ψ x ^ 2 = 20 - ∫ (x : Config 12), 28 / ‖x i‖ * ψ x ^ 2 -/ rw [integral_sub (by fun_prop) (i1 i), integral_const_mul, h1, mul_one]
  have e3 (F : Fin 12 → Fin 12 → ℝ) (h : ∀ i j, F i j = F j i) : ∑ i, ∑ j with j ≠ i, F i j = 2 * ∑ i, ∑ j ∈ Iio i, F i j := by
    simp only [← filter_gt_eq_Iio, sum_filter]
    --> ⊢ (∑ x, ∑ a, if a ≠ x then F x a else 0) = 2 * ∑ x, ∑ a, if a < x then F x a else 0
    rw [two_mul]; nth_rw 3 [sum_comm]
    --> ⊢ … = (∑ x, ∑ a, if a < x then F x a else 0) + ∑ y, ∑ x, if y < x then F x y else 0
    simp only [← sum_add_distrib]; congr! 2 with i _ j
    --> i : Fin 12;  a✝¹ : i ∈ univ;  j : Fin 12;  a✝ : j ∈ univ
    --> ⊢ (if j ≠ i then F i j else 0) = (if j < i then F i j else 0) + if i < j then F j i else 0
    rw [h j i]; /-> ⊢ (if j ≠ i then F i j else 0) = (if j < i then F i j else 0) + if i < j then F i j else 0 -/ split_ifs <;> first | omega | simp
  rw [e1, e3 _ (by simp [norm_sub_rev])]
  --> ⊢ 2 * (… + ∑ i, ((∑ j < i, …) - ∫ (x : Config 12), 28 / ‖x i‖ * ψ x ^ 2) + 240 - oneBody vv ψ) = 2 * ∑ i, ∑ j < i, ∫ (x : Config 12), 1 / ‖x i - x j‖ * ψ x ^ 2
  simp only [oneBody, e2, molecule, sum_add_distrib, sum_sub_distrib, mul_one]
  --> ⊢ 2 * (∑ x, (∫ (x_1 : Config 12), gradSqOf x ψ x_1) / 2 + ((∑ x, ∑ j < x, ∫ (x_1 : Config 12), 1 / ‖x_1 x - x_1 j‖ * ψ x_1 ^ 2) - ∑ x, ∫ (x_1 : Config 12), 28 / ‖x_1 x‖ * ψ x_1 ^ 2) + 240 - (∑ x, (∫ (x_1 : Config 12), gradSqOf x ψ x_1) / 2 + (∑ x, 20 - ∑ x, ∫ (x_1 : Config 12), 28 / ‖x_1 x‖ * ψ x_1 ^ 2))) = 2 * ∑ x, ∑ j < x, ∫ (x_1 : Config 12), 1 / ‖x_1 x - x_1 j‖ * ψ x_1 ^ 2
  simp; /-> ⊢ … + ((∑ x, ∑ x_1 < x, ∫ (x_2 : Config 12), ‖x_2 x - x_2 x_1‖⁻¹ * ψ x_2 ^ 2) - …) + 240 - (… + (12 * 20 - …)) = ∑ x, ∑ x_1 < x, ∫ (x_2 : Config 12), ‖x_2 x - x_2 x_1‖⁻¹ * ψ x_2 ^ 2 -/ ring
end

variable {ι A : Type} [Fintype ι] [DecidableEq ι] [Fintype A] {φ e : ι → Fn}
theorem rapid_pair {f g : Fn} (hf : Rapid f) (hg : Rapid g) : Rapid fun y : Config 2 => f (y 0) * g (y 1) := by fun_prop
def eri (f f' g g' : Fn) : ℝ := coul (fun x => f x * g x) fun x => f' x * g' x
def dri (f f' g g' : Fn) : ℝ := dist2 (fun x => f x * g x) fun x => f' x * g' x

theorem pair_ineq (hφ : ON φ) (o : A → ι) {u : Config 2 → ℝ} (hu : Test u) (c : A × A → ℝ) (b : ι × ι → ℝ) :
    2 * ∑ I, c I * (∫ y, φ (o I.1) (y 0) * φ (o I.2) (y 1) / ‖y 0 - y 1‖ * u y)
    - quad (fun I J => eri (φ (o I.1)) (φ (o I.2)) (φ (o J.1)) (φ (o J.2))) c
    + 2 * ∑ K, b K * (ov (φ K.1) (φ K.2) u - ∑ I, c I * (kd K.1 (o I.1) * kd K.2 (o I.2)))
    - quad (fun I J => dri (φ I.1) (φ I.2) (φ J.1) (φ J.2)) b ≤ ∫ y, 1 / ‖y 0 - y 1‖ * u y ^ 2 := by
  have hr := hφ.rapid
  --> hr : ∀ (b : ι), Rapid (φ b)
  obtain ⟨P, eP⟩ : ∃ P : ι → ι → Config 2 → ℝ, P = fun p q y => φ p (y 0) * φ q (y 1) := ⟨_, rfl⟩
  have hP (p q) : Rapid (P p q) := by rw [eP]; /-> ⊢ Rapid ((fun p q y => φ p (y 0) * φ q (y 1)) p q) -/ exact rapid_pair (hr _) (hr _)
  obtain ⟨f, ef⟩ : ∃ f : Config 2 → ℝ, f = fun y => ∑ I, c I * P (o I.1) (o I.2) y := ⟨_, rfl⟩
  obtain ⟨g, eg⟩ : ∃ g : Config 2 → ℝ, g = fun y => ∑ I, b I * P I.1 I.2 y := ⟨_, rfl⟩
  have hf : Rapid f := by rw [ef]; /-> ⊢ Rapid fun y => ∑ I, c I * P (o I.1) (o I.2) y -/ fun_prop
  have hg : Rapid g := by rw [eg]; /-> ⊢ Rapid fun y => ∑ I, b I * P I.1 I.2 y -/ fun_prop
  have key : ∫ y, (2 * (1 / ‖y 0 - y 1‖ * (f y * u y)) - 1 / ‖y 0 - y 1‖ * (f y * f y) + 2 * (g y * u y - g y * f y) - ‖y 0 - y 1‖ * (g y * g y))
      ≤ ∫ y, 1 / ‖y 0 - y 1‖ * u y ^ 2 := by
    refine integral_mono_ae (by fun_prop) (by fun_prop) ?_
    --> ⊢ (fun y => …) ≤ᵐ[volume] fun y => 1 / ‖y 0 - y 1‖ * u y ^ 2
    filter_upwards [ae_distinct (N := 2)] with y hy
    --> y : Config 2;  hy : ∀ (i j : Fin 2), i ≠ j → y i ≠ y j  ⊢ … ≤ 1 / ‖y 0 - y 1‖ * u y ^ 2
    have p : 0 < ‖y 0 - y 1‖ := norm_pos_iff.2 (sub_ne_zero.2 (hy 0 1 (by decide)))
    rw [← sub_nonneg]
    --> ⊢ 0 ≤ 1 / ‖y 0 - y 1‖ * u y ^ 2 - (… - ‖y 0 - y 1‖ * (g y * g y))
    refine (show 0 ≤ (u y - f y - ‖y 0 - y 1‖ * g y) ^ 2 / ‖y 0 - y 1‖ by positivity).trans_eq ?_
    --> ⊢ (u y - f y - ‖y 0 - y 1‖ * g y) ^ 2 / ‖y 0 - y 1‖ = …
    field_simp; /-> ⊢ (u y - f y - ‖y 0 - y 1‖ * g y) ^ 2 = u y ^ 2 - (f y * (u y * 2 - f y) + (u y - f y) * ‖y 0 - y 1‖ * g y * 2 - ‖y 0 - y 1‖ ^ 2 * g y ^ 2) -/ ring
  refine le_of_eq_of_le ?_ key
  --> ⊢ … = ∫ (y : Config 2), 2 * (1 / ‖y 0 - y 1‖ * (f y * u y)) - 1 / ‖y 0 - y 1‖ * (f y * f y) + 2 * (g y * u y - g y * f y) - ‖y 0 - y 1‖ * (g y * g y)
  rw [integral_sub (by fun_prop) (by fun_prop), integral_add (by fun_prop) (by fun_prop), integral_sub (by fun_prop) (by fun_prop),
    integral_const_mul, integral_const_mul, integral_sub (by fun_prop) (by fun_prop)]
  --> ⊢ … = ((2 * ∫ (a : Config 2), 1 / ‖a 0 - a 1‖ * (f a * u a)) - ∫ (a : Config 2), 1 / ‖a 0 - a 1‖ * (f a * f a)) + 2 * ((∫ (a : Config 2), g a * u a) - ∫ (a : Config 2), g a * f a) - ∫ (a : Config 2), ‖a 0 - a 1‖ * (g a * g a)
  have lin {K : Type} [Fintype K] (w : Config 2 → ℝ) (hw : Weight w) (a : K → ℝ) (F : K → Config 2 → ℝ) (hF : ∀ k, Rapid (F k))
      (v : Config 2 → ℝ) (hv : Rapid v) : ∫ y, w y * ((∑ k, a k * F k y) * v y) = ∑ k, a k * ∫ y, w y * (v y * F k y) := by
    simp only [← integral_const_mul]
    --> ⊢ … = ∑ x, ∫ (a_1 : Config 2), a x * (w a_1 * (v a_1 * F x a_1))
    rw [← integral_finsetSum _ fun k _ => by fun_prop]
    --> ⊢ … = ∫ (a_1 : Config 2), ∑ i, a i * (w a_1 * (v a_1 * F i a_1))
    simp only [sum_mul, mul_sum]; congr! 3; /-> x✝¹ : Config 2;  x✝ : K;  a✝ : x✝ ∈ univ  ⊢ w x✝¹ * (a x✝ * F x✝ x✝¹ * v x✝¹) = a x✝ * (w x✝¹ * (v x✝¹ * F x✝ x✝¹)) -/ ring
  have qd {K : Type} [Fintype K] (w : Config 2 → ℝ) (hw : Weight w) (a : K → ℝ) (F : K → Config 2 → ℝ) (hF : ∀ k, Rapid (F k)) :
      ∫ y, w y * ((∑ k, a k * F k y) * ∑ k, a k * F k y) = quad (fun i j => ∫ y, w y * (F i y * F j y)) a := by
    rw [lin w hw a F hF _ (by fun_prop)]
    --> ⊢ ∑ k, a k * ∫ (y : Config 2), w y * ((∑ k, a k * F k y) * F k y) = …
    refine sum_congr rfl fun i _ => ?_
    --> i : K;  x✝ : i ∈ univ
    --> ⊢ a i * ∫ (y : Config 2), w y * ((∑ k, a k * F k y) * F i y) = ∑ j, … i j * (a i * a j)
    rw [lin w hw a F hF _ (hF i), mul_sum]; congr! 1; /-> a✝ : x✝ ∈ univ  ⊢ a i * (a x✝ * ∫ (y : Config 2), w y * (F i y * F x✝ y)) = … i x✝ * (a i * a x✝) -/ ring
  have lin1 {K : Type} [Fintype K] := lin (K := K) (fun _ => 1) (.const 1)
  --> lin1 : ∀ {K : Type} [inst : Fintype K] (a : K → ℝ) (F : K → Config 2 → ℝ), (∀ (k : K), Rapid (F k)) → ∀ (v : Config 2 → ℝ), Rapid v → ∫ (y : Config 2), 1 * ((∑ k, a k * F k y) * v y) = ∑ k, a k * ∫ (y : Config 2), 1 * (v y * F k y)
  simp only [one_mul] at lin1
  --> lin1 : ∀ {K : Type} [inst : Fintype K] (a : K → ℝ) (F : K → Config 2 → ℝ), (∀ (k : K), Rapid (F k)) → ∀ (v : Config 2 → ℝ), Rapid v → ∫ (y : Config 2), (∑ k, a k * F k y) * v y = ∑ x, a x * ∫ (y : Config 2), v y * F x y
  congr 1; congr 1; congr 1; congr 1
  --> ⊢ ∑ I, c I * ∫ (y : Config 2), φ (o I.1) (y 0) * φ (o I.2) (y 1) / ‖y 0 - y 1‖ * u y = ∫ (a : Config 2), 1 / ‖a 0 - a 1‖ * (f a * u a)
  · rw [ef, lin _ (by fun_prop) c _ (fun _ => hP _ _) _ hu.rapid]; simp only [eP]; congr! 4; /-> x✝¹ : A × A;  a✝ : x✝¹ ∈ univ;  x✝ : Config 2  ⊢ φ (o x✝¹.1) (x✝ 0) * φ (o x✝¹.2) (x✝ 1) / ‖x✝ 0 - x✝ 1‖ * u x✝ = 1 / ‖x✝ 0 - x✝ 1‖ * (u x✝ * (φ (o x✝¹.1) (x✝ 0) * φ (o x✝¹.2) (x✝ 1))) -/ ring
  --> ⊢ quad (fun I J => eri (φ (o I.1)) (φ (o I.2)) (φ (o J.1)) (φ (o J.2))) c = ∫ (a : Config 2), 1 / ‖a 0 - a 1‖ * (f a * f a)
  · rw [ef, qd _ (by fun_prop) c _ (fun _ => hP _ _)]; congr! 3 with I J
    --> I J : A × A  ⊢ … = ∫ (y : Config 2), 1 / ‖y 0 - y 1‖ * (P (o I.1) (o I.2) y * P (o J.1) (o J.2) y)
    rw [eri, ← coul_eq (by fun_prop) (by fun_prop)]; simp only [eP]; congr! 2; /-> x✝ : Config 2  ⊢ φ (o I.1) (x✝ 0) * φ (o J.1) (x✝ 0) * (φ (o I.2) (x✝ 1) * φ (o J.2) (x✝ 1)) / ‖x✝ 0 - x✝ 1‖ = 1 / ‖x✝ 0 - x✝ 1‖ * (φ (o I.1) (x✝ 0) * φ (o I.2) (x✝ 1) * (φ (o J.1) (x✝ 0) * φ (o J.2) (x✝ 1))) -/ ring
  --> ⊢ 2 * ∑ K, b K * (ov (φ K.1) (φ K.2) u - ∑ I, c I * (kd K.1 (o I.1) * kd K.2 (o I.2))) = 2 * ((∫ (a : Config 2), g a * u a) - ∫ (a : Config 2), g a * f a)
  · rw [eg, lin1 b _ (fun _ => hP _ _) _ hu.rapid, lin1 b _ (fun _ => hP _ _) _ hf, ← sum_sub_distrib]
    --> ⊢ … = 2 * ∑ x, ((b x * ∫ (y : Config 2), u y * P x.1 x.2 y) - b x * ∫ (y : Config 2), f y * P x.1 x.2 y)
    congr! 2 with K
    --> K : ι × ι;  a✝ : K ∈ univ
    --> ⊢ … = (b K * ∫ (y : Config 2), u y * P K.1 K.2 y) - b K * ∫ (y : Config 2), f y * P K.1 K.2 y
    rw [← mul_sub, ef, lin1 c _ (fun _ => hP _ _) _ (hP _ _)]; congr 2
    --> ⊢ ov (φ K.1) (φ K.2) u = ∫ (y : Config 2), u y * P K.1 K.2 y
    · simp only [ov, eP]; congr! 2; /-> x✝ : Config 2  ⊢ φ K.1 (x✝ 0) * φ K.2 (x✝ 1) * u x✝ = u x✝ * (φ K.1 (x✝ 0) * φ K.2 (x✝ 1)) -/ ring
    --> ⊢ ∑ I, c I * (kd K.1 (o I.1) * kd K.2 (o I.2)) = ∑ x, c x * ∫ (y : Config 2), P K.1 K.2 y * P (o x.1) (o x.2) y
    · congr! 2 with I
      --> I : A × A;  a✝ : I ∈ univ
      --> ⊢ kd K.1 (o I.1) * kd K.2 (o I.2) = ∫ (y : Config 2), P K.1 K.2 y * P (o I.1) (o I.2) y
      have := ov_pair (φ K.1) (φ K.2) (φ (o I.1)) (φ (o I.2))
      --> this : (ov (φ K.1) (φ K.2) fun y => φ (o I.1) (y 0) * φ (o I.2) (y 1)) = ip (φ K.1) (φ (o I.1)) * ip (φ K.2) (φ (o I.2))
      rw [hφ.on, hφ.on] at this; rw [eP]; /-> this : … = (if K.1 = o I.1 then 1 else 0) * if K.2 = o I.2 then 1 else 0  ⊢ kd K.1 (o I.1) * kd K.2 (o I.2) = ∫ (y : Config 2), (fun p q y => φ p (y 0) * φ q (y 1)) K.1 K.2 y * (fun p q y => φ p (y 0) * φ q (y 1)) (o I.1) (o I.2) y -/ exact this.symm
  --> ⊢ quad (fun I J => dri (φ I.1) (φ I.2) (φ J.1) (φ J.2)) b = ∫ (a : Config 2), ‖a 0 - a 1‖ * (g a * g a)
  · rw [eg, qd _ (by fun_prop) b _ (fun _ => hP _ _)]; congr! 3 with I J
    --> I J : ι × ι
    --> ⊢ dri (φ I.1) (φ I.2) (φ J.1) (φ J.2) = ∫ (y : Config 2), ‖y 0 - y 1‖ * (P I.1 I.2 y * P J.1 J.2 y)
    rw [dri, ← dist2_eq (by fun_prop) (by fun_prop)]; simp only [eP]; congr! 2; /-> x✝ : Config 2  ⊢ φ I.1 (x✝ 0) * φ J.1 (x✝ 0) * (φ I.2 (x✝ 1) * φ J.2 (x✝ 1)) * ‖x✝ 0 - x✝ 1‖ = ‖x✝ 0 - x✝ 1‖ * (φ I.1 (x✝ 0) * φ I.2 (x✝ 1) * (φ J.1 (x✝ 0) * φ J.2 (x✝ 1))) -/ ring

def src (f g χ : Fn) : Fn := fun x => f x * pot (fun y => g y * χ y) x
@[fun_prop] theorem rapid_src {f g χ : Fn} (hf : Rapid f) (hg : Rapid g) (h : Rapid χ) : Rapid (src f g χ) := by
  have := slow_pot (ρ := fun y => g y * χ y) (by fun_prop)
  --> this : Slow (pot fun y => g y * χ y)
  unfold src; /-> ⊢ Rapid fun x => f x * pot (fun y => g y * χ y) x -/ fun_prop
def obl (φ e : ι → Fn) (g : Fn) : Fn := fun x => g x - ∑ p, ip (e p) g * φ p x
theorem ip_src (a f g χ : Fn) : ip a (src f g χ) = eri f g a χ := by
  simp only [ip, src, eri, coul]; congr! 2; /-> x✝ : Space  ⊢ a x✝ * (f x✝ * pot (fun y => g y * χ y) x✝) = f x✝ * a x✝ * pot (fun y => g y * χ y) x✝ -/ ring
theorem eri_swap {f f' g g' : Fn} (hf : Rapid f) (hf' : Rapid f') (hg : Rapid g) (hg' : Rapid g') : eri f f' g g' = eri f' f g' g :=
  coul_comm (by fun_prop) (by fun_prop)
def Bd (φ e : ι → Fn) (hP : ι → ι → ℝ) (g : Fn) (B : ℝ) : Prop :=
  ∀ u, Test u → 2 * (ip g u - ∑ p, ip (e p) g * ip (φ p) u) ≤ Lq vv φ hP u + B
def srcs (o : A → Fn) (z : A × A → ℝ) (χ : Fn) : Fn := fun x => ∑ I, z I * src (o I.1) (o I.2) χ x
theorem integrable_pot {ρ : Fn} (h : Rapid ρ) (x : Space) : Integrable fun y => ρ y / ‖x - y‖ := by
  simp only [norm_sub_rev x]; /-> ⊢ Integrable (fun y => ρ y / ‖y - x‖) volume -/ fun_prop
theorem an_add (σ : Fin 2) {f g : Fn} (hf : Rapid f) (hg : Rapid g) (Ψ : Fock) : an σ (fun x => f x + g x) Ψ = an σ f Ψ + an σ g Ψ := by
  simpa [an] using destroy_sum (I := univ) (F := ![f, g]) σ Ψ (by simp [hf, hg]) 1
theorem Gam_add (Ψ : Fock) (a b c : Fn) {f g : Fn} (hf : Rapid f) (hg : Rapid g) :
    Gam Ψ a b (fun x => f x + g x) c = Gam Ψ a b f c + Gam Ψ a b g c := by
  simp only [Gam, an_add _ hf hg, map_add, inner_add_right, sum_add_distrib]
theorem rapid_obl (hr : ∀ p, Rapid (φ p)) {g : Fn} (hg : Rapid g) : Rapid (obl φ e g) := by unfold obl; /-> ⊢ Rapid fun x => g x - ∑ p, ip (e p) g * φ p x -/ fun_prop
theorem Gam_obl (Ψ : Fock) (a b c : Fn) (hr : ∀ p, Rapid (φ p)) {g : Fn} (hg : Rapid g) :
    Gam Ψ a b (obl φ e g) c = Gam Ψ a b g c - ∑ p, ip (e p) g * Gam Ψ a b (φ p) c := by
  have := Gam_add Ψ a b c (rapid_obl (e := e) hr hg) (g := fun x => ∑ p, ip (e p) g * φ p x) (by fun_prop)
  --> this : Gam Ψ a b (fun x => obl φ e g x + ∑ p, ip (e p) g * φ p x) c = Gam Ψ a b (obl φ e g) c + Gam Ψ a b (fun x => ∑ p, ip (e p) g * φ p x) c
  simp only [obl, sub_add_cancel] at this
  --> this : Gam Ψ a b (fun x => g x) c = Gam Ψ a b (obl φ e g) c + Gam Ψ a b (fun x => ∑ p, ip (e p) g * φ p x) c
  rw [this, add_sub_assoc, left_eq_add, sub_eq_zero]
  --> ⊢ Gam Ψ a b (fun x => ∑ p, ip (e p) g * φ p x) c = ∑ p, ip (e p) g * Gam Ψ a b (φ p) c
  simp only [Gam, an, destroy_sum _ _ fun p _ => hr p, map_sum, map_smul, inner_sum, real_inner_smul_right, Fin.sum_univ_two, mul_add, sum_add_distrib]

def bazley (z : ι × ι → ℝ) (B S : ι × ι → ι × ι → ℝ) (I J : ι × ι) : ℝ :=
  2 * B J I * (1 - z J) - ∑ K, B K I * ∑ K', S K K' * B K' J

theorem pair_level (hφ : ON φ) (he : ∀ p, Rapid (e p)) (o : A → ι) (hψ : Test ψ) (hp : Pauli 6 ψ) (h1 : ∫ x, ψ x ^ 2 = 1)
    (B : ι × ι → ι × ι → ℝ) {κ : Type} [Countable κ] {β : κ → Fn} (hβ : Frame β) {η : ℝ} (hη : 0 < η) :
    ∀ᶠ s : Finset κ in atTop,
    ∑ I : A × A, (2 * (∑ n ∈ s, Gam (embed 6 ψ) (φ (o I.1)) (φ (o I.2)) (obl φ e (src (φ (o I.1)) (φ (o I.2)) (β n))) (β n) +
      ∑ p, Gam (embed 6 ψ) (φ (o I.1)) (φ (o I.2)) (φ p) (src (φ (o I.2)) (φ (o I.1)) (e p)))
      - η * (Gam (embed 6 ψ) (φ (o I.1)) (φ (o I.2)) (φ (o I.1)) (φ (o I.2)) + 132))
    - ∑ I : A × A, ∑ J : A × A, eri (φ (o I.1)) (φ (o I.2)) (φ (o J.1)) (φ (o J.2)) * Gam (embed 6 ψ) (φ (o I.1)) (φ (o I.2)) (φ (o J.1)) (φ (o J.2))
    + ∑ I, ∑ J, bazley (fun K => ∑ I : A × A, kd K.1 (o I.1) * kd K.2 (o I.2)) B (fun I J => dri (φ I.1) (φ I.2) (φ J.1) (φ J.2)) I J *
      Gam (embed 6 ψ) (φ I.1) (φ I.2) (φ J.1) (φ J.2) ≤ 2 * ((molecule 12 6 nuclei).energy ψ + 240 - oneBody vv ψ) := by
  have hr := hφ.rapid
  --> hr : ∀ (b : ι), Rapid (φ b)
  have hb := hβ.rapid
  --> hb : ∀ (b : κ), Rapid (β b)
  have hs (i j p) := rapid_src (hr i) (hr j) (he p)
  --> hs : ∀ (i j p : ι), Rapid (src (φ i) (φ j) (e p))
  have hg (i j n) := rapid_obl (e := e) hr (rapid_src (hr i) (hr j) (hb n))
  --> hg : ∀ (i j : ι) (n : κ), Rapid (obl φ e (src (φ i) (φ j) (β n)))
  have d1 (i j) : Decays₂ fun y : Config 2 => φ i (y 0) * φ j (y 1) / ‖y 0 - y 1‖ := by fun_prop
  have ap (i j : ι) := hβ.approx (F := fun y => φ i (y 0) * φ j (y 1) / ‖y 0 - y 1‖ - ∑ p, φ p (y 0) * src (φ j) (φ i) (e p) (y 1))
    (by have := fun p => (rapid_pair (hr p) (hs j i p)).decays₂; have := d1 i j; /-> i j : ι;  this✝ : ∀ (p : ι), Decays₂ fun y => φ p (y 0) * src (φ j) (φ i) (e p) (y 1);  this : Decays₂ fun y => φ i (y 0) * φ j (y 1) / ‖y 0 - y 1‖  ⊢ Decays₂ fun y => φ i (y 0) * φ j (y 1) / ‖y 0 - y 1‖ - ∑ p, φ p (y 0) * src (φ j) (φ i) (e p) (y 1) -/ fun_prop)
    (fun x => by
      --> i j : ι;  x : Space
      --> ⊢ MemLp (fun y => φ i (![x, y] 0) * φ j (![x, y] 1) / ‖![x, y] 0 - ![x, y] 1‖ - ∑ p, φ p (![x, y] 0) * src (φ j) (φ i) (e p) (![x, y] 1)) 2 volume
      have := hs j i
      --> this : ∀ (p : ι), Rapid (src (φ j) (φ i) (e p))
      simp only [Matrix.cons_val_zero, Matrix.cons_val_one, norm_sub_rev x]; exact Decays₂.memLp (by fun_prop)) (hg i j)
    (fun n x => by
      --> i j : ι;  n : κ;  x : Space
      --> ⊢ (ip (β n) fun y => φ i (![x, y] 0) * φ j (![x, y] 1) / ‖![x, y] 0 - ![x, y] 1‖ - ∑ p, φ p (![x, y] 0) * src (φ j) (φ i) (e p) (![x, y] 1)) = obl φ e (src (φ i) (φ j) (β n)) x
      have := hs j i
      --> this : ∀ (p : ι), Rapid (src (φ j) (φ i) (e p))
      have i1 := integrable_pot (ρ := fun y => φ j y * β n y) (by fun_prop) x
      --> i1 : Integrable (fun y => φ j y * β n y / ‖x - y‖) volume
      simp only [Matrix.cons_val_zero, Matrix.cons_val_one, obl, ip_src, fun p => eri_swap (hr i) (hr j) (he p) (hb n)]
      --> ⊢ (ip (β n) fun y => φ i x * φ j y / ‖x - y‖ - ∑ p, φ p x * src (φ j) (φ i) (e p) y) = src (φ i) (φ j) (β n) x - ∑ x_1, eri (φ j) (φ i) (β n) (e x_1) * φ x_1 x
      simp only [← ip_src, mul_comm (ip _ _)]
      --> ⊢ … = src (φ i) (φ j) (β n) x - ∑ x_1, φ x_1 x * ip (β n) (src (φ j) (φ i) (e x_1))
      rw [← ip_sum _ (hb n).weight this, src, pot, ip, ip, ← integral_const_mul, ← integral_sub (i1.const_mul _) (by fun_prop)]
      --> ⊢ ∫ (x_1 : Space), β n x_1 * (φ i x * φ j x_1 / ‖x - x_1‖ - ∑ p, φ p x * src (φ j) (φ i) (e p) x_1) = ∫ (a : Space), φ i x * (φ j a * β n a / ‖x - a‖) - β n a * ∑ b, φ b x * src (φ j) (φ i) (e b) a
      congr! 2; ring) (pow_pos hη 2)
  --> ap : ∀ (i j : ι), ∀ᶠ (s : Finset κ) in atTop, ∀ (u : Config 2 → ℝ), Test u → ((∫ (y : Config 2), (φ i (y 0) * φ j (y 1) / ‖y 0 - y 1‖ - ∑ p, φ p (y 0) * src (φ j) (φ i) (e p) (y 1)) * u y) - ∑ n ∈ s, ov (obl φ e (src (φ i) (φ j) (β n))) (β n) u) ^ 2 ≤ η ^ 2 * ∫ (y : Config 2), u y ^ 2
  filter_upwards [eventually_all.2 fun I : A × A => ap (o I.1) (o I.2)] with s ap
  --> s : Finset κ
  --> ap : ∀ (i : A × A) (u : Config 2 → ℝ), Test u → ((∫ (y : Config 2), (φ (o i.1) (y 0) * φ (o i.2) (y 1) / ‖y 0 - y 1‖ - ∑ p, φ p (y 0) * src (φ (o i.2)) (φ (o i.1)) (e p) (y 1)) * u y) - ∑ n ∈ s, ov (obl φ e (src (φ (o i.1)) (φ (o i.2)) (β n))) (β n) u) ^ 2 ≤ η ^ 2 * ∫ (y : Config 2), u y ^ 2
  have L := @Lift2.Gam ψ hψ hp
  --> L : ∀ {f f' g g' : Space → ℝ}, Rapid f → Rapid f' → Rapid g → Rapid g' → Lift2 ψ (fun u => ov f f' u * ov g g' u) (Gam (embed 6 ψ) f f' g g')
  have sq := Lift2.sq hψ; rw [h1, mul_one] at sq
  --> sq : Lift2 ψ (fun u => ∫ (y : Config 2), u y ^ 2) 132
  refine Lift2.le hψ (((Lift2.sum univ fun I : A × A => (((Lift2.sum s fun n => L (hr _) (hr _) (hg _ _ _) (hb n)).add
    (Lift2.sum univ fun p => L (hr _) (hr _) (hr p) (hs _ _ _))).mul 2).sub (((L (hr _) (hr _) (hr _) (hr _)).add sq).mul η)).sub
    (Lift2.sum univ fun I => Lift2.sum univ fun J => (L (hr _) (hr _) (hr _) (hr _)).mul _)).add
    (Lift2.sum univ fun I => Lift2.sum univ fun J => (L (hr _) (hr _) (hr _) (hr _)).mul _)) (Lift2.energy hψ h1) fun u hu => ?_
  --> u : Config 2 → ℝ;  hu : Test u  ⊢ (long)
  refine le_trans ?_ (pair_ineq hφ o hu (fun I => ov (φ (o I.1)) (φ (o I.2)) u) fun K => ∑ I, B K I * ov (φ I.1) (φ I.2) u)
  rw [add_sub_assoc]
  refine add_le_add (sub_le_sub ?_ le_rfl) (le_of_eq ?_)
  --> ⊢ ∑ k, (2 * (∑ k_1 ∈ s, ov (φ (o k.1)) (φ (o k.2)) u * ov (obl φ e (src (φ (o k.1)) (φ (o k.2)) (β k_1))) (β k_1) u + ∑ k_1, ov (φ (o k.1)) (φ (o k.2)) u * ov (φ k_1) (src (φ (o k.2)) (φ (o k.1)) (e k_1)) u) - η * (ov (φ (o k.1)) (φ (o k.2)) u * ov (φ (o k.1)) (φ (o k.2)) u + ∫ (y : Config 2), u y ^ 2)) ≤ 2 * ∑ I, ov (φ (o I.1)) (φ (o I.2)) u * ∫ (y : Config 2), φ (o I.1) (y 0) * φ (o I.2) (y 1) / ‖y 0 - y 1‖ * u y
  · rw [mul_sum]; refine sum_le_sum fun I _ => ?_
    --> I : A × A;  x✝ : I ∈ univ
    --> ⊢ 2 * (∑ k ∈ s, ov (φ (o I.1)) (φ (o I.2)) u * ov (obl φ e (src (φ (o I.1)) (φ (o I.2)) (β k))) (β k) u + ∑ k, ov (φ (o I.1)) (φ (o I.2)) u * ov (φ k) (src (φ (o I.2)) (φ (o I.1)) (e k)) u) - η * (ov (φ (o I.1)) (φ (o I.2)) u * ov (φ (o I.1)) (φ (o I.2)) u + ∫ (y : Config 2), u y ^ 2) ≤ 2 * (ov (φ (o I.1)) (φ (o I.2)) u * …)
    have h := ap I u hu
    --> h : ((∫ (y : Config 2), (φ (o I.1) (y 0) * φ (o I.2) (y 1) / ‖y 0 - y 1‖ - ∑ p, φ p (y 0) * src (φ (o I.2)) (φ (o I.1)) (e p) (y 1)) * u y) - ∑ n ∈ s, ov (obl φ e (src (φ (o I.1)) (φ (o I.2)) (β n))) (β n) u) ^ 2 ≤ η ^ 2 * ∫ (y : Config 2), u y ^ 2
    have i2 (p) : Integrable fun y : Config 2 => φ p (y 0) * src (φ (o I.2)) (φ (o I.1)) (e p) (y 1) * u y := by
      have := rapid_pair (hr p) (hs (o I.2) (o I.1) p); /-> this : Rapid fun y => φ p (y 0) * src (φ (o I.2)) (φ (o I.1)) (e p) (y 1) -/ fun_prop
    simp only [sub_mul, sum_mul] at h
    --> h : ((∫ (y : Config 2), … * u y - ∑ i, φ i (y 0) * src (φ (o I.2)) (φ (o I.1)) (e i) (y 1) * u y) - …) ^ 2 ≤ η ^ 2 * ∫ (y : Config 2), u y ^ 2
    rw [integral_sub (by fun_prop) (integrable_finsetSum _ fun p _ => i2 p), integral_finsetSum _ fun p _ => i2 p] at h
    --> h : (((∫ (a : Config 2), φ (o I.1) (a 0) * φ (o I.2) (a 1) / ‖a 0 - a 1‖ * u a) - ∑ i, ∫ (a : Config 2), φ i (a 0) * src (φ (o I.2)) (φ (o I.1)) (e i) (a 1) * u a) - …) ^ 2 ≤ η ^ 2 * ∫ (y : Config 2), u y ^ 2
    simp only [← mul_sum]
    --> ⊢ 2 * (ov (φ (o I.1)) (φ (o I.2)) u * ∑ i ∈ s, ov (obl φ e (src (φ (o I.1)) (φ (o I.2)) (β i))) (β i) u + ov (φ (o I.1)) (φ (o I.2)) u * ∑ i, ov (φ i) (src (φ (o I.2)) (φ (o I.1)) (e i)) u) - … ≤ …
    have k (a b c d n : ℝ) (h : (a - b - c) ^ 2 ≤ η ^ 2 * n) : 2 * (d * c + d * b) - η * (d * d + n) ≤ 2 * (d * a) := by
      refine le_of_mul_le_mul_left ?_ hη
      --> ⊢ η * (2 * (d * c + d * b) - η * (d * d + n)) ≤ η * (2 * (d * a))
      nlinarith [sq_nonneg (η * d + (a - b - c))]
    exact k _ _ _ _ _ h
  --> ⊢ ∑ k, ∑ k_1, bazley … B … k k_1 * (ov (φ k.1) (φ k.2) u * ov (φ k_1.1) (φ k_1.2) u) = 2 * ∑ K, (∑ I, B K I * ov (φ I.1) (φ I.2) u) * (ov (φ K.1) (φ K.2) u - ∑ I, ov (φ (o I.1)) (φ (o I.2)) u * (kd K.1 (o I.1) * kd K.2 (o I.2))) - quad (fun I J => dri (φ I.1) (φ I.2) (φ J.1) (φ J.2)) fun K => ∑ I, B K I * ov (φ I.1) (φ I.2) u
  · have k (K : ι × ι) : ∑ I : A × A, ov (φ (o I.1)) (φ (o I.2)) u * (kd K.1 (o I.1) * kd K.2 (o I.2)) =
        ov (φ K.1) (φ K.2) u * ∑ I : A × A, kd K.1 (o I.1) * kd K.2 (o I.2) := by
      rw [mul_sum]; congr! 1 with I; unfold kd; /-> I : A × A;  a✝ : I ∈ univ  ⊢ ov (φ (o I.1)) (φ (o I.2)) u * ((if K.1 = o I.1 then 1 else 0) * if K.2 = o I.2 then 1 else 0) = ov (φ K.1) (φ K.2) u * ((if K.1 = o I.1 then 1 else 0) * if K.2 = o I.2 then 1 else 0) -/ split_ifs with a b <;> simp [*]
    simp only [k]
    --> ⊢ … = 2 * ∑ x, (∑ I, B x I * ov (φ I.1) (φ I.2) u) * (ov (φ x.1) (φ x.2) u - ov (φ x.1) (φ x.2) u * ∑ I, kd x.1 (o I.1) * kd x.2 (o I.2)) - …
    have gen (z c : ι × ι → ℝ) (S : ι × ι → ι × ι → ℝ) : ∑ I, ∑ J, bazley z B S I J * (c I * c J) =
        2 * ∑ K, (∑ I, B K I * c I) * (c K - c K * z K) - quad S fun K => ∑ I, B K I * c I := by
      simp only [bazley, sub_mul, sum_sub_distrib]; congr 1
      --> ⊢ ∑ x, ∑ x_1, 2 * B x_1 x * (1 - z x_1) * (c x * c x_1) = 2 * ∑ K, (∑ I, B K I * c I) * (c K - c K * z K)
      · rw [sum_comm]; simp only [sum_mul, mul_sum]; congr! 2; /-> x✝¹ : ι × ι;  a✝¹ : x✝¹ ∈ univ;  x✝ : ι × ι;  a✝ : x✝ ∈ univ  ⊢ 2 * B x✝¹ x✝ * (1 - z x✝¹) * (c x✝ * c x✝¹) = 2 * (B x✝¹ x✝ * c x✝ * (c x✝¹ - c x✝¹ * z x✝¹)) -/ ring
      --> ⊢ ∑ x, ∑ x_1, (∑ K, B K x * ∑ K', S K K' * B K' x_1) * (c x * c x_1) = quad S fun K => ∑ I, B K I * c I
      · simp only [quad, sum_mul]; simp only [mul_sum, sum_mul]
        --> ⊢ ∑ x, ∑ x_1, ∑ x_2, ∑ i, B x_2 x * (S x_2 i * B i x_1) * (c x * c x_1) = ∑ x, ∑ x_1, ∑ x_2, ∑ i, S x x_1 * (B x x_2 * c x_2 * (B x_1 i * c i))
        rw [sum_comm_cycle]; refine sum_congr rfl fun K _ => ?_
        --> K : ι × ι;  x✝ : K ∈ univ
        --> ⊢ ∑ x, ∑ y, ∑ i, B K x * (S K i * B i y) * (c x * c y) = ∑ x, ∑ x_1, ∑ i, S K x * (B K x_1 * c x_1 * (B x i * c i))
        rw [sum_comm_cycle]; congr! 3; /-> a✝² : x✝² ∈ univ;  a✝¹ : x✝¹ ∈ univ;  a✝ : x✝ ∈ univ  ⊢ B K x✝¹ * (S K x✝² * B x✝² x✝) * (c x✝¹ * c x✝) = S K x✝² * (B K x✝¹ * c x✝¹ * (B x✝² x✝ * c x✝)) -/ ring
    exact gen _ _ _

/-- The hypotheses on the tail. -/
def TailOK (φ e : ι → Fn) (hP : ι → ι → ℝ) (o : A → ι) (t : ι → ℝ) (lam : ℝ) (S : A × A → A × A → ℝ) : Prop :=
  (∀ u, Test u → 0 ≤ Lq vv φ hP u) ∧ 0 ≤ lam ∧ (∀ p, 0 ≤ t p) ∧ ∃ ε > 0, ∀ (z : A × A → ℝ) (β : (Fin 3 → ℕ) → Fn), Frame (Sum.elim φ β) →
    ∃ (BP : ι → ℝ) (B : (Fin 3 → ℕ) → ℝ) (BQ : ℝ), (∀ p, Bd φ e hP (srcs (fun a => φ (o a)) z fun x => φ p x + e p x) (BP p)) ∧
    (∀ n, Bd φ e hP (srcs (fun a => φ (o a)) z (β n)) (B n)) ∧ HasSum B BQ ∧
    ∑ p, (1 + 10 * ε / (ε + t p)) * BP p + (1 + 10 * ε / (ε + 1)) * BQ ≤ quad S z ∧
    ∑ p, (ε + t p)⁻¹ * BP p + (ε + 1)⁻¹ * BQ ≤ lam * ∑ I, z I ^ 2

theorem master (hφ : ON φ) (he : ∀ p, Rapid (e p)) {o : A → ι} (ho : Function.Injective o) {hP : ι → ι → ℝ} {t : ι → ℝ} {lam : ℝ}
    {S : A × A → A × A → ℝ} (ht : TailOK φ e hP o t lam S) (B : ι × ι → ι × ι → ℝ) {E : ℝ}
    (fin : ∀ γ Γ, Rdm γ Γ → E + 240 ≤ ∑ p, ∑ q, hP p q * γ p q - 55 / 2 * lam * (12 - ∑ p, (1 - t p) * γ p p)
      + ∑ I : A × A, ∑ p, ∑ q, eri (φ (o I.1)) (φ (o I.2)) (e p) (e q) * Γ (o I.1) (o I.2) p q
      - (∑ I, ∑ J, S I J * Γ (o I.1) (o I.2) (o J.1) (o J.2)) / 4
      - (∑ I : A × A, ∑ J : A × A, eri (φ (o I.1)) (φ (o I.2)) (φ (o J.1)) (φ (o J.2)) * Γ (o I.1) (o I.2) (o J.1) (o J.2)) / 2
      + (∑ I, ∑ J, bazley (fun K => ∑ I : A × A, kd K.1 (o I.1) * kd K.2 (o I.2)) B (fun I J => dri (φ I.1) (φ I.2) (φ J.1) (φ J.2)) I J *
        Γ I.1 I.2 J.1 J.2) / 2) : Claim E := by
  classical
  refine (regular_molecule _ _ _).le_groundEnergy_iff_states.2 fun ψ ⟨a, b, hp, h1⟩ => ?_
  --> ψ : (Fin 12 → Space) → ℝ;  x✝ : (molecule 12 6 nuclei).IsState ψ;  a : ContDiff ℝ (↑⊤) ψ
  --> b : HasCompactSupport ψ;  hp : (molecule 12 6 nuclei).Allowed ψ
  --> h1 : ∫ (x : Fin 12 → Space), ψ x ^ 2 = 1  ⊢ E ≤ (molecule 12 6 nuclei).energy ψ
  have hψ : Test ψ := ⟨a, b⟩
  have hr := hφ.rapid
  --> hr : ∀ (b : ι), Rapid (φ b)
  have n1 : ‖embed 6 ψ‖ = 1 := by
    have := inner_embed hp hψ.rapid hψ.rapid
    --> this : inner ℝ (embed 6 ψ) (embed 6 ψ) = ∫ (x : Config 12), ψ x * ψ x
    simp only [← sq, h1, real_inner_self_eq_norm_sq] at this
    --> this : ‖embed 6 ψ‖ ^ 2 = 1
    exact (pow_eq_one_iff_of_nonneg (norm_nonneg _) two_ne_zero).1 this
  have R := hφ.rdm (num_embed hψ.rapid) n1
  --> R : Rdm (fun p q => gam (embed 6 ψ) (φ p) (φ q)) fun p q r s => Gam (embed 6 ψ) (φ p) (φ q) (φ r) (φ s)
  have fin := fin _ _ R
  obtain ⟨pos, hl, t0, ε, hε, ht⟩ := ht
  --> pos : ∀ (u : Space → ℝ), Test u → 0 ≤ Lq vv φ hP u;  hl : 0 ≤ lam;  t0 : ∀ (p : ι), 0 ≤ t p;  ε : ℝ
  --> hε : ε > 0
  --> ht : ∀ (z : A × A → ℝ) (β : (Fin 3 → ℕ) → Space → ℝ), Frame (Sum.elim φ β) → ∃ BP B BQ, (∀ (p : ι), Bd φ e hP (srcs (fun a => φ (o a)) z fun x => φ p x + e p x) (BP p)) ∧ (∀ (n : Fin 3 → ℕ), Bd φ e hP (srcs (fun a => φ (o a)) z (β n)) (B n)) ∧ HasSum B BQ ∧ ∑ p, (1 + 10 * ε / (ε + t p)) * BP p + (1 + 10 * ε / (ε + 1)) * BQ ≤ quad S z ∧ ∑ p, (ε + t p)⁻¹ * BP p + (ε + 1)⁻¹ * BQ ≤ lam * ∑ I, z I ^ 2
  obtain ⟨β, hβ⟩ := hφ.extend
  --> β : (Fin 3 → ℕ) → Space → ℝ;  hβ : Frame (Sum.elim φ β)
  have hb (n) : Rapid (β n) := hβ.rapid (.inr n)
  set C := ∑ I : A × A, (Gam (embed 6 ψ) (φ (o I.1)) (φ (o I.2)) (φ (o I.1)) (φ (o I.2)) + 132) with hC
  suffices ∀ η > 0, E ≤ (molecule 12 6 nuclei).energy ψ + η * C / 2 by
    --> this : ∀ η > 0, E ≤ (molecule 12 6 nuclei).energy ψ + η * C / 2
    have l : Tendsto (fun η => (molecule 12 6 nuclei).energy ψ + η * C / 2) (nhdsWithin 0 (Set.Ioi 0)) (nhds _) :=
      ((by fun_prop : Continuous fun η => (molecule 12 6 nuclei).energy ψ + η * C / 2).tendsto 0).mono_left nhdsWithin_le_nhds
    --> l : Tendsto (fun η => (molecule 12 6 nuclei).energy ψ + η * C / 2) (nhdsWithin 0 (Set.Ioi 0)) (nhds ((molecule 12 6 nuclei).energy ψ + 0 * C / 2))
    simpa using ge_of_tendsto l (eventually_nhdsWithin_of_forall this)
  intro η hη
  --> η : ℝ;  hη : η > 0
  obtain ⟨s0, hs⟩ := eventually_atTop.1 (pair_level hφ he o hψ hp h1 B hβ hη)
  --> s0 : Finset (ι ⊕ (Fin 3 → ℕ))
  have P := hs (univ.disjSum s0.toRight) (by rintro (x | x) h <;> simp [h])
  generalize s0.toRight = s at P
  --> s : Finset (Fin 3 → ℕ)
  have hB : Bessel (Sum.elim φ fun n : s => β n) := by
    convert hβ.bessel ((Function.Embedding.refl ι).sumMap (Function.Embedding.subtype (· ∈ s))) using 1
    --> ⊢ (Sum.elim φ fun n => β ↑n) = fun k => Sum.elim φ β (((Function.Embedding.refl ι).sumMap (Function.Embedding.subtype fun x => x ∈ s)) k)
    ext1 (x | x) <;> rfl
  let χ : ι ⊕ s → Fn := Sum.elim (fun p x => φ p x + e p x) fun n => β n
  have hχ : ∀ b, Rapid (χ b) := by rintro (p | n); /-> p : ι  ⊢ Rapid (χ (Sum.inl p)) -/ exacts [by show Rapid fun x => φ p x + e p x; fun_prop, hb _]
  have cv {χ : Fn} (hχ : Rapid χ) {z : A × A → ℝ} {B : ℝ} (h : Bd φ e hP (srcs (fun a => φ (o a)) z χ) B) (u : Fn) (hu : Test u) :
      2 * ∑ I, z I * ip (obl φ e (src (φ (o I.1)) (φ (o I.2)) χ)) u ≤ Lq vv φ hP u + B := by
    refine le_of_eq_of_le ?_ (h u hu)
    --> ⊢ … = 2 * (ip (srcs (fun a => φ (o a)) z χ) u - ∑ p, ip (e p) (srcs (fun a => φ (o a)) z χ) * ip (φ p) u)
    have r (I : A × A) := rapid_src (hr (o I.1)) (hr (o I.2)) hχ
    --> r : ∀ (I : A × A), Rapid (src (φ (o I.1)) (φ (o I.2)) χ)
    unfold srcs obl
    --> ⊢ 2 * ∑ I, z I * ip (fun x => src (φ (o I.1)) (φ (o I.2)) χ x - ∑ p, ip (e p) (src (φ (o I.1)) (φ (o I.2)) χ) * φ p x) u = 2 * (ip (fun x => ∑ I, z I * src ((fun a => φ (o a)) I.1) ((fun a => φ (o a)) I.2) χ x) u - ∑ p, (ip (e p) fun x => ∑ I, z I * src ((fun a => φ (o a)) I.1) ((fun a => φ (o a)) I.2) χ x) * ip (φ p) u)
    simp only [ip_sum_left _ hu.rapid.weight r, ip_sum _ (he _).weight r, sum_mul]
    --> ⊢ … = 2 * (∑ b, z b * ip (src (φ (o b.1)) (φ (o b.2)) χ) u - ∑ x, ∑ i, z i * ip (e x) (src (φ (o i.1)) (φ (o i.2)) χ) * ip (φ x) u)
    rw [sum_comm, ← sum_sub_distrib]; congr! 2 with I
    --> I : A × A;  a✝ : I ∈ univ
    --> ⊢ … = z I * ip (src (φ (o I.1)) (φ (o I.2)) χ) u - ∑ x, z I * ip (e x) (src (φ (o I.1)) (φ (o I.2)) χ) * ip (φ x) u
    rw [ip_comm, ip_sub hu.rapid.weight (r I) (by fun_prop), ip_sum _ hu.rapid.weight hr]
    --> ⊢ z I * (ip u (src (φ (o I.1)) (φ (o I.2)) χ) - ∑ b, ip (e b) (src (φ (o I.1)) (φ (o I.2)) χ) * ip u (φ b)) = …
    simp only [ip_comm u, mul_sub, mul_sum, mul_assoc]
  have T := tail_bound (hP := hP) hψ hp weight_vv hr pos (o := fun a => φ (o a)) (ON.bessel ⟨fun _ => hr _, fun a b => by simp [hφ.on, ho.eq_iff]⟩) hB
    (g := fun b I => obl φ e (src (φ (o I.1)) (φ (o I.2)) (χ b))) (fun b I => rapid_obl hr (rapid_src (hr _) (hr _) (hχ b))) hε hl
    (t := Sum.elim t fun _ => 1) (by rintro (p | n); exacts [t0 p, zero_le_one]) S (fun z => by
      --> z : A × A → ℝ
      --> ⊢ ∃ B, (∀ (b : ι ⊕ ↥s) (u : Space → ℝ), Test u → 2 * ∑ I, z I * ip (obl φ e (src (φ (o I.1)) (φ (o I.2)) (χ b))) u ≤ Lq vv φ hP u + B b) ∧ ∑ b, (1 + 10 * ε / (ε + Sum.elim t (fun x => 1) b)) * B b ≤ quad S z ∧ ∑ b, (ε + Sum.elim t (fun x => 1) b)⁻¹ * B b ≤ lam * ∑ I, z I ^ 2
      obtain ⟨BP, B, BQ, b1, b2, b3, b4, b5⟩ := ht z β hβ
      --> BP : ι → ℝ;  B : (Fin 3 → ℕ) → ℝ;  BQ : ℝ
      --> b1 : ∀ (p : ι), Bd φ e hP (srcs (fun a => φ (o a)) z fun x => φ p x + e p x) (BP p)
      --> b2 : ∀ (n : Fin 3 → ℕ), Bd φ e hP (srcs (fun a => φ (o a)) z (β n)) (B n);  b3 : HasSum B BQ
      --> b4 : ∑ p, (1 + 10 * ε / (ε + t p)) * BP p + (1 + 10 * ε / (ε + 1)) * BQ ≤ quad S z
      --> b5 : ∑ p, (ε + t p)⁻¹ * BP p + (ε + 1)⁻¹ * BQ ≤ lam * ∑ I, z I ^ 2
      have le : ∑ n : s, B n ≤ BQ := by
        rw [sum_coe_sort s B]
        --> ⊢ ∑ i ∈ s, B i ≤ BQ
        refine sum_le_hasSum s (fun n _ => ?_) b3
        --> n : Fin 3 → ℕ;  x✝ : n ∉ s  ⊢ 0 ≤ B n
        simpa [ip, Lq, quad, form₁, pd] using b2 n (fun _ => 0) ⟨contDiff_const, .zero⟩
      refine ⟨Sum.elim BP fun n => B n, ?_, le_trans ?_ b4, le_trans ?_ b5⟩
      --> ⊢ ∀ (b : ι ⊕ ↥s) (u : Space → ℝ), Test u → … ≤ Lq vv φ hP u + Sum.elim BP (fun n => B ↑n) b
      · rintro (p | n); /-> p : ι  ⊢ ∀ (u : Space → ℝ), Test u → 2 * ∑ I, z I * ip (obl φ e (src (φ (o I.1)) (φ (o I.2)) (χ (Sum.inl p)))) u ≤ Lq vv φ hP u + Sum.elim BP (fun n => B ↑n) (Sum.inl p) -/ exacts [cv (hχ (.inl p)) (b1 p), cv (hb n) (b2 n)]
      --> ⊢ ∑ b, … * Sum.elim BP (fun n => B ↑n) b ≤ ∑ p, (1 + 10 * ε / (ε + t p)) * BP p + (1 + 10 * ε / (ε + 1)) * BQ
      all_goals simp only [Fintype.sum_sum_type, Sum.elim_inl, Sum.elim_inr, ← mul_sum]; gcongr)
  --> T : ∑ p, ∑ q, hP p q * gam (embed 6 ψ) (φ p) (φ q) ≤ oneBody vv ψ + ∑ b, ∑ I, Gam (embed 6 ψ) (φ (o I.1)) (φ (o I.2)) (obl φ e (src (φ (o I.1)) (φ (o I.2)) (χ b))) (Sum.elim φ (fun n => β ↑n) b) + (∑ I, ∑ J, S I J * Gam (embed 6 ψ) (φ (o I.1)) (φ (o I.2)) (φ (o J.1)) (φ (o J.2)) + 110 * lam * ∑ b, Sum.elim t (fun x => 1) b * gam (embed 6 ψ) (Sum.elim φ (fun n => β ↑n) b) (Sum.elim φ (fun n => β ↑n) b)) / 4
  have N := hB.num (num_embed hψ.rapid)
  --> N : ∑ b, ∑ σ, ‖(an σ (Sum.elim φ (fun n => β ↑n) b)) (embed 6 ψ)‖ ^ 2 ≤ 12 * ‖embed 6 ψ‖ ^ 2
  simp only [n1] at N
  --> N : ∑ b, ∑ σ, ‖(an σ (Sum.elim φ (fun n => β ↑n) b)) (embed 6 ψ)‖ ^ 2 ≤ 12 * 1 ^ 2
  simp only [← real_inner_self_eq_norm_sq] at N
  --> N : ∑ x, ∑ x_1, inner ℝ ((an x_1 (Sum.elim φ (fun n => β ↑n) x)) (embed 6 ψ)) ((an x_1 (Sum.elim φ (fun n => β ↑n) x)) (embed 6 ψ)) ≤ 12 * 1 ^ 2
  change ∑ b, gam _ _ _ ≤ _ at N
  --> N : ∑ b, gam (embed 6 ψ) (Sum.elim φ (fun n => β ↑n) b) (Sum.elim φ (fun n => β ↑n) b) ≤ 12 * 1 ^ 2
  simp only [Fintype.sum_sum_type, Sum.elim_inl, Sum.elim_inr, χ, one_mul, sum_disjSum] at N T P
  --> N : ∑ a₁, gam (embed 6 ψ) (φ a₁) (φ a₁) + ∑ a₂, gam (embed 6 ψ) (β ↑a₂) (β ↑a₂) ≤ 12 * 1 ^ 2
  --> T : … ≤ oneBody vv ψ + (∑ a₁, ∑ x, Gam (embed 6 ψ) (φ (o x.1)) (φ (o x.2)) (obl φ e (src (φ (o x.1)) (φ (o x.2)) fun x => φ a₁ x + e a₁ x)) (φ a₁) + ∑ a₂, ∑ x, Gam (embed 6 ψ) (φ (o x.1)) (φ (o x.2)) (obl φ e (src (φ (o x.1)) (φ (o x.2)) (β ↑a₂))) (β ↑a₂)) + (… + 110 * lam * (∑ a₁, t a₁ * gam (embed 6 ψ) (φ a₁) (φ a₁) + ∑ a₂, gam (embed 6 ψ) (β ↑a₂) (β ↑a₂))) / 4
  have sp (p) (I : A × A) : Gam (embed 6 ψ) (φ (o I.1)) (φ (o I.2)) (obl φ e (src (φ (o I.1)) (φ (o I.2)) fun x => φ p x + e p x)) (φ p) =
      Gam (embed 6 ψ) (φ (o I.1)) (φ (o I.2)) (obl φ e (src (φ (o I.1)) (φ (o I.2)) (φ p))) (φ p) +
      Gam (embed 6 ψ) (φ (o I.2)) (φ (o I.1)) (φ p) (src (φ (o I.1)) (φ (o I.2)) (e p)) -
      ∑ q, eri (φ (o I.1)) (φ (o I.2)) (e q) (e p) * Gam (embed 6 ψ) (φ (o I.1)) (φ (o I.2)) (φ q) (φ p) := by
    have r {χ} := @rapid_src _ _ χ (hr (o I.1)) (hr (o I.2))
    --> r : ∀ {χ : Space → ℝ}, Rapid χ → Rapid (src (φ (o I.1)) (φ (o I.2)) χ)
    have : src (φ (o I.1)) (φ (o I.2)) (fun x => φ p x + e p x) = fun x => src (φ (o I.1)) (φ (o I.2)) (φ p) x + src (φ (o I.1)) (φ (o I.2)) (e p) x := by
      ext x; simp only [src, pot, mul_add, add_div]
      --> x : Space
      --> ⊢ φ (o I.1) x * ∫ (y : Space), φ (o I.2) y * φ p y / ‖x - y‖ + φ (o I.2) y * e p y / ‖x - y‖ = (φ (o I.1) x * ∫ (y : Space), φ (o I.2) y * φ p y / ‖x - y‖) + φ (o I.1) x * ∫ (y : Space), φ (o I.2) y * e p y / ‖x - y‖
      rw [integral_add (integrable_pot (by fun_prop) x) (integrable_pot (by fun_prop) x), mul_add]
    rw [Gam_obl _ _ _ _ hr (r (by fun_prop)), Gam_obl _ _ _ _ hr (r (hr p)), this, Gam_add _ _ _ _ (r (hr p)) (r (he p)), Gam_swap _ (φ (o I.2))]
    simp only [ip_add (he _).weight (r (hr p)) (r (he p)), ip_src, add_mul, sum_add_distrib]; ring
  rw [sum_comm (γ := ι) (α := A × A), sum_comm (γ := s) (α := A × A)] at T
  --> T : … ≤ oneBody vv ψ + (∑ y, ∑ x, Gam (embed 6 ψ) (φ (o y.1)) (φ (o y.2)) (obl φ e (src (φ (o y.1)) (φ (o y.2)) fun x_1 => φ x x_1 + e x x_1)) (φ x) + ∑ y, ∑ x, Gam (embed 6 ψ) (φ (o y.1)) (φ (o y.2)) (obl φ e (src (φ (o y.1)) (φ (o y.2)) (β ↑x))) (β ↑x)) + …
  simp only [sp, sum_sub_distrib, sum_add_distrib] at T
  --> T : … ≤ oneBody vv ψ + (∑ x, ∑ x_1, Gam (embed 6 ψ) (φ (o x.1)) (φ (o x.2)) (obl φ e (src (φ (o x.1)) (φ (o x.2)) (φ x_1))) (φ x_1) + ∑ x, ∑ x_1, Gam (embed 6 ψ) (φ (o x.2)) (φ (o x.1)) (φ x_1) (src (φ (o x.1)) (φ (o x.2)) (e x_1)) - ∑ x, ∑ x_1, ∑ q, eri (φ (o x.1)) (φ (o x.2)) (e q) (e x_1) * Gam (embed 6 ψ) (φ (o x.1)) (φ (o x.2)) (φ q) (φ x_1) + …) + …
  rw [sum_sub_distrib, ← mul_sum, ← mul_sum, ← hC] at P
  simp only [sum_add_distrib, ← sum_coe_sort s] at P
  have e1 : ∑ I : A × A, ∑ p, Gam (embed 6 ψ) (φ (o I.2)) (φ (o I.1)) (φ p) (src (φ (o I.1)) (φ (o I.2)) (e p)) =
      ∑ I : A × A, ∑ p, Gam (embed 6 ψ) (φ (o I.1)) (φ (o I.2)) (φ p) (src (φ (o I.2)) (φ (o I.1)) (e p)) :=
    Fintype.sum_equiv (Equiv.prodComm _ _) _ _ fun _ => rfl
  have e2 := sum_congr (s₁ := univ) rfl fun (I : A × A) _ => sum_comm (s := univ) (t := univ)
    (f := fun p q => eri (φ (o I.1)) (φ (o I.2)) (e q) (e p) * Gam (embed 6 ψ) (φ (o I.1)) (φ (o I.2)) (φ q) (φ p))
  --> e2 : ∑ I, ∑ x, ∑ y, eri (φ (o I.1)) (φ (o I.2)) (e y) (e x) * Gam (embed 6 ψ) (φ (o I.1)) (φ (o I.2)) (φ y) (φ x) = ∑ I, ∑ y, ∑ x, eri (φ (o I.1)) (φ (o I.2)) (e y) (e x) * Gam (embed 6 ψ) (φ (o I.1)) (φ (o I.2)) (φ y) (φ x)
  simp only [sub_mul, one_mul, sum_sub_distrib] at fin
  linarith [mul_le_mul_of_nonneg_left N hl]
end
end NI
end

-- Module Pot
section
namespace NI
open QM Finset Numerics Real QM.Harmonic Filter Topology
noncomputable section
@[fun_prop] theorem trial_exp32 : Trial fun x : Space => exp (-32 * ‖x‖) := by
  simpa only [sub_zero] using (by fun_prop (disch := positivity) : Trial fun x : Space => exp (-32 * ‖x - 0‖))
theorem trial_exp16 : Trial fun x : Space => exp (-16 * ‖x‖) := by
  simpa only [sub_zero] using (by fun_prop (disch := positivity) : Trial fun x : Space => exp (-16 * ‖x - 0‖))
variable {ρ τ h : Fn} {x : Space} {l : ℕ}
theorem pot_congr (h : ∀ᵐ y, ρ y = τ y) : pot ρ = pot τ := funext fun _ => integral_congr_ae (h.mono fun y h => by simp only [h])
theorem pot_mul (c : ℝ) : pot (fun y => c * ρ y) x = c * pot ρ x := by simp only [pot, mul_div_assoc, integral_const_mul]
theorem pot_add (h : Rapid ρ) (h' : Rapid τ) : pot (fun y => ρ y + τ y) x = pot ρ x + pot τ x := by
  simp only [pot, add_div, integral_add (integrable_pot h x) (integrable_pot h' x)]
theorem pot_sum {K : Type*} (s : Finset K) {ρ : K → Fn} (h : ∀ k, Rapid (ρ k)) : pot (fun y => ∑ k ∈ s, ρ k y) x = ∑ k ∈ s, pot (ρ k) x := by
  simp only [pot, sum_div, integral_finsetSum _ fun k _ => integrable_pot (h k) x]
theorem line_deriv {v : Space} {t : ℝ} (h : DifferentiableAt ℝ ρ (x + t • v)) : HasDerivAt (fun t : ℝ => ρ (x + t • v)) (pd v ρ (x + t • v)) t := by
  simpa [pd, Function.comp_def] using h.hasFDerivAt.comp_hasDerivAt t (((hasDerivAt_id t).smul_const v).const_add x)
theorem pot_deriv (h : Trial ρ) (d : ∀ y ≠ 0, DifferentiableAt ℝ ρ y) (k : Fin 3) :
    HasDerivAt (fun t : ℝ => pot ρ (x + t • unit k)) (pot (pd (unit k) ρ) x) 0 := by
  have e (t : ℝ) : pot ρ (x + t • unit k) = ∫ y, ρ (y + t • unit k) / ‖x - y‖ := by
    rw [pot, ← integral_add_right_eq_self _ (t • unit k)]; /-> ⊢ ∫ (x_1 : Space), ρ (x_1 + t • unit k) / ‖x + t • unit k - (x_1 + t • unit k)‖ ∂volume = … -/ simp
  have r1 (t : ℝ) : Rapid fun y => ρ (y + t • unit k) := by have := h.rapid; /-> this : Rapid ρ -/ fun_prop
  have r2 : Rapid (pd (unit k) ρ) := by fun_prop
  obtain ⟨n, hn⟩ : Weight fun y : Space => 1 / ‖y - x‖ := by fun_prop
  obtain ⟨C, hC⟩ := r2.decay n
  --> C : ℝ;  hC : ∀ (x : Space), (1 + ‖x‖) ^ n * |pd (unit k) ρ x| ≤ C
  have ae : ∀ᵐ y : Space, y (k + 1) ≠ 0 := by
    rw [ae_iff]; simp only [not_not]
    --> ⊢ volume {a | a.ofLp (k + 1) = 0} = 0
    refine Measure.addHaar_submodule volume (LinearMap.ker (EuclideanSpace.projₗ (k + 1))) fun h => ?_
    --> h : (EuclideanSpace.projₗ (k + 1)).ker = ⊤  ⊢ False
    have : unit (k + 1) ∈ LinearMap.ker (EuclideanSpace.projₗ (𝕜 := ℝ) (k + 1)) := h ▸ trivial
    simp [unit] at this
  simp only [e]
  --> ⊢ HasDerivAt (fun t => ∫ (y : Space), ρ (y + t • unit k) / ‖x - y‖) (pot (pd (unit k) ρ) x) 0
  have := hasDerivAt_integral_of_dominated_loc_of_deriv_le (μ := volume) (F := fun (t : ℝ) y => ρ (y + t • unit k) / ‖x - y‖)
    (F' := fun (t : ℝ) y => pd (unit k) ρ (y + t • unit k) / ‖x - y‖) (x₀ := 0) (Metric.ball_mem_nhds 0 one_pos)
    (.of_forall fun t => (integrable_pot (r1 t) x).1) (integrable_pot (r1 0) x) (by simpa using (integrable_pot r2 x).1)
    (.of_forall fun y t ht => ?_) (hn.const_mul (2 ^ n * C)) (ae.mono fun y hy t _ => (line_deriv (d _ fun h => hy ?_)).div_const _)
  --> this : Integrable (fun y => pd (unit k) ρ (y + 0 • unit k) / ‖x - y‖) volume ∧ HasDerivAt (fun n => ∫ (a : Space), ρ (a + n • unit k) / ‖x - a‖) (∫ (a : Space), pd (unit k) ρ (a + 0 • unit k) / ‖x - a‖) 0
  · simpa [pot] using this.2
  --> y : Space;  t : ℝ;  ht : t ∈ Metric.ball 0 1
  --> ⊢ ‖pd (unit k) ρ (y + t • unit k) / ‖x - y‖‖ ≤ 2 ^ n * C * ((fun y => 1 / ‖y - x‖) y / (1 + ‖y‖) ^ n)
  · have a : 1 + ‖y‖ ≤ 2 * (1 + ‖y + t • unit k‖) := by
      have := norm_le_add_norm_add y (t • unit k)
      --> this : ‖y‖ ≤ ‖y + t • unit k‖ + ‖t • unit k‖
      have b : ‖t • unit k‖ < 1 := by simpa [norm_smul, unit] using ht
      linarith [norm_nonneg (y + t • unit k)]
    have b : |pd (unit k) ρ (y + t • unit k)| ≤ 2 ^ n * C / (1 + ‖y‖) ^ n := by
      rw [le_div_iff₀' (by positivity)]; /-> ⊢ (1 + ‖y‖) ^ n * |pd (unit k) ρ (y + t • unit k)| ≤ 2 ^ n * C -/ grw [a, ← hC (y + t • unit k), mul_pow, mul_assoc]
    rw [norm_div, norm_norm, norm_eq_abs, norm_sub_rev]; grw [b]; /-> ⊢ 2 ^ n * C / (1 + ‖y‖) ^ n / ‖y - x‖ ≤ 2 ^ n * C * ((fun y => 1 / ‖y - x‖) y / (1 + ‖y‖) ^ n) -/ exact le_of_eq (by ring)
  --> y : Space;  hy : y.ofLp (k + 1) ≠ 0;  t : ℝ;  x✝ : t ∈ Metric.ball 0 1;  h : y + t • unit k = 0
  --> ⊢ y.ofLp (k + 1) = 0
  · simpa [unit] using congrArg (· (k + 1)) h
theorem pd_radial {F : ℝ → ℝ} {f : ℝ} (hx : x ≠ 0) (hh : DifferentiableAt ℝ h x) (hF : HasDerivAt F (‖x‖ * f) ‖x‖) (k : Fin 3) :
    pd (unit k) (fun y => h y * F ‖y‖) x = pd (unit k) h x * F ‖x‖ + x k * h x * f := by
  have n : DifferentiableAt ℝ (fun y : Space => ‖y‖) x := differentiableAt_id.norm ℝ hx
  have := pd_norm k hx; simp only [sub_zero] at this
  --> this : pd (unit k) (fun y => ‖y‖) x = (x.ofLp k - WithLp.ofLp 0 k) / ‖x‖
  rw [pd_mul (g := fun y => F ‖y‖) hh (hF.differentiableAt.comp x n), pd_comp hF n, this]
  --> ⊢ pd (unit k) h x * F ‖x‖ + h x * (‖x‖ * f * ((x.ofLp k - WithLp.ofLp 0 k) / ‖x‖)) = …
  have := norm_ne_zero_iff.2 hx; simp only [PiLp.zero_apply, sub_zero]; /-> this : ‖x‖ ≠ 0  ⊢ pd (unit k) h x * F ‖x‖ + h x * (‖x‖ * f * (x.ofLp k / ‖x‖)) = pd (unit k) h x * F ‖x‖ + x.ofLp k * h x * f -/ field_simp
theorem diff_radial {F : ℝ → ℝ} {f : ℝ} (hx : x ≠ 0) (hh : DifferentiableAt ℝ h x) (hF : HasDerivAt F f ‖x‖) :
    DifferentiableAt ℝ (fun y => h y * F ‖y‖) x := hh.mul (hF.differentiableAt.comp x (differentiableAt_id.norm ℝ hx))
def ig (m : ℕ) (r : ℝ) : ℝ := ∑ j ∈ range (m + 1), igc m j * (r ^ j * exp (-32 * r))
theorem ig_zero (m : ℕ) : ig m 0 = igc m 0 := by simp [ig, sum_range_succ']
theorem exp_deriv (a r : ℝ) : HasDerivAt (fun r => exp (a * r)) (a * exp (a * r)) r :=
  (((hasDerivAt_id r).const_mul a).exp).congr_deriv (by simp [mul_comm])
theorem ig_deriv (m : ℕ) (r : ℝ) : HasDerivAt (ig m) (-(r ^ m * exp (-32 * r))) r := by
  induction m with
  | zero =>
    --> ⊢ HasDerivAt (ig 0) (-(r ^ 0 * rexp (-32 * r))) r
    have : ig 0 = fun r => exp (-32 * r) / 32 := by ext; simp [ig, igc]; /-> ⊢ 32⁻¹ * rexp (-(32 * x✝)) = rexp (-(32 * x✝)) / 32 -/ ring
    rw [this]; /-> ⊢ HasDerivAt (fun r => rexp (-32 * r) / 32) (-(r ^ 0 * rexp (-32 * r))) r -/ exact ((exp_deriv _ r).div_const _).congr_deriv (by ring)
  | succ m ih =>
    --> ih : HasDerivAt (ig m) (-(r ^ m * rexp (-32 * r))) r
    --> ⊢ HasDerivAt (ig (m + 1)) (-(r ^ (m + 1) * rexp (-32 * r))) r
    have : ig (m + 1) = fun r => (m + 1) / 32 * ig m r + r ^ (m + 1) * exp (-32 * r) / 32 := by
      ext r; rw [ig, sum_range_succ, ig, mul_sum]; congr 1
      --> ih : HasDerivAt (ig m) (-(r✝ ^ m * rexp (-32 * r✝))) r✝
      --> ⊢ ∑ x ∈ range (m + 1), igc (m + 1) x * (r ^ x * rexp (-32 * r)) = ∑ i ∈ range (m + 1), (↑m + 1) / 32 * (igc m i * (r ^ i * rexp (-32 * r)))
      · congr! 1; simp only [igc, Nat.factorial_succ]; push_cast; /-> a✝ : x✝ ∈ range (m + 1)  ⊢ (↑m + 1) * ↑m.factorial / ↑x✝.factorial * 32 ^ x✝ / 32 ^ (m + 1 + 1) * (r ^ x✝ * rexp (-32 * r)) = (↑m + 1) / 32 * (↑m.factorial / ↑x✝.factorial * 32 ^ x✝ / 32 ^ (m + 1) * (r ^ x✝ * rexp (-32 * r))) -/ ring
      --> ih : HasDerivAt (ig m) (-(r✝ ^ m * rexp (-32 * r✝))) r✝
      --> ⊢ igc (m + 1) (m + 1) * (r ^ (m + 1) * rexp (-32 * r)) = r ^ (m + 1) * rexp (-32 * r) / 32
      · simp only [igc]; field_simp; /-> ⊢ 32 ^ (m + 1) * r ^ (m + 1) * 32 = 32 ^ (m + 1 + 1) * r ^ (m + 1) -/ ring
    rw [this]; /-> ⊢ HasDerivAt (fun r => (↑m + 1) / 32 * ig m r + r ^ (m + 1) * rexp (-32 * r) / 32) (-(r ^ (m + 1) * rexp (-32 * r))) r -/ exact ((ih.const_mul _).add (((hasDerivAt_pow _ r).mul (exp_deriv _ r)).div_const _)).congr_deriv (by simp; /-> ⊢ -((↑m + 1) / 32 * (r ^ m * rexp (-(32 * r)))) + ((↑m + 1) * r ^ m * rexp (-(32 * r)) + -(r ^ (m + 1) * (32 * rexp (-(32 * r))))) / 32 = -(r ^ (m + 1) * rexp (-(32 * r))) -/ ring)
def PE : Submodule ℝ (ℝ → ℝ) := .span ℝ (Set.range fun (n : ℕ) r => r ^ n * exp (-32 * r))
theorem PE.mono (n : ℕ) : (fun r => r ^ n * exp (-32 * r)) ∈ PE := Submodule.subset_span ⟨n, rfl⟩
theorem PE.ig (m : ℕ) : ig m ∈ PE := by
  convert PE.sum_mem (t := range (m + 1)) fun j _ => PE.smul_mem (igc m j) (PE.mono j)
  --> ⊢ NI.ig m = ∑ i ∈ range (m + 1), igc m i • fun r => r ^ i * rexp (-32 * r)
  ext; /-> x✝ : ℝ  ⊢ NI.ig m x✝ = (∑ i ∈ range (m + 1), igc m i • fun r => r ^ i * rexp (-32 * r)) x✝ -/ simp [NI.ig]
theorem PE.props {f : ℝ → ℝ} (h : f ∈ PE) : Trial (fun x : Space => f ‖x‖) ∧ Continuous f ∧ Tendsto f atTop (𝓝 0) ∧
    IntegrableOn (fun r => r * f r) (Set.Ioi 0) ∧ ∃ F ∈ PE, ∀ r, HasDerivAt F (r * f r) r := by
  induction h using Submodule.span_induction with
  | mem f h =>
    --> h : f ∈ Set.range fun n r => r ^ n * rexp (-32 * r)
    obtain ⟨n, rfl⟩ := h
    --> n : ℕ
    --> ⊢ (Trial fun x => (fun n r => r ^ n * rexp (-32 * r)) n ‖x‖) ∧ Continuous ((fun n r => r ^ n * rexp (-32 * r)) n) ∧ Tendsto ((fun n r => r ^ n * rexp (-32 * r)) n) atTop (𝓝 0) ∧ IntegrableOn (fun r => r * (fun n r => r ^ n * rexp (-32 * r)) n r) (Set.Ioi 0) volume ∧ ∃ F ∈ PE, ∀ (r : ℝ), HasDerivAt F (r * (fun n r => r ^ n * rexp (-32 * r)) n r) r
    refine ⟨by have := trial_exp32; fun_prop (disch := positivity), by fun_prop, by simpa using tendsto_rpow_mul_exp_neg_mul_atTop_nhds_zero n 32 (by norm_num), ?_,
      -NI.ig (n + 1), PE.neg_mem (PE.ig _), fun r => (ig_deriv _ r).neg.congr_deriv (by ring)⟩
    --> ⊢ IntegrableOn (fun r => r * (fun n r => r ^ n * rexp (-32 * r)) n r) (Set.Ioi 0) volume
    have := integrableOn_rpow_mul_exp_neg_mul_rpow (s := (n + 1 : ℕ)) (p := 1) (b := 32) (by linarith [(n + 1).cast_nonneg (α := ℝ)]) (by norm_num) (by norm_num)
    --> this : IntegrableOn (fun x => x ^ ↑(n + 1) * rexp (-32 * x ^ 1)) (Set.Ioi 0) volume
    simpa only [rpow_natCast, rpow_one, pow_succ', mul_assoc] using this
  --> ⊢ (Trial fun x => 0 ‖x‖) ∧ Continuous 0 ∧ Tendsto 0 atTop (𝓝 0) ∧ IntegrableOn (fun r => r * 0 r) (Set.Ioi 0) volume ∧ ∃ F ∈ PE, ∀ (r : ℝ), HasDerivAt F (r * 0 r) r
  | zero => exact ⟨Test.trial ⟨contDiff_const, .zero⟩, continuous_const, tendsto_const_nhds, by simp, 0, PE.zero_mem, fun r => (hasDerivAt_const r 0).congr_deriv (by simp)⟩
  | add f g _ _ a b =>
    --> g : ℝ → ℝ;  hx✝ : f ∈ Submodule.span ℝ (Set.range fun n r => r ^ n * rexp (-32 * r))
    --> hy✝ : g ∈ Submodule.span ℝ (Set.range fun n r => r ^ n * rexp (-32 * r))
    --> a : (Trial fun x => f ‖x‖) ∧ Continuous f ∧ Tendsto f atTop (𝓝 0) ∧ IntegrableOn (fun r => r * f r) (Set.Ioi 0) volume ∧ ∃ F ∈ PE, ∀ (r : ℝ), HasDerivAt F (r * f r) r
    --> b : (Trial fun x => g ‖x‖) ∧ Continuous g ∧ Tendsto g atTop (𝓝 0) ∧ IntegrableOn (fun r => r * g r) (Set.Ioi 0) volume ∧ ∃ F ∈ PE, ∀ (r : ℝ), HasDerivAt F (r * g r) r
    --> ⊢ (Trial fun x => (f + g) ‖x‖) ∧ Continuous (f + g) ∧ Tendsto (f + g) atTop (𝓝 0) ∧ IntegrableOn (fun r => r * (f + g) r) (Set.Ioi 0) volume ∧ ∃ F ∈ PE, ∀ (r : ℝ), HasDerivAt F (r * (f + g) r) r
    obtain ⟨a1, a2, a3, a4, F, a5, a6⟩ := a; obtain ⟨b1, b2, b3, b4, G, b5, b6⟩ := b
    --> a1 : Trial fun x => f ‖x‖;  a2 : Continuous f;  a3 : Tendsto f atTop (𝓝 0)
    --> a4 : IntegrableOn (fun r => r * f r) (Set.Ioi 0) volume;  F : ℝ → ℝ;  a5 : F ∈ PE
    --> a6 : ∀ (r : ℝ), HasDerivAt F (r * f r) r;  b1 : Trial fun x => g ‖x‖;  b2 : Continuous g
    --> b3 : Tendsto g atTop (𝓝 0);  b4 : IntegrableOn (fun r => r * g r) (Set.Ioi 0) volume;  G : ℝ → ℝ
    --> b5 : G ∈ PE;  b6 : ∀ (r : ℝ), HasDerivAt G (r * g r) r
    exact ⟨a1.add b1, a2.add b2, by simpa [Pi.add_def] using a3.add b3, by simp only [Pi.add_apply, mul_add]; exact a4.add b4, F + G, PE.add_mem a5 b5, fun r => ((a6 r).add (b6 r)).congr_deriv (by simp [mul_add])⟩
  | smul c f _ a =>
    --> c : ℝ;  hx✝ : f ∈ Submodule.span ℝ (Set.range fun n r => r ^ n * rexp (-32 * r))
    --> a : (Trial fun x => f ‖x‖) ∧ Continuous f ∧ Tendsto f atTop (𝓝 0) ∧ IntegrableOn (fun r => r * f r) (Set.Ioi 0) volume ∧ ∃ F ∈ PE, ∀ (r : ℝ), HasDerivAt F (r * f r) r
    --> ⊢ (Trial fun x => (c • f) ‖x‖) ∧ Continuous (c • f) ∧ Tendsto (c • f) atTop (𝓝 0) ∧ IntegrableOn (fun r => r * (c • f) r) (Set.Ioi 0) volume ∧ ∃ F ∈ PE, ∀ (r : ℝ), HasDerivAt F (r * (c • f) r) r
    obtain ⟨a1, a2, a3, a4, F, a5, a6⟩ := a
    --> a1 : Trial fun x => f ‖x‖;  a2 : Continuous f;  a3 : Tendsto f atTop (𝓝 0)
    --> a4 : IntegrableOn (fun r => r * f r) (Set.Ioi 0) volume;  F : ℝ → ℝ;  a5 : F ∈ PE
    --> a6 : ∀ (r : ℝ), HasDerivAt F (r * f r) r
    exact ⟨a1.const_mul c, a2.const_smul c, by simpa [Pi.smul_def] using a3.const_mul c, by simp only [Pi.smul_apply, smul_eq_mul, mul_left_comm _ c]; /-> ⊢ IntegrableOn (fun r => c * (r * f r)) (Set.Ioi 0) volume -/ exact a4.const_mul c,
      c • F, PE.smul_mem c a5, fun r => ((a6 r).const_smul c).congr_deriv (by simp [mul_left_comm])⟩
theorem pot_wave (hh : Hm l h) {f F A : ℝ → ℝ} (hf : f ∈ PE) (hF : F ∈ PE) (dF : ∀ r, HasDerivAt F (r * f r) r)
    (dA : ∀ r, HasDerivAt A (r ^ (2 * l + 2) * f r) r) (A0 : A 0 = 0) (hx : x ≠ 0) :
    pot (fun y => h y * f ‖y‖) x = h x * (4 * π / (2 * l + 1) * (A ‖x‖ / ‖x‖ ^ (2 * l + 1) - F ‖x‖)) := by
  induction l generalizing h f F A x with
  | zero =>
    --> hh : Hm 0 h;  dA : ∀ (r : ℝ), HasDerivAt A (r ^ (2 * 0 + 2) * f r) r
    --> ⊢ pot (fun y => h y * f ‖y‖) x = h x * (4 * π / (2 * ↑0 + 1) * (A ‖x‖ / ‖x‖ ^ (2 * 0 + 1) - F ‖x‖))
    have r0 := norm_pos_iff.2 hx
    --> r0 : 0 < ‖x‖
    obtain ⟨t, c, -, i, -⟩ := PE.props hf
    --> t : Trial fun x => f ‖x‖;  c : Continuous f;  i : IntegrableOn (fun r => r * f r) (Set.Ioi 0) volume
    rw [hh.const, pot_mul]; congr 1
    --> ⊢ pot (fun y => f ‖y‖) x = 4 * π / (2 * ↑0 + 1) * (A ‖x‖ / ‖x‖ ^ (2 * 0 + 1) - F ‖x‖)
    simp only [pot, norm_sub_rev x]
    --> ⊢ ∫ (y : Space), f ‖y‖ / ‖y - x‖ = 4 * π / (2 * ↑0 + 1) * (A ‖x‖ / ‖x‖ ^ (2 * 0 + 1) - F ‖x‖)
    have := newton_shells c.measurable 0 x (by simpa [norm_sub_rev] using integrable_pot t.rapid x)
    --> this : ∫ (y : Space), f ‖y - 0‖ / ‖y - x‖ = ∫ (r : ℝ) in Set.Ioi 0, 4 * π * r ^ 2 * f r / max r ‖x - 0‖
    simp only [sub_zero] at this
    --> this : ∫ (y : Space), f ‖y‖ / ‖y - x‖ = ∫ (r : ℝ) in Set.Ioi 0, 4 * π * r ^ 2 * f r / max r ‖x‖
    have e1 : Set.EqOn (fun r => 4 * π / ‖x‖ * (r ^ 2 * f r)) (fun r => 4 * π * r ^ 2 * f r / max r ‖x‖) (Set.Ioc 0 ‖x‖) := fun r hr => by
      --> r : ℝ;  hr : r ∈ Set.Ioc 0 ‖x‖
      --> ⊢ (fun r => 4 * π / ‖x‖ * (r ^ 2 * f r)) r = (fun r => 4 * π * r ^ 2 * f r / max r ‖x‖) r
      simp only [max_eq_right hr.2]; /-> ⊢ 4 * π / ‖x‖ * (r ^ 2 * f r) = 4 * π * r ^ 2 * f r / ‖x‖ -/ ring
    have e2 : Set.EqOn (fun r => 4 * π * (r * f r)) (fun r => 4 * π * r ^ 2 * f r / max r ‖x‖) (Set.Ioi ‖x‖) := fun r hr => by
      --> r : ℝ;  hr : r ∈ Set.Ioi ‖x‖
      --> ⊢ (fun r => 4 * π * (r * f r)) r = (fun r => 4 * π * r ^ 2 * f r / max r ‖x‖) r
      have := r0.trans hr; simp only [max_eq_left (Set.mem_Ioi.1 hr).le]; /-> this : 0 < r  ⊢ 4 * π * (r * f r) = 4 * π * r ^ 2 * f r / r -/ field_simp
    have i := i.mono_set (Set.Ioi_subset_Ioi r0.le)
    --> i : IntegrableOn (fun r => r * f r) (Set.Ioi ‖x‖) volume
    rw [this, ← Set.Ioc_union_Ioi_eq_Ioi r0.le, setIntegral_union Set.Ioc_disjoint_Ioi_same measurableSet_Ioi
      ((Continuous.integrableOn_Ioc (by fun_prop)).congr_fun e1 measurableSet_Ioc) (IntegrableOn.congr_fun (i.const_mul _) e2 measurableSet_Ioi),
      ← setIntegral_congr_fun measurableSet_Ioc e1, ← setIntegral_congr_fun measurableSet_Ioi e2, integral_const_mul, integral_const_mul,
      ← intervalIntegral.integral_of_le r0.le, intervalIntegral.integral_eq_sub_of_hasDerivAt (fun r _ => dA r) (Continuous.intervalIntegrable (by fun_prop) _ _),
      integral_Ioi_of_hasDerivAt_of_tendsto' (fun r _ => dF r) i (PE.props hF).2.2.1, A0]
    --> ⊢ 4 * π / ‖x‖ * (A ‖x‖ - 0) + 4 * π * (0 - F ‖x‖) = 4 * π / (2 * ↑0 + 1) * (A ‖x‖ / ‖x‖ ^ (2 * 0 + 1) - F ‖x‖)
    simp; /-> ⊢ 4 * π / ‖x‖ * A ‖x‖ + -(4 * π * F ‖x‖) = 4 * π * (A ‖x‖ / ‖x‖ - F ‖x‖) -/ ring
  | succ l ih =>
    --> ih : ∀ {h : Space → ℝ} {x : Space}, Hm l h → ∀ {f F A : ℝ → ℝ}, f ∈ PE → F ∈ PE → (∀ (r : ℝ), HasDerivAt F (r * f r) r) → (∀ (r : ℝ), HasDerivAt A (r ^ (2 * l + 2) * f r) r) → A 0 = 0 → x ≠ 0 → pot (fun y => h y * f ‖y‖) x = h x * (4 * π / (2 * ↑l + 1) * (A ‖x‖ / ‖x‖ ^ (2 * l + 1) - F ‖x‖))
    --> hh : Hm (l + 1) h;  dA : ∀ (r : ℝ), HasDerivAt A (r ^ (2 * (l + 1) + 2) * f r) r
    --> ⊢ pot (fun y => h y * f ‖y‖) x = h x * (4 * π / (2 * ↑(l + 1) + 1) * (A ‖x‖ / ‖x‖ ^ (2 * (l + 1) + 1) - F ‖x‖))
    have r0 := norm_pos_iff.2 hx
    --> r0 : 0 < ‖x‖
    obtain ⟨t, -, -, -, G, hG, dG⟩ := PE.props hF
    --> t : Trial fun x => F ‖x‖;  G : ℝ → ℝ;  hG : G ∈ PE;  dG : ∀ (r : ℝ), HasDerivAt G (r * F r) r
    let B (r : ℝ) := (r ^ (2 * l + 3) * F r - A r) / (2 * l + 3)
    have dB (r) : HasDerivAt B (r ^ (2 * l + 2) * F r) r :=
      ((((hasDerivAt_pow _ r).mul (dF r)).sub (dA r)).div_const _).congr_deriv (by simp; field_simp; /-> r : ℝ  ⊢ (2 * ↑l + 3) * r ^ (2 * l + 2) * F r + r ^ (2 * l + 3) * r * f r - f r * r ^ (2 * (l + 1) + 2) = (2 * ↑l + 3) * r ^ (2 * l + 2) * F r -/ ring)
    let Φ (r : ℝ) := 4 * π / (2 * l + 1) * (B r / r ^ (2 * l + 1) - G r)
    have dΦ : HasDerivAt Φ (‖x‖ * (4 * π / (2 * (l + 1 : ℕ) + 1) * (A ‖x‖ / ‖x‖ ^ (2 * (l + 1) + 1) - F ‖x‖))) ‖x‖ :=
      ((((dB _).div (hasDerivAt_pow _ _) (by positivity)).sub (dG _)).const_mul _).congr_deriv (by simp [B]; field_simp; /-> ⊢ (‖x‖ ^ (2 * l + 2) * F ‖x‖ * ‖x‖ ^ (2 * l + 1) * (2 * ↑l + 3) - (2 * ↑l + 1) * (F ‖x‖ * ‖x‖ ^ (2 * l + 3) - A ‖x‖) * ‖x‖ ^ (2 * l) - F ‖x‖ * (‖x‖ ^ (2 * l + 1)) ^ 2 * (2 * ↑l + 3) * ‖x‖) * (2 * (↑l + 1) + 1) * ‖x‖ ^ (2 * (l + 1) + 1) = (2 * ↑l + 1) * (‖x‖ ^ (2 * l + 1)) ^ 2 * (2 * ↑l + 3) * ‖x‖ * (A ‖x‖ - F ‖x‖ * ‖x‖ ^ (2 * (l + 1) + 1)) -/ ring)
    have dv {F : ℝ → ℝ} {f : ℝ} {x : Space} (hx : x ≠ 0) (hF : HasDerivAt F (‖x‖ * f) ‖x‖) :
        ∑ k, pd (unit k) (fun y => pd (unit k) h y * F ‖y‖) x = (l + 1 : ℕ) * (h x * f) := by
      simp only [pd_radial hx ((hh.der _).diff x) hF, sum_add_distrib, ← sum_mul, hh.euler]
      --> ⊢ (∑ i, pd (unit i) (pd (unit i) h) x) * F ‖x‖ + ↑(l + 1) * h x * f = ↑(l + 1) * (h x * f)
      rw [show ∑ k, pd (unit k) (pd (unit k) h) x = 0 from hh.lap x]; /-> ⊢ 0 * F ‖x‖ + ↑(l + 1) * h x * f = ↑(l + 1) * (h x * f) -/ ring
    have tr (k) : Trial fun y => pd (unit k) h y * F ‖y‖ := by have := (hh.der (unit k)).temp; generalize pd (unit k) h = a at this; change Trial fun y => a y * (fun y : Space => F ‖y‖) y; generalize (fun y : Space => F ‖y‖) = b at t; /-> a : Space → ℝ;  this : Tempered a;  b : Space → ℝ;  t : Trial b  ⊢ Trial fun y => a y * b y -/ fun_prop
    apply mul_left_cancel₀ (a := ((l + 1 : ℕ) : ℝ)) (by positivity)
    --> ⊢ ↑(l + 1) * pot (fun y => h y * f ‖y‖) x = ↑(l + 1) * (h x * …)
    rw [← dv hx dΦ, ← pot_mul, ← pot_congr (ae_ne0.mono fun y hy => dv hy (dF _)), pot_sum _ fun k => by have := tr k; generalize (fun y => pd (unit k) h y * F ‖y‖) = b at this; /-> k : Fin 3;  b : Space → ℝ;  this : Trial b  ⊢ Rapid (pd (unit k) b) -/ fun_prop]
    --> ⊢ ∑ k, pot (pd (unit k) fun y => pd (unit k) h y * F ‖y‖) x = ∑ k, pd (unit k) (fun y => pd (unit k) h y * Φ ‖y‖) x
    congr! 1 with k
    --> k : Fin 3;  a✝ : k ∈ univ
    --> ⊢ pot (pd (unit k) fun y => pd (unit k) h y * F ‖y‖) x = pd (unit k) (fun y => pd (unit k) h y * Φ ‖y‖) x
    refine (pd_of_line (diff_radial hx ((hh.der _).diff x) dΦ) ((pot_deriv (tr k) (fun y hy => diff_radial hy ((hh.der _).diff y) (dF _)) k).congr_of_eventuallyEq ?_)).symm
    --> ⊢ (fun t => pd (unit k) h (x + t • unit k) * Φ ‖x + t • unit k‖) =ᶠ[𝓝 0] fun t => pot (fun y => pd (unit k) h y * F ‖y‖) (x + t • unit k)
    filter_upwards [(by fun_prop : ContinuousAt (fun t : ℝ => x + t • unit k) 0).eventually_ne (y := 0) (by simpa)] with t ht
    --> t : ℝ;  ht : x + t • unit k ≠ 0
    --> ⊢ pd (unit k) h (x + t • unit k) * Φ ‖x + t • unit k‖ = pot (fun y => pd (unit k) h y * F ‖y‖) (x + t • unit k)
    exact (ih (hh.der _) hF hG dG dB (by simp [B, A0]) ht).symm
def mo (n : ℕ) (y : Space) : ℝ := ‖y‖ ^ n * exp (-32 * ‖y‖)
@[fun_prop] theorem rapid_mo (n : ℕ) : Rapid (mo n) := (PE.props (PE.mono n)).1.rapid
theorem pot_mono (hh : Hm l h) (n : ℕ) (hx : x ≠ 0) : pot (fun y => h y * mo n y) x =
    h x * (4 * π / (2 * l + 1) * ((igc (n + 2 * l + 2) 0 - ig (n + 2 * l + 2) ‖x‖) / ‖x‖ ^ (2 * l + 1) + ig (n + 1) ‖x‖)) := by
  simpa [mo] using pot_wave hh (PE.mono n) (PE.neg_mem (PE.ig (n + 1))) (A := fun r => igc (n + 2 * l + 2) 0 - ig (n + 2 * l + 2) r)
    (fun r => (ig_deriv _ r).neg.congr_deriv (by ring)) (fun r => ((ig_deriv _ r).const_sub _).congr_deriv (by ring)) (by simp [ig_zero]) hx
theorem nsq (x : Space) : ‖x‖ ^ 2 = ∑ k, x k ^ 2 := by simp [EuclideanSpace.norm_sq_eq]
theorem upot_eq (h : Rapid ρ) : upot ρ x = ‖x‖ ^ 2 * pot ρ x + pot (fun y => ‖y‖ ^ 2 * ρ y) x + ∑ k, -2 * x k * pot (fun y => y k * ρ y) x := by
  simp only [← pot_mul]
  --> ⊢ upot ρ x = pot (fun y => ‖x‖ ^ 2 * ρ y) x + pot (fun y => ‖y‖ ^ 2 * ρ y) x + ∑ x_1, pot (fun y => -2 * x.ofLp x_1 * (y.ofLp x_1 * ρ y)) x
  rw [← pot_sum _ (by fun_prop), ← pot_add (by fun_prop) (by fun_prop), ← pot_add (by fun_prop) (by fun_prop), upot, pot]
  --> ⊢ ∫ (y : Space), ‖x - y‖ * ρ y = ∫ (y : Space), (‖x‖ ^ 2 * ρ y + ‖y‖ ^ 2 * ρ y + ∑ k, -2 * x.ofLp k * (y.ofLp k * ρ y)) / ‖x - y‖
  congr! 2 with y
  --> y : Space
  --> ⊢ ‖x - y‖ * ρ y = (‖x‖ ^ 2 * ρ y + ‖y‖ ^ 2 * ρ y + ∑ k, -2 * x.ofLp k * (y.ofLp k * ρ y)) / ‖x - y‖
  rw [show ‖x - y‖ * ρ y = ‖x - y‖ ^ 2 * ρ y / ‖x - y‖ by by_cases h : ‖x - y‖ = 0; simp [h]; /-> h : ¬‖x - y‖ = 0 -/ field_simp]
  --> ⊢ ‖x - y‖ ^ 2 * ρ y / ‖x - y‖ = …
  simp only [nsq, Fin.sum_univ_three, PiLp.sub_apply]; /-> ⊢ ((x.ofLp 0 - y.ofLp 0) ^ 2 + (x.ofLp 1 - y.ofLp 1) ^ 2 + (x.ofLp 2 - y.ofLp 2) ^ 2) * ρ y / ‖x - y‖ = ((x.ofLp 0 ^ 2 + x.ofLp 1 ^ 2 + x.ofLp 2 ^ 2) * ρ y + (y.ofLp 0 ^ 2 + y.ofLp 1 ^ 2 + y.ofLp 2 ^ 2) * ρ y + (-2 * x.ofLp 0 * (y.ofLp 0 * ρ y) + -2 * x.ofLp 1 * (y.ofLp 1 * ρ y) + -2 * x.ofLp 2 * (y.ofLp 2 * ρ y))) / ‖x - y‖ -/ ring
theorem Hm.der' (hh : Hm l h) (v : Space) : Hm (l - 1) (pd v h) := by
  rcases l with _ | l
  --> hh : Hm 0 h  ⊢ Hm (0 - 1) (pd v h)
  · rw [funext (hh.pd_zero v)]; /-> ⊢ Hm (0 - 1) fun x => 0 -/ exact ⟨contDiff_const, by simp, fun x => by unfold QM.lap pd; /-> x : Space  ⊢ ∑ k, (fderiv ℝ (fun x => (fderiv ℝ (fun x => 0) x) (unit k)) x) (unit k) = 0 -/ simp⟩
  --> hh : Hm (l + 1) h  ⊢ Hm (l + 1 - 1) (pd v h)
  · exact hh.der v
theorem Hm.up (hh : Hm l h) (k : Fin 3) : Hm (l + 1) fun y => y k * h y + -(2 * l + 1 : ℝ)⁻¹ * (‖y‖ ^ 2 * pd (unit k) h y) := by
  have d := hh.der' (unit k)
  --> d : Hm (l - 1) (pd (unit k) h)
  have s1 : ContDiff ℝ (⊤ : ℕ∞) fun y : Space => y k := by fun_prop
  have s2 : ContDiff ℝ (⊤ : ℕ∞) fun y : Space => ‖y‖ ^ 2 := contDiff_norm_sq ℝ
  refine ⟨(s1.mul hh.smooth).add (contDiff_const.mul (s2.mul d.smooth)), fun t x => ?_, fun x => ?_⟩
  --> t : ℝ;  x : Space
  --> ⊢ (t • x).ofLp k * h (t • x) + -(2 * ↑l + 1)⁻¹ * (‖t • x‖ ^ 2 * pd (unit k) h (t • x)) = t ^ (l + 1) * (x.ofLp k * h x + -(2 * ↑l + 1)⁻¹ * (‖x‖ ^ 2 * pd (unit k) h x))
  · simp only [hh.hom, d.hom, norm_smul, mul_pow, norm_eq_abs, sq_abs, PiLp.smul_apply, smul_eq_mul]
    --> ⊢ t * x.ofLp k * (t ^ l * h x) + -(2 * ↑l + 1)⁻¹ * (t ^ 2 * ‖x‖ ^ 2 * (t ^ (l - 1) * pd (unit k) h x)) = …
    rcases l with _ | l
    --> hh : Hm 0 h;  d : Hm (0 - 1) (pd (unit k) h)
    --> ⊢ t * x.ofLp k * (t ^ 0 * h x) + -(2 * ↑0 + 1)⁻¹ * (t ^ 2 * ‖x‖ ^ 2 * (t ^ (0 - 1) * pd (unit k) h x)) = t ^ (0 + 1) * (x.ofLp k * h x + -(2 * ↑0 + 1)⁻¹ * (‖x‖ ^ 2 * pd (unit k) h x))
    · simp [hh.pd_zero, mul_assoc]
    --> hh : Hm (l + 1) h;  d : Hm (l + 1 - 1) (pd (unit k) h)
    --> ⊢ t * x.ofLp k * (t ^ (l + 1) * h x) + -(2 * ↑(l + 1) + 1)⁻¹ * (t ^ 2 * ‖x‖ ^ 2 * (t ^ (l + 1 - 1) * pd (unit k) h x)) = t ^ (l + 1 + 1) * (x.ofLp k * h x + -(2 * ↑(l + 1) + 1)⁻¹ * (‖x‖ ^ 2 * pd (unit k) h x))
    · simp only [Nat.add_sub_cancel]; /-> ⊢ t * x.ofLp k * (t ^ (l + 1) * h x) + -(2 * ↑(l + 1) + 1)⁻¹ * (t ^ 2 * ‖x‖ ^ 2 * (t ^ l * pd (unit k) h x)) = … -/ ring
  --> x : Space  ⊢ QM.lap (fun y => y.ofLp k * h y + -(2 * ↑l + 1)⁻¹ * (‖y‖ ^ 2 * pd (unit k) h y)) x = 0
  · rw [lap_add (s1.mul hh.smooth) (contDiff_const.mul (s2.mul d.smooth)), lap_const_mul, lap_mul s1 hh.smooth, lap_mul s2 d.smooth, hh.lap, d.lap]
    --> ⊢ QM.lap (fun y => y.ofLp k) x * h x + 2 * ∑ k_1, pd (unit k_1) (fun y => y.ofLp k) x * pd (unit k_1) h x + x.ofLp k * 0 + -(2 * ↑l + 1)⁻¹ * (QM.lap (fun y => ‖y‖ ^ 2) x * pd (unit k) h x + 2 * ∑ k_1, pd (unit k_1) (fun y => ‖y‖ ^ 2) x * pd (unit k_1) (pd (unit k) h) x + ‖x‖ ^ 2 * 0) = 0
    simp only [QM.lap, pd_norm_fun, pd_coord_fun, pd_const_mul_fun, mul_assoc, ← mul_sum, d.euler]
    --> ⊢ (∑ x_1, pd (unit x_1) (fun x => (unit x_1).ofLp k) x) * h x + 2 * ∑ x_1, (unit x_1).ofLp k * pd (unit x_1) h x + x.ofLp k * 0 + -(2 * ↑l + 1)⁻¹ * (2 * ((∑ i, (unit i).ofLp i) * pd (unit k) h x) + 2 * (2 * (↑(l - 1) * pd (unit k) h x)) + ‖x‖ ^ 2 * 0) = 0
    have u (i j) : unit i j = if j = i then 1 else 0 := by simp [unit]
    have z (v) (c : ℝ) : pd v (fun _ => c) x = 0 := by simp [pd]
    --> z : ∀ (v : Space) (c : ℝ), pd v (fun x => c) x = 0
    rcases l with _ | l
    --> hh : Hm 0 h;  d : Hm (0 - 1) (pd (unit k) h)
    --> ⊢ … + -(2 * ↑0 + 1)⁻¹ * (… + 2 * (2 * (↑(0 - 1) * pd (unit k) h x)) + ‖x‖ ^ 2 * 0) = 0
    · simp [hh.pd_zero, z]
    --> hh : Hm (l + 1) h;  d : Hm (l + 1 - 1) (pd (unit k) h)
    --> ⊢ … + -(2 * ↑(l + 1) + 1)⁻¹ * (… + 2 * (2 * (↑(l + 1 - 1) * pd (unit k) h x)) + ‖x‖ ^ 2 * 0) = 0
    · simp [z, u]; field_simp; /-> ⊢ 2 * pd (unit k) h x * (2 * (↑l + 1) + 1 + -(3 + 2 * ↑l)) = (2 * (↑l + 1) + 1) * 0 -/ ring
def wr (l N p q : ℕ) (r : ℝ) : ℝ := (igc (N + l + 2 + p) 0 - ig (N + l + 2 + p) r) * r ^ q / r ^ (l + 1) + r ^ (l + p) * ig (N - l + 1 + q) r
def cnv (kind : ℕ) (ρ : Fn) : Fn := if kind = 0 then pot ρ else upot ρ
def vr (kind l N : ℕ) (r : ℝ) : ℝ := ∑ e ∈ range 2, ∑ k ∈ range 118, vco kind l N e k * (r ^ k / r ^ 25 * exp (-32 * r) ^ e)
theorem wr_eq {N p q : ℕ} (hl : l < 25) (hN : N < 89) (h : l ≤ N) (hp : p + q ≤ 2) {r : ℝ} (hr : r ≠ 0) :
    ∑ e ∈ range 2, ∑ k ∈ range 118, wco l N p q e k * (r ^ k / r ^ 25 * exp (-32 * r) ^ e) = wr l N p q r := by
  have s (m s : ℕ) (h : s + m < 118) : ∑ k ∈ range 118, igs m s k * (r ^ k / r ^ 25 * exp (-32 * r)) = r ^ s / r ^ 25 * ig m r := by
    simp only [igs, ite_mul, zero_mul, ← sum_filter]
    --> ⊢ ∑ a ∈ range 118 with s ≤ a ∧ a ≤ s + m, igc m (a - s) * (r ^ a / r ^ 25 * rexp (-32 * r)) = r ^ s / r ^ 25 * ig m r
    rw [show {k ∈ range 118 | s ≤ k ∧ k ≤ s + m} = Ico s (s + (m + 1)) by ext; simp; omega, sum_Ico_eq_sum_range, ig, mul_sum]
    --> ⊢ ∑ k ∈ range (s + (m + 1) - s), igc m (s + k - s) * (r ^ (s + k) / r ^ 25 * rexp (-32 * r)) = ∑ i ∈ range (m + 1), r ^ s / r ^ 25 * (igc m i * (r ^ i * rexp (-32 * r)))
    simp only [Nat.add_sub_cancel_left]; congr! 1; /-> a✝ : x✝ ∈ range (m + 1)  ⊢ igc m x✝ * (r ^ (s + x✝) / r ^ 25 * rexp (-32 * r)) = r ^ s / r ^ 25 * (igc m x✝ * (r ^ x✝ * rexp (-32 * r))) -/ ring
  rw [sum_range_succ, sum_range_one]
  --> ⊢ ∑ k ∈ range 118, wco l N p q 0 k * (r ^ k / r ^ 25 * rexp (-32 * r) ^ 0) + ∑ k ∈ range 118, wco l N p q 1 k * (r ^ k / r ^ 25 * rexp (-32 * r) ^ 1) = wr l N p q r
  simp only [wco, if_true, one_ne_zero, if_false, pow_one, sub_mul, sum_sub_distrib, ite_mul, zero_mul, sum_ite_eq']
  --> ⊢ (if 24 - l + q ∈ range 118 then igc (N + l + 2 + p) 0 * (r ^ (24 - l + q) / r ^ 25 * rexp (-32 * r) ^ 0) else 0) + (∑ x ∈ range 118, igs (N - l + 1 + q) (25 + l + p) x * (r ^ x / r ^ 25 * rexp (-32 * r)) - ∑ x ∈ range 118, igs (N + l + 2 + p) (24 - l + q) x * (r ^ x / r ^ 25 * rexp (-32 * r))) = wr l N p q r
  rw [s _ _ (by omega), s _ _ (by omega), if_pos (mem_range.2 (by omega)), wr]
  --> ⊢ … + (r ^ (25 + l + p) / r ^ 25 * ig (N - l + 1 + q) r - r ^ (24 - l + q) / r ^ 25 * ig (N + l + 2 + p) r) = (igc (N + l + 2 + p) 0 - ig (N + l + 2 + p) r) * r ^ q / r ^ (l + 1) + r ^ (l + p) * ig (N - l + 1 + q) r
  have : r ^ (24 - l) = r ^ 24 / r ^ l := pow_sub₀ r hr (by omega)
  simp only [pow_add, this]; field_simp; /-> ⊢ igc (N + l + 2 + p) 0 * r ^ q + (r * (r ^ l) ^ 2 * r ^ p * ig (N - l + 1 + q) r - r ^ q * ig (N + l + 2 + p) r) = r ^ q * … + r * (r ^ l) ^ 2 * r ^ p * ig (N - l + 1 + q) r -/ ring
theorem cnv_mono (kind c N : ℕ) (hl : lq c < 25) (hN : N < 89) (h : lq c ≤ N) (hx : x ≠ 0) :
    cnv kind (fun y => Y c y * mo N y) x = Y c x * vr kind (lq c) N ‖x‖ := by
  have r0 := norm_ne_zero_iff.2 hx
  --> r0 : ‖x‖ ≠ 0
  have W (p q) (hp : p + q ≤ 2) := wr_eq hl hN h hp r0
  --> W : ∀ (p q : ℕ), p + q ≤ 2 → ∑ e ∈ range 2, ∑ k ∈ range 118, wco (lq c) N p q e k * (‖x‖ ^ k / ‖x‖ ^ 25 * rexp (-32 * ‖x‖) ^ e) = wr (lq c) N p q ‖x‖
  obtain ⟨n, rfl⟩ := Nat.exists_eq_add_of_le' h
  --> n : ℕ;  hN : n + lq c < 89;  h : lq c ≤ n + lq c
  --> W : ∀ (p q : ℕ), p + q ≤ 2 → ∑ e ∈ range 2, ∑ k ∈ range 118, wco (lq c) (n + lq c) p q e k * … = wr (lq c) (n + lq c) p q ‖x‖
  --> ⊢ cnv kind (fun y => Y c y * mo (n + lq c) y) x = Y c x * vr kind (lq c) (n + lq c) ‖x‖
  have e : ∀ᵐ y, Y c y * mo (n + lq c) y = Hs c y * mo n y := ae_ne0.mono fun y hy => by simp only [Hs_Y c hy, mo]; /-> y : Space;  hy : y ≠ 0  ⊢ Y c y * (‖y‖ ^ (n + lq c) * rexp (-32 * ‖y‖)) = ‖y‖ ^ lq c * Y c y * (‖y‖ ^ n * rexp (-32 * ‖y‖)) -/ ring
  have hh := Hs_hm c
  --> hh : Hm (lq c) (Hs c)
  simp only [cnv, vr, vco, mul_assoc (4 * π / _), ← mul_sum]
  --> ⊢ (if kind = 0 then pot fun y => Y c y * mo (n + lq c) y else upot fun y => Y c y * mo (n + lq c) y) x = Y c x * (4 * π / (2 * ↑(lq c) + 1) * ∑ i ∈ range 2, ∑ i_1 ∈ range 118, (if kind = 0 then wco (lq c) (n + lq c) 0 0 i i_1 else wco (lq c) (n + lq c) 2 0 i i_1 / (2 * ↑(lq c) + 3) - wco (lq c) (n + lq c) 0 2 i i_1 / (2 * ↑(lq c) - 1)) * (‖x‖ ^ i_1 / ‖x‖ ^ 25 * rexp (-32 * ‖x‖) ^ i))
  split_ifs
  --> h✝ : kind = 0
  --> ⊢ pot (fun y => Y c y * mo (n + lq c) y) x = Y c x * (4 * π / (2 * ↑(lq c) + 1) * ∑ x_1 ∈ range 2, ∑ x_2 ∈ range 118, wco (lq c) (n + lq c) 0 0 x_1 x_2 * (‖x‖ ^ x_2 / ‖x‖ ^ 25 * rexp (-32 * ‖x‖) ^ x_1))
  · rw [W 0 0 (by simp), pot_congr e, pot_mono hh n hx, Hs_Y c hx, wr, Nat.add_sub_cancel, show n + lq c + lq c = n + 2 * lq c by ring]
    --> ⊢ ‖x‖ ^ lq c * Y c x * (4 * π / (2 * ↑(lq c) + 1) * ((igc (n + 2 * lq c + 2) 0 - ig (n + 2 * lq c + 2) ‖x‖) / ‖x‖ ^ (2 * lq c + 1) + ig (n + 1) ‖x‖)) = Y c x * (4 * π / (2 * ↑(lq c) + 1) * ((igc (n + 2 * lq c + 2 + 0) 0 - ig (n + 2 * lq c + 2 + 0) ‖x‖) * ‖x‖ ^ 0 / ‖x‖ ^ (lq c + 1) + ‖x‖ ^ (lq c + 0) * ig (n + 1 + 0) ‖x‖))
    field_simp; /-> ⊢ ‖x‖ ^ lq c * Y c x * (igc (n + 2 * lq c + 2) 0 - ig (n + 2 * lq c + 2) ‖x‖ + ‖x‖ ^ (2 * lq c + 1) * ig (n + 1) ‖x‖) * ‖x‖ ^ (lq c + 1) = Y c x * ‖x‖ ^ (2 * lq c + 1) * (igc (n + 2 * lq c + 2) 0 - ig (n + 2 * lq c + 2) ‖x‖ + ig (n + 1) ‖x‖ * ‖x‖ ^ (lq c + 1) * ‖x‖ ^ (lq c + 0)) -/ ring
  --> h✝ : ¬kind = 0
  --> ⊢ upot (fun y => Y c y * mo (n + lq c) y) x = Y c x * (4 * π / (2 * ↑(lq c) + 1) * ∑ x_1 ∈ range 2, ∑ x_2 ∈ range 118, (wco (lq c) (n + lq c) 2 0 x_1 x_2 / (2 * ↑(lq c) + 3) - wco (lq c) (n + lq c) 0 2 x_1 x_2 / (2 * ↑(lq c) - 1)) * (‖x‖ ^ x_2 / ‖x‖ ^ 25 * rexp (-32 * ‖x‖) ^ x_1))
  simp only [sub_mul, sum_sub_distrib, div_mul_eq_mul_div (wco _ _ _ _ _ _), ← sum_div]
  --> ⊢ … = Y c x * (4 * π / (2 * ↑(lq c) + 1) * ((∑ i ∈ range 2, ∑ i_1 ∈ range 118, wco (lq c) (n + lq c) 2 0 i i_1 * (‖x‖ ^ i_1 / ‖x‖ ^ 25 * rexp (-32 * ‖x‖) ^ i)) / (2 * ↑(lq c) + 3) - (∑ i ∈ range 2, ∑ i_1 ∈ range 118, wco (lq c) (n + lq c) 0 2 i i_1 * (‖x‖ ^ i_1 / ‖x‖ ^ 25 * rexp (-32 * ‖x‖) ^ i)) / (2 * ↑(lq c) - 1)))
  rw [W 2 0 le_rfl, W 0 2 le_rfl, show upot (fun y => Y c y * mo (n + lq c) y) x = upot (fun y => Hs c y * mo n y) x from
    integral_congr_ae (e.mono fun y h => by simp only [h]), upot_eq (by fun_prop)]
  --> ⊢ ‖x‖ ^ 2 * pot (fun y => Hs c y * mo n y) x + pot (fun y => ‖y‖ ^ 2 * (Hs c y * mo n y)) x + ∑ k, -2 * x.ofLp k * pot (fun y => y.ofLp k * (Hs c y * mo n y)) x = Y c x * (4 * π / (2 * ↑(lq c) + 1) * (wr (lq c) (n + lq c) 2 0 ‖x‖ / (2 * ↑(lq c) + 3) - wr (lq c) (n + lq c) 0 2 ‖x‖ / (2 * ↑(lq c) - 1)))
  have e1 : (fun y => ‖y‖ ^ 2 * (Hs c y * mo n y)) = fun y => Hs c y * mo (n + 2) y := by ext; simp only [mo]; /-> ⊢ ‖x✝‖ ^ 2 * (Hs c x✝ * (‖x✝‖ ^ n * rexp (-32 * ‖x✝‖))) = Hs c x✝ * (‖x✝‖ ^ (n + 2) * rexp (-32 * ‖x✝‖)) -/ ring
  have e2 (k : Fin 3) := pot_add (x := x) (ρ := fun y => (y k * Hs c y + -(2 * lq c + 1 : ℝ)⁻¹ * (‖y‖ ^ 2 * pd (unit k) (Hs c) y)) * mo n y)
    (τ := fun y => (2 * lq c + 1 : ℝ)⁻¹ * (pd (unit k) (Hs c) y * mo (n + 2) y))
    (by have := (hh.der' (unit k)).temp; fun_prop) (by have := (hh.der' (unit k)).temp; /-> k : Fin 3;  this : Tempered (pd (unit k) (Hs c))  ⊢ Rapid fun y => (2 * ↑(lq c) + 1)⁻¹ * (pd (unit k) (Hs c) y * mo (n + 2) y) -/ fun_prop)
  --> e2 : ∀ (k : Fin 3), pot (fun y => (y.ofLp k * Hs c y + -(2 * ↑(lq c) + 1)⁻¹ * (‖y‖ ^ 2 * pd (unit k) (Hs c) y)) * mo n y + (2 * ↑(lq c) + 1)⁻¹ * (pd (unit k) (Hs c) y * mo (n + 2) y)) x = pot (fun y => (y.ofLp k * Hs c y + -(2 * ↑(lq c) + 1)⁻¹ * (‖y‖ ^ 2 * pd (unit k) (Hs c) y)) * mo n y) x + pot (fun y => (2 * ↑(lq c) + 1)⁻¹ * (pd (unit k) (Hs c) y * mo (n + 2) y)) x
  have e3 (k : Fin 3) (y : Space) : (y k * Hs c y + -(2 * lq c + 1 : ℝ)⁻¹ * (‖y‖ ^ 2 * pd (unit k) (Hs c) y)) * mo n y +
    (2 * lq c + 1 : ℝ)⁻¹ * (pd (unit k) (Hs c) y * mo (n + 2) y) = y k * (Hs c y * mo n y) := by simp only [mo]; /-> ⊢ … * (‖y‖ ^ n * rexp (-32 * ‖y‖)) + (2 * ↑(lq c) + 1)⁻¹ * (pd (unit k) (Hs c) y * (‖y‖ ^ (n + 2) * rexp (-32 * ‖y‖))) = y.ofLp k * (Hs c y * (‖y‖ ^ n * rexp (-32 * ‖y‖))) -/ ring
  simp only [e3, pot_mul, pot_mono (hh.up _) _ hx, pot_mono (hh.der' _) _ hx] at e2
  have e4 (a b d : ℝ) : ∑ k, -2 * x k * ((x k * Hs c x + -d * (‖x‖ ^ 2 * pd (unit k) (Hs c) x)) * a + d * (pd (unit k) (Hs c) x * b)) =
      -2 * Hs c x * (‖x‖ ^ 2 * (1 - d * lq c) * a + d * lq c * b) := by
    have h1 := hh.euler x; have h2 := nsq x
    --> h1 : ∑ k, x.ofLp k * pd (unit k) (Hs c) x = ↑(lq c) * Hs c x;  h2 : ‖x‖ ^ 2 = ∑ k, x.ofLp k ^ 2
    simp only [Fin.sum_univ_three] at h1 h2 ⊢
    --> h1 : x.ofLp 0 * pd (unit 0) (Hs c) x + x.ofLp 1 * pd (unit 1) (Hs c) x + x.ofLp 2 * pd (unit 2) (Hs c) x = ↑(lq c) * Hs c x
    --> h2 : ‖x‖ ^ 2 = x.ofLp 0 ^ 2 + x.ofLp 1 ^ 2 + x.ofLp 2 ^ 2
    --> ⊢ -2 * x.ofLp 0 * ((x.ofLp 0 * Hs c x + -d * (‖x‖ ^ 2 * pd (unit 0) (Hs c) x)) * a + d * (pd (unit 0) (Hs c) x * b)) + -2 * x.ofLp 1 * ((x.ofLp 1 * Hs c x + -d * (‖x‖ ^ 2 * pd (unit 1) (Hs c) x)) * a + d * (pd (unit 1) (Hs c) x * b)) + -2 * x.ofLp 2 * ((x.ofLp 2 * Hs c x + -d * (‖x‖ ^ 2 * pd (unit 2) (Hs c) x)) * a + d * (pd (unit 2) (Hs c) x * b)) = …
    linear_combination (2 * d * ‖x‖ ^ 2 * a - 2 * d * b) * h1 + 2 * Hs c x * a * h2
  simp only [e1, e2, e4, pot_mono hh _ hx]
  simp only [Hs_Y c hx, wr, Nat.add_sub_cancel]
  generalize ‖x‖ = r at *
  --> r : ℝ;  r0 : r ≠ 0
  --> W : ∀ (p q : ℕ), p + q ≤ 2 → ∑ e ∈ range 2, ∑ k ∈ range 118, wco (lq c) (n + lq c) p q e k * (r ^ k / r ^ 25 * rexp (-32 * r) ^ e) = wr (lq c) (n + lq c) p q r
  --> e4 : ∀ (a b d : ℝ), ∑ k, -2 * x.ofLp k * ((x.ofLp k * Hs c x + -d * (r ^ 2 * pd (unit k) (Hs c) x)) * a + d * (pd (unit k) (Hs c) x * b)) = -2 * Hs c x * (r ^ 2 * (1 - d * ↑(lq c)) * a + d * ↑(lq c) * b)
  --> ⊢ (long)
  rcases lq c with _ | l
  · norm_num [add_assoc]; field_simp; /-> ⊢ Y c x * (r ^ 2 * (igc (n + 2) 0 - ig (n + 2) r + r * ig (n + 1) r) * 3 + ((igc (n + 4) 0 - ig (n + 4) r + r * ig (n + 3) r) * 3 + -(2 * (igc (n + 4) 0 - ig (n + 4) r + r ^ 3 * ig (n + 1) r)))) = Y c x * (igc (n + 4) 0 - ig (n + 4) r + r ^ 3 * ig (n + 1) r - -(r * 3 * (r * (igc (n + 2) 0 - ig (n + 2) r) + ig (n + 3) r))) -/ ring
  --> l : ℕ  ⊢ (long)
  · have : 2 * ((l + 1 : ℕ) : ℝ) - 1 = 2 * l + 1 := by push_cast; /-> ⊢ 2 * (↑l + 1) - 1 = 2 * ↑l + 1 -/ ring
    rw [this]; simp only [Nat.add_sub_cancel]; push_cast; field_simp; ring_nf
theorem cnv_congr (kind : ℕ) (h : ∀ᵐ y, ρ y = τ y) : cnv kind ρ = cnv kind τ := by
  unfold cnv; rw [pot_congr h]; congr 1; /-> ⊢ upot ρ = upot τ -/ exact funext fun _ => integral_congr_ae (h.mono fun y h => by simp only [h])
theorem cnv_sum (kind : ℕ) {K : Type*} (s : Finset K) (c : K → ℝ) {ρ : K → Fn} (h : ∀ k, Rapid (ρ k)) :
    cnv kind (fun y => ∑ k ∈ s, c k * ρ k y) x = ∑ k ∈ s, c k * cnv kind (ρ k) x := by
  unfold cnv; split_ifs
  --> h✝ : kind = 0  ⊢ pot (fun y => ∑ k ∈ s, c k * ρ k y) x = ∑ x_1 ∈ s, c x_1 * pot (ρ x_1) x
  · rw [pot_sum _ (by fun_prop)]; /-> ⊢ ∑ k ∈ s, pot (fun y => c k * ρ k y) x = ∑ x_1 ∈ s, c x_1 * pot (ρ x_1) x -/ simp only [pot_mul]
  --> h✝ : ¬kind = 0  ⊢ upot (fun y => ∑ k ∈ s, c k * ρ k y) x = ∑ x_1 ∈ s, c x_1 * upot (ρ x_1) x
  · exact ip_sum s (f := fun y => ‖x - y‖) (by fun_prop) h c
@[fun_prop] theorem slow_cnv (kind : ℕ) (h : Rapid ρ) : Slow (cnv kind ρ) := by unfold cnv; split_ifs; /-> h✝ : kind = 0  ⊢ Slow (pot ρ) -/ exacts [slow_pot h, slow_upot h]
def ser (K : ℕ) (c : ℕ → ℝ) (r : ℝ) : ℝ := ∑ k ∈ range K, c k * r ^ k
theorem cnv_wave (kind : ℕ) {n : ℕ} (hn : n ≤ 25) (f A : ℕ → ℝ) (low : ∀ c N, A c ≠ 0 → N < lq c → f N = 0)
    (e : ∀ᵐ y, ρ y = ser 89 f ‖y‖ * exp (-32 * ‖y‖) * ∑ c ∈ range (n * n), A c * Y c y) (hx : x ≠ 0) :
    cnv kind ρ x = ∑ c ∈ range (n * n), A c * Y c x * ∑ N ∈ range 89, f N * vr kind (lq c) N ‖x‖ := by
  rw [cnv_congr kind (τ := fun y => ∑ c ∈ range (n * n), A c * ∑ N ∈ range 89, f N * (Y c y * mo N y)) (e.mono fun y h => by
    --> y : Space;  h : ρ y = ser 89 f ‖y‖ * rexp (-32 * ‖y‖) * ∑ c ∈ range (n * n), A c * Y c y
    --> ⊢ ρ y = ∑ c ∈ range (n * n), A c * ∑ N ∈ range 89, f N * (Y c y * mo N y)
    rw [h, mul_sum]; simp only [ser, mo, sum_mul, mul_sum]; congr! 2; ring), cnv_sum _ _ _ (by fun_prop)]
  --> ⊢ ∑ k ∈ range (n * n), A k * cnv kind (fun y => ∑ N ∈ range 89, f N * (Y k y * mo N y)) x = …
  refine sum_congr rfl fun c hc => ?_
  --> c : ℕ;  hc : c ∈ range (n * n)
  --> ⊢ A c * cnv kind (fun y => ∑ N ∈ range 89, f N * (Y c y * mo N y)) x = …
  by_cases a : A c = 0
  --> a : A c = 0
  · simp [a]
  --> a : ¬A c = 0
  rw [cnv_sum _ _ _ (by fun_prop), mul_assoc, mul_sum _ _ (Y c x)]; congr! 2 with N hN
  --> N : ℕ;  hN : N ∈ range 89
  --> ⊢ f N * cnv kind (fun y => Y c y * mo N y) x = Y c x * (f N * vr kind (lq c) N ‖x‖)
  by_cases b : N < lq c
  --> b : N < lq c
  · simp [low c N a b]
  --> b : ¬N < lq c
  rw [cnv_mono _ _ _ ((lq_lt.2 (mem_range.1 hc)).trans_le hn) (mem_range.1 hN) (by omega) hx]; /-> ⊢ f N * (Y c x * vr kind (lq c) N ‖x‖) = Y c x * (f N * vr kind (lq c) N ‖x‖) -/ ring
end
end NI
end

-- Module FP
section
namespace NI
open QM Finset Numerics Real Filter Topology
noncomputable section
theorem exists_E1 : ∃ c : ℝ, ∃ E : ℝ → ℝ, (∀ r > 0, HasDerivAt E (-(exp (-r) / r)) r) ∧ Tendsto E atTop (𝓝 0) ∧
    Tendsto (fun r => E r + log r) (𝓝 0) (𝓝 c) := by
  let g := dslope (fun t : ℝ => -exp (-t)) 0
  have hg : Continuous g := continuousOn_univ.1 ((continuousOn_dslope univ_mem).2 ⟨by fun_prop, by fun_prop⟩)
  have dg (r) := (hg.integral_hasStrictDerivAt 0 r).hasDerivAt
  --> dg : ∀ (r : ℝ), HasDerivAt (fun u => ∫ (x : ℝ) in 0..u, g x) (g r) r
  let A (r : ℝ) := (∫ t in 0..r, g t) - log r
  have dA (r : ℝ) (hr : 0 < r) : HasDerivAt A (-(exp (-r) / r)) r :=
    ((dg r).sub (hasDerivAt_log hr.ne')).congr_deriv (by simp [g, dslope_of_ne _ hr.ne', slope]; /-> r : ℝ;  hr : 0 < r  ⊢ r⁻¹ * (-rexp (-r) + 1) - r⁻¹ = -(rexp (-r) / r) -/ ring)
  have l := tendsto_limUnder_of_hasDerivAt_of_integrableOn_Ioi (a := 1) (fun r hr => dA r (one_pos.trans hr))
    ((integrableOn_exp_neg_Ioi 1).mono' (Measurable.aestronglyMeasurable (by fun_prop)) (ae_restrict_of_forall_mem measurableSet_Ioi fun r (hr : 1 < r) => by
      --> r : ℝ;  hr : 1 < r  ⊢ ‖-(rexp (-r) / r)‖ ≤ rexp (-r)
      rw [norm_neg, norm_of_nonneg (by positivity)]; /-> ⊢ rexp (-r) / r ≤ rexp (-r) -/ exact div_le_self (by positivity) hr.le))
  --> l : Tendsto A atTop (𝓝 (atTop.limUnder A))
  refine ⟨-limUnder atTop A, fun r => A r - limUnder atTop A, fun r hr => (dA r hr).sub_const _, by simpa using l.sub_const (limUnder atTop A), ?_⟩
  --> ⊢ Tendsto (fun r => (fun r => A r - atTop.limUnder A) r + log r) (𝓝 0) (𝓝 (-atTop.limUnder A))
  have := (dg 0).continuousAt.tendsto.sub_const (limUnder atTop A)
  --> this : Tendsto (fun x => (∫ (x : ℝ) in 0..x, g x) - atTop.limUnder A) (𝓝 0) (𝓝 ((∫ (x : ℝ) in 0..0, g x) - atTop.limUnder A))
  simp only [intervalIntegral.integral_same, zero_sub] at this
  --> this : Tendsto (fun x => (∫ (x : ℝ) in 0..x, g x) - atTop.limUnder A) (𝓝 0) (𝓝 (-atTop.limUnder A))
  exact this.congr fun r => by simp only [A]; /-> r : ℝ  ⊢ ((∫ (x : ℝ) in 0..r, g x) - atTop.limUnder fun r => (∫ (x : ℝ) in 0..r, g x) - log r) = ((∫ (x : ℝ) in 0..r, g x) - log r - atTop.limUnder fun r => (∫ (x : ℝ) in 0..r, g x) - log r) + log r -/ ring
def Lim (A : ℝ → ℝ) (v : ℝ) : Prop := ∃ (p : Polynomial ℝ) (d : ℝ), p.eval 0 = v ∧
  Tendsto (fun r => A r - p.eval r⁻¹ - d * (exists_E1.choose - log r)) (𝓝[>] 0) (𝓝 0)
variable {A B f g : ℝ → ℝ} {v w : ℝ}
theorem Lim.of (h : Tendsto A (𝓝[>] 0) (𝓝 v)) : Lim A v := ⟨.C v, 0, by simp, by simpa using h.sub_const v⟩
theorem Lim.comb (h : Lim A v) (h' : Lim B w) (a b : ℝ) : Lim (fun r => a * A r + b * B r) (a * v + b * w) := by
  obtain ⟨p, d, rfl, h⟩ := h; obtain ⟨q, e, rfl, h'⟩ := h'
  --> p : Polynomial ℝ;  d : ℝ
  --> h : Tendsto (fun r => A r - Polynomial.eval r⁻¹ p - d * (exists_E1.choose - log r)) (𝓝[>] 0) (𝓝 0)
  --> q : Polynomial ℝ;  e : ℝ
  --> h' : Tendsto (fun r => B r - Polynomial.eval r⁻¹ q - e * (exists_E1.choose - log r)) (𝓝[>] 0) (𝓝 0)
  --> ⊢ Lim (fun r => a * A r + b * B r) (a * Polynomial.eval 0 p + b * Polynomial.eval 0 q)
  have := (h.const_mul a).add (h'.const_mul b); simp only [mul_zero, add_zero] at this
  --> this : Tendsto (fun x => a * (A x - Polynomial.eval x⁻¹ p - d * (exists_E1.choose - log x)) + b * (B x - Polynomial.eval x⁻¹ q - e * (exists_E1.choose - log x))) (𝓝[>] 0) (𝓝 0)
  exact ⟨a • p + b • q, a * d + b * e, by simp, this.congr fun r => by simp only [Polynomial.eval_add, Polynomial.eval_smul, smul_eq_mul]; /-> r : ℝ  ⊢ a * (A r - Polynomial.eval r⁻¹ p - d * (exists_E1.choose - log r)) + b * (B r - Polynomial.eval r⁻¹ q - e * (exists_E1.choose - log r)) = a * A r + b * B r - (a * Polynomial.eval r⁻¹ p + b * Polynomial.eval r⁻¹ q) - (a * d + b * e) * (exists_E1.choose - log r) -/ ring⟩
theorem Lim.unique (h : Lim A v) (h' : Tendsto A (𝓝[>] 0) (𝓝 w)) : w = v := by
  obtain ⟨p, d, rfl, h⟩ := h
  --> p : Polynomial ℝ;  d : ℝ
  --> h : Tendsto (fun r => A r - Polynomial.eval r⁻¹ p - d * (exists_E1.choose - log r)) (𝓝[>] 0) (𝓝 0)
  --> ⊢ w = Polynomial.eval 0 p
  generalize exists_E1.choose = c at h
  --> c : ℝ;  h : Tendsto (fun r => A r - Polynomial.eval r⁻¹ p - d * (c - log r)) (𝓝[>] 0) (𝓝 0)
  have z (q : Polynomial ℝ) (h : Tendsto (fun x => q.eval x) atTop (𝓝 0)) : q.eval 0 = 0 := by
    rw [Polynomial.leadingCoeff_eq_zero.1 (q.tendsto_nhds_iff.1 h).1]; /-> ⊢ Polynomial.eval 0 0 = 0 -/ simp
  have t : Tendsto (fun x => p.eval x + d * (c + log x)) atTop (𝓝 (w - 0)) :=
    ((h'.sub h).comp tendsto_inv_atTop_nhdsGT_zero).congr fun x => by simp; /-> x : ℝ  ⊢ A x⁻¹ - (A x⁻¹ - Polynomial.eval x p - d * (c + log x)) = Polynomial.eval x p + d * (c + log x) -/ ring
  have t2 := (t.comp (tendsto_id.const_mul_atTop (two_pos (α := ℝ)))).sub t
  --> t2 : Tendsto (fun x => ((fun x => Polynomial.eval x p + d * (c + log x)) ∘ fun x => 2 * id x) x - (Polynomial.eval x p + d * (c + log x))) atTop (𝓝 (w - 0 - (w - 0)))
  rw [sub_self] at t2
  --> t2 : Tendsto … atTop (𝓝 0)
  have d0 := z (p.comp (2 * .X) - p + .C (d * log 2)) (t2.congr' ((eventually_gt_atTop 0).mono fun x hx => by simp [log_mul two_ne_zero hx.ne']; /-> x : ℝ;  hx : 0 < x  ⊢ Polynomial.eval (2 * x) p + d * (c + (log 2 + log x)) - (Polynomial.eval x p + d * (c + log x)) = Polynomial.eval (2 * x) p - Polynomial.eval x p + d * log 2 -/ ring))
  --> d0 : Polynomial.eval 0 (p.comp (2 * Polynomial.X) - p + Polynomial.C (d * log 2)) = 0
  norm_num at d0
  --> d0 : d = 0
  have := z (p - .C w) (by simpa [d0] using t.sub_const w)
  --> this : Polynomial.eval 0 (p - Polynomial.C w) = 0
  simp at this; /-> this : Polynomial.eval 0 p - w = 0 -/ linarith
theorem lim_exp (a : ℝ) (k : ℕ) : Lim (fun r => exp (a * r) / r ^ k) (a ^ k / k.factorial) := by
  refine ⟨∑ i ∈ range (k + 1), .monomial (k - i) (a ^ i / i.factorial), 0, ?_, ?_⟩
  --> ⊢ Polynomial.eval 0 (∑ i ∈ range (k + 1), (Polynomial.monomial (k - i)) (a ^ i / ↑i.factorial)) = a ^ k / ↑k.factorial
  · rw [Polynomial.eval_finsetSum, sum_range_succ, sum_eq_zero fun i hi => by simp [show k - i ≠ 0 by have := mem_range.1 hi; omega]]; /-> ⊢ 0 + Polynomial.eval 0 ((Polynomial.monomial (k - k)) (a ^ k / ↑k.factorial)) = a ^ k / ↑k.factorial -/ simp
  --> ⊢ Tendsto (fun r => (fun r => rexp (a * r) / r ^ k) r - Polynomial.eval r⁻¹ (∑ i ∈ range (k + 1), (Polynomial.monomial (k - i)) (a ^ i / ↑i.factorial)) - 0 * (exists_E1.choose - log r)) (𝓝[>] 0) (𝓝 0)
  have := (exp_sub_sum_range_succ_isLittleO_pow k).comp_tendsto (show Tendsto (fun r : ℝ => a * r) (𝓝 0) (𝓝 0) from Continuous.tendsto' (by fun_prop) _ _ (by simp))
  --> this : ((fun x => rexp x - ∑ i ∈ range (k + 1), x ^ i / ↑i.factorial) ∘ fun r => a * r) =o[𝓝 0] ((fun x => x ^ k) ∘ fun r => a * r)
  simp only [Function.comp_def, mul_pow] at this
  --> this : (fun x => rexp (a * x) - ∑ x_1 ∈ range (k + 1), a ^ x_1 * x ^ x_1 / ↑x_1.factorial) =o[𝓝 0] fun x => a ^ k * x ^ k
  refine (this.of_const_mul_right.tendsto_div_nhds_zero.mono_left nhdsWithin_le_nhds).congr' (eventually_nhdsWithin_of_forall fun r (hr : 0 < r) => ?_)
  --> r : ℝ;  hr : 0 < r
  --> ⊢ (rexp (a * r) - ∑ x ∈ range (k + 1), a ^ x * r ^ x / ↑x.factorial) / r ^ k = … r
  simp only [zero_mul, sub_zero, sub_div, sum_div, Polynomial.eval_finsetSum, Polynomial.eval_monomial]
  --> ⊢ rexp (a * r) / r ^ k - ∑ i ∈ range (k + 1), a ^ i * r ^ i / ↑i.factorial / r ^ k = rexp (a * r) / r ^ k - ∑ x ∈ range (k + 1), a ^ x / ↑x.factorial * r⁻¹ ^ (k - x)
  congr! 2 with i hi
  --> i : ℕ;  hi : i ∈ range (k + 1)
  --> ⊢ a ^ i * r ^ i / ↑i.factorial / r ^ k = a ^ i / ↑i.factorial * r⁻¹ ^ (k - i)
  rw [inv_pow, pow_sub₀ _ hr.ne' (mem_range_succ_iff.1 hi)]; /-> ⊢ a ^ i * r ^ i / ↑i.factorial / r ^ k = a ^ i / ↑i.factorial * (r ^ k * (r ^ i)⁻¹)⁻¹ -/ field_simp
def HasFP (f : ℝ → ℝ) (v : ℝ) : Prop := ∃ A, (∀ r > 0, HasDerivAt A (-f r) r) ∧ Tendsto A atTop (𝓝 0) ∧ Lim A v
theorem HasFP.congr (h : HasFP f v) (e : ∀ r > 0, f r = g r) (e' : v = w) : HasFP g w := by
  obtain ⟨A, a, b, c⟩ := h; /-> A : ℝ → ℝ;  a : ∀ r > 0, HasDerivAt A (-f r) r;  b : Tendsto A atTop (𝓝 0);  c : Lim A v -/ exact ⟨A, fun r hr => e r hr ▸ a r hr, b, e' ▸ c⟩
theorem HasFP.comb (h : HasFP f v) (h' : HasFP g w) (a b : ℝ) : HasFP (fun r => a * f r + b * g r) (a * v + b * w) := by
  obtain ⟨A, a1, a2, a3⟩ := h; obtain ⟨B, b1, b2, b3⟩ := h'
  --> A : ℝ → ℝ;  a1 : ∀ r > 0, HasDerivAt A (-f r) r;  a2 : Tendsto A atTop (𝓝 0);  a3 : Lim A v
  --> B : ℝ → ℝ;  b1 : ∀ r > 0, HasDerivAt B (-g r) r;  b2 : Tendsto B atTop (𝓝 0);  b3 : Lim B w
  exact ⟨_, fun r hr => (((a1 r hr).const_mul a).fun_add ((b1 r hr).const_mul b)).congr_deriv (by ring), by simpa using (a2.const_mul a).add (b2.const_mul b), a3.comb b3 a b⟩
theorem HasFP.integral (h : HasFP f v) (i : IntegrableOn f (Set.Ioi 0)) : ∫ r in Set.Ioi 0, f r = v := by
  obtain ⟨A, a, b, c⟩ := h
  --> A : ℝ → ℝ;  a : ∀ r > 0, HasDerivAt A (-f r) r;  b : Tendsto A atTop (𝓝 0);  c : Lim A v
  have cov : AECover (volume.restrict (Set.Ioi (0 : ℝ))) (𝓝[>] (0 : ℝ)) Set.Ioi :=
    ⟨ae_restrict_of_forall_mem measurableSet_Ioi fun x hx => nhdsWithin_le_nhds (eventually_lt_nhds hx), fun _ => measurableSet_Ioi⟩
  refine c.unique ((cov.integral_tendsto_of_countably_generated i).congr' (eventually_nhdsWithin_of_forall fun r (hr : 0 < r) => ?_))
  --> r : ℝ;  hr : 0 < r  ⊢ ∫ (x : ℝ) in Set.Ioi r, f x ∂volume.restrict (Set.Ioi 0) = A r
  have s := Set.Ioi_subset_Ioi hr.le
  --> s : Set.Ioi r ⊆ Set.Ioi 0
  have := integral_Ioi_of_hasDerivAt_of_tendsto' (fun x hx => a x (hr.trans_le hx)) (i.mono_set s).neg b
  --> this : ∫ (x : ℝ) in Set.Ioi r, -f x = 0 - A r
  simpa [Measure.restrict_restrict_of_subset s, integral_neg] using this
theorem fp_pos {a : ℝ} (ha : 0 < a) (n : ℕ) : HasFP (fun r => r ^ n * exp (-a * r)) (n.factorial / a ^ (n + 1)) := by
  have d (n : ℕ) : HasFP (fun r => (a * r ^ n - n * r ^ (n - 1)) * exp (-a * r)) (0 ^ n) :=
    ⟨fun r => r ^ n * exp (-a * r), fun r _ => ((hasDerivAt_pow n r).mul (exp_deriv _ r)).congr_deriv (by ring),
      by simpa using tendsto_rpow_mul_exp_neg_mul_atTop_nhds_zero n a ha, .of ((Continuous.tendsto' (by fun_prop) _ _ (by simp)).mono_left nhdsWithin_le_nhds)⟩
  induction n with
  --> ⊢ HasFP (fun r => r ^ 0 * rexp (-a * r)) (↑(Nat.factorial 0) / a ^ (0 + 1))
  | zero => exact ((d 0).comb (d 0) a⁻¹ 0).congr (fun r _ => by simp; field_simp) (by simp)
  --> ih : HasFP (fun r => r ^ n * rexp (-a * r)) (↑n.factorial / a ^ (n + 1))
  --> ⊢ HasFP (fun r => r ^ (n + 1) * rexp (-a * r)) (↑(n + 1).factorial / a ^ (n + 1 + 1))
  | succ n ih => exact ((d (n + 1)).comb ih a⁻¹ ((n + 1) / a)).congr (fun r _ => by simp; field_simp; ring) (by simp [Nat.factorial_succ]; field_simp; /-> ⊢ a ^ (n + 1 + 1) = a * a ^ (n + 1) -/ ring)
theorem fp_neg (e k : ℕ) : HasFP (fun r => exp (-(32 * (e + 1)) * r) / r ^ (k + 1)) (fpneg e k) := by
  have ha : (0 : ℝ) < 32 * (e + 1) := by positivity
  induction k with
  | zero =>
    --> ⊢ HasFP (fun r => rexp (-(32 * (↑e + 1)) * r) / r ^ (0 + 1)) (fpneg e 0)
    rw [fpneg, if_pos rfl]; generalize (32 * (e + 1) : ℝ) = a at *
    --> a : ℝ;  ha : 0 < a  ⊢ HasFP (fun r => rexp (-a * r) / r ^ (0 + 1)) (-log a)
    obtain ⟨E, e1, e2, e3⟩ := exists_E1.choose_spec
    --> E : ℝ → ℝ;  e1 : ∀ r > 0, HasDerivAt E (-(rexp (-r) / r)) r;  e2 : Tendsto E atTop (𝓝 0)
    --> e3 : Tendsto (fun r => E r + log r) (𝓝 0) (𝓝 exists_E1.choose)
    refine ⟨fun r => E (a * r), fun r hr => ((e1 _ (mul_pos ha hr)).comp r ((hasDerivAt_id r).const_mul a)).congr_deriv (by simp; /-> r : ℝ;  hr : r > 0  ⊢ rexp (-(a * r)) / (a * r) * a = rexp (-(a * r)) / r -/ field_simp),
      e2.comp (tendsto_id.const_mul_atTop ha), .C (-log a), 1, by simp, ?_⟩
    --> ⊢ Tendsto (fun r => (fun r => E (a * r)) r - Polynomial.eval r⁻¹ (Polynomial.C (-log a)) - 1 * (exists_E1.choose - log r)) (𝓝[>] 0) (𝓝 0)
    have := (e3.comp (show Tendsto (fun r : ℝ => a * r) (𝓝 0) (𝓝 0) from Continuous.tendsto' (by fun_prop) _ _ (by simp))).sub_const exists_E1.choose
    --> this : Tendsto (fun x => ((fun r => E r + log r) ∘ fun r => a * r) x - exists_E1.choose) (𝓝 0) (𝓝 (exists_E1.choose - exists_E1.choose))
    rw [sub_self] at this
    --> this : Tendsto (fun x => ((fun r => E r + log r) ∘ fun r => a * r) x - exists_E1.choose) (𝓝 0) (𝓝 0)
    exact (this.mono_left nhdsWithin_le_nhds).congr' (eventually_nhdsWithin_of_forall fun r (hr : 0 < r) => by
      --> r : ℝ;  hr : 0 < r  ⊢ ((fun r => E r + log r) ∘ fun r => a * r) r - exists_E1.choose = … r
      simp only [Function.comp_def, Polynomial.eval_C, log_mul ha.ne' hr.ne']; /-> ⊢ E (a * r) + (log a + log r) - exists_E1.choose = E (a * r) - -log a - 1 * (exists_E1.choose - log r) -/ ring)
  | succ k ih =>
    --> ih : HasFP (fun r => rexp (-(32 * (↑e + 1)) * r) / r ^ (k + 1)) (fpneg e k)
    --> ⊢ HasFP (fun r => rexp (-(32 * (↑e + 1)) * r) / r ^ (k + 1 + 1)) (fpneg e (k + 1))
    rw [fpneg, if_neg (by omega)]; generalize (32 * (e + 1) : ℝ) = a at *
    --> a : ℝ;  ha : 0 < a;  ih : HasFP (fun r => rexp (-a * r) / r ^ (k + 1)) (fpneg e k)
    --> ⊢ HasFP (fun r => rexp (-a * r) / r ^ (k + 1 + 1)) (((-a) ^ (k + 1) / ↑(k + 1).factorial - a * fpneg e (k + 1 - 1)) / ↑(k + 1))
    have d : HasFP (fun r => (a + (k + 1) / r) * exp (-a * r) / r ^ (k + 1)) _ :=
      ⟨_, fun r hr => ((exp_deriv _ r).fun_div (hasDerivAt_pow _ r) (by positivity)).congr_deriv (by simp; field_simp; /-> r : ℝ;  hr : r > 0  ⊢ r * (-(a * r ^ (k + 1)) - (↑k + 1) * r ^ k) = -(r ^ (k + 1) * (a * r + (↑k + 1))) -/ ring),
        (tendsto_exp_atBot.comp (tendsto_id.const_mul_atTop_of_neg (neg_neg_of_pos ha))).div_atTop (tendsto_pow_atTop k.succ_ne_zero), lim_exp (-a) (k + 1)⟩
    --> d : HasFP (fun r => (a + (↑k + 1) / r) * rexp (-a * r) / r ^ (k + 1)) ((-a) ^ (k + 1) / ↑(k + 1).factorial)
    exact (d.comb ih (k + 1)⁻¹ (-a / (k + 1))).congr (fun r _ => by field_simp; ring) (by simp; /-> ⊢ (↑k + 1)⁻¹ * ((-a) ^ (k + 1) / ↑(k + 1).factorial) + -a / (↑k + 1) * fpneg e k = ((-a) ^ (k + 1) / ↑(k + 1).factorial - a * fpneg e k) / (↑k + 1) -/ ring)
def mon (e n : ℕ) (r : ℝ) : ℝ := r ^ n / r ^ 50 * exp (-32 * r) ^ (e + 1)
theorem fp_mon (e n : ℕ) : HasFP (fun r => r ^ 2 * mon e n r) (fpi e n / (4 * π)) := by
  have x (r : ℝ) : exp (-32 * r) ^ (e + 1) = exp (-(32 * (e + 1)) * r) := by rw [← exp_nat_mul]; push_cast; /-> ⊢ rexp ((↑e + 1) * (-32 * r)) = rexp (-(32 * (↑e + 1)) * r) -/ ring_nf
  rw [fpi, mul_div_cancel_left₀ _ (by positivity)]; simp only [mon, x]
  --> ⊢ HasFP (fun r => r ^ 2 * (r ^ n / r ^ 50 * rexp (-(32 * (↑e + 1)) * r))) (if n < 48 then fpneg e (47 - n) else ↑(n - 48).factorial / (32 * (↑e + 1)) ^ (n - 48 + 1))
  split_ifs with h
  --> h : n < 48
  --> ⊢ HasFP (fun r => r ^ 2 * (r ^ n / r ^ 50 * rexp (-(32 * (↑e + 1)) * r))) (fpneg e (47 - n))
  · refine (fp_neg e (47 - n)).congr (fun r hr => ?_) rfl
    --> r : ℝ;  hr : r > 0
    --> ⊢ rexp (-(32 * (↑e + 1)) * r) / r ^ (47 - n + 1) = r ^ 2 * (r ^ n / r ^ 50 * rexp (-(32 * (↑e + 1)) * r))
    rw [pow_succ, pow_sub₀ _ hr.ne' (by omega)]; /-> ⊢ rexp (-(32 * (↑e + 1)) * r) / (r ^ 47 * (r ^ n)⁻¹ * r) = … -/ field_simp
  --> h : ¬n < 48  ⊢ HasFP … (↑(n - 48).factorial / (32 * (↑e + 1)) ^ (n - 48 + 1))
  · refine (fp_pos (a := 32 * (e + 1)) (by positivity) (n - 48)).congr (fun r hr => ?_) rfl
    --> r : ℝ;  hr : r > 0
    --> ⊢ r ^ (n - 48) * rexp (-(32 * (↑e + 1)) * r) = r ^ 2 * (r ^ n / r ^ 50 * rexp (-(32 * (↑e + 1)) * r))
    rw [pow_sub₀ _ hr.ne' (by omega)]; /-> ⊢ r ^ n * (r ^ 48)⁻¹ * rexp (-(32 * (↑e + 1)) * r) = r ^ 2 * (r ^ n / r ^ 50 * rexp (-(32 * (↑e + 1)) * r)) -/ field_simp
def FP (F : Fn) (v : ℝ) : Prop := ∃ G : Fn, F =ᵐ[volume] G ∧ (∀ r > (0 : ℝ), Integrable (fun ω => G (r • ω)) solidAngle) ∧
  HasFP (fun r => r ^ 2 * ∫ ω, G (r • ω) ∂solidAngle) v
variable {F G : Fn}
theorem FP.congr (h : FP F v) (e : ∀ᵐ x, G x = F x) (e' : w = v) : FP G w := by
  obtain ⟨H, a, b⟩ := h; /-> H : Space → ℝ;  a : F =ᵐ[volume] H;  b : (∀ r > 0, Integrable (fun ω => H (r • ω)) solidAngle) ∧ HasFP (fun r => r ^ 2 * ∫ (ω : Space), H (r • ω) ∂solidAngle) v -/ exact ⟨H, EventuallyEq.trans e a, e' ▸ b⟩
theorem FP.comb (h : FP F v) (h' : FP G w) (c : ℝ) : FP (fun x => c * F x + G x) (c * v + w) := by
  obtain ⟨A, a1, a2, a3⟩ := h; obtain ⟨B, b1, b2, b3⟩ := h'
  --> A : Space → ℝ;  a1 : F =ᵐ[volume] A;  a2 : ∀ r > 0, Integrable (fun ω => A (r • ω)) solidAngle
  --> a3 : HasFP (fun r => r ^ 2 * ∫ (ω : Space), A (r • ω) ∂solidAngle) v;  B : Space → ℝ
  --> b1 : G =ᵐ[volume] B;  b2 : ∀ r > 0, Integrable (fun ω => B (r • ω)) solidAngle
  --> b3 : HasFP (fun r => r ^ 2 * ∫ (ω : Space), B (r • ω) ∂solidAngle) w
  refine ⟨fun x => c * A x + B x, by filter_upwards [a1, b1] with x a b; rw [a, b], fun r hr => ((a2 r hr).const_mul c).add (b2 r hr), (a3.comb b3 c 1).congr (fun r hr => ?_) (by ring)⟩
  --> r : ℝ;  hr : r > 0
  --> ⊢ c * (r ^ 2 * ∫ (ω : Space), A (r • ω) ∂solidAngle) + 1 * (r ^ 2 * ∫ (ω : Space), B (r • ω) ∂solidAngle) = r ^ 2 * ∫ (ω : Space), (fun x => c * A x + B x) (r • ω) ∂solidAngle
  rw [integral_add ((a2 r hr).const_mul c) (b2 r hr), integral_const_mul]; /-> ⊢ … = r ^ 2 * (c * ∫ (a : Space), A (r • a) ∂solidAngle + ∫ (a : Space), B (r • a) ∂solidAngle) -/ ring
theorem FP.sum {K : Type*} (s : Finset K) (c : K → ℝ) {F : K → Fn} {v : K → ℝ} (h : ∀ k, FP (F k) (v k)) :
    FP (fun x => ∑ k ∈ s, c k * F k x) (∑ k ∈ s, c k * v k) := by
  induction s using Finset.cons_induction with
  --> ⊢ FP (fun x => ∑ k ∈ ∅, c k * F k x) (∑ k ∈ ∅, c k * v k)
  | empty => exact ⟨_, .rfl, by simp, fun _ => 0, fun r _ => (hasDerivAt_const r 0).congr_deriv (by simp), tendsto_const_nhds, .of tendsto_const_nhds⟩
  --> k : K;  h✝ : k ∉ s;  ih : FP (fun x => ∑ k ∈ s, c k * F k x) (∑ k ∈ s, c k * v k)
  --> ⊢ FP (fun x => ∑ k ∈ cons k s h✝, c k * F k x) (∑ k ∈ cons k s h✝, c k * v k)
  | cons k s _ ih => simp only [sum_cons]; /-> ⊢ FP (fun x => c k * F k x + ∑ k ∈ s, c k * F k x) (c k * v k + ∑ k ∈ s, c k * v k) -/ exact (h k).comb ih _
theorem FP.sum' {K : Type*} (s : Finset K) {F : K → Fn} {v : K → ℝ} (h : ∀ k, FP (F k) (v k)) :
    FP (fun x => ∑ k ∈ s, F k x) (∑ k ∈ s, v k) := by simpa using FP.sum s (fun _ => 1) h
theorem FP.integral (h : FP F v) (i : Integrable F) : ∫ x, F x = v := by
  obtain ⟨G, a, -, b⟩ := h
  --> G : Space → ℝ;  a : F =ᵐ[volume] G
  --> b : HasFP (fun r => r ^ 2 * ∫ (ω : Space), G (r • ω) ∂solidAngle) v
  rw [integral_congr_ae a, integral_radius_solidAngle (i.congr a)]
  --> ⊢ ∫ (r : ℝ) in Set.Ioi 0, r ^ 2 * ∫ (ω : Space), G (r • ω) ∂solidAngle = v
  have hf := i.congr a
  --> hf : Integrable G volume
  have : Integrable (fun p : ℝ × Space => p.1 ^ 2 * G (p.1 • p.2)) ((volume.restrict (Set.Ioi 0)).prod solidAngle) := by
    rw [Sphere.volume_eq] at hf
    --> hf : Integrable G (Measure.map (fun p => p.1 • p.2) (Sphere.polar.withDensity fun p => ENNReal.ofReal (p.1 ^ 2)))
    simpa [sq_nonneg] using (integrable_withDensity_iff_integrable_smul' (by fun_prop) (by simp)).1 (hf.comp_measurable (by fun_prop))
  have := this.integral_prod_left; simp only [integral_const_mul] at this
  --> this : Integrable (fun x => x ^ 2 * ∫ (a : Space), G (x • a) ∂solidAngle) (volume.restrict (Set.Ioi 0))
  exact b.integral this
theorem FP.base (e n a b : ℕ) : FP (fun x => mon e n ‖x‖ * (Y a x * Y b x)) (fpi e n * if a = b then 1 else 0) := by
  have h (r : ℝ) (hr : 0 < r) : (fun ω => mon e n r * (Hs a ω * Hs b ω)) =ᵐ[solidAngle] fun ω => mon e n ‖r • ω‖ * (Y a (r • ω) * Y b (r • ω)) :=
    Sphere.ae_norm.mono fun ω h => by simp only [Y, polar_dir hr h]
  refine ⟨_, .rfl, fun r hr => (integrable_solidAngle (by fun_prop)).congr (h r hr),
    ((fp_mon e n).comb (fp_mon e n) (∫ ω, Hs a ω * Hs b ω ∂solidAngle) 0).congr (fun r hr => ?_) (by rw [← Hs_on, avg]; /-> ⊢ (∫ (ω : Space), Hs a ω * Hs b ω ∂solidAngle) * (fpi e n / (4 * π)) + 0 * (fpi e n / (4 * π)) = fpi e n * ((∫ (ω : Space), Hs a ω * Hs b ω ∂solidAngle) / (4 * π)) -/ ring)⟩
  --> r : ℝ;  hr : r > 0
  --> ⊢ (∫ (ω : Space), Hs a ω * Hs b ω ∂solidAngle) * (r ^ 2 * mon e n r) + 0 * (r ^ 2 * mon e n r) = r ^ 2 * ∫ (ω : Space), mon e n ‖r • ω‖ * (Y a (r • ω) * Y b (r • ω)) ∂solidAngle
  rw [← integral_congr_ae (h r hr), integral_const_mul]; /-> ⊢ … = r ^ 2 * (mon e n r * ∫ (a_1 : Space), Hs a a_1 * Hs b a_1 ∂solidAngle) -/ ring
end
end NI
end

-- Module Orb
def Orb.Facts : Prop :=
  (∀ «b» : ℕ, «b» < (2 : ℕ) → (∀ «s» : ℕ, «s» < (Numerics.«nsh» «b») → ((0 : ℝ) < (Numerics.«pnorm» «b» «s»)))) ∧
  (∀ «b» : ℕ, «b» < (7 : ℕ) → (∀ «s» : ℕ, «s» < (Numerics.«nsh» «b») → ((Numerics.«shl» «b» «s») < (12 : ℕ)))) ∧
  True
section
namespace NI
open QM Finset Numerics Real Filter Topology
noncomputable section
def AngV (A : Fn) (a : ℝ) : Prop := ∀ e n, FP (fun x => mon e n ‖x‖ * A x) (fpi e n * a)
def RadV (h : ℝ → ℝ) (v : ℝ) : Prop := ∀ A a, AngV A a → FP (fun x => h ‖x‖ * A x) (v * a)
section
variable {K : Type*} {A B F : Fn} {f g : ℝ → ℝ} {v w a : ℝ}
theorem AngV.congr (h : AngV A v) (e : ∀ᵐ x, B x = A x) (e' : w = v) : AngV B w := fun _ _ => (h _ _).congr (e.mono fun x h => by rw [h]) (by rw [e'])
theorem AngV.sum (s : Finset K) (c : K → ℝ) {F : K → Fn} {v : K → ℝ} (h : ∀ k, AngV (F k) (v k)) :
    AngV (fun x => ∑ k ∈ s, c k * F k x) (∑ k ∈ s, c k * v k) := fun e n =>
  (FP.sum s c fun k => h k e n).congr (.of_forall fun x => by rw [mul_sum]; congr! 1; ring) (by rw [mul_sum]; congr! 1; /-> x✝ : K;  a✝ : x✝ ∈ s  ⊢ fpi e n * (c x✝ * v x✝) = c x✝ * (fpi e n * v x✝) -/ ring)
theorem AngV.two (a b : ℕ) : AngV (fun x => Y a x * Y b x) (if a = b then 1 else 0) := fun e n => FP.base e n a b
def ang (n : ℕ) (A : ℕ → ℝ) (x : Space) : ℝ := ∑ c ∈ range n, A c * Y c x
theorem AngV.one {n b : ℕ} (h : b < n) (A : ℕ → ℝ) : AngV (fun x => ang n A x * Y b x) (A b) :=
  (AngV.sum (range n) A fun a => .two a b).congr (.of_forall fun x => by simp only [ang, sum_mul, mul_assoc]) (by simp [h])
theorem AngV.dot (n : ℕ) (A B : ℕ → ℝ) : AngV (fun x => ang n A x * ang n B x) (∑ c ∈ range n, A c * B c) :=
  (AngV.sum (range n) A fun a => .sum (range n) B fun b => .two a b).congr (.of_forall fun x => by rw [ang, sum_mul]; simp only [ang, mul_sum]; congr! 2; /-> a✝¹ : x✝¹ ∈ range n;  a✝ : x✝ ∈ range n  ⊢ A x✝¹ * Y x✝¹ x * (B x✝ * Y x✝ x) = A x✝¹ * (B x✝ * (Y x✝¹ x * Y x✝ x)) -/ ring)
    (sum_congr rfl fun c h => by simp [mem_range.1 h])
theorem AngV.three (a b c : ℕ) : AngV (fun x => Y a x * Y b x * Y c x) (gaunt a b c) :=
  (AngV.one (lq_lt.1 (show lq c < lq a + lq b + lq c + 1 by omega)) (gaunt a b)).congr (Y_mul.mono fun x h => by rw [h a b (lq a + lq b + lq c + 1) (by omega), ang]) rfl
theorem RadV.congr (h : RadV f v) (e : ∀ r > 0, g r = f r) (e' : w = v) : RadV g w := fun A a H =>
  (h A a H).congr (ae_ne0.mono fun x h => by rw [e _ (norm_pos_iff.2 h)]) (by rw [e'])
theorem RadV.mon (e n : ℕ) : RadV (mon e n) (fpi e n) := fun _ _ h => h e n
theorem RadV.sum (s : Finset K) (c : K → ℝ) {F : K → ℝ → ℝ} {v : K → ℝ} (h : ∀ k, RadV (F k) (v k)) :
    RadV (fun x => ∑ k ∈ s, c k * F k x) (∑ k ∈ s, c k * v k) := fun A a H => by
  --> ⊢ FP (fun x => (fun x => ∑ k ∈ s, c k * F k x) ‖x‖ * A x) ((∑ k ∈ s, c k * v k) * a)
  simpa only [sum_mul, mul_assoc] using FP.sum s c fun k => h k A a H
theorem RadV.sum' (s : Finset K) {F : K → ℝ → ℝ} {v : K → ℝ} (h : ∀ k, RadV (F k) (v k)) :
    RadV (fun x => ∑ k ∈ s, F k x) (∑ k ∈ s, v k) := by simpa using RadV.sum s (fun _ => 1) h
theorem RadV.integral (h : RadV f v) (H : AngV A a) (e : ∀ x ≠ 0, F x = f ‖x‖ * A x) (i : Integrable F) : ∫ x, F x = v * a :=
  ((h A a H).congr (ae_ne0.mono e) rfl).integral i
end
theorem Y_mul2 : ∀ᵐ x, ∀ g j b, g < 4 → j < 4 → lq b < 14 → Y g x * Y j x * Y b x = ang 256 (mul2 g j b) x := by
  filter_upwards [Y_mul] with x h g j b hg hj hb
  --> x : Space
  --> h : ∀ (a b n : ℕ), lq a + lq b < n → Y a x * Y b x = ∑ c ∈ range (n * n), gaunt a b c * Y c x
  --> g j b : ℕ;  hg : g < 4;  hj : j < 4;  hb : lq b < 14
  have := lq_lt (n := 2).2 hg; have := lq_lt (n := 2).2 hj
  --> this✝ : lq g < 2;  this : lq j < 2
  simp only [ang, mul2, gaunt4, sum_mul]
  --> ⊢ Y g x * Y j x * Y b x = ∑ c ∈ range 256, ∑ i ∈ range 256, gaunt j b i * gaunt g c i * Y c x
  rw [mul_assoc, h j b 16 (by omega), mul_sum, sum_comm]
  --> ⊢ ∑ i ∈ range (16 * 16), Y g x * (gaunt j b i * Y i x) = ∑ y ∈ range 256, ∑ x_1 ∈ range 256, gaunt j b y * gaunt g x_1 y * Y x_1 x
  refine sum_congr rfl fun d _ => ?_
  --> d : ℕ;  x✝ : d ∈ range 256
  --> ⊢ Y g x * (gaunt j b d * Y d x) = ∑ x_1 ∈ range 256, gaunt j b d * gaunt g x_1 d * Y x_1 x
  by_cases z : gaunt j b d = 0
  --> z : gaunt j b d = 0
  · simp [z]
  --> z : ¬gaunt j b d = 0
  have := gaunt_tri z
  --> this : lq d ≤ lq j + lq b ∧ lq j ≤ lq b + lq d ∧ lq b ≤ lq j + lq d ∧ (lq j + lq b + lq d) % 2 = 0
  rw [mul_left_comm, h g d 16 (by omega), mul_sum]
  --> ⊢ ∑ i ∈ range (16 * 16), gaunt j b d * (gaunt g d i * Y i x) = …
  exact sum_congr rfl fun c _ => by rw [gaunt_23 g c d, mul_assoc]
def Low (l : ℕ) (c : ℕ → ℝ) : Prop := ∀ N < l, c N = 0
def Good (l : ℕ) (c : ℕ → ℝ) : Prop := ∀ N, N < l ∨ 44 ≤ N → c N = 0
variable {l a b : ℕ} {c d : ℕ → ℝ} {x : Space}
theorem Good.low (h : Good l c) : Low l c := fun N H => h N (.inl H)
def rad (c : ℕ → ℝ) (r : ℝ) : ℝ := ser 45 c r * exp (-16 * r)
def orb (c : ℕ → ℝ) (a : ℕ) (x : Space) : ℝ := rad c ‖x‖ * Y a x
@[fun_prop] theorem rapid_orb (c : ℕ → ℝ) (a : ℕ) : Rapid (orb c a) := by
  have h : Slow fun x : Space => ser 45 c ‖x‖ := by unfold ser; /-> ⊢ Slow fun x => ∑ k ∈ range 45, c k * ‖x‖ ^ k -/ fun_prop
  have k {f g : Fn} (hf : Slow f) (hg : Rapid g) : Rapid fun x => f x * g x * Y a x := by fun_prop
  exact k h trial_exp16.rapid
theorem Hs_Y' (a : ℕ) (x : Space) : Hs a x = ‖x‖ ^ lq a * Y a x := by
  by_cases h : x = 0
  --> h : x = 0
  · simpa [h, Y] using (Hs_hm a).hom 0 0
  --> h : ¬x = 0
  · exact Hs_Y a h
theorem orb_Hs (h : Low (lq a) c) : orb c a = fun x => Hs a x * (∑ N ∈ range 45, c N * ‖x‖ ^ (N - lq a)) * exp (-16 * ‖x‖) := by
  ext x; simp only [orb, rad, ser, mul_sum, sum_mul, Hs_Y']
  --> x : Space
  --> ⊢ ∑ i ∈ range 45, c i * ‖x‖ ^ i * rexp (-16 * ‖x‖) * Y a x = ∑ i ∈ range 45, ‖x‖ ^ lq a * Y a x * (c i * ‖x‖ ^ (i - lq a)) * rexp (-16 * ‖x‖)
  refine sum_congr rfl fun N _ => ?_
  --> N : ℕ;  x✝ : N ∈ range 45
  --> ⊢ c N * ‖x‖ ^ N * rexp (-16 * ‖x‖) * Y a x = ‖x‖ ^ lq a * Y a x * (c N * ‖x‖ ^ (N - lq a)) * rexp (-16 * ‖x‖)
  by_cases H : N < lq a
  --> H : N < lq a
  · simp [h N H]
  --> H : ¬N < lq a
  rw [← pow_sub_mul_pow ‖x‖ (not_lt.1 H)]; /-> ⊢ c N * (‖x‖ ^ (N - lq a) * ‖x‖ ^ lq a) * rexp (-16 * ‖x‖) * Y a x = … -/ ring
theorem trial_orb (h : Low (lq a) c) : Trial (orb c a) := by
  have k {f g : Fn} (hf : Tempered f) (hg : Trial g) : Trial fun x => f x * g x := by fun_prop
  rw [orb_Hs h]; /-> ⊢ Trial fun x => (Hs a x * ∑ N ∈ range 45, c N * ‖x‖ ^ (N - lq a)) * rexp (-16 * ‖x‖) -/ exact k (by fun_prop) trial_exp16
theorem smooth_orb (h : Low (lq a) c) (hx : x ≠ 0) : ContDiffAt ℝ 2 (orb c a) x := by
  have n : ContDiffAt ℝ 2 (fun x : Space => ‖x‖) x := contDiffAt_norm ℝ hx
  rw [orb_Hs h]
  --> ⊢ ContDiffAt ℝ 2 (fun x => (Hs a x * ∑ N ∈ range 45, c N * ‖x‖ ^ (N - lq a)) * rexp (-16 * ‖x‖)) x
  exact (((Hs_hm a).smooth.of_le (by norm_cast)).contDiffAt.mul (.sum fun N _ => contDiffAt_const.mul (n.pow _))).mul (contDiffAt_const.mul n).exp
def cv (K : ℕ) (c d : ℕ → ℝ) (N : ℕ) : ℝ := ∑ i ∈ range 45, if i ≤ N ∧ N < i + K then c i * d (N - i) else 0
theorem ser_mul (K : ℕ) (c d : ℕ → ℝ) (r : ℝ) : ser (K + 44) (cv K c d) r = ser 45 c r * ser K d r := by
  simp only [ser, cv, sum_mul]; rw [sum_comm]
  --> ⊢ ∑ y ∈ range 45, ∑ x ∈ range (K + 44), (if y ≤ x ∧ x < y + K then c y * d (x - y) else 0) * r ^ x = ∑ i ∈ range 45, c i * r ^ i * ∑ k ∈ range K, d k * r ^ k
  refine sum_congr rfl fun i hi => ?_
  --> i : ℕ;  hi : i ∈ range 45
  --> ⊢ ∑ x ∈ range (K + 44), (if i ≤ x ∧ x < i + K then c i * d (x - i) else 0) * r ^ x = …
  simp only [ite_mul, zero_mul, ← sum_filter]
  --> ⊢ ∑ a ∈ range (K + 44) with i ≤ a ∧ a < i + K, c i * d (a - i) * r ^ a = …
  rw [show {N ∈ range (K + 44) | i ≤ N ∧ N < i + K} = Ico i (i + K) by have := mem_range.1 hi; ext; simp; omega, sum_Ico_eq_sum_range, mul_sum]
  --> ⊢ ∑ k ∈ range (i + K - i), c i * d (i + k - i) * r ^ (i + k) = ∑ i_1 ∈ range K, c i * r ^ i * (d i_1 * r ^ i_1)
  simp only [Nat.add_sub_cancel_left]; congr! 1; /-> a✝ : x✝ ∈ range K  ⊢ c i * d x✝ * r ^ (i + x✝) = c i * r ^ i * (d x✝ * r ^ x✝) -/ ring
theorem Low.cv {l' : ℕ} (h : Low l c) (h' : Low l' d) (K : ℕ) : Low (l + l') (cv K c d) := fun N H => sum_eq_zero fun i _ => by
  --> ⊢ (if i ≤ N ∧ N < i + K then c i * d (N - i) else 0) = 0
  split_ifs with z; swap; /-> z : ¬(i ≤ N ∧ N < i + K)  ⊢ 0 = 0 -/ rfl
  --> z : i ≤ N ∧ N < i + K  ⊢ c i * d (N - i) = 0
  by_cases k : i < l
  --> k : i < l
  · simp [h i k]
  --> k : ¬i < l
  · simp [h' (N - i) (by omega)]
theorem exp32 (r : ℝ) : exp (-32 * r) = exp (-16 * r) ^ 2 := by rw [← exp_nat_mul]; /-> ⊢ rexp (-32 * r) = rexp (↑2 * (-16 * r)) -/ ring_nf
theorem rad_mul (c d : ℕ → ℝ) (r : ℝ) : rad c r * rad d r = ser 89 (cv 45 c d) r * exp (-32 * r) := by
  rw [ser_mul 45, exp32, rad, rad]; /-> ⊢ ser 45 c r * rexp (-16 * r) * (ser 45 d r * rexp (-16 * r)) = ser 45 c r * ser 45 d r * rexp (-16 * r) ^ 2 -/ ring
def mom (w : ℕ) (c d : ℕ → ℝ) : ℝ := ∑ N ∈ range 45, c N * ∑ M ∈ range 45, d M * fpi 0 (N + M + 49 + w)
theorem mom_comm (w : ℕ) (c d : ℕ → ℝ) : mom w c d = mom w d c := by
  simp only [mom, mul_sum]; rw [sum_comm]; congr! 2 with i _ j; rw [add_comm i]; /-> i : ℕ;  a✝¹ : i ∈ range 45;  j : ℕ;  a✝ : j ∈ range 45  ⊢ c j * (d i * fpi 0 (j + i + 49 + w)) = d i * (c j * fpi 0 (j + i + 49 + w)) -/ ring
theorem RadV.mom (w : ℕ) (c d : ℕ → ℝ) : RadV (fun r => rad d r * rad c r * (r ^ w / r)) (mom w c d) :=
  (RadV.sum (range 45) c fun N => .sum (range 45) d fun M => .mon 0 (N + M + 49 + w)).congr (fun r hr => by
    --> ⊢ rad d r * rad c r * (r ^ w / r) = ∑ k ∈ range 45, c k * ∑ k_1 ∈ range 45, d k_1 * NI.mon 0 (k + k_1 + 49 + w) r
    simp only [rad, ser, mul_sum, sum_mul, NI.mon, exp32]; congr! 2; field_simp; ring) rfl
theorem ip_orb (c d : ℕ → ℝ) (a b : ℕ) : ip (orb c a) (orb d b) = mom 1 c d * if a = b then 1 else 0 :=
  (RadV.mom 1 c d).integral (.two a b) (fun x h => by have := norm_ne_zero_iff.2 h; simp only [orb]; field_simp) (by fun_prop)
def ipr (f g : Fn) : ℝ := ip f fun x => ‖x‖⁻¹ * g x
theorem ipr_orb (c d : ℕ → ℝ) (a b : ℕ) : ipr (orb c a) (orb d b) = mom 0 c d * if a = b then 1 else 0 :=
  (RadV.mom 0 c d).integral (.two a b) (fun x h => by simp only [orb]; ring) (by fun_prop)
def slat (kind l : ℕ) (f g : ℕ → ℝ) : ℝ := ∑ N ∈ range 89, f N * ∑ M ∈ range 89, g M * sk kind l N M
theorem RadV.slat (kind l : ℕ) (f g : ℕ → ℝ) : RadV (fun r => (∑ M ∈ range 89, g M * vr kind l M r) * (ser 89 f r * exp (-32 * r))) (slat kind l f g) :=
  (RadV.sum (range 89) f fun N => .sum (range 89) g fun M => .sum' (range 2) fun e => .sum (range 118) (vco kind l M e) fun k => .mon e (k + N + 25)).congr (fun r hr => by
    --> ⊢ (∑ M ∈ range 89, g M * vr kind l M r) * (ser 89 f r * rexp (-32 * r)) = ∑ k ∈ range 89, f k * ∑ k_1 ∈ range 89, g k_1 * ∑ k_2 ∈ range 2, ∑ k_3 ∈ range 118, vco kind l k_1 k_2 k_3 * NI.mon k_2 (k_3 + k + 25) r
    simp only [vr, ser, mul_sum, sum_mul, NI.mon]; congr! 4; field_simp; ring) (by simp only [NI.slat, sk])
theorem two_el (kind : ℕ) {n : ℕ} (hn : n ≤ 25) (c' d' : ℕ → ℝ) (a' b' : ℕ) (hc : Low (lq a) c) (hd : Low (lq b) d) (h : lq a + lq b < n) :
    ip (fun x => orb c' a' x * orb d' b' x) (cnv kind fun x => orb c a x * orb d b x) =
      ∑ e ∈ range (n * n), gaunt a b e * (slat kind (lq e) (cv 45 c' d') (cv 45 c d) * gaunt a' b' e) := by
  refine ((FP.sum _ _ fun e => RadV.slat _ _ _ _ _ _ (.three a' b' e)).congr (ae_ne0.mono fun x hx => ?_) rfl).integral (Rapid.integrable (Rapid.mul_slow (by fun_prop) (slow_cnv kind (by fun_prop))))
  --> x : Space;  hx : x ≠ 0
  --> ⊢ … x * cnv kind (fun x => orb c a x * orb d b x) x = ∑ k ∈ range (n * n), gaunt a b k * ((fun r => (∑ M ∈ range 89, cv 45 c d M * vr kind (lq k) M r) * (ser 89 (cv 45 c' d') r * rexp (-32 * r))) ‖x‖ * (Y a' x * Y b' x * Y k x))
  rw [cnv_wave kind hn (cv 45 c d) (gaunt a b) (fun e N z H => hc.cv hd _ _ (by have := gaunt_tri z; /-> e N : ℕ;  z : gaunt a b e ≠ 0;  H : N < lq e;  this : lq e ≤ lq a + lq b ∧ lq a ≤ lq b + lq e ∧ lq b ≤ lq a + lq e ∧ (lq a + lq b + lq e) % 2 = 0  ⊢ N < lq a + lq b -/ omega))
    (Y_mul.mono fun y H => by rw [← H a b n h, ← rad_mul, orb, orb]; ring) hx, mul_sum]
  --> ⊢ ∑ i ∈ range (n * n), … * (gaunt a b i * Y i x * ∑ N ∈ range 89, cv 45 c d N * vr kind (lq i) N ‖x‖) = …
  simp only [← rad_mul, orb]; congr! 1; /-> a✝ : x✝ ∈ range (n * n)  ⊢ rad c' ‖x‖ * Y a' x * (rad d' ‖x‖ * Y b' x) * (gaunt a b x✝ * Y x✝ x * ∑ N ∈ range 89, cv 45 c d N * vr kind (lq x✝) N ‖x‖) = gaunt a b x✝ * ((∑ M ∈ range 89, cv 45 c d M * vr kind (lq x✝) M ‖x‖) * (rad c' ‖x‖ * rad d' ‖x‖) * (Y a' x * Y b' x * Y x✝ x)) -/ ring
def tri3 (α β : ℕ → ℝ) (γ : ℝ) (c : ℕ → ℝ) (M : ℕ) : ℝ := α (M + 1) * c (M + 1) + β M * c M + if M = 0 then 0 else γ * c (M - 1)
theorem rad_tri3 (h : Good l c) {α : ℕ → ℝ} (z : l = 0 → α 0 = 0) (β : ℕ → ℝ) (γ : ℝ) {r : ℝ} (hr : r ≠ 0) :
    rad (tri3 α β γ c) r = ∑ N ∈ range 45, c N * ((α N / r + β N + γ * r) * (r ^ N * exp (-16 * r))) := by
  have z : α 0 = 0 ∨ c 0 = 0 := by rcases l with _ | l; /-> h : Good 0 c;  z : 0 = 0 → α 0 = 0 -/ exacts [.inl (z rfl), .inr (h 0 (by omega))]
  simp only [rad, ser, tri3, add_mul, mul_add, sum_add_distrib, sum_mul]
  --> ⊢ ∑ i ∈ range 45, α (i + 1) * c (i + 1) * r ^ i * rexp (-16 * r) + ∑ i ∈ range 45, β i * c i * r ^ i * rexp (-16 * r) + ∑ i ∈ range 45, (if i = 0 then 0 else γ * c (i - 1)) * r ^ i * rexp (-16 * r) = ∑ x ∈ range 45, c x * (α x / r * (r ^ x * rexp (-16 * r))) + ∑ x ∈ range 45, c x * (β x * (r ^ x * rexp (-16 * r))) + ∑ x ∈ range 45, c x * (γ * r * (r ^ x * rexp (-16 * r)))
  congr 1; congr 1
  --> ⊢ ∑ i ∈ range 45, α (i + 1) * c (i + 1) * r ^ i * rexp (-16 * r) = ∑ x ∈ range 45, c x * (α x / r * (r ^ x * rexp (-16 * r)))
  · rw [sum_range_succ, sum_range_succ' _ 44]; congr 1
    --> ⊢ ∑ x ∈ range 44, α (x + 1) * c (x + 1) * r ^ x * rexp (-16 * r) = ∑ k ∈ range 44, c (k + 1) * (α (k + 1) / r * (r ^ (k + 1) * rexp (-16 * r)))
    · congr! 1; field_simp; /-> a✝ : x✝ ∈ range 44  ⊢ α (x✝ + 1) * c (x✝ + 1) * r ^ x✝ * r = α (x✝ + 1) * c (x✝ + 1) * r ^ (x✝ + 1) -/ ring
    --> ⊢ α (44 + 1) * c (44 + 1) * r ^ 44 * rexp (-16 * r) = c 0 * (α 0 / r * (r ^ 0 * rexp (-16 * r)))
    · rcases z with z | z <;> simp [z, h 45]
  --> ⊢ ∑ i ∈ range 45, β i * c i * r ^ i * rexp (-16 * r) = ∑ x ∈ range 45, c x * (β x * (r ^ x * rexp (-16 * r)))
  · congr! 1; /-> a✝ : x✝ ∈ range 45  ⊢ β x✝ * c x✝ * r ^ x✝ * rexp (-16 * r) = c x✝ * (β x✝ * (r ^ x✝ * rexp (-16 * r))) -/ ring
  --> ⊢ ∑ i ∈ range 45, (if i = 0 then 0 else γ * c (i - 1)) * r ^ i * rexp (-16 * r) = ∑ x ∈ range 45, c x * (γ * r * (r ^ x * rexp (-16 * r)))
  · rw [sum_range_succ', sum_range_succ _ 44]; congr 1
    --> ⊢ ∑ k ∈ range 44, (if k + 1 = 0 then 0 else γ * c (k + 1 - 1)) * r ^ (k + 1) * rexp (-16 * r) = ∑ x ∈ range 44, …
    · congr! 1; simp; /-> a✝ : x✝ ∈ range 44  ⊢ γ * c x✝ * r ^ (x✝ + 1) * rexp (-(16 * r)) = c x✝ * (γ * r * (r ^ x✝ * rexp (-(16 * r)))) -/ ring
    --> ⊢ (if 0 = 0 then 0 else γ * c (0 - 1)) * r ^ 0 * rexp (-16 * r) = c 44 * (γ * r * (r ^ 44 * rexp (-16 * r)))
    · simp [h 44]
def lapc (l : ℕ) := tri3 (fun N => N * (N + 1) - l * (l + 1)) (fun N => -32 * (N + 1)) 256
def drc (l : ℕ) := tri3 (fun N => N - l) (fun _ => -16) 0
def dnc (l : ℕ) := tri3 (fun _ => l) (fun _ => 0) 0
def upc := tri3 (fun _ => 0) (fun _ => 0) 1
theorem orb_up (h : Good l c) (hx : x ≠ 0) : orb (upc c) a x = ‖x‖ * orb c a x := by
  rw [orb, upc, rad_tri3 h (by simp) _ _ (norm_ne_zero_iff.2 hx)]; simp only [orb, rad, ser, sum_mul, mul_sum]; congr! 1; /-> a✝ : x✝ ∈ range 45  ⊢ c x✝ * ((0 / ‖x‖ + 0 + 1 * ‖x‖) * (‖x‖ ^ x✝ * rexp (-16 * ‖x‖))) * Y a x = ‖x‖ * (c x✝ * ‖x‖ ^ x✝ * rexp (-16 * ‖x‖) * Y a x) -/ ring
theorem Low.up (h : Low l c) : Low (l + 1) (upc c) := fun N H => by
  --> ⊢ upc c N = 0
  rcases N with _ | N <;> simp [upc, tri3]; /-> H : N + 1 < l + 1  ⊢ c N = 0 -/ exact h _ (by omega)
theorem mono_deriv (N l : ℕ) {r : ℝ} (hr : r ≠ 0) :
    HasDerivAt (fun r => r ^ N * exp (-16 * r) / r ^ l) (((N - l) / r - 16) * (r ^ N * exp (-16 * r) / r ^ l)) r := by
  have p (n : ℕ) : HasDerivAt (fun r : ℝ => r ^ n) (n / r * r ^ n) r := (hasDerivAt_pow n r).congr_deriv (by rcases n with _ | n; simp; simp; field_simp; /-> n : ℕ  ⊢ r ^ n * r = r ^ (n + 1) -/ ring)
  exact (((p N).fun_mul (exp_deriv _ r)).fun_div (p l) (by positivity)).congr_deriv (by field_simp; /-> ⊢ ↑N + -(r * 16) - ↑l = ↑N - ↑l - r * 16 -/ ring)
theorem pd_orb' (h : Good (lq a) c) (hx : x ≠ 0) (k : Fin 3) : pd (unit k) (orb c a) x =
    pd (unit k) (Hs a) x * (∑ N ∈ range 45, c N * (‖x‖ ^ N * exp (-16 * ‖x‖) / ‖x‖ ^ lq a)) +
      x k * Hs a x * ∑ N ∈ range 45, c N * (((N - lq a) / ‖x‖ - 16) / ‖x‖ * (‖x‖ ^ N * exp (-16 * ‖x‖) / ‖x‖ ^ lq a)) := by
  have r0 := norm_ne_zero_iff.2 hx
  --> r0 : ‖x‖ ≠ 0
  rw [← pd_radial (F := fun r => ∑ N ∈ range 45, c N * (r ^ N * exp (-16 * r) / r ^ lq a)) hx ((Hs_hm a).diff x)
    ((HasDerivAt.fun_sum fun N _ => (mono_deriv N _ r0).const_mul _).congr_deriv (by rw [mul_sum]; congr! 1; /-> a✝ : x✝ ∈ range 45  ⊢ c x✝ * (((↑x✝ - ↑(lq a)) / ‖x‖ - 16) * (‖x‖ ^ x✝ * rexp (-16 * ‖x‖) / ‖x‖ ^ lq a)) = ‖x‖ * (c x✝ * (((↑x✝ - ↑(lq a)) / ‖x‖ - 16) / ‖x‖ * (‖x‖ ^ x✝ * rexp (-16 * ‖x‖) / ‖x‖ ^ lq a))) -/ field_simp))]
  --> ⊢ pd (unit k) (orb c a) x = pd (unit k) (fun y => Hs a y * ∑ N ∈ range 45, c N * (‖y‖ ^ N * rexp (-16 * ‖y‖) / ‖y‖ ^ lq a)) x
  unfold pd; congr 1; apply EventuallyEq.fderiv_eq
  --> ⊢ orb c a =ᶠ[𝓝 x] fun y => Hs a y * ∑ N ∈ range 45, c N * (‖y‖ ^ N * rexp (-16 * ‖y‖) / ‖y‖ ^ lq a)
  filter_upwards [eventually_ne_nhds hx] with y hy
  --> y : Space;  hy : y ≠ 0
  --> ⊢ orb c a y = Hs a y * ∑ N ∈ range 45, c N * (‖y‖ ^ N * rexp (-16 * ‖y‖) / ‖y‖ ^ lq a)
  have := norm_ne_zero_iff.2 hy
  --> this : ‖y‖ ≠ 0
  simp only [orb, rad, ser, Hs_Y', mul_sum, sum_mul]; congr! 1; /-> a✝ : x✝ ∈ range 45  ⊢ c x✝ * ‖y‖ ^ x✝ * rexp (-16 * ‖y‖) * Y a y = ‖y‖ ^ lq a * Y a y * (c x✝ * (‖y‖ ^ x✝ * rexp (-16 * ‖y‖) / ‖y‖ ^ lq a)) -/ field_simp
theorem lap_orb (h : Good (lq a) c) (hx : x ≠ 0) : lap (orb c a) x = orb (lapc (lq a) c) a x / ‖x‖ := by
  have r0 := norm_ne_zero_iff.2 hx
  --> r0 : ‖x‖ ≠ 0
  have hh := Hs_hm a
  --> hh : Hm (lq a) (Hs a)
  let F (r : ℝ) := ∑ N ∈ range 45, c N * (r ^ N * exp (-16 * r) / r ^ lq a)
  let f (r : ℝ) := ∑ N ∈ range 45, c N * (((N - lq a) / r - 16) / r * (r ^ N * exp (-16 * r) / r ^ lq a))
  let g (r : ℝ) := ∑ N ∈ range 45, c N * ((((N - lq a) / r - 16) ^ 2 - 2 * (N - lq a) / r ^ 2 + 16 / r) / r ^ 2 * (r ^ N * exp (-16 * r) / r ^ lq a))
  have dF : HasDerivAt F (‖x‖ * f ‖x‖) ‖x‖ := (HasDerivAt.fun_sum fun N _ => (mono_deriv N _ r0).const_mul _).congr_deriv (by rw [mul_sum]; congr! 1; field_simp)
  have df : HasDerivAt f (‖x‖ * g ‖x‖) ‖x‖ := (HasDerivAt.fun_sum fun N _ => (((((hasDerivAt_const ‖x‖ ((N : ℕ) - lq a : ℝ)).fun_div (hasDerivAt_id' ‖x‖) r0).sub_const 16).fun_div (hasDerivAt_id' ‖x‖) r0).fun_mul
    (mono_deriv N _ r0)).const_mul _).congr_deriv (by rw [mul_sum]; congr! 1; field_simp; /-> a✝ : x✝ ∈ range 45  ⊢ c x✝ * (0 * ‖x‖ - (↑x✝ - ↑(lq a)) - (↑x✝ - ↑(lq a) - ‖x‖ * 16) + (↑x✝ - ↑(lq a) - ‖x‖ * 16) ^ 2) = c x✝ * ((↑x✝ - ↑(lq a) - ‖x‖ * 16) ^ 2 - (↑x✝ - ↑(lq a)) * 2 + ‖x‖ * 16) -/ ring)
  have e (k : Fin 3) : pd (unit k) (pd (unit k) (orb c a)) x = pd (unit k) (pd (unit k) (Hs a)) x * F ‖x‖ + x k * pd (unit k) (Hs a) x * (2 * f ‖x‖) + Hs a x * f ‖x‖ + x k ^ 2 * (Hs a x * g ‖x‖) := by
    have : pd (unit k) (orb c a) =ᶠ[𝓝 x] fun y => pd (unit k) (Hs a) y * F ‖y‖ + y k * Hs a y * f ‖y‖ := (eventually_ne_nhds hx).mono fun y hy => pd_orb' h hy k
    have d0 : DifferentiableAt ℝ (fun y : Space => y k) x := by fun_prop
    have d1 := (hh.der' (unit k)).diff x; have d2 := d0.fun_mul (hh.diff x)
    --> d1 : DifferentiableAt ℝ (pd (unit k) (Hs a)) x
    --> d2 : DifferentiableAt ℝ (fun i => i.ofLp k * Hs a i) x
    rw [pd, this.fderiv_eq, ← pd, pd_add (diff_radial hx d1 dF) (diff_radial hx d2 df), pd_radial hx d1 dF, pd_radial hx d2 df, pd_mul d0 (hh.diff x), pd_coord, if_pos rfl]; /-> ⊢ … + x.ofLp k * pd (unit k) (Hs a) x * f ‖x‖ + ((1 * Hs a x + x.ofLp k * pd (unit k) (Hs a) x) * f ‖x‖ + x.ofLp k * (x.ofLp k * Hs a x) * g ‖x‖) = pd (unit k) (pd (unit k) (Hs a)) x * F ‖x‖ + … + Hs a x * f ‖x‖ + x.ofLp k ^ 2 * (Hs a x * g ‖x‖) -/ ring
  have z := hh.lap x
  --> z : lap (Hs a) x = 0
  simp only [lap] at z ⊢
  --> z : ∑ k, pd (unit k) (pd (unit k) (Hs a)) x = 0
  --> ⊢ ∑ k, pd (unit k) (pd (unit k) (orb c a)) x = orb (lapc (lq a) c) a x / ‖x‖
  simp only [e, sum_add_distrib, ← sum_mul, z, hh.euler, ← nsq]
  --> ⊢ 0 * F ‖x‖ + ↑(lq a) * Hs a x * (2 * f ‖x‖) + (∑ i, Hs a x) * f ‖x‖ + ‖x‖ ^ 2 * (Hs a x * g ‖x‖) = orb (lapc (lq a) c) a x / ‖x‖
  rw [orb, lapc, rad_tri3 h (fun h => by simp [h]) _ _ r0, Fin.sum_univ_three]
  --> ⊢ … + (Hs a x + Hs a x + Hs a x) * f ‖x‖ + ‖x‖ ^ 2 * (Hs a x * g ‖x‖) = (∑ N ∈ range 45, c N * (((↑N * (↑N + 1) - ↑(lq a) * (↑(lq a) + 1)) / ‖x‖ + -32 * (↑N + 1) + 256 * ‖x‖) * (‖x‖ ^ N * rexp (-16 * ‖x‖)))) * Y a x / ‖x‖
  simp only [F, f, g, mul_sum, sum_mul, sum_div, ← sum_add_distrib, Hs_Y']; congr! 1; field_simp; /-> a✝ : x✝ ∈ range 45  ⊢ c x✝ * (0 * ‖x‖ ^ 2 + ‖x‖ ^ lq a * ↑(lq a) * Y a x * 2 * (↑x✝ - ↑(lq a) - 16 * ‖x‖) + ‖x‖ ^ lq a * Y a x * (↑x✝ - ↑(lq a) - 16 * ‖x‖) * (1 + 1 + 1) + ‖x‖ ^ lq a * Y a x * ((↑x✝ - ↑(lq a) - 16 * ‖x‖) ^ 2 - 2 * (↑x✝ - ↑(lq a)) + 16 * ‖x‖)) = c x✝ * ‖x‖ ^ lq a * Y a x * (↑x✝ * (↑x✝ + 1) - ↑(lq a) * (↑(lq a) + 1) + -(‖x‖ * (↑x✝ + 1) * 32) + ‖x‖ ^ 2 * 256) -/ ring
theorem pd_orb (h : Good (lq a) c) (ha : a < 4) (hx : x ≠ 0) (k : Fin 3) :
    pd (unit k) (orb c a) x = orb (drc (lq a) c) a x * Y (ax k) x / √3 + (if a = ax k then √3 else 0) * orb (dnc (lq a) c) 0 x := by
  have r0 := norm_ne_zero_iff.2 hx
  --> r0 : ‖x‖ ≠ 0
  have e : Y (ax k) x = √3 * x k / ‖x‖ := by rw [← Hs_ax, Hs_Y', lq_ax]; /-> ⊢ Y (ax k) x = ‖x‖ ^ 1 * Y (ax k) x / ‖x‖ -/ field_simp
  have p : pd (unit k) (Hs a) x = if a = ax k then √3 else 0 := by
    obtain rfl | ⟨j, rfl⟩ : a = 0 ∨ ∃ j, a = ax j := by interval_cases a <;> decide
    --> ⊢ pd (unit k) (Hs 0) x = if 0 = ax k then √3 else 0
    · rw [funext Hs_0]; /-> ⊢ pd (unit k) (fun x => 1) x = if 0 = ax k then √3 else 0 -/ simp [pd, ax]
    --> ⊢ pd (unit k) (Hs (ax j)) x = if ax j = ax k then √3 else 0
    · have : ax j = ax k ↔ j = k := by clear h ha e; revert j k; /-> ⊢ ∀ (k j : Fin 3), ax j = ax k ↔ j = k -/ decide
      rw [funext (Hs_ax j), pd_const_mul, pd_coord]; /-> ⊢ (√3 * if j = k then 1 else 0) = if ax j = ax k then √3 else 0 -/ simp [unit, this]
  rw [pd_orb' h hx, p, add_comm, orb, orb, drc, dnc, rad_tri3 h (fun h => by simp [h]) _ _ r0, rad_tri3 h (fun h => by simp [h]) _ _ r0]
  congr 1
  --> ⊢ x.ofLp k * Hs a x * ∑ N ∈ range 45, c N * (((↑N - ↑(lq a)) / ‖x‖ - 16) / ‖x‖ * (‖x‖ ^ N * rexp (-16 * ‖x‖) / ‖x‖ ^ lq a)) = (∑ N ∈ range 45, c N * (((↑N - ↑(lq a)) / ‖x‖ + -16 + 0 * ‖x‖) * (‖x‖ ^ N * rexp (-16 * ‖x‖)))) * Y a x * Y (ax k) x / √3
  · simp only [e, Hs_Y', mul_sum, sum_mul, sum_div]; congr! 1; field_simp; /-> a✝ : x✝ ∈ range 45  ⊢ x.ofLp k * Y a x * c x✝ * (↑x✝ - ↑(lq a) - ‖x‖ * 16) = x.ofLp k * Y a x * c x✝ * (↑x✝ - ↑(lq a) + -(‖x‖ * 16) + ‖x‖ ^ 2 * 0) -/ ring
  --> ⊢ (if a = ax k then √3 else 0) * ∑ N ∈ range 45, c N * (‖x‖ ^ N * rexp (-16 * ‖x‖) / ‖x‖ ^ lq a) = (if a = ax k then √3 else 0) * ((∑ N ∈ range 45, c N * ((↑(lq a) / ‖x‖ + 0 + 0 * ‖x‖) * (‖x‖ ^ N * rexp (-16 * ‖x‖)))) * Y 0 x)
  · split_ifs with z; swap; /-> z : ¬a = ax k  ⊢ 0 * ∑ N ∈ range 45, c N * (‖x‖ ^ N * rexp (-16 * ‖x‖) / ‖x‖ ^ lq a) = 0 * ((∑ N ∈ range 45, c N * ((↑(lq a) / ‖x‖ + 0 + 0 * ‖x‖) * (‖x‖ ^ N * rexp (-16 * ‖x‖)))) * Y 0 x) -/ simp
    --> z : a = ax k  ⊢ √3 * … = √3 * …
    simp only [z, lq_ax, Y_0, mul_one]; congr! 2; push_cast; /-> a✝ : x✝ ∈ range 45  ⊢ c x✝ * (‖x‖ ^ x✝ * rexp (-16 * ‖x‖) / ‖x‖ ^ 1) = c x✝ * ((1 / ‖x‖ + 0 + 0 * ‖x‖) * (‖x‖ ^ x✝ * rexp (-16 * ‖x‖))) -/ ring
theorem green_orb (h : Good (lq a) c) {u : Fn} (hu : Trial u) : form₁ (fun _ => 0) (orb c a) u = -1 / 2 * ipr (orb (lapc (lq a) c) a) u := by
  rw [green₁ (h := fun x => -1 / 2 * (orb (lapc (lq a) c) a x * ‖x‖⁻¹)) [0] (by fun_prop) (trial_orb h.low) hu (by fun_prop) (fun x hx => smooth_orb h.low (by simpa using hx))
    fun x hx => by rw [lap_orb h (by simpa using hx)]; /-> x : Space;  hx : x ∉ [0]  ⊢ -(orb (lapc (lq a) c) a x / ‖x‖) / 2 + 0 * orb c a x = -1 / 2 * (orb (lapc (lq a) c) a x * ‖x‖⁻¹) -/ ring]
  --> ⊢ ∫ (x : Space), -1 / 2 * (orb (lapc (lq a) c) a x * ‖x‖⁻¹) * u x = -1 / 2 * ipr (orb (lapc (lq a) c) a) u
  simp only [mul_assoc, integral_const_mul, ipr, ip]
theorem good_raw (b s : ℕ) : Good (shl b s) (praw b s) := fun N h => by rw [praw, if_neg (by omega)]
theorem good_pc (b s : ℕ) : Good (shl b s) (pc b s) := fun N h => by
  --> ⊢ pc b s N = 0
  suffices pgs b s N = 0 by simp [pc, this]
  induction' s using Nat.strong_induction_on with s ih
  --> ih : ∀ m < s, N < shl b m ∨ 44 ≤ N → pgs b m N = 0
  rw [pgs, good_raw b s N h, sum_eq_zero, sub_self]
  --> ⊢ ∀ x ∈ range s, (if shl b x = shl b s then pov b x s / pov b x x * pgs b x N else 0) = 0
  intro t ht; split_ifs with e
  --> t : ℕ;  ht : t ∈ range s;  e : shl b t = shl b s  ⊢ pov b t s / pov b t t * pgs b t N = 0
  · rw [ih t (mem_range.1 ht) (e ▸ h), mul_zero]
  --> t : ℕ;  ht : t ∈ range s;  e : ¬shl b t = shl b s  ⊢ 0 = 0
  · rfl
theorem gram_schmidt (H : Orb.Facts) (hb : b < 2) {s t : ℕ} (hs : s < nsh b) (ht : t < nsh b) (e : shl b t = shl b s) :
    mom 1 (pc b t) (pc b s) = if t = s then 1 else 0 := by
  have pos (s) (hs : s < nsh b) : 0 < pnorm b s := H.1 b hb s hs
  have m1 (t s) : ∑ M ∈ range 45, pgs b t M * prw b s M = mom 1 (pgs b t) (praw b s) := by simp only [mom, prw]
  have m2 (t s) : pov b t s = ∑ M ∈ range 45, pgs b t M * prw b s M := by
    induction t using Nat.strong_induction_on generalizing s with | _ t ih => ?_
    --> ih : ∀ m < t, ∀ (s : ℕ), pov b m s = ∑ M ∈ range 45, pgs b m M * prw b s M
    rw [pov, sum_congr rfl fun M _ => congrArg (· * prw b s M) (pgs.eq_1 b t M)]
    --> ⊢ (∑ M ∈ range 45, praw b t M * prw b s M - ∑ u ∈ range t, if shl b u = shl b t then pov b u t / pov b u u * pov b u s else 0) = ∑ M ∈ range 45, (praw b t M - ∑ t_1 ∈ range t, if shl b t_1 = shl b t then pov b t_1 t / pov b t_1 t_1 * pgs b t_1 M else 0) * prw b s M
    simp only [sub_mul, sum_sub_distrib, sum_mul]; rw [sum_comm]; congr 1
    --> ⊢ (∑ u ∈ range t, …) = ∑ y ∈ range t, ∑ x ∈ range 45, (if shl b y = shl b t then pov b y t / pov b y y * pgs b y x else 0) * prw b s x
    refine sum_congr rfl fun u hu => ?_
    --> u : ℕ;  hu : u ∈ range t
    --> ⊢ (if shl b u = shl b t then pov b u t / pov b u u * pov b u s else 0) = ∑ x ∈ range 45, (if shl b u = shl b t then pov b u t / pov b u u * pgs b u x else 0) * prw b s x
    split_ifs; swap; /-> h✝ : ¬shl b u = shl b t  ⊢ 0 = ∑ x ∈ range 45, 0 * prw b s x -/ simp
    --> h✝ : shl b u = shl b t
    --> ⊢ pov b u t / pov b u u * pov b u s = ∑ x ∈ range 45, pov b u t / pov b u u * pgs b u x * prw b s x
    rw [ih u (mem_range.1 hu) s, mul_sum]; /-> ⊢ ∑ i ∈ range 45, pov b u t / pov b u u * (pgs b u i * prw b s i) = … -/ simp only [mul_assoc]
  have ex (s d) : mom 1 d (pgs b s) = mom 1 d (praw b s) - ∑ t ∈ range s, if shl b t = shl b s then mom 1 (pgs b t) (praw b s) / pnorm b t * mom 1 d (pgs b t) else 0 := by
    have : pgs b s = fun N => praw b s N - ∑ t ∈ range s, if shl b t = shl b s then mom 1 (pgs b t) (praw b s) / pnorm b t * pgs b t N else 0 := by
      ext N; rw [pgs]; /-> N : ℕ  ⊢ (praw b s N - ∑ t ∈ range s, if shl b t = shl b s then pov b t s / pov b t t * pgs b t N else 0) = … -/ simp only [pnorm, m2, m1]
    obtain ⟨w, hw⟩ : ∃ w : ℕ → ℝ, ∀ c, mom 1 d c = ∑ N ∈ range 45, c N * w N := ⟨_, fun c => mom_comm 1 d c⟩
    rw [this]; simp only [hw, sub_mul, sum_sub_distrib, sum_mul]; rw [sum_comm]; congr! 2
    --> a✝ : x✝ ∈ range s
    --> ⊢ ∑ x ∈ range 45, (if shl b x✝ = shl b s then mom 1 (pgs b x✝) (praw b s) / pnorm b x✝ * pgs b x✝ x else 0) * w x = if shl b x✝ = shl b s then mom 1 (pgs b x✝) (praw b s) / pnorm b x✝ * ∑ N ∈ range 45, pgs b x✝ N * w N else 0
    split_ifs <;> simp [mul_sum, mul_assoc]
  have o (s) (hs : s < nsh b) (t) (h : t < s) (e : shl b t = shl b s) : mom 1 (pgs b t) (pgs b s) = 0 := by
    induction' s using Nat.strong_induction_on with s ih generalizing t
    --> ih : ∀ m < s, m < nsh b → ∀ t < m, shl b t = shl b m → mom 1 (pgs b t) (pgs b m) = 0
    have n : mom 1 (pgs b t) (pgs b t) = pnorm b t := by
      rw [ex, pnorm, m1, sum_eq_zero, sub_zero]; intro u hu; split_ifs with z; swap; /-> u : ℕ;  hu : u ∈ range t;  z : ¬shl b u = shl b t  ⊢ 0 = 0 -/ rfl
      --> u : ℕ;  hu : u ∈ range t;  z : shl b u = shl b t
      --> ⊢ mom 1 (pgs b u) (praw b t) / pnorm b u * mom 1 (pgs b t) (pgs b u) = 0
      rw [mom_comm 1 (pgs b t), ih t h (by omega) u (mem_range.1 hu) z, mul_zero]
    rw [ex, sum_eq_single_of_mem t (mem_range.2 h), if_pos e, n, div_mul_cancel₀ _ (pos t (by omega)).ne', sub_self]
    --> ⊢ ∀ b_1 ∈ range s, b_1 ≠ t → (if shl b b_1 = shl b s then mom 1 (pgs b b_1) (praw b s) / pnorm b b_1 * mom 1 (pgs b t) (pgs b b_1) else 0) = 0
    intro u hu ne; have hu := mem_range.1 hu; split_ifs with z; swap; /-> u : ℕ;  hu✝ : u ∈ range s;  ne : u ≠ t;  hu : u < s;  z : ¬shl b u = shl b s  ⊢ 0 = 0 -/ rfl
    --> u : ℕ;  hu✝ : u ∈ range s;  ne : u ≠ t;  hu : u < s;  z : shl b u = shl b s
    --> ⊢ mom 1 (pgs b u) (praw b s) / pnorm b u * mom 1 (pgs b t) (pgs b u) = 0
    rcases ne.lt_or_gt with k | k
    --> k : u < t
    · rw [mom_comm 1 (pgs b t), ih t h (by omega) u k (by omega), mul_zero]
    --> k : t < u
    · rw [ih u hu (by omega) t k (by omega), mul_zero]
  have : mom 1 (pc b t) (pc b s) = mom 1 (pgs b t) (pgs b s) / (√(pnorm b t) * √(pnorm b s)) := by
    simp only [mom, pc, mul_sum, sum_div]; congr! 2; /-> a✝¹ : x✝¹ ∈ range 45;  a✝ : x✝ ∈ range 45  ⊢ pgs b t x✝¹ / √(pnorm b t) * (pgs b s x✝ / √(pnorm b s) * fpi 0 (x✝¹ + x✝ + 49 + 1)) = pgs b t x✝¹ * (pgs b s x✝ * fpi 0 (x✝¹ + x✝ + 49 + 1)) / (√(pnorm b t) * √(pnorm b s)) -/ ring
  rw [this]
  --> ⊢ mom 1 (pgs b t) (pgs b s) / (√(pnorm b t) * √(pnorm b s)) = if t = s then 1 else 0
  rcases lt_trichotomy t s with k | rfl | k
  --> k : t < s
  · simp [o s hs t k e, k.ne]
  --> hs : t < nsh b;  e : shl b t = shl b t
  --> this : mom 1 (pc b t) (pc b t) = mom 1 (pgs b t) (pgs b t) / (√(pnorm b t) * √(pnorm b t))
  --> ⊢ mom 1 (pgs b t) (pgs b t) / (√(pnorm b t) * √(pnorm b t)) = if t = t then 1 else 0
  · rw [if_pos rfl, mul_self_sqrt (pos t ht).le, div_eq_one_iff_eq (pos t ht).ne', ex, pnorm, m1, sum_eq_zero, sub_zero]
    --> ⊢ ∀ x ∈ range t, (if shl b x = shl b t then mom 1 (pgs b x) (praw b t) / pnorm b x * mom 1 (pgs b t) (pgs b x) else 0) = 0
    intro u hu; split_ifs with z; swap; rfl
    --> u : ℕ;  hu : u ∈ range t;  z : shl b u = shl b t
    --> ⊢ mom 1 (pgs b u) (praw b t) / pnorm b u * mom 1 (pgs b t) (pgs b u) = 0
    rw [mom_comm 1 (pgs b t), o t ht u (mem_range.1 hu) z, mul_zero]
  --> k : s < t
  · rw [mom_comm]; /-> ⊢ mom 1 (pgs b s) (pgs b t) / (√(pnorm b t) * √(pnorm b s)) = if t = s then 1 else 0 -/ simp [o t ht s k e.symm, k.ne']
abbrev Idx (b : ℕ) := Σ s : Fin (nsh b), Fin (2 * shl b s + 1)
def ia (p : Idx b) : ℕ := shl b p.1 * shl b p.1 + p.2
theorem lq_ia (p : Idx b) : lq (ia p) = shl b p.1 := lq_add p.2.2
theorem ia_eq {p q : Idx b} : ia p = ia q ↔ shl b p.1 = shl b q.1 ∧ p.2.1 = q.2.1 := by
  refine ⟨fun h => ?_, fun h => by simp only [ia, h.1, h.2]⟩
  --> h : ia p = ia q  ⊢ shl b ↑p.fst = shl b ↑q.fst ∧ ↑p.snd = ↑q.snd
  have : shl b p.1 = shl b q.1 := by rw [← lq_ia, h, lq_ia]
  have e := congrArg (fun x => x * x) this
  --> e : shl b ↑p.fst * shl b ↑p.fst = shl b ↑q.fst * shl b ↑q.fst
  exact ⟨this, by unfold ia at h; /-> h : shl b ↑p.fst * shl b ↑p.fst + ↑p.snd = shl b ↑q.fst * shl b ↑q.fst + ↑q.snd  ⊢ ↑p.snd = ↑q.snd -/ omega⟩
theorem idx_eq {p q : Idx b} : p = q ↔ p.1.1 = q.1.1 ∧ p.2.1 = q.2.1 := by
  obtain ⟨⟨s, _⟩, m, _⟩ := p; obtain ⟨⟨t, _⟩, n, _⟩ := q
  --> s : ℕ;  isLt✝³ : s < nsh b;  m : ℕ;  isLt✝² : m < 2 * shl b ↑⟨s, isLt✝³⟩ + 1;  t : ℕ
  --> isLt✝¹ : t < nsh b;  n : ℕ;  isLt✝ : n < 2 * shl b ↑⟨t, isLt✝¹⟩ + 1
  --> ⊢ ⟨⟨s, isLt✝³⟩, ⟨m, isLt✝²⟩⟩ = ⟨⟨t, isLt✝¹⟩, ⟨n, isLt✝⟩⟩ ↔ ↑⟨⟨s, isLt✝³⟩, ⟨m, isLt✝²⟩⟩.fst = ↑⟨⟨t, isLt✝¹⟩, ⟨n, isLt✝⟩⟩.fst ∧ ↑⟨⟨s, isLt✝³⟩, ⟨m, isLt✝²⟩⟩.snd = ↑⟨⟨t, isLt✝¹⟩, ⟨n, isLt✝⟩⟩.snd
  constructor
  --> ⊢ ⟨⟨s, isLt✝³⟩, ⟨m, isLt✝²⟩⟩ = ⟨⟨t, isLt✝¹⟩, ⟨n, isLt✝⟩⟩ → ↑⟨⟨s, isLt✝³⟩, ⟨m, isLt✝²⟩⟩.fst = ↑⟨⟨t, isLt✝¹⟩, ⟨n, isLt✝⟩⟩.fst ∧ ↑⟨⟨s, isLt✝³⟩, ⟨m, isLt✝²⟩⟩.snd = ↑⟨⟨t, isLt✝¹⟩, ⟨n, isLt✝⟩⟩.snd
  · intro h; cases h; /-> isLt✝ : m < 2 * shl b ↑⟨s, isLt✝¹⟩ + 1  ⊢ ↑⟨⟨s, isLt✝³⟩, ⟨m, isLt✝²⟩⟩.fst = ↑⟨⟨s, isLt✝¹⟩, ⟨m, isLt✝⟩⟩.fst ∧ ↑⟨⟨s, isLt✝³⟩, ⟨m, isLt✝²⟩⟩.snd = ↑⟨⟨s, isLt✝¹⟩, ⟨m, isLt✝⟩⟩.snd -/ simp
  --> ⊢ … → ⟨⟨s, isLt✝³⟩, ⟨m, isLt✝²⟩⟩ = ⟨⟨t, isLt✝¹⟩, ⟨n, isLt✝⟩⟩
  · rintro ⟨h, k⟩; dsimp at h k; subst h k; /-> isLt✝ : m < 2 * shl b ↑⟨s, isLt✝¹⟩ + 1  ⊢ ⟨⟨s, isLt✝³⟩, ⟨m, isLt✝²⟩⟩ = ⟨⟨s, isLt✝¹⟩, ⟨m, isLt✝⟩⟩ -/ rfl
theorem sum_idx (F : ℕ → ℕ → ℝ) : ∑ p : Idx b, F p.1 p.2 = ∑ s ∈ range (nsh b), ∑ m ∈ range (2 * shl b s + 1), F s m := by
  rw [Fintype.sum_sigma, sum_range]; /-> ⊢ ∑ x, ∑ y, F ↑⟨x, y⟩.fst ↑⟨x, y⟩.snd = ∑ i, ∑ m ∈ range (2 * shl b ↑i + 1), F (↑i) m -/ simp only [sum_range]
theorem sum_idx_l {n : ℕ} (h : ∀ s < nsh b, shl b s < n) (F : ℕ → ℕ → ℝ) :
    ∑ p : Idx b, F p.1 (ia p) = ∑ l ∈ range n, ∑ m ∈ range (2 * l + 1), ∑ s ∈ range (nsh b), if shl b s = l then F s (l * l + m) else 0 := by
  simp only [sum_comm (t := range (nsh b))]
  --> ⊢ ∑ p, F (↑p.fst) (ia p) = ∑ y ∈ range (nsh b), ∑ x ∈ range n, ∑ x_1 ∈ range (2 * x + 1), if shl b y = x then F y (x * x + x_1) else 0
  refine (sum_idx fun s m => F s (shl b s * shl b s + m)).trans (sum_congr rfl fun s hs => ?_)
  --> s : ℕ;  hs : s ∈ range (nsh b)
  --> ⊢ ∑ m ∈ range (2 * shl b s + 1), F s (shl b s * shl b s + m) = ∑ x ∈ range n, ∑ x_1 ∈ range (2 * x + 1), if shl b s = x then F s (x * x + x_1) else 0
  simp [h s (mem_range.1 hs)]
theorem sum_idx_a {n : ℕ} (h : ∀ s < nsh b, shl b s < n) (F : ℕ → ℕ → ℝ) :
    ∑ p : Idx b, F p.1 (ia p) = ∑ a ∈ range (n * n), ∑ s ∈ range (nsh b), if shl b s = lq a then F s a else 0 := by
  rw [sum_idx_l h, sum_lm]; congr! 2 with l _ m hm; /-> l : ℕ;  a✝ : l ∈ range n;  m : ℕ;  hm : m ∈ range (2 * l + 1)  ⊢ (∑ s ∈ range (nsh b), if shl b s = l then F s (l * l + m) else 0) = ∑ s ∈ range (nsh b), if shl b s = lq (l * l + m) then F s (l * l + m) else 0 -/ rw [lq_add (mem_range.1 hm)]
def phi (b : ℕ) (p : Idx b) : Fn := orb (pc b p.1) (ia p)
theorem good_phi (p : Idx b) : Good (lq (ia p)) (pc b p.1) := lq_ia p ▸ good_pc _ _
@[fun_prop] theorem trial_phi (p : Idx b) : Trial (phi b p) := trial_orb (good_phi p).low
theorem phi_on (H : Orb.Facts) (hb : b < 2) : ON (phi b) := by
  refine ⟨fun _ => rapid_orb _ _, fun p q => ?_⟩
  --> p q : Idx b  ⊢ ip (phi b p) (phi b q) = if p = q then 1 else 0
  rw [phi, phi, ip_orb]
  --> ⊢ (mom 1 (pc b ↑p.fst) (pc b ↑q.fst) * if ia p = ia q then 1 else 0) = if p = q then 1 else 0
  by_cases h : ia p = ia q
  --> h : ia p = ia q
  · rw [if_pos h, mul_one, gram_schmidt H hb q.1.2 p.1.2 (ia_eq.1 h).1]; /-> ⊢ (if ↑p.fst = ↑q.fst then 1 else 0) = if p = q then 1 else 0 -/ simp only [idx_eq, (ia_eq.1 h).2, and_true]
  --> h : ¬ia p = ia q
  · rw [if_neg h, if_neg fun e => h (by rw [e]), mul_zero]
end
end NI
end

-- Module UB
def UB.Facts : Prop :=
  (∀ «i» : ℕ, «i» < (9 : ℕ) → (((Numerics.«ush» «i») < (Numerics.«nsh» (1 : ℕ))) ∧ ((Numerics.«shl» (1 : ℕ) (Numerics.«ush» «i»)) = (Numerics.«lq» (Numerics.«uan» «i»))))) ∧
  (∀ «la» : ℕ, «la» < (12 : ℕ) → (∀ «na» : ℕ, «na» < (Numerics.«un» «la») → (((5 : ℕ) ≤ (Numerics.«uo» … (the rest restates the numerics in Lean)
section
namespace NI.U
open Finset QM QM.CI Numerics
noncomputable section
open Classical in
@[irreducible] def ind (c : Prop) : ℝ := if c then 1 else 0
theorem ite_ind (c : Prop) [Decidable c] (x : ℝ) : (if c then x else 0) = ind c * x := by unfold ind; split_ifs <;> simp
theorem zskip (x y : ℝ) : (if x = 0 then 0 else x * y) = x * y := by split_ifs with h <;> simp [h]
theorem okskip (e a b c d : ℕ) (y : ℝ) : (if uok e a b c d = 0 then 0 else uAI e a b c d * y) = uAI e a b c d * y := by
  split_ifs with h; swap; /-> h : ¬uok e a b c d = 0  ⊢ uAI e a b c d * y = uAI e a b c d * y -/ · rfl
  --> h : uok e a b c d = 0  ⊢ 0 = uAI e a b c d * y
  rw [show uAI e a b c d = 0 from sum_eq_zero fun m hm => ?_, zero_mul]
  --> m : ℕ;  hm : m ∈ range (2 * e + 1)  ⊢ ugt a b (e * e + m) * ugt c d (e * e + m) = 0
  rcases Nat.mul_eq_zero.1 (sum_eq_zero_iff.1 h m hm) with h | h <;> simp only [ugt, gaunt, h, zero_ne_one, and_false, if_false, zero_mul, mul_zero]
theorem a4skip (u v a b c d e : ℕ) : (if u = v then uA4 u u a b c d e else uA4 u v a b c d e) = uA4 u v a b c d e := by split_ifs with h <;> simp only [h]
theorem flskip (c d : Prop) [Decidable c] [Decidable d] (s t : Finset ℕ) (f g : ℕ → ℕ → ℝ) :
    (if c then if d then ∑ i ∈ s, ∑ j ∈ t, (if c then if d then f i j else 0 else 0) * g i j else 0 else 0) = ind c * (ind d * ∑ i ∈ s, ∑ j ∈ t, f i j * g i j) := by
  rw [← ite_ind, ← ite_ind]; /-> ⊢ … = if c then if d then ∑ i ∈ s, ∑ j ∈ t, f i j * g i j else 0 else 0 -/ split_ifs <;> rfl
def vec (v : ℕ) : CI.Vec := ∑ k ∈ range (ulen v), ucf v k • CI.basis (bitset (ums v k))
theorem vlt {v k : ℕ} (h : k < ulen v) : v < UV := by unfold ulen at h; /-> h : k < if v < UV then uln v else 0 -/ split_ifs at h <;> omega
theorem usg_eq (p m : ℕ) : phase p (bitset m) = usg p m := by
  have : {q ∈ bitset m | q < p} = {q ∈ range p | m / 2 ^ q % 2 = 1} := by ext; /-> ⊢ a✝ ∈ {q ∈ bitset m | q < p} ↔ a✝ ∈ {q ∈ range p | m / 2 ^ q % 2 = 1} -/ simp [mem_bitset, and_comm]
  rw [phase, ← prod_filter, this, prod_filter, usg, ← prod_pow_eq_pow_sum]
  --> ⊢ (∏ a ∈ range p, if m / 2 ^ a % 2 = 1 then -1 else 1) = ∏ i ∈ range p, (-1) ^ ubit i m
  refine prod_congr rfl fun q _ => ?_
  --> q : ℕ;  x✝ : q ∈ range p  ⊢ (if m / 2 ^ q % 2 = 1 then -1 else 1) = (-1) ^ ubit q m
  rcases Nat.mod_two_eq_zero_or_one (m / 2 ^ q) with h | h <;> simp [ubit, h]
theorem ann_bit (p m : ℕ) (v : CI.Vec) : ann p v (bitset m) = if ubit p m = 1 then 0 else usg p m * v (bitset (m + 2 ^ p)) := by
  rw [ann_apply]; by_cases h : p ∈ bitset m
  --> h : p ∈ bitset m  ⊢ (if p ∈ bitset m then 0 else phase p (bitset m) * v (insert p (bitset m))) = …
  · rw [if_pos h, if_pos (show ubit p m = 1 from mem_bitset.1 h)]
  --> h : p ∉ bitset m  ⊢ (if p ∈ bitset m then 0 else phase p (bitset m) * v (insert p (bitset m))) = …
  · rw [if_neg h, if_neg (show ¬ubit p m = 1 from mt mem_bitset.2 h), bitset_insert h, usg_eq]
theorem cre_bit (p m : ℕ) (v : CI.Vec) : cre p v (bitset m) = if ubit p m = 1 then usg p m * v (bitset (m - 2 ^ p)) else 0 := by
  rw [cre_apply]; by_cases h : p ∈ bitset m
  --> h : p ∈ bitset m  ⊢ (if p ∈ bitset m then phase p (bitset m) * v ((bitset m).erase p) else 0) = …
  · rw [if_pos h, if_pos (show ubit p m = 1 from mem_bitset.1 h), bitset_erase h, usg_eq]
  --> h : p ∉ bitset m  ⊢ (if p ∈ bitset m then phase p (bitset m) * v ((bitset m).erase p) else 0) = …
  · rw [if_neg h, if_neg (show ¬ubit p m = 1 from mt mem_bitset.2 h)]
abbrev Ext := Σ l : Fin 12, Fin (2 * l.1 + 1) × Fin (un l)
abbrev SI := Fin 9 × Fin 2
abbrev SE := Ext × Fin 2
def MM : ℕ := 18 + Fintype.card SE
def ι (p : SI) : ℕ := 2 * p.1.1 + p.2.1
def κ (a : SE) : ℕ := 18 + (Fintype.equivFin SE a).1
theorem ι_lt (i : Fin 9) (x : Fin 2) : 2 * i.1 + x.1 < MM := by unfold MM; /-> ⊢ 2 * ↑i + ↑x < 18 + Fintype.card SE -/ omega
theorem split : Split MM ι κ :=
  ⟨fun a b h => (Fintype.equivFin SE).injective (Fin.ext (Nat.add_left_cancel h)), fun i a => by unfold ι κ; omega, fun a => Nat.add_lt_add_left (Fin.is_lt _) _⟩
def eS (a : Ext) : ℕ := uo a.1 + a.2.2
def eA (a : Ext) : ℕ := a.1.1 * a.1.1 + a.2.1
def sS : SI ⊕ SE → ℕ := Sum.elim (fun i => ush i.1) fun a => eS a.1
def sA : SI ⊕ SE → ℕ := Sum.elim (fun i => uan i.1) fun a => eA a.1
def sP : SI ⊕ SE → Fin 2 := Sum.elim (·.2) (·.2)
def so (p : SI ⊕ SE) : Fn := orb (pc 1 (sS p)) (sA p)
def hh (p q : SI ⊕ SE) : ℝ := if sP p = sP q then ind (sA p = sA q) * uhr (sS p) (sS q) else 0
def ww (p q r s : SI ⊕ SE) : ℝ := if sP p = sP r then if sP q = sP s then ueri (sS p) (sS r) (sS q) (sS s) (sA p) (sA r) (sA q) (sA s) else 0 else 0
def XX (a : SE) : CI.Vec := ind (a.1.1.1 < 4) • vec (uvx (eA a.1) a.1.2.2 a.2)
def uu (P : ℕ) (a b : Ext) : ℝ := ind (unear a.1 b.1 = 1) * ind (ufl (upr P) a.1 b.1 = 1) * ut (upr P) (eS a) (eS b) * uc (upm P) (eA a) (eA b)
def FF (a b : SE) : CI.Vec := ∑ P ∈ range UP, uu P a.1 b.1 • vec (uvo P a.2 b.2)
theorem lq_fin (l : ℕ) (m : Fin (2 * l + 1)) : lq (l * l + m.1) = l := lq_add m.2
theorem sum_squares (n : ℕ) (f : ℕ → ℝ) : ∑ a ∈ range (n * n), f a = ∑ l ∈ range n, ∑ m ∈ range (2 * l + 1), f (l * l + m) := …  -- left out, as it's much like another proof
variable (H : UB.Facts)
include H
theorem vec_bit (v m : ℕ) : vec v (bitset m) = uv00 v m := by
  have h (k) (hk : k < ulen v) := (H.2.2.1 v (vlt hk) k hk).2.1
  --> h : ∀ k < ulen v, ups v (udx (ums v k)) = k
  simp only [vec, Finset.sum_apply, Pi.smul_apply, CI.basis, Pi.single_apply, bitset_inj, smul_eq_mul, mul_ite, mul_one, mul_zero, uv00]
  --> ⊢ (∑ x ∈ range (ulen v), if m = ums v x then ucf v x else 0) = if ups v (udx m) < ulen v ∧ ums v (ups v (udx m)) = m then ucf v (ups v (udx m)) else 0
  split_ifs with c
  --> c : ups v (udx m) < ulen v ∧ ums v (ups v (udx m)) = m
  --> ⊢ (∑ x ∈ range (ulen v), if m = ums v x then ucf v x else 0) = ucf v (ups v (udx m))
  · rw [sum_eq_single_of_mem _ (mem_range.2 c.1), if_pos c.2.symm]
    --> ⊢ ∀ b ∈ range (ulen v), b ≠ ups v (udx m) → (if m = ums v b then ucf v b else 0) = 0
    exact fun k hk n => if_neg fun e => n (by rw [e, h k (mem_range.1 hk)])
  --> c : ¬(ups v (udx m) < ulen v ∧ ums v (ups v (udx m)) = m)
  --> ⊢ (∑ x ∈ range (ulen v), if m = ums v x then ucf v x else 0) = 0
  · exact sum_eq_zero fun k hk => if_neg fun e => c (by rw [e, h k (mem_range.1 hk)]; /-> k : ℕ;  hk : k ∈ range (ulen v);  e : m = ums v k  ⊢ k < ulen v ∧ ums v k = ums v k -/ exact ⟨mem_range.1 hk, rfl⟩)
theorem ums_lt {v k p : ℕ} (hk : k ∈ range (ulen v)) (h : p ∈ bitset (ums v k)) : p < 18 := bitset_lt h (H.2.2.1 v (vlt (mem_range.1 hk)) k (mem_range.1 hk)).1
theorem ums_sub {v k : ℕ} (hk : k ∈ range (ulen v)) : bitset (ums v k) ⊆ range MM := fun _ h => mem_range.2 (Nat.lt_add_right _ (ums_lt H hk h))
theorem dot_vec (u : ℕ) (w : CI.Vec) : dot MM (vec u) w = ∑ k ∈ range (ulen u), ucf u k * w (bitset (ums u k)) := by
  simp only [vec, map_sum, map_smul, LinearMap.sum_apply, LinearMap.smul_apply, smul_eq_mul]
  --> ⊢ ∑ x ∈ range (ulen u), ucf u x * ((dot MM) (basis (bitset (ums u x)))) w = …
  exact sum_congr rfl fun k hk => by rw [dot_basis (ums_sub H hk)]
theorem vec_inn (v : ℕ) (a : SE) : ann (κ a) (vec v) = 0 := by
  rw [vec, map_sum]; refine sum_eq_zero fun k hk => ?_
  --> k : ℕ;  hk : k ∈ range (ulen v)  ⊢ (ann (κ a)) (ucf v k • basis (bitset (ums v k))) = 0
  rw [map_smul, ann_basis, if_neg fun h => by have := ums_lt H hk h; unfold κ at this; omega, smul_zero]
theorem vec_mem {spin : ℕ → ℕ} (hs : ∀ p < 18, spin p = p % 2) (v : ℕ) : vec v ∈ sector MM spin (unu v 0) (unu v 1) := by
  refine sum_mem fun k hk => Submodule.smul_mem _ _ (basis_mem ?_)
  --> k : ℕ;  hk : k ∈ range (ulen v)
  --> ⊢ bitset (ums v k) ⊆ range MM ∧ #(bitset (ums v k)) = unu v 0 + unu v 1 ∧ #({p ∈ bitset (ums v k) | spin p = 0}) = unu v 0 ∧ #({p ∈ bitset (ums v k) | spin p = 1}) = unu v 1
  obtain ⟨-, -, a, b⟩ := H.2.2.1 v (vlt (mem_range.1 hk)) k (mem_range.1 hk)
  --> a : (∑ p ∈ range 18, if ubit p (ums v k) = 1 ∧ p % 2 = 0 then 1 else 0) = unu v 0
  --> b : (∑ p ∈ range 18, if ubit p (ums v k) = 1 ∧ p % 2 = 1 then 1 else 0) = unu v 1
  have e (x) : #{p ∈ bitset (ums v k) | spin p = x} = ∑ p ∈ range 18, if ubit p (ums v k) = 1 ∧ p % 2 = x then 1 else 0 := by
    rw [← card_filter]; refine congrArg Finset.card ?_; ext p; rw [mem_filter, mem_filter, mem_range, ubit, ← mem_bitset]
    --> p : ℕ  ⊢ p ∈ bitset (ums v k) ∧ spin p = x ↔ p < 18 ∧ p ∈ bitset (ums v k) ∧ p % 2 = x
    exact ⟨fun h => ⟨ums_lt H hk h.1, h.1, hs p (ums_lt H hk h.1) ▸ h.2⟩, fun h => ⟨h.2.1, (hs p h.1).trans h.2.2⟩⟩
  refine ⟨ums_sub H hk, ?_, (e 0).trans a, (e 1).trans b⟩
  --> ⊢ #(bitset (ums v k)) = unu v 0 + unu v 1
  rw [← (e 0).trans a, ← (e 1).trans b, card_filter, card_filter, ← sum_add_distrib, card_eq_sum_ones]
  --> ⊢ ∑ x ∈ bitset (ums v k), 1 = ∑ x ∈ bitset (ums v k), ((if spin x = 0 then 1 else 0) + if spin x = 1 then 1 else 0)
  refine sum_congr rfl fun p hp => ?_
  --> p : ℕ;  hp : p ∈ bitset (ums v k)  ⊢ 1 = (if spin p = 0 then 1 else 0) + if spin p = 1 then 1 else 0
  rw [hs p (ums_lt H hk hp)]; /-> ⊢ 1 = (if p % 2 = 0 then 1 else 0) + if p % 2 = 1 then 1 else 0 -/ split_ifs <;> omega
theorem d00 (u v : ℕ) : dot MM (vec u) (vec v) = ud00 u v := by simp only [dot_vec H, vec_bit H]; /-> ⊢ ∑ x ∈ range (ulen u), ucf u x * uv00 v (ums u x) = ud00 u v -/ rfl
theorem d01 (u v p : ℕ) : dot MM (vec u) (ann p (vec v)) = ud01 u v p := by simp only [dot_vec H, ann_bit, vec_bit H]; /-> ⊢ (∑ x ∈ range (ulen u), ucf u x * if ubit p (ums u x) = 1 then 0 else usg p (ums u x) * uv00 v (ums u x + 2 ^ p)) = ud01 u v p -/ rfl
theorem d02 (u v p q : ℕ) : dot MM (vec u) (ann p (ann q (vec v))) = ud02 u v p q := by simp only [dot_vec H, ann_bit, vec_bit H]; /-> ⊢ (∑ x ∈ range (ulen u), ucf u x * if ubit p (ums u x) = 1 then 0 else usg p (ums u x) * if ubit q (ums u x + 2 ^ p) = 1 then 0 else usg q (ums u x + 2 ^ p) * uv00 v (ums u x + 2 ^ p + 2 ^ q)) = ud02 u v p q -/ rfl
omit H in
theorem dot_ann (i : Fin 9) (x : Fin 2) (u v : CI.Vec) : dot MM (ann (2 * i.1 + x.1) u) v = dot MM u (cre (2 * i.1 + x.1) v) := by
  rw [dot_comm, ← dot_cre (ι_lt i x), dot_comm]
theorem d11 (u v q : ℕ) (i : Fin 9) (x : Fin 2) : dot MM (ann (2 * i.1 + x.1) (vec u)) (ann q (vec v)) = ud11 u v (2 * i.1 + x.1) q := by
  simp only [dot_ann, dot_vec H, cre_bit, ann_bit, vec_bit H]; /-> ⊢ (∑ x_1 ∈ range (ulen u), ucf u x_1 * if ubit (2 * ↑i + ↑x) (ums u x_1) = 1 then usg (2 * ↑i + ↑x) (ums u x_1) * if ubit q (ums u x_1 - 2 ^ (2 * ↑i + ↑x)) = 1 then 0 else usg q (ums u x_1 - 2 ^ (2 * ↑i + ↑x)) * uv00 v (ums u x_1 - 2 ^ (2 * ↑i + ↑x) + 2 ^ q) else 0) = ud11 u v (2 * ↑i + ↑x) q -/ rfl
theorem d12 (u v q r : ℕ) (i : Fin 9) (x : Fin 2) : dot MM (ann (2 * i.1 + x.1) (vec u)) (ann q (ann r (vec v))) = ud12 u v (2 * i.1 + x.1) q r := by
  simp only [dot_ann, dot_vec H, cre_bit, ann_bit, vec_bit H]; /-> ⊢ (∑ x_1 ∈ range (ulen u), ucf u x_1 * if ubit (2 * ↑i + ↑x) (ums u x_1) = 1 then usg (2 * ↑i + ↑x) (ums u x_1) * if ubit q (ums u x_1 - 2 ^ (2 * ↑i + ↑x)) = 1 then 0 else usg q (ums u x_1 - 2 ^ (2 * ↑i + ↑x)) * if ubit r (ums u x_1 - 2 ^ (2 * ↑i + ↑x) + 2 ^ q) = 1 then 0 else usg r (ums u x_1 - 2 ^ (2 * ↑i + ↑x) + 2 ^ q) * uv00 v (ums u x_1 - 2 ^ (2 * ↑i + ↑x) + 2 ^ q + 2 ^ r) else 0) = ud12 u v (2 * ↑i + ↑x) q r -/ rfl
theorem d22 (u v q r : ℕ) (i j : Fin 9) (x y : Fin 2) :
    dot MM (ann (2 * j.1 + y.1) (ann (2 * i.1 + x.1) (vec u))) (ann q (ann r (vec v))) = ud22 u v (2 * i.1 + x.1) (2 * j.1 + y.1) q r := by
  simp only [dot_ann, dot_vec H, cre_bit, ann_bit, vec_bit H]; rfl
theorem triple : Triple κ (vec 0) XX FF := by
  refine ⟨vec_inn H 0, fun a c => by simp only [XX, map_smul, vec_inn H, smul_zero], fun a b c => by simp only [FF, map_sum, map_smul, vec_inn H, smul_zero, sum_const_zero], ?_⟩
  --> ⊢ ∀ (a b : SE), FF b a = -FF a b
  rintro ⟨a, x⟩ ⟨b, y⟩; obtain ⟨-, h0, -, -, -, h1, h2, h3, h4, h5, -⟩ := H
  --> a : Ext;  x : Fin 2;  b : Ext;  y : Fin 2
  --> h0 : ∀ la < 12, ∀ na < un la, 5 ≤ uo la ∧ uo la + na < nsh 1 ∧ shl 1 (uo la + na) = la
  --> h1 : ∀ P < UP, ∀ x < 2, ∀ y < 2, unu (uvo P x y) 0 + (1 - y) + (1 - x) = 6 ∧ unu (uvo P x y) 1 + y + x = 6 ∧ ulen (uvo P y x) = ulen (uvo P x y) ∧ upr P < UR ∧ upm P < 12
  --> h2 : ∀ P < UP, ∀ x < 2, ∀ y < 2, ∀ k < ulen (uvo P x y), ums (uvo P y x) k = ums (uvo P x y) k ∧ ucf (uvo P y x) k * (uet (upr P) * uec (upm P)) = -ucf (uvo P x y) k
  --> h3 : ∀ r < UR, ∀ s < nsh 1, ∀ t < nsh 1, ut r t s = uet r * ut r s t
  --> h4 : ∀ u < 12, ∀ a < 144, ∀ b < 144, uc u b a = uec u * uc u a b
  --> h5 : ∀ r < UR, ∀ la < 12, ∀ lb < 12, ufl r lb la = ufl r la lb
  --> ⊢ FF (b, y) (a, x) = -FF (a, x) (b, y)
  simp only [FF]; rw [← sum_neg_distrib]; refine sum_congr rfl fun P hP => ?_; rw [mem_range] at hP
  --> P : ℕ;  hP : P < UP  ⊢ uu P b a • vec (uvo P ↑y ↑x) = -(uu P a b • vec (uvo P ↑x ↑y))
  obtain ⟨-, -, l, r, m⟩ := h1 P hP x x.2 y y.2
  --> l : ulen (uvo P ↑y ↑x) = ulen (uvo P ↑x ↑y);  r : upr P < UR;  m : upm P < 12
  have lt (a : Ext) : eA a < 144 := (lq_lt (n := 12)).1 (by rw [eA, lq_fin]; /-> ⊢ ↑a.fst < 12 -/ exact a.1.2)
  have ls (a : Ext) : eS a < nsh 1 := (h0 _ a.1.2 _ a.2.2.2).2.1
  simp only [vec, smul_sum, l, ← sum_neg_distrib]; refine sum_congr rfl fun k hk => ?_
  --> k : ℕ;  hk : k ∈ range (ulen (uvo P ↑x ↑y))
  --> ⊢ uu P b a • ucf (uvo P ↑y ↑x) k • basis (bitset (ums (uvo P ↑y ↑x) k)) = -(uu P a b • ucf (uvo P ↑x ↑y) k • basis (bitset (ums (uvo P ↑x ↑y) k)))
  obtain ⟨e, f⟩ := h2 P hP x x.2 y y.2 k (mem_range.1 hk)
  --> e : ums (uvo P ↑y ↑x) k = ums (uvo P ↑x ↑y) k
  --> f : ucf (uvo P ↑y ↑x) k * (uet (upr P) * uec (upm P)) = -ucf (uvo P ↑x ↑y) k
  rw [e, smul_smul, smul_smul, ← neg_smul, ← mul_neg, ← f]; congr 1
  --> ⊢ uu P b a * ucf (uvo P ↑y ↑x) k = uu P a b * (ucf (uvo P ↑y ↑x) k * (uet (upr P) * uec (upm P)))
  rw [uu, h3 _ r _ (ls a) _ (ls b), h4 _ m _ (lt a) _ (lt b), h5 _ r _ a.1.2 _ b.1.2, show unear b.1 a.1 = unear a.1 b.1 by simp only [unear, and_comm], uu]; /-> ⊢ ind (unear ↑a.fst ↑b.fst = 1) * ind (ufl (upr P) ↑a.fst ↑b.fst = 1) * (uet (upr P) * ut (upr P) (eS a) (eS b)) * (uec (upm P) * uc (upm P) (eA a) (eA b)) * ucf (uvo P ↑y ↑x) k = ind (unear ↑a.fst ↑b.fst = 1) * ind (ufl (upr P) ↑a.fst ↑b.fst = 1) * ut (upr P) (eS a) (eS b) * uc (upm P) (eA a) (eA b) * … -/ ring
theorem shell_ok (p : SI ⊕ SE) : sS p < nsh 1 ∧ shl 1 (sS p) = lq (sA p) := by
  rcases p with i | ⟨a, x⟩; /-> i : SI  ⊢ sS (Sum.inl i) < nsh 1 ∧ shl 1 (sS (Sum.inl i)) = lq (sA (Sum.inl i)) -/ · exact H.1 _ i.1.2
  --> a : Ext;  x : Fin 2
  --> ⊢ sS (Sum.inr (a, x)) < nsh 1 ∧ shl 1 (sS (Sum.inr (a, x))) = lq (sA (Sum.inr (a, x)))
  have := (H.2.1 _ a.1.2 _ a.2.2.2).2; /-> this : uo ↑a.fst + ↑a.snd.2 < nsh 1 ∧ shl 1 (uo ↑a.fst + ↑a.snd.2) = ↑a.fst -/ exact ⟨this.1, this.2.trans (lq_fin _ _).symm⟩
theorem so_good (p : SI ⊕ SE) : Good (lq (sA p)) (pc 1 (sS p)) := (shell_ok H p).2 ▸ good_pc _ _
theorem so_inj {p q : SI ⊕ SE} (h1 : sS p = sS q) (h2 : sA p = sA q) (h3 : sP p = sP q) : p = q := by
  have n (i : Fin 9) (a : Ext) : ush i ≠ eS a := by have := (H.2.1 _ a.1.2 _ a.2.2.2).1; unfold ush eS; /-> this : 5 ≤ uo ↑a.fst  ⊢ (if ↑i < 2 then ↑i else if ↑i < 5 then 2 else if ↑i = 5 then 3 else 4) ≠ uo ↑a.fst + ↑a.snd.2 -/ split_ifs <;> omega
  rcases p with ⟨i, x⟩ | ⟨a, x⟩ <;> rcases q with ⟨j, y⟩ | ⟨b, y⟩ <;> obtain rfl : x = y := h3
  --> i : Fin 9;  x : Fin 2;  j : Fin 9;  h1 : sS (Sum.inl (i, x)) = sS (Sum.inl (j, x))
  --> h2 : sA (Sum.inl (i, x)) = sA (Sum.inl (j, x))  ⊢ Sum.inl (i, x) = Sum.inl (j, x)
  · rw [(by decide : ∀ i j : Fin 9, ush i = ush j → uan i = uan j → i = j) i j h1 h2]
  --> i : Fin 9;  x : Fin 2;  b : Ext;  h1 : sS (Sum.inl (i, x)) = sS (Sum.inr (b, x))
  --> h2 : sA (Sum.inl (i, x)) = sA (Sum.inr (b, x))  ⊢ Sum.inl (i, x) = Sum.inr (b, x)
  · exact (n _ _ h1).elim
  --> a : Ext;  x : Fin 2;  j : Fin 9;  h1 : sS (Sum.inr (a, x)) = sS (Sum.inl (j, x))
  --> h2 : sA (Sum.inr (a, x)) = sA (Sum.inl (j, x))  ⊢ Sum.inr (a, x) = Sum.inl (j, x)
  · exact (n _ _ h1.symm).elim
  --> a : Ext;  x : Fin 2;  b : Ext;  h1 : sS (Sum.inr (a, x)) = sS (Sum.inr (b, x))
  --> h2 : sA (Sum.inr (a, x)) = sA (Sum.inr (b, x))  ⊢ Sum.inr (a, x) = Sum.inr (b, x)
  obtain ⟨l, m, k⟩ := a; obtain ⟨l', m', k'⟩ := b
  --> l : Fin 12;  m : Fin (2 * ↑l + 1);  k : Fin (un ↑l);  l' : Fin 12;  m' : Fin (2 * ↑l' + 1)
  --> k' : Fin (un ↑l');  h1 : sS (Sum.inr (⟨l, (m, k)⟩, x)) = sS (Sum.inr (⟨l', (m', k')⟩, x))
  --> h2 : sA (Sum.inr (⟨l, (m, k)⟩, x)) = sA (Sum.inr (⟨l', (m', k')⟩, x))
  --> ⊢ Sum.inr (⟨l, (m, k)⟩, x) = Sum.inr (⟨l', (m', k')⟩, x)
  obtain rfl : l = l' := Fin.ext ((lq_fin _ m).symm.trans ((congrArg lq h2).trans (lq_fin _ m')))
  --> ⊢ Sum.inr (⟨l, (m, k)⟩, x) = Sum.inr (⟨l, (m', k')⟩, x)
  rw [show m = m' from Fin.ext (Nat.add_left_cancel h2), show k = k' from Fin.ext (Nat.add_left_cancel h1)]
theorem one_el (p q : SI ⊕ SE) : form₁ (fun y => -(nuclei.map fun n => n.1 / ‖y - n.2‖).sum) (so p) (so q) = ind (sA p = sA q) * uhr (sS p) (sS q) := by
  have t (p) : Trial (so p) := trial_orb (so_good H p).low
  have z : (!₂[0, 0, 0] : Space) = 0 := by ext i; fin_cases i <;> rfl
  have e : (fun y : Space => -(nuclei.map fun n => n.1 / ‖y - n.2‖).sum) = fun y => -28 * ‖y‖⁻¹ := by ext; /-> x✝ : Space  ⊢ -(List.map (fun n => n.1 / ‖x✝ - n.2‖) nuclei).sum = -28 * ‖x✝‖⁻¹ -/ simp [nuclei, z, div_eq_mul_inv]
  have f : form₁ (fun y => -28 * ‖y‖⁻¹) (so p) (so q) = form₁ (fun _ => 0) (so p) (so q) + -28 * ipr (so p) (so q) := by
    rw [form₁_eq (weight_inv.weight.const_mul _) (t p) (t q), form₁_eq (.const 0) (t p) (t q), ipr, ip, ← MeasureTheory.integral_const_mul]
    --> ⊢ ∑ k, (∫ (x : Space), pd (unit k) (so p) x * pd (unit k) (so q) x) / 2 + ∫ (x : Space), -28 * ‖x‖⁻¹ * (so p x * so q x) = (∑ k, (∫ (x : Space), pd (unit k) (so p) x * pd (unit k) (so q) x) / 2 + ∫ (x : Space), 0 * (so p x * so q x)) + ∫ (a : Space), -28 * (so p a * (‖a‖⁻¹ * so q a))
    simp only [zero_mul, MeasureTheory.integral_zero, add_zero]; congr 2; ext; /-> x✝ : Space  ⊢ -28 * ‖x✝‖⁻¹ * (so p x✝ * so q x✝) = -28 * (so p x✝ * (‖x✝‖⁻¹ * so q x✝)) -/ ring
  --> f : form₁ (fun y => -28 * ‖y‖⁻¹) (so p) (so q) = form₁ (fun x => 0) (so p) (so q) + -28 * ipr (so p) (so q)
  have g : uhr (sS p) (sS q) = -mom 0 (lapc (shl 1 (sS p)) (pc 1 (sS p))) (pc 1 (sS q)) / 2 - 28 * mom 0 (pc 1 (sS p)) (pc 1 (sS q)) := rfl
  rw [e, f, so, green_orb (so_good H p) (t q), so, ipr_orb, ipr_orb, ite_ind, g, (shell_ok H p).2]; /-> ⊢ -1 / 2 * (mom 0 (lapc (lq (sA p)) (pc 1 (sS p))) (pc 1 (sS q)) * (ind (sA p = sA q) * 1)) + -28 * (mom 0 (pc 1 (sS p)) (pc 1 (sS q)) * (ind (sA p = sA q) * 1)) = ind (sA p = sA q) * (-mom 0 (lapc (lq (sA p)) (pc 1 (sS p))) (pc 1 (sS q)) / 2 - 28 * mom 0 (pc 1 (sS p)) (pc 1 (sS q))) -/ ring
theorem two_eq (p q r s : SI ⊕ SE) : coul (so p * so q) (so r * so s) = ueri (sS p) (sS q) (sS r) (sS s) (sA p) (sA q) (sA r) (sA s) := by
  have l (p : SI ⊕ SE) : lq (sA p) < 12 := by
    rcases p with i | a
    --> i : SI  ⊢ lq (sA (Sum.inl i)) < 12
    · rw [lq_lt]; show uan _ < _; unfold uan; /-> ⊢ (if ↑i.1 < 2 then 0 else (↑i.1 - 1) % 4) < 12 * 12 -/ split_ifs <;> omega
    --> a : SE  ⊢ lq (sA (Sum.inr a)) < 12
    · exact (lq_fin _ _).trans_lt a.1.1.2
  refine (two_el 0 (n := 23) (by omega) _ _ _ _ (so_good H r).low (so_good H s).low (by have := l r; have := l s; omega)).trans ?_
  --> ⊢ ∑ e ∈ range (23 * 23), gaunt (sA r) (sA s) e * (slat 0 (lq e) (cv 45 (pc 1 (sS p)) (pc 1 (sS q))) (cv 45 (pc 1 (sS r)) (pc 1 (sS s))) * gaunt (sA p) (sA q) e) = …
  rw [sum_squares]; refine sum_congr rfl fun e _ => ?_
  --> e : ℕ;  x✝ : e ∈ range 23
  --> ⊢ ∑ m ∈ range (2 * e + 1), gaunt (sA r) (sA s) (e * e + m) * (slat 0 (lq (e * e + m)) (cv 45 (pc 1 (sS p)) (pc 1 (sS q))) (cv 45 (pc 1 (sS r)) (pc 1 (sS s))) * gaunt (sA p) (sA q) (e * e + m)) = if tri (lq (sA r)) (lq (sA s)) e = 1 then if tri (lq (sA p)) (lq (sA q)) e = 1 then uAI e (sA p) (sA q) (sA r) (sA s) * uRI e (sS p) (sS q) (sS r) (sS s) else 0 else 0
  have z {a b m} (h : ¬tri (lq a) (lq b) e = 1) (hm : m ∈ range (2 * e + 1)) : gaunt a b (e * e + m) = 0 := if_neg fun k => h (lq_add (mem_range.1 hm) ▸ k.1)
  split_ifs with h k
  --> h : tri (lq (sA r)) (lq (sA s)) e = 1;  k : tri (lq (sA p)) (lq (sA q)) e = 1
  --> ⊢ ∑ m ∈ range (2 * e + 1), gaunt (sA r) (sA s) (e * e + m) * (slat 0 (lq (e * e + m)) (cv 45 (pc 1 (sS p)) (pc 1 (sS q))) (cv 45 (pc 1 (sS r)) (pc 1 (sS s))) * gaunt (sA p) (sA q) (e * e + m)) = uAI e (sA p) (sA q) (sA r) (sA s) * uRI e (sS p) (sS q) (sS r) (sS s)
  · have : uRI e (sS p) (sS q) (sS r) (sS s) = slat 0 e (cv 45 (pc 1 (sS p)) (pc 1 (sS q))) (cv 45 (pc 1 (sS r)) (pc 1 (sS s))) := by
      rw [← (shell_ok H r).2, ← (shell_ok H s).2] at h
      --> h : tri (shl 1 (sS r)) (shl 1 (sS s)) e = 1
      unfold uRI; split_ifs with c
      --> c : sS r ≤ sS s  ⊢ ∑ N ∈ range 89, uden (sS p) (sS q) N * upoh e (sS r) (sS s) N = …
      · simp only [upoh, h, c, and_self, if_true]; /-> ⊢ ∑ x ∈ range 89, uden (sS p) (sS q) x * ∑ M ∈ range 89, uden (sS r) (sS s) M * sk 0 e x M = … -/ rfl
      --> c : ¬sS r ≤ sS s  ⊢ ∑ N ∈ range 89, uden (sS p) (sS q) N * upoh e (sS s) (sS r) N = …
      have h' : tri (shl 1 (sS s)) (shl 1 (sS r)) e = 1 := by unfold tri at h ⊢; /-> h : (if e ≤ shl 1 (sS r) + shl 1 (sS s) ∧ shl 1 (sS r) ≤ shl 1 (sS s) + e ∧ shl 1 (sS s) ≤ shl 1 (sS r) + e ∧ (shl 1 (sS r) + shl 1 (sS s) + e) % 2 = 0 then 1 else 0) = 1  ⊢ (if e ≤ shl 1 (sS s) + shl 1 (sS r) ∧ shl 1 (sS s) ≤ shl 1 (sS r) + e ∧ shl 1 (sS r) ≤ shl 1 (sS s) + e ∧ (shl 1 (sS s) + shl 1 (sS r) + e) % 2 = 0 then 1 else 0) = 1 -/ split_ifs at h ⊢ <;> omega
      have d (N) : uden (sS s) (sS r) N = uden (sS r) (sS s) N := by
        simp only [uden, ← sum_filter]
        --> ⊢ ∑ a ∈ range 45 with a ≤ N ∧ N < a + 45, pc 1 (sS s) a * pc 1 (sS r) (N - a) = ∑ a ∈ range 45 with a ≤ N ∧ N < a + 45, pc 1 (sS r) a * pc 1 (sS s) (N - a)
        refine sum_nbij' (N - ·) (N - ·) ?_ ?_ ?_ ?_ ?_ <;> intro i hi <;> simp only [mem_filter, mem_range] at hi ⊢ <;> try omega
        --> i : ℕ;  hi : i < 45 ∧ i ≤ N ∧ N < i + 45
        --> ⊢ pc 1 (sS s) i * pc 1 (sS r) (N - i) = pc 1 (sS r) (N - i) * pc 1 (sS s) (N - (N - i))
        rw [Nat.sub_sub_self hi.2.1, mul_comm]
      simp only [upoh, h', le_of_not_ge c, and_self, if_true, d]; /-> ⊢ ∑ x ∈ range 89, uden (sS p) (sS q) x * ∑ x_1 ∈ range 89, uden (sS r) (sS s) x_1 * sk 0 e x x_1 = … -/ rfl
    rw [uAI, sum_mul]; refine sum_congr rfl fun m hm => ?_; rw [lq_add (mem_range.1 hm), this, ugt, ugt]; /-> m : ℕ;  hm : m ∈ range (2 * e + 1)  ⊢ gaunt (sA r) (sA s) (e * e + m) * (slat 0 e (cv 45 (pc 1 (sS p)) (pc 1 (sS q))) (cv 45 (pc 1 (sS r)) (pc 1 (sS s))) * gaunt (sA p) (sA q) (e * e + m)) = gaunt (sA p) (sA q) (e * e + m) * gaunt (sA r) (sA s) (e * e + m) * slat 0 e (cv 45 (pc 1 (sS p)) (pc 1 (sS q))) (cv 45 (pc 1 (sS r)) (pc 1 (sS s))) -/ ring
  --> h : tri (lq (sA r)) (lq (sA s)) e = 1;  k : ¬tri (lq (sA p)) (lq (sA q)) e = 1
  --> ⊢ ∑ m ∈ range (2 * e + 1), gaunt (sA r) (sA s) (e * e + m) * (slat 0 (lq (e * e + m)) (cv 45 (pc 1 (sS p)) (pc 1 (sS q))) (cv 45 (pc 1 (sS r)) (pc 1 (sS s))) * gaunt (sA p) (sA q) (e * e + m)) = 0
  · exact sum_eq_zero fun m hm => by rw [z k hm]; /-> m : ℕ;  hm : m ∈ range (2 * e + 1)  ⊢ gaunt (sA r) (sA s) (e * e + m) * (… * 0) = 0 -/ simp
  --> h : ¬tri (lq (sA r)) (lq (sA s)) e = 1
  --> ⊢ ∑ m ∈ range (2 * e + 1), gaunt (sA r) (sA s) (e * e + m) * (slat 0 (lq (e * e + m)) (cv 45 (pc 1 (sS p)) (pc 1 (sS q))) (cv 45 (pc 1 (sS r)) (pc 1 (sS s))) * gaunt (sA p) (sA q) (e * e + m)) = 0
  · exact sum_eq_zero fun m hm => by rw [z h hm]; /-> m : ℕ;  hm : m ∈ range (2 * e + 1)  ⊢ 0 * (slat 0 (lq (e * e + m)) (cv 45 (pc 1 (sS p)) (pc 1 (sS q))) (cv 45 (pc 1 (sS r)) (pc 1 (sS s))) * gaunt (sA p) (sA q) (e * e + m)) = 0 -/ simp
end
end NI.U
end

-- Module UC
section
namespace NI.U
open Finset QM QM.CI Numerics
open Lean Meta in
simproc_decl fastSum (Finset.sum _ _) := fun e => do
  let r ← Simp.congrDefault e
  match ← Simp.post r.expr with
  | .done r' => return .done (← r.mkEqTrans r')
  | .continue none => return .done r
  | .visit r' | .continue (some r') =>
    if r'.expr == r.expr then return .done r else return .done (← (← r.mkEqTrans r').mkEqTrans (← Simp.simp r'.expr))
open Lean Meta Elab Tactic in
elab "zbeta" : tactic => liftMetaTactic1 fun g => do
  g.replaceTargetDefEq (← Core.transform (← instantiateMVars (← g.getType)) (pre := fun e => match e with
    | .letE _ _ v b _ => pure (.visit (b.instantiate1 v))
    | _ => pure (if e.isHeadBetaTarget then .visit e.headBeta else .continue)))
noncomputable section
def dls (x y : Fin 2) (z : ℝ) : ℝ := if x = y then z else 0
theorem hh_eq (p q) : hh p q = dls (sP p) (sP q) (ind (sA p = sA q) * uhr (sS p) (sS q)) := rfl
theorem ww_eq (p q r s) : ww p q r s = dls (sP p) (sP r) (dls (sP q) (sP s) (ueri (sS p) (sS r) (sS q) (sS s) (sA p) (sA r) (sA q) (sA s))) := rfl
theorem uhalf_add (x y : ℕ) : uhalf x y + uhalf y x = 2 := by
  unfold uhalf; /-> ⊢ ((if x < y then 2 else if y < x then 0 else 1) + if y < x then 2 else if x < y then 0 else 1) = 2 -/ split_ifs <;> first | (exfalso; omega) | norm_num
theorem half_sum {B : Type} [Fintype B] (s : B → B) (hs : Function.Involutive s) (w f : B → ℝ) (hw : ∀ x, w x + w (s x) = 2) (hf : ∀ x, f (s x) = f x) :
    ∑ x, f x = ∑ x, w x * f x := by
  have h1 := hs.bijective.sum_comp fun x => w x * f x
  --> h1 : ∑ i, w (s i) * f (s i) = ∑ i, w i * f i
  have h2 : ∑ x, (w x * f x + w (s x) * f (s x)) = ∑ x, 2 * f x := sum_congr rfl fun x _ => by rw [hf, ← add_mul, hw]
  rw [sum_add_distrib, ← mul_sum] at h2; /-> h2 : ∑ x, w x * f x + ∑ x, w (s x) * f (s x) = 2 * ∑ i, f i -/ linarith
theorem quarter_sum {A : Type} [Fintype A] (l : A → ℕ) (f : A → A → A → A → ℝ) (h1 : ∀ a b c d, f b a d c = f a b c d) (h2 : ∀ a b c d, f c d a b = f a b c d) :
    ∑ a, ∑ b, ∑ c, ∑ d, f a b c d = ∑ a, ∑ b, ∑ c, ∑ d, f a b c d * uom (l a) (l b) (l c) (l d) := by
  simp only [mul_comm (f _ _ _ _)]
  --> ⊢ ∑ a, ∑ b, ∑ c, ∑ d, f a b c d = ∑ x, ∑ x_1, ∑ x_2, ∑ x_3, uom (l x) (l x_1) (l x_2) (l x_3) * f x x_1 x_2 x_3
  have e1 := half_sum (B := A × A × A × A) (fun x => (x.2.2.1, x.2.2.2, x.1, x.2.1)) (fun _ => rfl)
    (fun x => uhalf (l x.1 * l x.1 + l x.2.1 * l x.2.1) (l x.2.2.1 * l x.2.2.1 + l x.2.2.2 * l x.2.2.2)) (fun x => f x.1 x.2.1 x.2.2.1 x.2.2.2) (fun _ => uhalf_add _ _) (fun _ => h2 _ _ _ _)
  --> e1 : ∑ x, f x.1 x.2.1 x.2.2.1 x.2.2.2 = ∑ x, uhalf (l x.1 * l x.1 + l x.2.1 * l x.2.1) (l x.2.2.1 * l x.2.2.1 + l x.2.2.2 * l x.2.2.2) * f x.1 x.2.1 x.2.2.1 x.2.2.2
  have e2 := e1.trans (half_sum (B := A × A × A × A) (fun x => (x.2.1, x.1, x.2.2.2, x.2.2.1)) (fun _ => rfl)
    (fun x => uhalf (l x.1 * l x.1 + l x.2.2.1 * l x.2.2.1) (l x.2.1 * l x.2.1 + l x.2.2.2 * l x.2.2.2)) _ (fun _ => uhalf_add _ _)
    (fun _ => congrArg₂ HMul.hMul (congrArg₂ uhalf (add_comm _ _) (add_comm _ _)) (h1 _ _ _ _)))
  --> e2 : ∑ x, f x.1 x.2.1 x.2.2.1 x.2.2.2 = ∑ x, uhalf (l x.1 * l x.1 + l x.2.2.1 * l x.2.2.1) (l x.2.1 * l x.2.1 + l x.2.2.2 * l x.2.2.2) * (uhalf (l x.1 * l x.1 + l x.2.1 * l x.2.1) (l x.2.2.1 * l x.2.2.1 + l x.2.2.2 * l x.2.2.2) * f x.1 x.2.1 x.2.2.1 x.2.2.2)
  simpa only [Fintype.sum_prod_type, uom, mul_assoc] using e2
variable (H : UB.Facts)
include H
macro "expand_terms" H:ident : tactic => `(tactic| (
  try simp only [↓fastSum, XX, FF, ι, map_sum, map_smul, LinearMap.sum_apply, LinearMap.smul_apply, smul_eq_mul, d00 $H, d01 $H, d02 $H, d11 $H, d12 $H, d22 $H]
  try simp only [↓fastSum, Fintype.sum_prod_type, hh_eq, ww_eq, sP, sS, sA, Sum.elim_inl, Sum.elim_inr]
  try simp only [↓fastSum, dls, ite_mul, zero_mul, sum_ite_irrel, sum_const_zero, sum_ite_eq, sum_ite_eq', mem_univ, if_true]
  try simp only [↓fastSum, Fintype.sum_sigma, Fintype.sum_prod_type, uu, eS, eA]))
macro "finish_terms" : tactic => `(tactic| (
  try simp only [↓fastSum, zskip, okskip]
  try simp only [↓fastSum, ite_ind]
  try simp only [↓fastSum, Finset.sum_range]
  try simp only [↓fastSum, lq_fin]
  sumperm))
theorem HI_eq (u v : ℕ) : HI MM ι hh ww (vec u) (vec v) = uHI u v := by
  rw [HI_apply]; expand_terms H; unfold uHI uWI
  refine congrArg₂ HAdd.hAdd ?_ (congrArg (HMul.hMul _) ?_) <;> finish_terms
theorem singles (B : LinearMap.BilinForm ℝ CI.Vec) (f : ℕ → ℕ → ℝ) (h : ∀ u v, B (vec u) (vec v) = f u v) : ∑ a, B (XX a) (XX a) =
    ∑ l ∈ range 12, if l < 4 then if l < 4 then ∑ m ∈ range (2 * l + 1), ∑ n ∈ range (un l), ∑ x ∈ range 2, f (uvx (l * l + m) n x) (uvx (l * l + m) n x) else 0 else 0 := by
  simp only [↓fastSum, ite_ind]; expand_terms H; simp only [↓fastSum, h]; /-> ⊢ ∑ x, ∑ x_1, ∑ y, ∑ y_1, ind (↑x < 4) * (ind (↑x < 4) * f (uvx (↑x * ↑x + ↑x_1) ↑y ↑y_1) (uvx (↑x * ↑x + ↑x_1) ↑y ↑y_1)) = ∑ l ∈ range 12, ind (l < 4) * (ind (l < 4) * …) -/ finish_terms
theorem doubles (B : LinearMap.BilinForm ℝ CI.Vec) (f : ℕ → ℕ → ℝ) (h : ∀ u v, B (vec u) (vec v) = f u v) : ∑ a, ∑ b, B (FF a b) (FF a b) =
    ∑ P ∈ range UP, ∑ Q ∈ range UP, if uS P Q = 0 then 0 else uS P Q * ∑ x ∈ range 2, ∑ y ∈ range 2, f (uvo P x y) (uvo Q x y) := by
  simp only [↓fastSum, zskip]; expand_terms H; simp only [↓fastSum, h, uS]; finish_terms
set_option maxHeartbeats 2000000 in
theorem term3 : ∑ a, ∑ i, hh (.inr a) (.inl i) * dot MM (XX a) (ann (ι i) (vec 0)) = ue3 := by
  expand_terms H; simp only [↓fastSum, ue3]; /-> ⊢ ∑ x, ∑ x_1, ∑ y, ∑ y_1, ∑ x_2, ind (↑x * ↑x + ↑x_1 = uan ↑x_2) * uhr (uo ↑x + ↑y) (ush ↑x_2) * (ind (↑x < 4) * ud01 (uvx (↑x * ↑x + ↑x_1) ↑y ↑y_1) 0 (2 * ↑x_2 + ↑y_1)) = ∑ i ∈ range 9, ∑ la ∈ range 12, if la < 4 then ∑ ma ∈ range (2 * la + 1), ∑ na ∈ range (un la), ∑ x ∈ range 2, if la * la + ma = uan i then uhr (uo la + na) (ush i) * ud01 (uvx (la * la + ma) na x) 0 (2 * i + x) else 0 else 0 -/ finish_terms
set_option maxHeartbeats 2000000 in
theorem term4 : ∑ a, ∑ j, ∑ k, ∑ l, ww (.inr a) (.inl j) (.inl k) (.inl l) * dot MM (ann (ι j) (XX a)) (ann (ι l) (ann (ι k) (vec 0))) = ue4 := by
  expand_terms H; simp only [↓fastSum, ue4, uf4]; finish_terms
set_option maxHeartbeats 2000000 in
theorem term5 : ∑ a, ∑ i, hh (.inr a) (.inl i) * ∑ b, dot MM (FF a b) (ann (ι i) (XX b)) = ue5 := by
  expand_terms H; simp only [↓fastSum, ue5]; finish_terms
set_option maxHeartbeats 2000000 in
theorem term6 : ∑ a, ∑ j, ∑ k, ∑ l, ww (.inr a) (.inl j) (.inl k) (.inl l) * ∑ b, dot MM (ann (ι j) (FF a b)) (ann (ι l) (ann (ι k) (XX b))) = ue6 := by
  expand_terms H; simp only [↓fastSum, ue6, ueri, uR3]; finish_terms
set_option maxHeartbeats 2000000 in
theorem term7 : ∑ a, ∑ c, hh (.inr a) (.inr c) * dot MM (XX a) (XX c) = ue7 := by
  expand_terms H; simp only [↓fastSum, ue7]; finish_terms
set_option maxHeartbeats 2000000 in
theorem term8 : ∑ a, ∑ c, hh (.inr a) (.inr c) * ∑ b, dot MM (FF a b) (FF c b) = ue8 := by
  expand_terms H; delta ue8 uf8 ug8 uD8; zbeta; simp only [↓fastSum, flskip]; finish_terms
set_option maxHeartbeats 2000000 in
theorem term9 : ∑ a, ∑ j, ∑ c, ∑ l, ww (.inr a) (.inl j) (.inr c) (.inl l) * dot MM (ann (ι j) (XX a)) (ann (ι l) (XX c)) = ue9 := by
  expand_terms H; simp only [↓fastSum, ue9, uf9, ueri]; finish_terms
set_option maxHeartbeats 2000000 in
theorem term10 : ∑ a, ∑ j, ∑ l, ∑ c, ww (.inr a) (.inl j) (.inl l) (.inr c) * dot MM (ann (ι j) (XX a)) (ann (ι l) (XX c)) = ue10 := by
  expand_terms H; simp only [↓fastSum, ue10, uf10, ueri]; finish_terms
set_option maxHeartbeats 2000000 in
theorem term11 : ∑ a, ∑ j, ∑ c, ∑ l, ww (.inr a) (.inl j) (.inr c) (.inl l) * ∑ b, dot MM (ann (ι j) (FF a b)) (ann (ι l) (FF c b)) = ue11 := by
  expand_terms H; delta ue11 uf11 ug11 uD11 ueri; zbeta; simp only [↓fastSum, flskip]; finish_terms
set_option maxHeartbeats 2000000 in
theorem term12 : ∑ a, ∑ j, ∑ l, ∑ c, ww (.inr a) (.inl j) (.inl l) (.inr c) * ∑ b, dot MM (ann (ι j) (FF a b)) (ann (ι l) (FF c b)) = ue12 := …  -- left out, as it's much like another proof
set_option maxHeartbeats 2000000 in
theorem term13 : ∑ a, ∑ b, ∑ k, ∑ l, ww (.inr a) (.inr b) (.inl k) (.inl l) * dot MM (FF a b) (ann (ι l) (ann (ι k) (vec 0))) = ue13 := by
  expand_terms H; delta ue13 uf13 ug13 uD13 ueri; zbeta; finish_terms
set_option maxHeartbeats 2000000 in
theorem term14 : ∑ a, ∑ b, ∑ c, ∑ l, ww (.inr a) (.inr b) (.inr c) (.inl l) * dot MM (FF a b) (ann (ι l) (XX c)) = ue14 := by
  expand_terms H; delta ue14 uf14 ug14 uD14 ueri; zbeta; finish_terms
set_option maxHeartbeats 2000000 in
theorem term15w : ∑ a : SE, ∑ b : SE, ∑ c : SE, ∑ d : SE, ww (.inr a) (.inr b) (.inr c) (.inr d) * dot MM (FF a b) (FF c d) * uom a.1.1.1 b.1.1.1 c.1.1.1 d.1.1.1 = ue15 := by
  expand_terms H; delta ue15 uf15 ug15 ueri uD8; zbeta; simp only [↓fastSum, a4skip]; delta uA4; zbeta; finish_terms
theorem term15 : ∑ a, ∑ b, ∑ c, ∑ d, ww (.inr a) (.inr b) (.inr c) (.inr d) * dot MM (FF a b) (FF c d) = ue15 := by
  have r (p q) : Rapid (so p * so q) := (rapid_orb _ _).mul_slow (rapid_orb _ _).slow
  have h1 (p q r' s) : ww p q r' s = ww q p s r' := by simp only [ww, ← two_eq H]; rw [coul_comm (r _ _) (r _ _)]; /-> ⊢ (if sP p = sP r' then if sP q = sP s then coul (so q * so s) (so p * so r') else 0 else 0) = if sP q = sP s then if sP p = sP r' then coul (so q * so s) (so p * so r') else 0 else 0 -/ split_ifs <;> rfl
  have h2 (p q r s) : ww p q r s = ww r s p q := by simp only [ww, ← two_eq H]; rw [mul_comm (so p), mul_comm (so q)]; /-> ⊢ (if sP p = sP r then if sP q = sP s then coul (so r * so p) (so s * so q) else 0 else 0) = if sP r = sP p then if sP s = sP q then coul (so r * so p) (so s * so q) else 0 else 0 -/ exact if_congr eq_comm (if_congr eq_comm rfl rfl) rfl
  refine (quarter_sum (fun a : SE => a.1.1.1) _ (fun a b c d => ?_) fun a b c d => ?_).trans (term15w H)
  --> a b c d : SE  ⊢ ww (Sum.inr b) (Sum.inr a) (Sum.inr d) (Sum.inr c) * ((dot MM) (FF b a)) (FF d c) = …
  · refine congrArg₂ HMul.hMul (h1 _ _ _ _) ?_
    --> ⊢ ((dot MM) (FF b a)) (FF d c) = ((dot MM) (FF a b)) (FF c d)
    rw [(triple H).anti a b, (triple H).anti c d]; /-> ⊢ ((dot MM) (-FF a b)) (-FF c d) = ((dot MM) (FF a b)) (FF c d) -/ simp only [map_neg, LinearMap.neg_apply, neg_neg]
  --> a b c d : SE  ⊢ ww (Sum.inr c) (Sum.inr d) (Sum.inr a) (Sum.inr b) * ((dot MM) (FF c d)) (FF a b) = …
  · exact congrArg₂ HMul.hMul (h2 _ _ _ _) (by rw [CI.dot_comm])
theorem upper (HO : Orb.Facts) {E : ℝ} (hE : UH < E * UN) : ¬Claim E := by
  have inj : (Sum.elim ι κ).Injective := .sumElim (fun p q h => by unfold ι at h; ext <;> omega) split.inj split.ne
  have lt (p) : Sum.elim ι κ p < MM := by rcases p with i | a; /-> i : SI  ⊢ Sum.elim ι κ (Sum.inl i) < MM -/ exacts [ι_lt _ _, split.lt a]
  have im : range MM = univ.image (Sum.elim ι κ) := (eq_of_subset_of_card_le (fun _ h => by obtain ⟨p, -, rfl⟩ := mem_image.1 h; /-> p : SI ⊕ SE;  h : Sum.elim ι κ p ∈ image (Sum.elim ι κ) univ  ⊢ Sum.elim ι κ p ∈ range MM -/ exact mem_range.2 (lt p))
    (by rw [card_image_of_injective _ inj, card_range, card_univ, Fintype.card_sum]; exact le_rfl)).symm
  have al {P : ℕ → Prop} (h : ∀ p, P (Sum.elim ι κ p)) (n) (hn : n < MM) : P n := by obtain ⟨p, -, rfl⟩ := mem_image.1 (im ▸ mem_range.2 hn); /-> p : SI ⊕ SE;  hn : Sum.elim ι κ p < MM  ⊢ P (Sum.elim ι κ p) -/ exact h p
  have su (f : ℕ → ℝ) : ∑ n ∈ range MM, f n = ∑ p, f (Sum.elim ι κ p) := by rw [im, sum_image inj.injOn]
  obtain ⟨g, hg⟩ : ∃ g : ℕ → SI ⊕ SE, ∀ p, g (Sum.elim ι κ p) = p := inj.hasLeftInverse
  obtain ⟨spin, hs⟩ : ∃ spin : ℕ → ℕ, ∀ p, spin (Sum.elim ι κ p) = (sP p).1 := ⟨fun n => sP (g n), fun p => by simp only [hg]⟩
  have hb : CI.SpinOrbitals MM spin fun n => so (g n) := by
    refine ⟨fun p _ => trial_orb (so_good H _).low, al fun p => al fun q h => ?_⟩
    --> p q : SI ⊕ SE;  h : spin (Sum.elim ι κ p) = spin (Sum.elim ι κ q)
    --> ⊢ ∫ (y : Space), so (g (Sum.elim ι κ p)) y * so (g (Sum.elim ι κ q)) y = if Sum.elim ι κ p = Sum.elim ι κ q then 1 else 0
    rw [hs, hs] at h; simp only [hg, inj.eq_iff]; refine (ip_orb _ _ _ _).trans ?_
    --> h : ↑(sP p) = ↑(sP q)
    --> ⊢ (mom 1 (pc 1 (sS p)) (pc 1 (sS q)) * if sA p = sA q then 1 else 0) = if p = q then 1 else 0
    by_cases a : sA p = sA q
    --> a : sA p = sA q
    · rw [if_pos a, mul_one, gram_schmidt HO one_lt_two (shell_ok H q).1 (shell_ok H p).1 (by rw [(shell_ok H p).2, (shell_ok H q).2, a])]
      --> ⊢ (if sS p = sS q then 1 else 0) = if p = q then 1 else 0
      exact if_congr ⟨fun e => so_inj H e a (Fin.ext h), congrArg _⟩ rfl rfl
    --> a : ¬sA p = sA q
    · rw [if_neg a, if_neg (mt (congrArg _) a), mul_zero]
  have s1 (p) (hp : p < 18) : spin p = p % 2 := by simpa only [Sum.elim_inl, ι, Nat.div_add_mod, sP] using hs (.inl (⟨p / 2, by omega⟩, ⟨p % 2, by omega⟩))
  have c (a : SE) {v m n} (h : v ∈ sector MM spin m n) : cre (κ a) v ∈ sector MM spin (m + (1 - a.2.1)) (n + a.2.1) := by
    have e : spin (κ a) = a.2.1 := hs (.inr a)
    rw [← e]; /-> ⊢ (cre (κ a)) v ∈ sector MM spin (m + (1 - spin (κ a))) (n + spin (κ a)) -/ exact cre_mem h (split.lt a) (e ▸ a.2.2)
  have hv : tv κ (vec 0) XX FF ∈ sector MM spin 6 6 := by
    have V := vec_mem H s1
    --> V : ∀ (v : ℕ), vec v ∈ sector MM spin (unu v 0) (unu v 1)
    obtain ⟨-, -, -, h0, h1, h2, -⟩ := H
    --> h0 : unu 0 0 = 6 ∧ unu 0 1 = 6
    --> h1 : ∀ la < 4, ∀ ma < 2 * la + 1, ∀ na < un la, ∀ x < 2, unu (uvx (la * la + ma) na x) 0 + (1 - x) = 6 ∧ unu (uvx (la * la + ma) na x) 1 + x = 6
    --> h2 : ∀ P < UP, ∀ x < 2, ∀ y < 2, unu (uvo P x y) 0 + (1 - y) + (1 - x) = 6 ∧ unu (uvo P x y) 1 + y + x = 6 ∧ ulen (uvo P y x) = ulen (uvo P x y) ∧ upr P < UR ∧ upm P < 12
    refine add_mem (add_mem (by simpa only [h0.1, h0.2] using V 0) (sum_mem fun a _ => ?_)) (Submodule.smul_mem _ _ (sum_mem fun a _ => sum_mem fun b _ => ?_))
    --> a : SE;  x✝ : a ∈ univ  ⊢ (cre (κ a)) (XX a) ∈ sector MM spin 6 6
    · rw [XX, map_smul]; unfold ind; split_ifs with h; swap; /-> h : ¬↑a.1.fst < 4  ⊢ 0 • (cre (κ a)) (vec (uvx (eA a.1) ↑a.1.snd.2 ↑a.2)) ∈ sector MM spin 6 6 -/ · rw [zero_smul]; /-> ⊢ 0 ∈ sector MM spin 6 6 -/ exact zero_mem _
      --> h : ↑a.1.fst < 4  ⊢ 1 • (cre (κ a)) (vec (uvx (eA a.1) ↑a.1.snd.2 ↑a.2)) ∈ sector MM spin 6 6
      have e := h1 _ h _ a.1.2.1.2 _ a.1.2.2.2 _ a.2.2
      --> e : unu (uvx (↑a.1.fst * ↑a.1.fst + ↑a.1.snd.1) ↑a.1.snd.2 ↑a.2) 0 + (1 - ↑a.2) = 6 ∧ unu (uvx (↑a.1.fst * ↑a.1.fst + ↑a.1.snd.1) ↑a.1.snd.2 ↑a.2) 1 + ↑a.2 = 6
      have := c a (V (uvx (eA a.1) a.1.2.2 a.2)); unfold eA at this; rw [e.1, e.2] at this; /-> this : (cre (κ a)) (vec (uvx (↑a.1.fst * ↑a.1.fst + ↑a.1.snd.1) ↑a.1.snd.2 ↑a.2)) ∈ sector MM spin 6 6 -/ exact Submodule.smul_mem _ _ this
    --> a : SE;  x✝¹ : a ∈ univ;  b : SE;  x✝ : b ∈ univ
    --> ⊢ (cre (κ a)) ((cre (κ b)) (FF a b)) ∈ sector MM spin 6 6
    · simp only [FF, map_sum, map_smul]; refine sum_mem fun P hP => Submodule.smul_mem _ _ ?_
      --> P : ℕ;  hP : P ∈ range UP  ⊢ (cre (κ a)) ((cre (κ b)) (vec (uvo P ↑a.2 ↑b.2))) ∈ sector MM spin 6 6
      have e := h2 P (mem_range.1 hP) _ a.2.2 _ b.2.2
      --> e : unu (uvo P ↑a.2 ↑b.2) 0 + (1 - ↑b.2) + (1 - ↑a.2) = 6 ∧ unu (uvo P ↑a.2 ↑b.2) 1 + ↑b.2 + ↑a.2 = 6 ∧ ulen (uvo P ↑b.2 ↑a.2) = ulen (uvo P ↑a.2 ↑b.2) ∧ upr P < UR ∧ upm P < 12
      have := c a (c b (V (uvo P a.2 b.2))); /-> this : (cre (κ a)) ((cre (κ b)) (vec (uvo P ↑a.2 ↑b.2))) ∈ sector MM spin (unu (uvo P ↑a.2 ↑b.2) 0 + (1 - ↑b.2) + (1 - ↑a.2)) (unu (uvo P ↑a.2 ↑b.2) 1 + ↑b.2 + ↑a.2) -/ rwa [e.1, e.2.1] at this
  have r (p q) : Rapid (so p * so q) := (rapid_orb _ _).mul_slow (rapid_orb _ _).slow
  have En := energy_tv split (triple H) hh ww (fun p q => by simp only [hh, ← one_el H]; rw [form₁_comm]; /-> p q : SI ⊕ SE  ⊢ (if sP p = sP q then form₁ (fun y => -(List.map (fun n => n.1 / ‖y - n.2‖) nuclei).sum) (so q) (so p) else 0) = if sP q = sP p then form₁ (fun y => -(List.map (fun n => n.1 / ‖y - n.2‖) nuclei).sum) (so q) (so p) else 0 -/ exact if_congr eq_comm rfl rfl)
    (fun p q r' s => by simp only [ww, ← two_eq H]; rw [coul_comm (r _ _) (r _ _)]; /-> p q r' s : SI ⊕ SE  ⊢ (if sP p = sP r' then if sP q = sP s then coul (so q * so s) (so p * so r') else 0 else 0) = if sP q = sP s then if sP p = sP r' then coul (so q * so s) (so p * so r') else 0 else 0 -/ split_ifs <;> rfl)
    (fun p q r s => by simp only [ww, ← two_eq H]; rw [mul_comm (so p), mul_comm (so q)]; /-> p q r s : SI ⊕ SE  ⊢ (if sP p = sP r then if sP q = sP s then coul (so r * so p) (so s * so q) else 0 else 0) = if sP r = sP p then if sP s = sP q then coul (so r * so p) (so s * so q) else 0 else 0 -/ exact if_congr eq_comm (if_congr eq_comm rfl rfl) rfl)
  rw [HI_eq H, singles H _ _ (HI_eq H), doubles H _ _ (HI_eq H), term3 H, term4 H, term5 H, term6 H, term7 H, term8 H, term9 H, term10 H, term11 H, term12 H, term13 H, term14 H, term15 H] at En
  refine not_le.2 ((regular_molecule 12 6 nuclei).groundEnergy_lt ((smoothable_pauli 6).admits (trial_wave (v := tv κ (vec 0) XX FF) hb) pauli_wave) ?_)
  --> ⊢ (molecule 12 6 nuclei).energy (wave 12 6 MM spin (fun n => so (g n)) (tv κ (vec 0) XX FF)) < E * ∫ (x : Config 12), wave 12 6 MM spin (fun n => so (g n)) (tv κ (vec 0) XX FF) x ^ 2
  simp only [sq]
  --> ⊢ … < E * ∫ (x : Config 12), … * wave 12 6 MM spin (fun n => so (g n)) (tv κ (vec 0) XX FF) x
  rw [← form_self, element_wave (elements_molecule 12 6 nuclei) hb rfl hv hv, overlap_wave hb rfl hv hv, dot_tv split (triple H) (triple H), d00 H,
    singles H _ _ (d00 H), doubles H _ _ (d00 H)]
  refine Eq.trans_lt (Eq.trans ?_ En) hE
  have co (ρ τ : Fn) : ∫ y, ∫ z, ρ y * τ z / ‖y - z‖ = coul ρ τ := by simp only [coul, ip, pot, mul_div_assoc, MeasureTheory.integral_const_mul]
  simp only [CI.element, su, hg, hs, Fin.val_inj, one_el H, co, two_eq H, show nuclearRepulsion nuclei = 0 by simp [nuclearRepulsion, nuclei], zero_mul, zero_add, ite_and]
  exact congrArg₂ HAdd.hAdd rfl (congrArg (· / 2) (sum_congr rfl fun p _ => sum_comm))
end
end NI.U
end

-- Module UE
def UE.Facts : Prop :=
  (((Numerics.«UH» / Numerics.«UN»)) < (0 : ℝ)) ∧
  True
section

end

-- Module Cert
def Cert.Facts : Prop :=
  (∀ «w» : ℕ, «w» < (2 : ℕ) → (∀ «l» : ℕ, «l» < (12 : ℕ) → (∀ «n» : ℕ, «n» < (44 : ℕ) → ((Numerics.«shl» ((5 : ℕ) + «w») ((«l» * (44 : ℕ)) + «n»)) = «l»)))) ∧
  (∀ «l» : ℕ, «l» < (12 : ℕ) → (∀ «w» : ℕ, «w» < (2 : ℕ) → (Numerics.psd (44 : ℕ) fun «i» «j» : ℕ => ((if («i» = … (the rest restates the numerics in Lean)
section
namespace NI
open QM Finset Numerics Real
noncomputable section
def QF (n : ℕ) (X : ℕ → ℝ) (M : ℕ → ℕ → ℝ) : ℝ := ∑ i ∈ range n, ∑ j ∈ range n, X i * M i j * X j
def LF (n : ℕ) (X a : ℕ → ℝ) : ℝ := ∑ i ∈ range n, a i * X i
section
variable {n : ℕ} {X : ℕ → ℝ} {M M' : ℕ → ℕ → ℝ} {v w : ℝ}
theorem QF.add (h : QF n X M = v) (h' : QF n X M' = w) : QF n X (fun i j => M i j + M' i j) = v + w := by
  simp only [← h, ← h', QF, mul_add, add_mul, sum_add_distrib]
theorem QF.sub (h : QF n X M = v) (h' : QF n X M' = w) : QF n X (fun i j => M i j - M' i j) = v - w := by
  simp only [← h, ← h', QF, mul_sub, sub_mul, sum_sub_distrib]
theorem QF.mul (c : ℝ) (h : QF n X M = v) : QF n X (fun i j => c * M i j) = c * v := by
  simp only [← h, QF, mul_sum]; congr! 2; /-> a✝¹ : x✝¹ ∈ range n;  a✝ : x✝ ∈ range n  ⊢ X x✝¹ * (c * M x✝¹ x✝) * X x✝ = c * (X x✝¹ * M x✝¹ x✝ * X x✝) -/ ring
theorem QF.out (n : ℕ) (X a b : ℕ → ℝ) : QF n X (fun i j => a i * b j) = LF n X a * LF n X b := by
  simp only [QF, LF, sum_mul_sum]; congr! 2; ring
theorem QF.ite (p : Prop) [Decidable p] (h : QF n X M = v) : QF n X (fun i j => if p then M i j else 0) = if p then v else 0 := by
  split_ifs; /-> h✝ : p  ⊢ (QF n X fun i j => M i j) = v -/ exacts [h, by simp [QF]]
theorem QF.sum {K : Type*} (s : Finset K) {M : K → ℕ → ℕ → ℝ} {v : K → ℝ} (h : ∀ k, QF n X (M k) = v k) : QF n X (fun i j => ∑ k ∈ s, M k i j) = ∑ k ∈ s, v k := by
  simp only [← h, QF, mul_sum, sum_mul, sum_comm (t := s)]
end
def ext2 (p : Idx 0) : Fn := orb (praw 2 p.1) (ia p)
def one2 {b : ℕ} (t : ℕ → ℕ → ℝ) (p q : Idx b) : ℝ := if ia p = ia q then t p.1 q.1 else 0
def qq (w : ℕ) (f g : Fn) : ℝ := qal w * form₁ (fun _ => 0) f g + qbe w * ipr f g
def Src (w : ℕ) (g : Fn) (N : ℝ) : Prop := ∀ u, Trial u → 2 * ip u g ≤ qq w u u + N
def KK (v : ℕ) (g : Fn) : ℝ := ∑ p : Idx (3 + v), kw v p.1 * ip (orb (praw (3 + v) p.1) (ia p)) g ^ 2
def mts (a : ℕ) (g : Fn) (N : ℕ) : ℝ := ip (orb (fun M => if M = N then 1 else 0) a) g
theorem ip_mts (c : ℕ → ℝ) (a : ℕ) {g : Fn} (hg : Weight g) : ip (orb c a) g = LF 45 (mts a g) c := by
  simp only [LF, mts]; rw [← ip_sum_left _ hg (by fun_prop)]; congr 1; ext x
  --> x : Space  ⊢ orb c a x = ∑ b ∈ range 45, c b * orb (fun M => if M = b then 1 else 0) a x
  rw [orb, rad, ser, sum_mul, sum_mul]
  --> ⊢ ∑ i ∈ range 45, c i * ‖x‖ ^ i * rexp (-16 * ‖x‖) * Y a x = …
  exact sum_congr rfl fun N h => by simp [orb, rad, ser, mem_range.1 h, mul_assoc]
theorem src_zero (w : ℕ) : Src w (fun _ => 0) 0 := fun u _ => by
  --> ⊢ (2 * ip u fun x => 0) ≤ qq w u u + 0
  have a : 0 ≤ form₁ (fun _ => 0) u u := integral_nonneg fun x => by simp only [← sq]; /-> x : Space  ⊢ 0 x ≤ ∑ x_1, pd (unit x_1) u x ^ 2 / 2 + 0 * u x ^ 2 -/ positivity
  --> a : 0 ≤ form₁ (fun x => 0) u u
  have b : 0 ≤ ipr u u := integral_nonneg fun x => by simp only [mul_left_comm (u x), ← sq]; /-> x : Space  ⊢ 0 x ≤ ‖x‖⁻¹ * u x ^ 2 -/ positivity
  simp only [ip, mul_zero, integral_zero, qq, qal, qbe]; /-> ⊢ 0 ≤ (if w = 0 then 27 / 32 else 0) * form₁ (fun x => 0) u u + (if w = 0 then 4 else 1 / 2) * ipr u u + 0 -/ split_ifs <;> positivity
theorem Src.bessel {w : ℕ} {g u : Fn} {N : ℝ} (h : Src w g N) (hg : Weight g) (hu : Trial u) {K : Type} (s : Finset K) {f : K → Fn}
    (hf : ∀ k ∈ s, Trial (f k)) (G : ∀ d : K → ℝ, ∑ i ∈ s, ∑ j ∈ s, d i * qq w (f i) (f j) * d j ≤ ∑ i ∈ s, d i ^ 2) :
    ∑ k ∈ s, (qq w (f k) u - ip (f k) g) ^ 2 ≤ qq w u u - 2 * ip u g + N := by
  let d k := ip (f k) g - qq w (f k) u
  let F (o : Option K) := o.elim u f
  let c (o : Option K) := o.elim 1 d
  have t : ∀ o ∈ insertNone s, Trial (F o) := by rintro (_ | k) h; /-> h : none ∈ insertNone s  ⊢ Trial (F none) -/ exacts [hu, hf k (by simpa using h)]
  have sy (a b) : qq w a b = qq w b a := by simp only [qq, form₁_comm (φ := a), ipr, ip]; congr! 4; /-> x✝ : Space  ⊢ a x✝ * (‖x✝‖⁻¹ * b x✝) = b x✝ * (‖x✝‖⁻¹ * a x✝) -/ ring
  have h := h (fun x => ∑ o ∈ insertNone s, c o * F o x) (Trial.sum _ fun o ho => (t o ho).const_mul _)
  --> h : 2 * ip (fun x => ∑ o ∈ insertNone s, c o * F o x) g ≤ (qq w (fun x => ∑ o ∈ insertNone s, c o * F o x) fun x => ∑ o ∈ insertNone s, c o * F o x) + N
  have e1 : qq w (fun x => ∑ o ∈ insertNone s, c o * F o x) (fun x => ∑ o ∈ insertNone s, c o * F o x) = ∑ i ∈ insertNone s, ∑ j ∈ insertNone s, c i * qq w (F i) (F j) * c j := by
    simp only [qq, form₁_sum_sum (V := fun _ => 0) (by fun_prop) _ _ _ _ t t, ipr, ip, mul_sum _ _ (_ : ℝ)⁻¹, mul_left_comm (_ : ℝ)⁻¹]
    --> ⊢ qal w * ∑ i ∈ insertNone s, ∑ j ∈ insertNone s, c i * form₁ (fun x => 0) (F i) (F j) * c j + qbe w * ∫ (x : Space), (∑ o ∈ insertNone s, c o * F o x) * ∑ x_1 ∈ insertNone s, c x_1 * (‖x‖⁻¹ * F x_1 x) = ∑ i ∈ insertNone s, ∑ j ∈ insertNone s, c i * (qal w * form₁ (fun x => 0) (F i) (F j) + qbe w * ∫ (x : Space), F i x * (‖x‖⁻¹ * F j x)) * c j
    rw [integral_sum_mul_sum _ _ _ _ fun i hi j hj => by have := t i hi; have := t j hj; generalize F i = a at *; generalize F j = b at *; /-> i : Option K;  hi : i ∈ insertNone s;  j : Option K;  hj : j ∈ insertNone s;  a : Space → ℝ;  this✝ : Trial a;  b : Space → ℝ;  this : Trial b  ⊢ Integrable (fun x => a x * (‖x‖⁻¹ * b x)) volume -/ fun_prop]
    --> ⊢ … + qbe w * ∑ i ∈ insertNone s, ∑ j ∈ insertNone s, (c i * …) * c j = ∑ i ∈ insertNone s, ∑ j ∈ insertNone s, c i * (qal w * form₁ (fun x => 0) (F i) (F j) + qbe w * ∫ (x : Space), F i x * (‖x‖⁻¹ * F j x)) * c j
    simp only [mul_sum, ← sum_add_distrib]; congr! 2; /-> x✝¹ : Option K;  a✝¹ : x✝¹ ∈ insertNone s;  x✝ : Option K;  a✝ : x✝ ∈ insertNone s  ⊢ qal w * (c x✝¹ * form₁ (fun x => 0) (F x✝¹) (F x✝) * c x✝) + qbe w * ((c x✝¹ * ∫ (x : Space), F x✝¹ x * (‖x‖⁻¹ * F x✝ x)) * c x✝) = c x✝¹ * (qal w * form₁ (fun x => 0) (F x✝¹) (F x✝) + qbe w * ∫ (x : Space), F x✝¹ x * (‖x‖⁻¹ * F x✝ x)) * c x✝ -/ ring
  have e2 : ip (fun x => ∑ o ∈ insertNone s, c o * F o x) g = ∑ o ∈ insertNone s, c o * ip (F o) g := by
    simp only [← sum_coe_sort (insertNone s)]; /-> ⊢ ip (fun x => ∑ i, c ↑i * F (↑i) x) g = ∑ i, c ↑i * ip (F ↑i) g -/ exact ip_sum_left _ hg (fun o : insertNone s => (t o o.2).rapid) _
  rw [e1, e2] at h
  --> h : 2 * ∑ o ∈ insertNone s, c o * ip (F o) g ≤ ∑ i ∈ insertNone s, ∑ j ∈ insertNone s, c i * qq w (F i) (F j) * c j + N
  simp only [sum_insertNone, F, c, Option.elim, sum_add_distrib, one_mul, mul_one, sy u (f _)] at h
  --> h : 2 * (ip u g + ∑ x ∈ s, d x * ip (f x) g) ≤ qq w u u + ∑ x ∈ s, d x * qq w (f x) u + (∑ x ∈ s, qq w (f x) u * d x + ∑ x ∈ s, ∑ x_1 ∈ s, d x * qq w (f x) (f x_1) * d x_1) + N
  have e3 : ∑ k ∈ s, d k ^ 2 = ∑ k ∈ s, d k * ip (f k) g - ∑ k ∈ s, d k * qq w (f k) u := by rw [← sum_sub_distrib]; congr! 1; simp only [d]; /-> x✝ : K;  a✝ : x✝ ∈ s  ⊢ (ip (f x✝) g - qq w (f x✝) u) ^ 2 = (ip (f x✝) g - qq w (f x✝) u) * ip (f x✝) g - (ip (f x✝) g - qq w (f x✝) u) * qq w (f x✝) u -/ ring
  have e4 : ∑ k ∈ s, (qq w (f k) u - ip (f k) g) ^ 2 = ∑ k ∈ s, d k ^ 2 := by congr! 1; simp only [d]; /-> x✝ : K;  a✝ : x✝ ∈ s  ⊢ (qq w (f x✝) u - ip (f x✝) g) ^ 2 = (ip (f x✝) g - qq w (f x✝) u) ^ 2 -/ ring
  simp only [mul_comm (qq w _ u)] at h
  --> h : … ≤ … + (∑ x ∈ s, d x * qq w (f x) u + …) + N
  linarith [G d]
variable (HO : Orb.Facts) (H : Cert.Facts)
include H in
theorem good_fco {w a n : ℕ} (hw : w < 2) (ha : a < 12 * 12) (hn : n < 44) : Good (lq a) (fco w (lq a) n) := by
  have := good_raw (5 + w) (lq a * 44 + n); /-> this : Good (shl (5 + w) (lq a * 44 + n)) (praw (5 + w) (lq a * 44 + n)) -/ rwa [H.1 w hw _ (lq_lt.2 ha) n hn] at this
include H in
theorem qq_fco {w a n : ℕ} (hw : w < 2) (ha : a < 12 * 12) (hn : n < 44) {u : Fn} (hu : Trial u) :
    qq w (orb (fco w (lq a) n) a) u = ipr (orb (fq w (lq a) n) a) u := by
  have W : Weight fun x => ‖x‖⁻¹ * u x := by fun_prop
  rw [qq, green_orb (good_fco H hw ha hn) hu]
  --> ⊢ qal w * (-1 / 2 * ipr (orb (lapc (lq a) (fco w (lq a) n)) a) u) + qbe w * ipr (orb (fco w (lq a) n) a) u = ipr (orb (fq w (lq a) n) a) u
  simp only [ipr, ip_mts _ a W, LF, mul_sum, ← sum_add_distrib]
  --> ⊢ ∑ x ∈ range 45, (qal w * (-1 / 2 * (lapc (lq a) (fco w (lq a) n) x * mts a (fun x => ‖x‖⁻¹ * u x) x)) + qbe w * (fco w (lq a) n x * mts a (fun x => ‖x‖⁻¹ * u x) x)) = ∑ i ∈ range 45, fq w (lq a) n i * mts a (fun x => ‖x‖⁻¹ * u x) i
  congr! 1; simp only [fq, lapc, tri3]; /-> a✝ : x✝ ∈ range 45  ⊢ (long) -/ ring
include H in
theorem Src.fam {w : ℕ} (hw : w < 2) {g u : Fn} {N : ℝ} (h : Src w g N) (hg : Weight g) (hu : Trial u) :
    ∑ a ∈ range (12 * 12), ∑ n ∈ range 44, (ipr (orb (fq w (lq a) n) a) u - ip (orb (fco w (lq a) n) a) g) ^ 2 ≤ qq w u u - 2 * ip u g + N := by
  refine le_trans (le_of_eq ?_) (h.bessel hg hu (range (12 * 12) ×ˢ range 44) (f := fun k => orb (fco w (lq k.1) k.2) k.1)
    (fun k hk => trial_orb (good_fco H hw (mem_range.1 (mem_product.1 hk).1) (mem_range.1 (mem_product.1 hk).2)).low) fun d => ?_)
  --> ⊢ … = ∑ k ∈ range (12 * 12) ×ˢ range 44, (qq w (orb (fco w (lq k.1) k.2) k.1) u - ip (orb (fco w (lq k.1) k.2) k.1) g) ^ 2
  · rw [sum_product]; congr! 2 with a ha n hn; /-> a : ℕ;  ha : a ∈ range (12 * 12);  n : ℕ;  hn : n ∈ range 44  ⊢ … = (qq w (orb (fco w (lq (a, n).1) (a, n).2) (a, n).1) u - ip (orb (fco w (lq (a, n).1) (a, n).2) (a, n).1) g) ^ 2 -/ rw [qq_fco H hw (mem_range.1 ha) (mem_range.1 hn) hu]
  --> d : ℕ × ℕ → ℝ
  --> ⊢ ∑ i ∈ range (12 * 12) ×ˢ range 44, ∑ j ∈ range (12 * 12) ×ˢ range 44, d i * qq w (orb (fco w (lq i.1) i.2) i.1) (orb (fco w (lq j.1) j.2) j.1) * d j ≤ ∑ i ∈ range (12 * 12) ×ˢ range 44, d i ^ 2
  simp only [sum_product]
  --> ⊢ ∑ x ∈ range (12 * 12), ∑ x_1 ∈ range 44, ∑ x_2 ∈ range (12 * 12), ∑ x_3 ∈ range 44, d (x, x_1) * qq w (orb (fco w (lq x) x_1) x) (orb (fco w (lq x_2) x_3) x_2) * d (x_2, x_3) ≤ ∑ x ∈ range (12 * 12), ∑ y ∈ range 44, d (x, y) ^ 2
  refine sum_le_sum fun a ha => ?_
  --> a : ℕ;  ha : a ∈ range (12 * 12)
  --> ⊢ ∑ x ∈ range 44, ∑ x_1 ∈ range (12 * 12), ∑ x_2 ∈ range 44, d (a, x) * qq w (orb (fco w (lq a) x) a) (orb (fco w (lq x_1) x_2) x_1) * d (x_1, x_2) ≤ ∑ y ∈ range 44, d (a, y) ^ 2
  have : Numerics.psd 44 fun i j => (if i = j then 1 else 0) - mom 0 (fq w (lq a) i) (fco w (lq a) j) := H.2.1 (lq a) (lq_lt.2 (mem_range.1 ha)) w hw
  have := this fun n => d (a, n)
  --> this : 0 ≤ ∑ i ∈ range 44, ∑ j ∈ range 44, d (a, i) * (fun i j => …) i j * d (a, j)
  simp only [mul_sub, sub_mul, sum_sub_distrib, sub_nonneg] at this
  --> this : ∑ x ∈ range 44, ∑ x_1 ∈ range 44, d (a, x) * mom 0 (fq w (lq a) x) (fco w (lq a) x_1) * d (a, x_1) ≤ ∑ x ∈ range 44, ∑ x_1 ∈ range 44, (d (a, x) * if x = x_1 then 1 else 0) * d (a, x_1)
  refine le_trans (le_of_eq (sum_congr rfl fun i hi => ?_)) (this.trans_eq (sum_congr rfl fun i hi => Eq.symm ?_))
  --> i : ℕ;  hi : i ∈ range 44
  --> ⊢ ∑ x ∈ range (12 * 12), ∑ x_1 ∈ range 44, d (a, i) * qq w (orb (fco w (lq a) i) a) (orb (fco w (lq x) x_1) x) * d (x, x_1) = ∑ x ∈ range 44, d (a, i) * mom 0 (fq w (lq a) i) (fco w (lq a) x) * d (a, x)
  · rw [sum_comm]; refine sum_congr rfl fun j hj => ?_
    --> j : ℕ;  hj : j ∈ range 44
    --> ⊢ ∑ x ∈ range (12 * 12), d (a, i) * qq w (orb (fco w (lq a) i) a) (orb (fco w (lq x) j) x) * d (x, j) = d (a, i) * mom 0 (fq w (lq a) i) (fco w (lq a) j) * d (a, j)
    rw [sum_congr rfl fun b hb => by rw [qq_fco H hw (mem_range.1 ha) (mem_range.1 hi) (trial_orb (good_fco H hw (mem_range.1 hb) (mem_range.1 hj)).low), ipr_orb]]
    --> ⊢ ∑ b ∈ range (12 * 12), d (a, i) * (mom 0 (fq w (lq a) i) (fco w (lq b) j) * if a = b then 1 else 0) * d (b, j) = …
    simp [mem_range.1 ha]
  --> i : ℕ;  hi : i ∈ range 44
  --> ⊢ d (a, i) ^ 2 = ∑ x ∈ range 44, (d (a, i) * if i = x then 1 else 0) * d (a, x)
  · simp [mem_range.1 hi, sq]
theorem sturm_orb {l m j : ℕ} (hm : m < 2 * l + 1) (hj : l + j < 12) : sturmian 16 (l, mz m, j) = orb (stc l j) (l * l + m) := by
  ext x
  --> x : Space  ⊢ sturmian 16 (l, mz m, j) x = orb (stc l j) (l * l + m) x
  have e := Hs_Y' (l * l + m) x
  --> e : Hs (l * l + m) x = ‖x‖ ^ lq (l * l + m) * Y (l * l + m) x
  rw [Hs, lq_add hm, mq_add hm, mul_comm, ← eq_div_iff (by positivity)] at e
  --> e : solidHarmonic l (mz m) x = ‖x‖ ^ l * Y (l * l + m) x / √(4 * π)
  rw [sturmian_eq (mz_mem hm), e]
  --> ⊢ (2 * 16) ^ (l + 1) * √(↑j.factorial / ↑(j + 2 * l + 1).factorial) * laguerre j (2 * l + 1) (2 * 16 * ‖x‖) * (‖x‖ ^ l * Y (l * l + m) x / √(4 * π)) * rexp (-16 * ‖x‖) = orb (stc l j) (l * l + m) x
  simp only [orb, rad, ser, stc, ite_mul, zero_mul, ← sum_filter]
  --> ⊢ … = (∑ a ∈ range 45 with l ≤ a ∧ a < l + (j + 1), 32 ^ (l + 1) * √(↑j.factorial / ↑(j + 2 * l + 1).factorial) / √(4 * π) * ((-1) ^ (a - l) * ↑((j + (2 * l + 1)).choose (a - l + (2 * l + 1))) / ↑(a - l).factorial * 32 ^ (a - l)) * ‖x‖ ^ a) * rexp (-16 * ‖x‖) * Y (l * l + m) x
  rw [show {N ∈ range 45 | l ≤ N ∧ N < l + (j + 1)} = Ico l (l + (j + 1)) by ext; simp; omega, sum_Ico_eq_sum_range]
  --> ⊢ … = (∑ k ∈ range (l + (j + 1) - l), … * ((-1) ^ (l + k - l) * ↑((j + (2 * l + 1)).choose (l + k - l + (2 * l + 1))) / ↑(l + k - l).factorial * 32 ^ (l + k - l)) * ‖x‖ ^ (l + k)) * rexp (-16 * ‖x‖) * Y (l * l + m) x
  simp only [Nat.add_sub_cancel_left, laguerre, mul_sum, sum_mul]; congr! 1; norm_num only; /-> a✝ : x✝ ∈ range (j + 1)  ⊢ … * ((-1) ^ x✝ * ↑((j + (2 * l + 1)).choose (x✝ + (2 * l + 1))) / ↑x✝.factorial * (32 * ‖x‖) ^ x✝) * (‖x‖ ^ l * Y (l * l + m) x / √(4 * π)) * rexp (-16 * ‖x‖) = 32 ^ (l + 1) * √(↑j.factorial / ↑(j + 2 * l + 1).factorial) / √(4 * π) * ((-1) ^ x✝ * ↑((j + (2 * l + 1)).choose (x✝ + (2 * l + 1))) / ↑x✝.factorial * 32 ^ x✝) * ‖x‖ ^ (l + x✝) * rexp (-16 * ‖x‖) * Y (l * l + m) x -/ ring
theorem sturm_ineq {u : Fn} (hu : Test u) : qq 0 u u + qq 1 u u ≤ form₁ vv u u +
    ∑ a ∈ range (12 * 12), ∑ n ∈ range (12 - lq a), 5 / 2 * (12 - (lq a : ℝ) - n) * ipr (orb (stc (lq a) n) a) u ^ 2 := by
  have h := sturmian_shells (κ := 16) (by norm_num) 0 12 hu
  --> h : (-(16 ^ 2 / 2) * ∫ (x : Space), u x ^ 2) - ∑ q ∈ hydrogenShells 12, 16 * (↑12 - ↑q.1 - ↑q.2.2) * (∫ (x : Space), sturmian 16 q (x - 0) / ‖x - 0‖ * u x) ^ 2 ≤ form₁ (fun x => -(16 * (↑12 + 1)) / ‖x - 0‖) u u
  have s (F : ℕ × ℤ × ℕ → ℝ) : ∑ q ∈ hydrogenShells 12, F q = ∑ l ∈ range 12, ∑ k ∈ range (2 * l + 1), ∑ j ∈ range (12 - l), F (l, mz k, j) := by
    rw [sum_hydrogenShells]; refine sum_congr rfl fun l _ => ?_
    --> l : ℕ;  x✝ : l ∈ range 12  ⊢ ∑ k ∈ range (2 * l + 1), ∑ j ∈ range (12 - l), F (l, ↑k - ↑l, j) = …
    have M {k} (h : k ∈ range (2 * l + 1)) := mem_Icc.1 (mz_mem (mem_range.1 h))
    --> M : ∀ {k : ℕ}, k ∈ range (2 * l + 1) → -↑l ≤ mz k ∧ mz k ≤ ↑l
    refine (sum_bij (fun k _ => (mz k + l).toNat) (fun k h => by have := M h; rw [mem_range]; omega) (fun a h b k e => mz_inj (by have := M h; have := M k; omega)) (fun b h => ?_)
      fun k h => by have := M h; congr! 4; omega).symm
    --> b : ℕ;  h : b ∈ range (2 * l + 1)  ⊢ ∃ a, ∃ (_ : a ∈ range (2 * l + 1)), (mz a + ↑l).toNat = b
    obtain ⟨k, a, e⟩ := mz_surj (l := l) (m := b - l) (by have := mem_range.1 h; rw [mem_Icc]; /-> this : b < 2 * l + 1  ⊢ -↑l ≤ ↑b - ↑l ∧ ↑b - ↑l ≤ ↑l -/ omega)
    --> k : ℕ;  a : k < 2 * l + 1;  e : mz k = ↑b - ↑l
    exact ⟨k, mem_range.2 a, by omega⟩
  have e : ∑ a ∈ range (12 * 12), ∑ n ∈ range (12 - lq a), 5 / 2 * (12 - (lq a : ℝ) - n) * ipr (orb (stc (lq a) n) a) u ^ 2 =
      5 / 32 * ∑ q ∈ hydrogenShells 12, 16 * ((12 : ℕ) - (q.1 : ℝ) - q.2.2) * (∫ x, sturmian 16 q (x - 0) / ‖x - 0‖ * u x) ^ 2 := by
    rw [s, sum_lm]; simp only [mul_sum]
    --> ⊢ ∑ l ∈ range 12, ∑ m ∈ range (2 * l + 1), ∑ n ∈ range (12 - lq (l * l + m)), 5 / 2 * (12 - ↑(lq (l * l + m)) - ↑n) * ipr (orb (stc (lq (l * l + m)) n) (l * l + m)) u ^ 2 = ∑ x ∈ range 12, ∑ x_1 ∈ range (2 * x + 1), ∑ i ∈ range (12 - x), 5 / 32 * (16 * (↑12 - ↑x - ↑i) * (∫ (x_2 : Space), sturmian 16 (x, mz x_1, i) (x_2 - 0) / ‖x_2 - 0‖ * u x_2) ^ 2)
    refine sum_congr rfl fun l _ => sum_congr rfl fun m hm => ?_
    --> l : ℕ;  x✝ : l ∈ range 12;  m : ℕ;  hm : m ∈ range (2 * l + 1)
    --> ⊢ … = ∑ i ∈ range (12 - l), 5 / 32 * (16 * (↑12 - ↑l - ↑i) * (∫ (x : Space), sturmian 16 (l, mz m, i) (x - 0) / ‖x - 0‖ * u x) ^ 2)
    rw [lq_add (mem_range.1 hm)]; refine sum_congr rfl fun j hj => ?_
    --> j : ℕ;  hj : j ∈ range (12 - l)
    --> ⊢ 5 / 2 * (12 - ↑l - ↑j) * ipr (orb (stc l j) (l * l + m)) u ^ 2 = 5 / 32 * (16 * (↑12 - ↑l - ↑j) * (∫ (x : Space), sturmian 16 (l, mz m, j) (x - 0) / ‖x - 0‖ * u x) ^ 2)
    rw [sturm_orb (mem_range.1 hm) (by have := mem_range.1 hj; /-> this : j < 12 - l  ⊢ l + j < 12 -/ omega)]
    --> ⊢ … = 5 / 32 * (16 * (↑12 - ↑l - ↑j) * (∫ (x : Space), orb (stc l j) (l * l + m) (x - 0) / ‖x - 0‖ * u x) ^ 2)
    simp only [ipr, ip, sub_zero, div_eq_mul_inv, mul_assoc]; push_cast; /-> ⊢ 5 * (2⁻¹ * ((12 - ↑l - ↑j) * (∫ (x : Space), orb (stc l j) (l * l + m) x * (‖x‖⁻¹ * u x)) ^ 2)) = 5 * (32⁻¹ * (16 * ((12 - ↑l - ↑j) * (∫ (x : Space), orb (stc l j) (l * l + m) x * (‖x‖⁻¹ * u x)) ^ 2))) -/ ring
  have t := hu.trial
  --> t : Trial u
  have f (a b : ℝ) : form₁ (fun x => a + b * ‖x‖⁻¹) u u = form₁ (fun _ => 0) u u + a * (∫ x, u x ^ 2) + b * ipr u u := by
    simp only [form₁, ipr, ip, ← integral_const_mul]
    --> ⊢ ∫ (x : Space), ∑ k, pd (unit k) u x * pd (unit k) u x / 2 + (a + b * ‖x‖⁻¹) * (u x * u x) = ((∫ (x : Space), ∑ k, pd (unit k) u x * pd (unit k) u x / 2 + 0 * (u x * u x)) + ∫ (a_1 : Space), a * u a_1 ^ 2) + ∫ (a : Space), b * (u a * (‖a‖⁻¹ * u a))
    rw [← integral_add (by fun_prop) (by fun_prop), ← integral_add (by fun_prop) (by fun_prop)]; congr! 2; /-> x✝ : Space  ⊢ ∑ k, pd (unit k) u x✝ * pd (unit k) u x✝ / 2 + (a + b * ‖x✝‖⁻¹) * (u x✝ * u x✝) = ∑ k, pd (unit k) u x✝ * pd (unit k) u x✝ / 2 + 0 * (u x✝ * u x✝) + a * u x✝ ^ 2 + b * (u x✝ * (‖x✝‖⁻¹ * u x✝)) -/ ring
  --> f : ∀ (a b : ℝ), form₁ (fun x => a + b * ‖x‖⁻¹) u u = (form₁ (fun x => 0) u u + a * ∫ (x : Space), u x ^ 2) + b * ipr u u
  rw [show (fun x : Space => -(16 * ((12 : ℕ) + 1 : ℝ)) / ‖x - 0‖) = fun x => 0 + -208 * ‖x‖⁻¹ by ext; simp; ring, f] at h
  --> h : … ≤ (form₁ (fun x => 0) u u + 0 * ∫ (x : Space), u x ^ 2) + -208 * ipr u u
  rw [e, show vv = fun x => 20 + -28 * ‖x‖⁻¹ by ext; simp [vv]; ring, f]
  --> ⊢ qq 0 u u + qq 1 u u ≤ (form₁ (fun x => 0) u u + 20 * ∫ (x : Space), u x ^ 2) + -28 * ipr u u + 5 / 32 * ∑ q ∈ hydrogenShells 12, 16 * (↑12 - ↑q.1 - ↑q.2.2) * (∫ (x : Space), sturmian 16 q (x - 0) / ‖x - 0‖ * u x) ^ 2
  simp only [qq, qal, qbe, if_true, one_ne_zero, if_false]; /-> ⊢ 27 / 32 * form₁ (fun x => 0) u u + 4 * ipr u u + (0 * form₁ (fun x => 0) u u + 1 / 2 * ipr u u) ≤ … -/ linarith
include HO H in
theorem Src.bd {v : ℕ} (hv : v < 2) {g : Fn} {N : ℝ} (h : Src v g N) (hg : Weight g) : Bd (phi 0) ext2 (one2 hpd) g (N + KK v g) := by
  intro u hu
  --> u : Space → ℝ;  hu : Test u
  --> ⊢ 2 * (ip g u - ∑ p, ip (ext2 p) g * ip (phi 0 p) u) ≤ Lq vv (phi 0) (one2 hpd) u + (N + KK v g)
  have t := hu.trial
  --> t : Trial u
  have W : Weight fun x => ‖x‖⁻¹ * u x := by fun_prop
  let X (a i : ℕ) := if i < 45 then mts a (fun x => ‖x‖⁻¹ * u x) i else mts a g (i - 45)
  have L (a) (c d : ℕ → ℝ) (k : ℝ) : LF 90 (X a) (fun i => if i < 45 then c i else k * d (i - 45)) = ipr (orb c a) u + k * ip (orb d a) g := by
    rw [ipr, ip_mts _ _ W, ip_mts _ _ hg, LF, sum_range_add _ 45 45, LF, LF, mul_sum]
    --> ⊢ ∑ x ∈ range 45, (if x < 45 then c x else k * d (x - 45)) * X a x + ∑ x ∈ range 45, (if 45 + x < 45 then c (45 + x) else k * d (45 + x - 45)) * X a (45 + x) = ∑ i ∈ range 45, c i * mts a (fun x => ‖x‖⁻¹ * u x) i + ∑ i ∈ range 45, k * (d i * mts a g i)
    congr 1 <;> refine sum_congr rfl fun i hi => by simp [X, mem_range.1 hi, mul_assoc]
  have LA (a w l n) : LF 90 (X a) (cA v w l n) = _ := L a (fq w l n) (fco w l n) _
  --> LA : ∀ (a w l n : ℕ), LF 90 (X a) (cA v w l n) = ipr (orb (fq w l n) a) u + (if w = v then -1 else 0) * ip (orb (fco w l n) a) g
  have LS (a l n) : LF 90 (X a) (cS l n) = ipr (orb (stc l n) a) u := by unfold cS; /-> ⊢ (LF 90 (X a) fun i => if i < 45 then stc l n i else 0) = ipr (orb (stc l n) a) u -/ simpa using L a (stc l n) 0 0
  have LP (a s) : LF 90 (X a) (cP s) = ip (orb (pc 0 s) a) u := by
    have := L a (upc (pc 0 s)) 0 0; simp only [zero_mul, add_zero] at this
    --> this : (LF 90 (X a) fun i => if i < 45 then upc (pc 0 s) i else 0) = ipr (orb (upc (pc 0 s)) a) u
    exact this.trans (integral_congr_ae (ae_ne0.mono fun x hx => by have := norm_ne_zero_iff.2 hx; simp only [orb_up (good_pc 0 s) hx]; /-> x : Space;  hx : x ≠ 0;  this : ‖x‖ ≠ 0  ⊢ ‖x‖ * orb (pc 0 s) a x * (‖x‖⁻¹ * u x) = orb (pc 0 s) a x * u x -/ field_simp))
  have LG (a b s) : LF 90 (X a) (cG b s) = ip (orb (praw b s) a) g := by
    have z : ipr (orb 0 a) u = 0 := by simp [ipr, ip, orb, rad, ser]
    unfold cG; /-> ⊢ (LF 90 (X a) fun i => if i < 45 then 0 else praw b s (i - 45)) = ip (orb (praw b s) a) g -/ simpa [z] using L a 0 (praw b s) 1
  have P : 0 ≤ ∑ a ∈ range (12 * 12), QF 90 (X a) (cM v (lq a)) := sum_nonneg fun a ha => by
    --> a : ℕ;  ha : a ∈ range (12 * 12)  ⊢ 0 ≤ QF 90 (X a) (cM v (lq a))
    have hl := lq_lt.2 (mem_range.1 ha)
    --> hl : lq a < 12
    refine (H.2.2.1 _ hl v hv fun i => if lq a ≤ i % 45 ∧ i < 89 then X a i else 0).trans_eq (sum_congr rfl fun i hi => sum_congr rfl fun j hj => ?_)
    --> i : ℕ;  hi : i ∈ range 90;  j : ℕ;  hj : j ∈ range 90
    --> ⊢ ((if lq a ≤ i % 45 ∧ i < 89 then X a i else 0) * (fun i j => if (lq a ≤ i % 45 ∧ i < 89) ∧ lq a ≤ j % 45 ∧ j < 89 then cM v (lq a) i j else if i = j then 1 else 0) i j * if lq a ≤ j % 45 ∧ j < 89 then X a j else 0) = X a i * cM v (lq a) i j * X a j
    have := H.2.2.2.1 _ hl v hv i (mem_range.1 hi) j (mem_range.1 hj)
    --> this : (lq a ≤ i % 45 ∧ i < 89) ∧ lq a ≤ j % 45 ∧ j < 89 ∨ cM v (lq a) i j = 0
    by_cases p : lq a ≤ i % 45 ∧ i < 89 <;> by_cases q : lq a ≤ j % 45 ∧ j < 89 <;> simp [p, q] at this ⊢ <;> simp [this]
  have E (a) : QF 90 (X a) (cM v (lq a)) = _ := have o := QF.out 90 (X a)
    QF.add (QF.add (QF.sub (QF.sum _ fun w => QF.sum _ fun n => o _ _) (QF.sum _ fun n => QF.mul _ (o _ _)))
      (QF.sum _ fun s => QF.ite _ (QF.sub (QF.mul _ (o _ _)) (QF.sum _ fun t => QF.ite _ (QF.mul _ (o _ _)))))) (QF.sum _ fun s => QF.ite _ (QF.mul _ (o _ _)))
  simp only [E, LA, LS, LP, LG, ← sq] at P
  rw [sq (12 : ℕ), sum_add_distrib, sum_add_distrib, sum_sub_distrib, sum_comm, ← sum_idx_a (HO.2.1 0 (by simp)), ← sum_idx_a (HO.2.1 (3 + v) (by omega)), sum_sub_distrib, ← mul_sum, sum_range_succ _ 1, sum_range_one] at P
  have Q : quad (one2 hpd) (fun p => ip (phi 0 p) u) = ∑ p : Idx 0, ∑ t ∈ range (nsh 0),
      if shl 0 t = lq (ia p) then hpd p.1 t * (ip (orb (pc 0 p.1) (ia p)) u * ip (orb (pc 0 t) (ia p)) u) else 0 := sum_congr rfl fun p _ => by
    --> p : Idx 0;  x✝ : p ∈ univ
    --> ⊢ ∑ j, one2 hpd p j * ((fun p => ip (phi 0 p) u) p * (fun p => ip (phi 0 p) u) j) = ∑ t ∈ range (nsh 0), if shl 0 t = lq (ia p) then hpd (↑p.fst) t * (ip (orb (pc 0 ↑p.fst) (ia p)) u * ip (orb (pc 0 t) (ia p)) u) else 0
    refine (sum_idx_a (HO.2.1 0 (by simp)) fun t a => (if ia p = a then hpd p.1 t else 0) * (ip (phi 0 p) u * ip (orb (pc 0 t) a) u)).trans ?_
    --> ⊢ (∑ a ∈ range (12 * 12), ∑ s ∈ range (nsh 0), if shl 0 s = lq a then (if ia p = a then hpd (↑p.fst) s else 0) * (ip (phi 0 p) u * ip (orb (pc 0 s) a) u) else 0) = …
    rw [sum_eq_single_of_mem (ia p) (mem_range.2 (lq_lt.1 (lq_ia p ▸ HO.2.1 0 (by simp) _ p.1.2))) fun a _ h => by simp [h.symm]]
    --> ⊢ (∑ s ∈ range (nsh 0), if shl 0 s = lq (ia p) then (if ia p = ia p then hpd (↑p.fst) s else 0) * (ip (phi 0 p) u * ip (orb (pc 0 s) (ia p)) u) else 0) = …
    simp only [if_true, phi]
  have S := sturm_ineq hu
  --> S : qq 0 u u + qq 1 u u ≤ form₁ vv u u + ∑ a ∈ range (12 * 12), ∑ n ∈ range (12 - lq a), 5 / 2 * (12 - ↑(lq a) - ↑n) * ipr (orb (stc (lq a) n) a) u ^ 2
  have B := h.fam H hv hg t
  --> B : ∑ a ∈ range (12 * 12), ∑ n ∈ range 44, (ipr (orb (fq v (lq a) n) a) u - ip (orb (fco v (lq a) n) a) g) ^ 2 ≤ qq v u u - 2 * ip u g + N
  have B' := (src_zero (1 - v)).fam H (by omega) (by fun_prop) t
  --> B' : ∑ a ∈ range (12 * 12), ∑ n ∈ range 44, (ipr (orb (fq (1 - v) (lq a) n) a) u - ip (orb (fco (1 - v) (lq a) n) a) fun x => 0) ^ 2 ≤ (qq (1 - v) u u - 2 * ip u fun x => 0) + 0
  have z (f) : ip f (fun _ => 0) = 0 := by simp [ip]
  --> z : ∀ (f : Space → ℝ), (ip f fun x => 0) = 0
  rw [Lq, Q, ip_comm g]; simp only [KK, phi, ext2]
  --> ⊢ 2 * (ip u g - ∑ p, ip (orb (praw 2 ↑p.fst) (ia p)) g * ip (orb (pc 0 ↑p.fst) (ia p)) u) ≤ (form₁ vv u u - ∑ p, ∑ t ∈ range (nsh 0), if shl 0 t = lq (ia p) then hpd (↑p.fst) t * (ip (orb (pc 0 ↑p.fst) (ia p)) u * ip (orb (pc 0 t) (ia p)) u) else 0) + (N + ∑ p, kw v ↑p.fst * ip (orb (praw (3 + v) ↑p.fst) (ia p)) g ^ 2)
  obtain rfl | rfl : v = 0 ∨ v = 1 := by omega
  --> ⊢ … ≤ … + (N + ∑ p, kw 0 ↑p.fst * ip (orb (praw (3 + 0) ↑p.fst) (ia p)) g ^ 2)
  all_goals
    simp only [z, sub_zero, Nat.sub_zero, Nat.sub_self, if_true, one_ne_zero, zero_ne_one, if_false, zero_mul, add_zero, neg_one_mul, ← sub_eq_add_neg] at B' P ⊢
    linarith
end
end NI
end

-- Module Wave
def Wave.Facts : Prop :=
  (∀ «s» : ℕ, «s» < (5 : ℕ) → ((«s» < (Numerics.«nsh» (0 : ℕ))) ∧ ((Numerics.«shl» (0 : ℕ) «s») = (Numerics.«oll» «s»)))) ∧
  (∀ «s» : ℕ, «s» < (Numerics.«nsh» (0 : ℕ)) → ((Numerics.«shl» (2 : ℕ) «s») = (Numerics.«shl» (0 : ℕ) «s»))) ∧
  (((0 : ℝ) < (Numerics.«par» (0 : ℕ))) ∧ (((0 : ℝ) ≤ (Numerics.«par» (1 : ℕ))) ∧ (∀ «s» : ℕ, «s» < (Numerics.«nsh» (0 : ℕ)) → ((0 : ℝ) ≤ (Numerics.«tnu» «s»))))) ∧
  (Numerics.psd (81 : ℕ) fun «i» «j» : ℕ => ((if («i» = «j») then (Numerics.«par» (1 : ℕ)) else (0 : ℝ)) - (Numerics.«tL» («i» / (9 : ℕ)) («i» % (9 : ℕ)) («j» / (9 : ℕ)) («j» % (9 : ℕ))))) ∧
  True
section
namespace NI
open QM Finset Numerics Real
noncomputable section
section
variable {K J : Type*} [Fintype K] {z : K → ℝ} {M M' : K → K → ℝ} {v w : ℝ}
theorem qadd (h : quad M z = v) (h' : quad M' z = w) : quad (fun i j => M i j + M' i j) z = v + w := by
  simp only [← h, ← h', quad, add_mul, sum_add_distrib]
theorem qsub (h : quad M z = v) (h' : quad M' z = w) : quad (fun i j => M i j - M' i j) z = v - w := by
  simp only [← h, ← h', quad, sub_mul, sum_sub_distrib]
theorem qmul (c : ℝ) (h : quad M z = v) : quad (fun i j => c * M i j) z = c * v := by
  simp only [← h, quad, mul_sum, mul_assoc]
theorem qsum (s : Finset J) {M : J → K → K → ℝ} {v : J → ℝ} (h : ∀ k ∈ s, quad (M k) z = v k) : quad (fun i j => ∑ k ∈ s, M k i j) z = ∑ k ∈ s, v k := by
  simp only [← sum_congr rfl h, quad, sum_mul, sum_comm (t := s)]
theorem psd_comp {n : ℕ} {M : ℕ → ℕ → ℝ} (h : Numerics.psd n M) (f : K → ℕ) (hf : ∀ k, f k < n) (z : K → ℝ) : 0 ≤ quad (fun i j => M (f i) (f j)) z := by
  refine (h fun a => ∑ k, if f k = a then z k else 0).trans_eq ?_
  --> ⊢ (∑ i ∈ range n, ∑ j ∈ range n, (∑ k, if f k = i then z k else 0) * M i j * ∑ k, if f k = j then z k else 0) = quad (fun i j => M (f i) (f j)) z
  simp only [sum_mul, quad]; simp only [mul_sum, sum_comm (s := range n) (t := univ)]
  --> ⊢ (∑ x, ∑ y, ∑ x_1 ∈ range n, ∑ x_2 ∈ range n, (if f x = x_1 then z x else 0) * M x_1 x_2 * if f y = x_2 then z y else 0) = ∑ x, ∑ x_1, M (f x) (f x_1) * (z x * z x_1)
  congr! 2; simp [hf]; /-> x✝¹ : K;  a✝¹ : x✝¹ ∈ univ;  x✝ : K;  a✝ : x✝ ∈ univ  ⊢ z x✝¹ * M (f x✝¹) (f x✝) * z x✝ = M (f x✝¹) (f x✝) * (z x✝¹ * z x✝) -/ ring
end
theorem lq_small {a : ℕ} (h : a < 4) : lq a = if a = 0 then 0 else 1 := by
  have := lq_lt (a := a) (n := 2); have := lq_lt (a := a) (n := 1); /-> this✝ : lq a < 2 ↔ a < 2 * 2;  this : lq a < 1 ↔ a < 1 * 1 -/ split_ifs <;> omega
theorem oan_lt (i : ℕ) : oan i < 4 := by unfold oan; /-> ⊢ (if i < 2 then 0 else (i - 1) % 4) < 4 -/ split_ifs <;> omega
theorem osh_lt (i : ℕ) : osh i < 5 := by unfold osh; /-> ⊢ (if i < 2 then i else if i < 5 then 2 else if i = 5 then 3 else 4) < 5 -/ split_ifs <;> omega
theorem axn_lt (k : ℕ) : axn k < 4 := by unfold axn; /-> ⊢ (k + 1) % 3 + 1 < 4 -/ omega
theorem ta1_lt (y i : ℕ) : ta1 y (oan i) < 4 := by unfold ta1; /-> ⊢ (if y = 3 then 0 else oan i) < 4 -/ split_ifs <;> simp [oan_lt]
theorem ta2_lt (y k : ℕ) : ta2 y k < 4 := by unfold ta2; /-> ⊢ (if y = 0 ∨ y = 2 then axn k else 0) < 4 -/ split_ifs <;> simp [axn_lt]
theorem ta3_lt (y k : ℕ) : ta3 y k < 4 := by unfold ta3; split_ifs <;> simp [axn_lt]
theorem lq_oan (i : Fin 9) : lq (oan i) = oll (osh i) := by rw [lq_small (oan_lt _)]; /-> ⊢ (if oan ↑i = 0 then 0 else 1) = oll (osh ↑i) -/ fin_cases i <;> simp [oan, oll, osh]
theorem tlj_eq (y k : ℕ) (j : Fin 9) : lq (ta3 y k) + lq (oan j) = tlj y (osh j) := by
  rw [lq_oan, lq_small (ta3_lt _ _)]; /-> ⊢ (if ta3 y k = 0 then 0 else 1) + oll (osh ↑j) = tlj y (osh ↑j) -/ by_cases h : y = 1 <;> simp [h, ta3, tlj, axn, add_comm]
theorem tlj_le (y s : ℕ) : tlj y s ≤ 2 := by unfold tlj oll; /-> ⊢ (if y = 1 then (if s = 2 ∨ s = 4 then 1 else 0) + 1 else if s = 2 ∨ s = 4 then 1 else 0) ≤ 2 -/ split_ifs <;> simp
def out (y k i : ℕ) (x : Space) : ℝ := tco y k (oan i) * (orb (tout y (osh i)) (ta1 y (oan i)) x * Y (ta2 y k) x)
def inn (y k j : ℕ) (x : Space) : ℝ := orb (tin y (osh j)) (oan j) x * Y (ta3 y k) x
def term (y k i j : ℕ) (χ : Fn) (x : Space) : ℝ := out y k i x * cnv (tkind y) (fun x => inn y k j x * χ x) x
abbrev A2 := Fin 9 × Fin 9
def terms (y k : ℕ) (z : A2 → ℝ) (χ : Fn) (x : Space) : ℝ := ∑ I, z I * term y k I.1 I.2 χ x
def ipw (w : ℕ) (f g : Fn) : ℝ := ip f fun x => ‖x‖ ^ w * ‖x‖⁻¹ * g x
@[fun_prop] theorem rapid_out (y k i : ℕ) : Rapid (out y k i) := by unfold out; /-> ⊢ Rapid fun x => tco y k (oan i) * (orb (tout y (osh i)) (ta1 y (oan i)) x * Y (ta2 y k) x) -/ fun_prop
@[fun_prop] theorem rapid_inn (y k i : ℕ) : Rapid (inn y k i) := by unfold inn; /-> ⊢ Rapid fun x => orb (tin y (osh i)) (oan i) x * Y (ta3 y k) x -/ fun_prop
@[fun_prop] theorem rapid_term (y k i j : ℕ) {χ : Fn} (h : Rapid χ) : Rapid (term y k i j χ) := (rapid_out y k i).mul_slow (slow_cnv _ (by fun_prop))
@[fun_prop] theorem rapid_terms (y k : ℕ) (z : A2 → ℝ) {χ : Fn} (h : Rapid χ) : Rapid (terms y k z χ) := Rapid.sum _ fun _ _ => (rapid_term _ _ _ _ h).const_mul _
theorem int_w (w : ℕ) {f g : Fn} (hf : Rapid f) (hg : Rapid g) : Integrable fun x => f x * (‖x‖ ^ w * ‖x‖⁻¹ * g x) := by fun_prop
theorem ipw_sum (w : ℕ) {K : Type} (s : Finset K) (z : K → ℝ) {f g : K → Fn} (hf : ∀ k, Rapid (f k)) (hg : ∀ k, Rapid (g k)) :
    ipw w (fun x => ∑ k ∈ s, z k * f k x) (fun x => ∑ k ∈ s, z k * g k x) = ∑ i ∈ s, ∑ j ∈ s, ipw w (f i) (g j) * (z i * z j) := by
  simp only [ipw, ip, mul_sum _ _ (_ * (_ : ℝ)⁻¹), mul_left_comm (_ * (_ : ℝ)⁻¹)]
  --> ⊢ ∫ (x : Space), (∑ k ∈ s, z k * f k x) * ∑ x_1 ∈ s, z x_1 * (‖x‖ ^ w * ‖x‖⁻¹ * g x_1 x) = ∑ i ∈ s, ∑ j ∈ s, (∫ (x : Space), f i x * (‖x‖ ^ w * ‖x‖⁻¹ * g j x)) * (z i * z j)
  rw [integral_sum_mul_sum _ _ _ _ fun i _ j _ => int_w w (hf i) (hg j)]; congr! 2; /-> x✝¹ : K;  a✝¹ : x✝¹ ∈ s;  x✝ : K;  a✝ : x✝ ∈ s  ⊢ (z x✝¹ * ∫ (x : Space), f x✝¹ x * (‖x‖ ^ w * ‖x‖⁻¹ * g x✝ x)) * z x✝ = (∫ (x : Space), f x✝¹ x * (‖x‖ ^ w * ‖x‖⁻¹ * g x✝ x)) * (z x✝¹ * z x✝) -/ ring
def WR (F : ℕ → ℕ → ℝ) (r : ℝ) : ℝ := ∑ e ∈ range 2, ∑ k ∈ range 161, F e k * (r ^ k / r ^ 24 * exp (-32 * r) ^ e * exp (-16 * r))
theorem WR_eq (kind : ℕ) {l : ℕ} (hl : l < 24) (c f : ℕ → ℝ) {r : ℝ} (hr : r ≠ 0) :
    WR (fun e k => cv 118 c (fun k => ∑ N ∈ range 89, f N * vco kind l N e k) (k + 1)) r = rad c r * ∑ N ∈ range 89, f N * vr kind l N r := by
  simp only [WR, vr, mul_sum, sum_comm (s := range 89)]; refine sum_congr rfl fun e _ => ?_
  --> e : ℕ;  x✝ : e ∈ range 2
  --> ⊢ ∑ x ∈ range 161, cv 118 c … (x + 1) * (r ^ x / r ^ 24 * rexp (-32 * r) ^ e * rexp (-16 * r)) = ∑ x ∈ range 118, ∑ i ∈ range 89, rad c r * (f i * (vco kind l i e x * (r ^ x / r ^ 25 * rexp (-32 * r) ^ e)))
  set V := fun k => ∑ N ∈ range 89, f N * vco kind l N e k
  --> ⊢ ∑ x ∈ range 161, cv 118 c V (x + 1) * … = …
  have z : cv 118 c V 0 = 0 := Low.cv (l := 0) (l' := 1) (fun _ h => by omega) (fun k h => by
    --> k : ℕ;  h : k < 1  ⊢ V k = 0
    obtain rfl : k = 0 := by omega
    --> ⊢ V 0 = 0
    have this (N p q) : wco l N p q e 0 = 0 := by unfold wco igs; /-> ⊢ (if e = 0 then if 0 = 24 - l + q then igc (N + l + 2 + p) 0 else 0 else (if 25 + l + p ≤ 0 ∧ 0 ≤ 25 + l + p + (N - l + 1 + q) then igc (N - l + 1 + q) (0 - (25 + l + p)) else 0) - if 24 - l + q ≤ 0 ∧ 0 ≤ 24 - l + q + (N + l + 2 + p) then igc (N + l + 2 + p) (0 - (24 - l + q)) else 0) = 0 -/ split_ifs <;> first | omega | simp
    simp [V, vco, this]) _ _ (by simp)
  have := ser_mul 118 c V r
  --> this : ser (118 + 44) (cv 118 c V) r = ser 45 c r * ser 118 V r
  rw [ser, sum_range_succ' _ 161, z, zero_mul, add_zero] at this
  --> this : ∑ k ∈ range 161, cv 118 c V (k + 1) * r ^ (k + 1) = ser 45 c r * ser 118 V r
  have := congrArg (· * (exp (-32 * r) ^ e * exp (-16 * r) / r ^ 25)) this
  --> this : (∑ k ∈ range 161, cv 118 c V (k + 1) * r ^ (k + 1)) * (rexp (-32 * r) ^ e * rexp (-16 * r) / r ^ 25) = ser 45 c r * ser 118 V r * (rexp (-32 * r) ^ e * rexp (-16 * r) / r ^ 25)
  convert this using 1
  --> ⊢ … = (∑ k ∈ range 161, cv 118 c V (k + 1) * r ^ (k + 1)) * (rexp (-32 * r) ^ e * rexp (-16 * r) / r ^ 25)
  · rw [sum_mul]; congr! 1; field_simp; /-> a✝ : x✝ ∈ range 161  ⊢ cv 118 c V (x✝ + 1) * r ^ x✝ * r = cv 118 c V (x✝ + 1) * r ^ (x✝ + 1) -/ ring
  --> ⊢ … = ser 45 c r * ser 118 V r * (rexp (-32 * r) ^ e * rexp (-16 * r) / r ^ 25)
  · rw [ser.eq_1 118]; simp only [V, rad, mul_sum, sum_mul]; congr! 2; /-> a✝¹ : x✝¹ ∈ range 118;  a✝ : x✝ ∈ range 89  ⊢ ser 45 c r * rexp (-16 * r) * (f x✝ * (vco kind l x✝ e x✝¹ * (r ^ x✝¹ / r ^ 25 * rexp (-32 * r) ^ e))) = ser 45 c r * (f x✝ * vco kind l x✝ e x✝¹ * r ^ x✝¹) * … -/ ring
theorem slots {l J : ℕ} (hl : l < 12) (hJ : J ≤ 2) (G : ℕ → ℝ) (h : ∀ n, G n ≠ 0 → n ≤ l + J ∧ l ≤ n + J ∧ (l + J + n) % 2 = 0) :
    ∑ n ∈ range 16, G n = ∑ d ∈ range 3, if d ≤ J ∧ 2 * d ≤ l + J then G (l + J - 2 * d) else 0 := by
  rw [← sum_filter]; symm
  --> ⊢ ∑ a ∈ range 3 with a ≤ J ∧ 2 * a ≤ l + J, G (l + J - 2 * a) = ∑ n ∈ range 16, G n
  refine sum_bij_ne_zero (fun d _ _ => l + J - 2 * d) (by intros; simp; omega) (by simp; omega) (fun n _ z => ?_) (by simp)
  --> n : ℕ;  x✝ : n ∈ range 16;  z : G n ≠ 0
  --> ⊢ ∃ a, ∃ (_ : a ∈ {a ∈ range 3 | a ≤ J ∧ 2 * a ≤ l + J}) (_ : G (l + J - 2 * a) ≠ 0), l + J - 2 * a = n
  have := h n z
  --> this : n ≤ l + J ∧ l ≤ n + J ∧ (l + J + n) % 2 = 0
  have e : l + J - 2 * ((l + J - n) / 2) = n := by omega
  exact ⟨(l + J - n) / 2, by simp; omega, by rwa [e], e⟩
theorem mul2_tri {g j b c : ℕ} (h : mul2 g j b c ≠ 0) : lq c ≤ lq b + (lq g + lq j) ∧ lq b ≤ lq c + (lq g + lq j) ∧ (lq b + (lq g + lq j) + lq c) % 2 = 0 := by
  obtain ⟨d, _, z⟩ := exists_ne_zero_of_sum_ne_zero h
  --> d : ℕ;  left✝ : d ∈ range 256;  z : gaunt4 j b d * gaunt4 g c d ≠ 0
  have := gaunt_tri (left_ne_zero_of_mul z); have := gaunt_tri (right_ne_zero_of_mul z); /-> this✝ : lq d ≤ lq j + lq b ∧ lq j ≤ lq b + lq d ∧ lq b ≤ lq j + lq d ∧ (lq j + lq b + lq d) % 2 = 0;  this : lq d ≤ lq g + lq c ∧ lq g ≤ lq c + lq d ∧ lq c ≤ lq g + lq d ∧ (lq g + lq c + lq d) % 2 = 0 -/ omega
variable (HO : Orb.Facts) (H : Wave.Facts)
include H in
theorem good_o (i : Fin 9) : Good (lq (oan i)) (pc 0 (osh i)) := by rw [lq_oan, ← (H.1 _ (osh_lt i)).2]; /-> ⊢ Good (shl 0 (osh ↑i)) (pc 0 (osh ↑i)) -/ exact good_pc _ _
include HO H in
theorem term_eq (y k : ℕ) (i j : Fin 9) {s m l : ℕ} (hs : s < nsh (tset y)) (el : shl (tset y) s = l) (hm : m < 2 * l + 1) : ∀ᵐ x,
    term y k i j (orb (tchi y s) (l * l + m)) x = ∑ d ∈ range 3, WR (tF y s (osh i) (osh j) d) ‖x‖ * ang 256 (tA y k l m (oan i) (oan j) d) x := by
  have hl : l < 12 := el ▸ HO.2.1 _ (by unfold tset; split_ifs <;> simp) s hs
  have hJ := tlj_le y (osh j)
  --> hJ : tlj y (osh ↑j) ≤ 2
  have T (c) (h : mul2 (ta3 y k) (oan j) (l * l + m) c ≠ 0) := mul2_tri h
  --> T : ∀ (c : ℕ), mul2 (ta3 y k) (oan ↑j) (l * l + m) c ≠ 0 → lq c ≤ lq (l * l + m) + (lq (ta3 y k) + lq (oan ↑j)) ∧ lq (l * l + m) ≤ lq c + (lq (ta3 y k) + lq (oan ↑j)) ∧ (lq (l * l + m) + (lq (ta3 y k) + lq (oan ↑j)) + lq c) % 2 = 0
  simp only [lq_add hm, tlj_eq] at T
  --> T : ∀ (c : ℕ), … → lq c ≤ l + tlj y (osh ↑j) ∧ l ≤ lq c + tlj y (osh ↑j) ∧ (l + tlj y (osh ↑j) + lq c) % 2 = 0
  have L1 : Low (tlj y (osh j)) (tin y (osh j)) := by
    have := (good_o H j).low; rw [lq_oan] at this
    --> this : Low (oll (osh ↑j)) (pc 0 (osh ↑j))
    unfold tlj tin; split_ifs; /-> h✝ : y = 1  ⊢ Low (oll (osh ↑j) + 1) fun M => pup (osh ↑j) M -/ exacts [this.up, this]
  have L2 : Low l (tchi y s) := by
    subst el; intro N; unfold tchi; unfold tset at hs ⊢; split_ifs at hs ⊢ <;> intro h
    --> hm : m < 2 * shl (tset y) s + 1;  hl : shl (tset y) s < 12
    --> T : ∀ (c : ℕ), mul2 (ta3 y k) (oan ↑j) (shl (tset y) s * shl (tset y) s + m) c ≠ 0 → lq c ≤ shl (tset y) s + tlj y (osh ↑j) ∧ shl (tset y) s ≤ lq c + tlj y (osh ↑j) ∧ (shl (tset y) s + tlj y (osh ↑j) + lq c) % 2 = 0
    --> N : ℕ;  h✝¹ : y = 6;  hs : s < nsh 3;  h✝ : y = 4;  h : N < shl 3 s  ⊢ pc 0 s N + praw 2 s N = 0
    · omega
    --> hm : m < 2 * shl (tset y) s + 1;  hl : shl (tset y) s < 12
    --> T : ∀ (c : ℕ), mul2 (ta3 y k) (oan ↑j) (shl (tset y) s * shl (tset y) s + m) c ≠ 0 → lq c ≤ shl (tset y) s + tlj y (osh ↑j) ∧ shl (tset y) s ≤ lq c + tlj y (osh ↑j) ∧ (shl (tset y) s + tlj y (osh ↑j) + lq c) % 2 = 0
    --> N : ℕ;  h✝¹ : y = 6;  hs : s < nsh 3;  h✝ : ¬y = 4;  h : N < shl 3 s  ⊢ praw 3 s N = 0
    · exact (good_raw _ _).low N h
    --> hm : m < 2 * shl (tset y) s + 1;  hl : shl (tset y) s < 12
    --> T : ∀ (c : ℕ), mul2 (ta3 y k) (oan ↑j) (shl (tset y) s * shl (tset y) s + m) c ≠ 0 → lq c ≤ shl (tset y) s + tlj y (osh ↑j) ∧ shl (tset y) s ≤ lq c + tlj y (osh ↑j) ∧ (shl (tset y) s + tlj y (osh ↑j) + lq c) % 2 = 0
    --> N : ℕ;  h✝¹ : ¬y = 6;  hs : s < nsh 0;  h✝ : y = 4;  h : N < shl 0 s  ⊢ pc 0 s N + praw 2 s N = 0
    · rw [(good_pc _ _).low N h, (good_raw _ _).low N (by rwa [H.2.1 s hs]), add_zero]
    --> hm : m < 2 * shl (tset y) s + 1;  hl : shl (tset y) s < 12
    --> T : ∀ (c : ℕ), mul2 (ta3 y k) (oan ↑j) (shl (tset y) s * shl (tset y) s + m) c ≠ 0 → lq c ≤ shl (tset y) s + tlj y (osh ↑j) ∧ shl (tset y) s ≤ lq c + tlj y (osh ↑j) ∧ (shl (tset y) s + tlj y (osh ↑j) + lq c) % 2 = 0
    --> N : ℕ;  h✝¹ : ¬y = 6;  hs : s < nsh 0;  h✝ : ¬y = 4;  h : N < shl 0 s  ⊢ pc 0 s N = 0
    · exact (good_pc _ _).low N h
  filter_upwards [ae_ne0, Y_mul2] with x hx hY
  --> x : Space;  hx : x ≠ 0
  --> hY : ∀ (g j b : ℕ), g < 4 → j < 4 → lq b < 14 → Y g x * Y j x * Y b x = ang 256 (mul2 g j b) x
  rw [term, cnv_wave _ (n := 16) (by simp) (cv 45 (tin y (osh j)) (tchi y s)) (mul2 (ta3 y k) (oan j) (l * l + m))
    (fun c N z h => L1.cv L2 _ _ (by have := T c z; omega)) (Y_mul2.mono fun x h => by
      --> hx : x✝ ≠ 0
      --> hY : ∀ (g j b : ℕ), g < 4 → j < 4 → lq b < 14 → Y g x✝ * Y j x✝ * Y b x✝ = ang 256 (mul2 g j b) x✝
      --> h : ∀ (g j b : ℕ), g < 4 → j < 4 → lq b < 14 → Y g x * Y j x * Y b x = ang 256 (mul2 g j b) x
      --> ⊢ inn y k (↑j) x * orb (tchi y s) (l * l + m) x = ser 89 (cv 45 (tin y (osh ↑j)) (tchi y s)) ‖x‖ * rexp (-32 * ‖x‖) * ∑ c ∈ range (16 * 16), mul2 (ta3 y k) (oan ↑j) (l * l + m) c * Y c x
      have := h _ _ (l * l + m) (ta3_lt y k) (oan_lt j) (by rw [lq_add hm]; /-> ⊢ l < 14 -/ omega)
      --> this : Y (ta3 y k) x * Y (oan ↑j) x * Y (l * l + m) x = ang 256 (mul2 (ta3 y k) (oan ↑j) (l * l + m)) x
      rw [ang] at this; rw [← rad_mul, show 16 * 16 = 256 from rfl, ← this, inn, orb, orb]; ring) hx, sum_lm, slots hl hJ, mul_sum]
  swap
  --> ⊢ ∀ (n : ℕ), ∑ m_1 ∈ range (2 * n + 1), mul2 (ta3 y k) (oan ↑j) (l * l + m) (n * n + m_1) * Y (n * n + m_1) x * ∑ N ∈ range 89, cv 45 (tin y (osh ↑j)) (tchi y s) N * vr (tkind y) (lq (n * n + m_1)) N ‖x‖ ≠ 0 → n ≤ l + tlj y (osh ↑j) ∧ l ≤ n + tlj y (osh ↑j) ∧ (l + tlj y (osh ↑j) + n) % 2 = 0
  · intro n h; obtain ⟨a, ha, z⟩ := exists_ne_zero_of_sum_ne_zero h
    --> n : ℕ
    --> h : ∑ m_1 ∈ range (2 * n + 1), mul2 (ta3 y k) (oan ↑j) (l * l + m) (n * n + m_1) * Y (n * n + m_1) x * ∑ N ∈ range 89, cv 45 (tin y (osh ↑j)) (tchi y s) N * vr (tkind y) (lq (n * n + m_1)) N ‖x‖ ≠ 0
    --> a : ℕ;  ha : a ∈ range (2 * n + 1)
    --> z : mul2 (ta3 y k) (oan ↑j) (l * l + m) (n * n + a) * Y (n * n + a) x * ∑ N ∈ range 89, cv 45 (tin y (osh ↑j)) (tchi y s) N * vr (tkind y) (lq (n * n + a)) N ‖x‖ ≠ 0
    simpa only [lq_add (mem_range.1 ha)] using T _ (left_ne_zero_of_mul (left_ne_zero_of_mul z))
  refine sum_congr rfl fun d _ => ?_
  --> d : ℕ;  x✝ : d ∈ range 3  ⊢ (long)
  have eF : tF y s (osh i) (osh j) d = fun e k => if s < nsh (tset y) ∧ d ≤ tlj y (osh j) ∧ 2 * d ≤ l + tlj y (osh j) then
    cv 118 (tout y (osh i)) (fun k => ∑ N ∈ range 89, cv 45 (tin y (osh j)) (tchi y s) N * vco (tkind y) (l + tlj y (osh j) - 2 * d) N e k) (k + 1) else 0 := by subst el; rfl
  simp only [eF, hs, true_and]
  split_ifs with v; swap; /-> v : ¬(d ≤ tlj y (osh ↑j) ∧ 2 * d ≤ l + tlj y (osh ↑j))  ⊢ out y k (↑i) x * 0 = WR (fun e k => 0) ‖x‖ * ang 256 (tA y k l m (oan ↑i) (oan ↑j) d) x -/ · simp [WR]
  --> v : d ≤ tlj y (osh ↑j) ∧ 2 * d ≤ l + tlj y (osh ↑j)  ⊢ (long)
  rw [WR_eq _ (by omega) _ _ (norm_ne_zero_iff.2 hx)]
  set n := l + tlj y (osh j) - 2 * d
  --> ⊢ out y k (↑i) x * ∑ m_1 ∈ range (2 * n + 1), mul2 (ta3 y k) (oan ↑j) (l * l + m) (n * n + m_1) * Y (n * n + m_1) x * ∑ N ∈ range 89, cv 45 (tin y (osh ↑j)) (tchi y s) N * vr (tkind y) (lq (n * n + m_1)) N ‖x‖ = (rad (tout y (osh ↑i)) ‖x‖ * ∑ N ∈ range 89, cv 45 (tin y (osh ↑j)) (tchi y s) N * vr (tkind y) n N ‖x‖) * …
  have eA : ang 256 (tA y k l m (oan i) (oan j) d) x = ∑ a ∈ range (2 * n + 1), tco y k (oan i) * mul2 (ta3 y k) (oan j) (l * l + m) (n * n + a) * ang 256 (mul2 (ta1 y (oan i)) (ta2 y k) (n * n + a)) x := by
    simp only [ang, tA, tlj_eq, mul_sum, sum_mul]; rw [sum_comm]; simp only [mul_assoc]; rfl
  rw [eA, mul_sum (range (2 * n + 1)), mul_sum (range (2 * n + 1))]; refine sum_congr rfl fun a ha => ?_
  --> a : ℕ;  ha : a ∈ range (2 * n + 1)
  --> ⊢ out y k (↑i) x * (mul2 (ta3 y k) (oan ↑j) (l * l + m) (n * n + a) * Y (n * n + a) x * ∑ N ∈ range 89, cv 45 (tin y (osh ↑j)) (tchi y s) N * vr (tkind y) (lq (n * n + a)) N ‖x‖) = … * (tco y k (oan ↑i) * mul2 (ta3 y k) (oan ↑j) (l * l + m) (n * n + a) * ang 256 (mul2 (ta1 y (oan ↑i)) (ta2 y k) (n * n + a)) x)
  have e := lq_add (mem_range.1 ha)
  --> e : lq (n * n + a) = n
  rw [← hY _ _ _ (ta1_lt _ _) (ta2_lt _ _) (by omega), e, out, orb]; /-> ⊢ tco y k (oan ↑i) * (rad (tout y (osh ↑i)) ‖x‖ * Y (ta1 y (oan ↑i)) x * Y (ta2 y k) x) * (… * …) = (rad (tout y (osh ↑i)) ‖x‖ * ∑ N ∈ range 89, cv 45 (tin y (osh ↑j)) (tchi y s) N * vr (tkind y) n N ‖x‖) * (… * (Y (ta1 y (oan ↑i)) x * Y (ta2 y k) x * Y (n * n + a) x)) -/ ring
theorem RadV.WW (w : ℕ) (F G : ℕ → ℕ → ℝ) : RadV (fun r => WR F r * (WR G r * (r ^ w * r⁻¹)))
    (∑ e ∈ range 2, ∑ k ∈ range 161, F e k * ∑ e2 ∈ range 2, ∑ k2 ∈ range 161, G e2 k2 * fpi (e + e2) (k + k2 + 1 + w)) := by
  refine (RadV.sum' _ fun e => .sum _ _ fun k => .sum' _ fun e2 => .sum _ _ fun k2 => .mon _ _).congr (fun r hr => ?_) rfl
  --> r : ℝ;  hr : r > 0
  --> ⊢ WR F r * (WR G r * (r ^ w * r⁻¹)) = ∑ k ∈ range 2, ∑ k_1 ∈ range 161, F k k_1 * ∑ k_2 ∈ range 2, ∑ k_3 ∈ range 161, G k_2 k_3 * NI.mon (k + k_2) (k_1 + k_3 + 1 + w) r
  simp only [WR, sum_mul]; simp only [mul_sum, NI.mon]; congr! 4; rw [pow_succ _ (_ + _), exp32]; field_simp; /-> a✝³ : x✝³ ∈ range 2;  a✝² : x✝² ∈ range 161;  a✝¹ : x✝¹ ∈ range 2;  a✝ : x✝ ∈ range 161  ⊢ F x✝³ x✝² * r ^ x✝² * r * (rexp (-(r * 16)) ^ 2) ^ x✝³ * G x✝¹ x✝ * r ^ x✝ * (rexp (-(r * 16)) ^ 2) ^ x✝¹ * r ^ w = F x✝³ x✝² * G x✝¹ x✝ * r ^ (x✝² + x✝ + 1 + w) * (rexp (-(r * 16)) ^ 2) ^ (x✝³ + x✝¹) -/ ring
theorem RadV.WP (c : ℕ → ℝ) (F : ℕ → ℕ → ℝ) : RadV (fun r => rad c r * WR F r) (∑ N ∈ range 45, c N * ∑ e ∈ range 2, ∑ k ∈ range 161, F e k * fpi e (k + N + 26)) := by
  refine (RadV.sum _ _ fun N => .sum' _ fun e => .sum _ _ fun k => .mon _ _).congr (fun r hr => ?_) rfl
  --> r : ℝ;  hr : r > 0
  --> ⊢ rad c r * WR F r = ∑ k ∈ range 45, c k * ∑ k_1 ∈ range 2, ∑ k_2 ∈ range 161, F k_1 k_2 * NI.mon k_1 (k_2 + k + 26) r
  simp only [WR, rad, ser, sum_mul]; simp only [mul_sum, NI.mon]; congr! 3 with N _ e; rw [pow_succ _ e, exp32]; field_simp; /-> N : ℕ;  a✝² : N ∈ range 45;  e : ℕ;  a✝¹ : e ∈ range 2;  x✝ : ℕ;  a✝ : x✝ ∈ range 161  ⊢ c N * r ^ N * r ^ 26 * F e x✝ * r ^ x✝ = c N * F e x✝ * r ^ (x✝ + N + 26) -/ ring
theorem tA_high {y : ℕ} (h : 4 ≤ y) : tA y = tA 4 := by
  obtain ⟨y, rfl⟩ := Nat.exists_eq_add_of_le' h
  --> h : 4 ≤ y + 4  ⊢ tA (y + 4) = tA 4
  ext; /-> ⊢ tA (y + 4) x✝⁶ x✝⁵ x✝⁴ x✝³ x✝² x✝¹ x✝ = tA 4 x✝⁶ x✝⁵ x✝⁴ x✝³ x✝² x✝¹ x✝ -/ simp [tA, tco, ta1, ta2, ta3, show ¬y + 4 < 3 by omega]
include HO H in
theorem n1_eq (u k : ℕ) {y y2 b w s : ℕ} (e1 : ty1 u = y) (e2 : ty2 u = y2) (e3 : tset y = b) (e4 : tset y2 = b) (e5 : tpw y2 = w) (hs : s < nsh b) (z : A2 → ℝ) :
    quad (fun I J : A2 => tn1 u k s I.1 I.2 J.1 J.2) z = ∑ m ∈ range (2 * shl b s + 1),
      ipw w (terms y k z (orb (tchi y s) (shl b s * shl b s + m))) (terms y2 k z (orb (tchi y2 s) (shl b s * shl b s + m))) := by
  refine Eq.trans ?_ (qsum _ fun m _ => (ipw_sum w univ z (fun _ => by fun_prop) fun _ => by fun_prop).symm)
  --> ⊢ … = quad (fun i j => ∑ k_1 ∈ range (2 * shl b s + 1), ipw w (term y k (↑i.1) (↑i.2) (orb (tchi y s) (shl b s * shl b s + k_1))) (term y2 k (↑j.1) (↑j.2) (orb (tchi y2 s) (shl b s * shl b s + k_1)))) z
  congr 1; ext I J
  --> I J : A2
  --> ⊢ tn1 u k s ↑I.1 ↑I.2 ↑J.1 ↑J.2 = ∑ k_1 ∈ range (2 * shl b s + 1), ipw w (term y k (↑I.1) (↑I.2) …) (term y2 k (↑J.1) (↑J.2) …)
  have eA : tAA (if u < 16 then u else 16) = tAA u := by
    split_ifs with h; /-> h : u < 16  ⊢ tAA u = tAA u -/ · rfl
    --> h : ¬u < 16  ⊢ tAA 16 = tAA u
    ext; /-> ⊢ tAA 16 x✝⁷ x✝⁶ x✝⁵ x✝⁴ x✝³ x✝² x✝¹ x✝ = tAA u x✝⁷ x✝⁶ x✝⁵ x✝⁴ x✝³ x✝² x✝¹ x✝ -/ simp only [tAA, ty1, ty2, if_neg h, lt_irrefl, if_false, tA_high (show 4 ≤ u - 12 by omega)]
  have eH (a b d e k) : tH y2 s a b d e k = ∑ e2 ∈ range 2, ∑ k2 ∈ range 161, tF y2 s a b d e2 k2 * fpi (e + e2) (k + k2 + 1 + w) := by
    rw [tH, e5]; split_ifs with h; /-> h : s < nsh (tset y2) ∧ d ≤ tlj y2 b  ⊢ … = ∑ e2 ∈ range 2, ∑ k2 ∈ range 161, tF y2 s a b d e2 k2 * fpi (e + e2) (k + k2 + 1 + w) -/ · rfl
    --> h : ¬(s < nsh (tset y2) ∧ d ≤ tlj y2 b)
    --> ⊢ 0 = ∑ e2 ∈ range 2, ∑ k2 ∈ range 161, tF y2 s a b d e2 k2 * fpi (e + e2) (k + k2 + 1 + w)
    simp only [tF, ← and_assoc (a := s < _), h, false_and, if_false, zero_mul, sum_const_zero]
  have eR (a b d a2 b2 d2) : tR u s a b d a2 b2 d2 = ∑ e ∈ range 2, ∑ k ∈ range 161, tF y s a b d e k * tH y2 s a2 b2 d2 e k := by
    rw [tR, e1, e2]; split_ifs with h; /-> h : s < nsh (tset y) ∧ d ≤ tlj y b  ⊢ … = ∑ e ∈ range 2, ∑ k ∈ range 161, tF y s a b d e k * tH y2 s a2 b2 d2 e k -/ · rfl
    --> h : ¬(s < nsh (tset y) ∧ d ≤ tlj y b)
    --> ⊢ 0 = ∑ e ∈ range 2, ∑ k ∈ range 161, tF y s a b d e k * tH y2 s a2 b2 d2 e k
    simp only [tF, ← and_assoc (a := s < _), h, false_and, if_false, zero_mul, sum_const_zero]
  have eM : tAM = tAA := by ext; simp only [tAM, tAT]; /-> ⊢ (if tAok x✝⁸ x✝⁷ x✝⁶ x✝⁵ x✝⁴ x✝³ x✝² x✝¹ x✝ = 1 then if tAok x✝⁸ x✝⁷ x✝⁶ x✝⁵ x✝⁴ x✝³ x✝² x✝¹ x✝ = 1 then tAA x✝⁸ x✝⁷ x✝⁶ x✝⁵ x✝⁴ x✝³ x✝² x✝¹ x✝ else 0 else tAA x✝⁸ x✝⁷ x✝⁶ x✝⁵ x✝⁴ x✝³ x✝² x✝¹ x✝) = tAA x✝⁸ x✝⁷ x✝⁶ x✝⁵ x✝⁴ x✝³ x✝² x✝¹ x✝ -/ split_ifs <;> rfl
  have zs (x y : ℝ) : (if x = 0 then 0 else x * y) = x * y := by split_ifs with h <;> simp [h]
  simp only [tn1, zs, eM, eA]; simp only [tAA, e1, e2, e3, mul_sum (range (2 * _ + 1)), sum_comm (s := range 3) (t := range (2 * shl b s + 1)), eR, eH]
  --> ⊢ ∑ y_1 ∈ range (2 * shl b s + 1), ∑ x ∈ range 3, ∑ x_1 ∈ range 3, (∑ x_2 ∈ range 2, ∑ x_3 ∈ range 161, tF y s (osh ↑I.1) (osh ↑I.2) x x_2 x_3 * ∑ e2 ∈ range 2, ∑ k2 ∈ range 161, tF y2 s (osh ↑J.1) (osh ↑J.2) x_1 e2 k2 * fpi (x_2 + e2) (x_3 + k2 + 1 + w)) * ∑ x_2 ∈ range 256, tA y k (shl b s) y_1 (oan ↑I.1) (oan ↑I.2) x x_2 * tA y2 k (shl b s) y_1 (oan ↑J.1) (oan ↑J.2) x_1 x_2 = …
  refine sum_congr rfl fun m hm => Eq.symm <| ((FP.sum' _ fun d => .sum' _ fun d2 => RadV.WW _ _ _ _ _ (.dot _ _ _)).congr ?_ rfl).integral (int_w _ (by fun_prop) (by fun_prop))
  --> m : ℕ;  hm : m ∈ range (2 * shl b s + 1)  ⊢ (long)
  filter_upwards [term_eq HO H y k I.1 I.2 (e3 ▸ hs) (by rw [e3]) (mem_range.1 hm), term_eq HO H y2 k J.1 J.2 (e4 ▸ hs) (by rw [e4]) (mem_range.1 hm)] with x p q
  --> x : Space
  --> p : term y k (↑I.1) (↑I.2) (orb (tchi y s) (shl b s * shl b s + m)) x = ∑ d ∈ range 3, WR (tF y s (osh ↑I.1) (osh ↑I.2) d) ‖x‖ * ang 256 (tA y k (shl b s) m (oan ↑I.1) (oan ↑I.2) d) x
  --> q : term y2 k (↑J.1) (↑J.2) (orb (tchi y2 s) (shl b s * shl b s + m)) x = ∑ d ∈ range 3, WR (tF y2 s (osh ↑J.1) (osh ↑J.2) d) ‖x‖ * ang 256 (tA y2 k (shl b s) m (oan ↑J.1) (oan ↑J.2) d) x
  --> ⊢ (long)
  rw [p, q, sum_mul]; simp only [mul_sum]; congr! 2; /-> a✝¹ : x✝¹ ∈ range 3;  a✝ : x✝ ∈ range 3  ⊢ (long) -/ ring
include HO H in
theorem n2_eq {v y s : ℕ} (hy : 7 - 3 * v = y) (h4 : 4 ≤ y) (hs : s < nsh 0) (z : A2 → ℝ) :
    quad (fun I J : A2 => tn2 v s I.1 I.2 J.1 J.2) z = ∑ m ∈ range (2 * shl 0 s + 1), KK v (terms y 0 z (orb (tchi y s) (shl 0 s * shl 0 s + m))) := by
  have e3 : tset y = 0 := if_neg (by omega)
  let P (m c n : ℕ) (I : A2) := ∑ d ∈ range 3, tPR v s (osh I.1) (osh I.2) c d * tA 4 0 (shl 0 s) m (oan I.1) (oan I.2) d (shl (3 + v) c * shl (3 + v) c + n)
  refine Eq.trans ?_ (qsum _ (z := z) (M := fun m I J => ∑ p : Idx (3 + v), kw v p.1 * (P m p.1 p.2 I * P m p.1 p.2 J)) fun m hm => qsum _ fun p _ => qmul _ ?_)
  --> ⊢ … = quad (fun i j => ∑ k ∈ range (2 * shl 0 s + 1), ∑ p, kw v ↑p.fst * (P k (↑p.fst) (↑p.snd) i * P k (↑p.fst) (↑p.snd) j)) z
  · congr 1; ext I J
    --> I J : A2
    --> ⊢ tn2 v s ↑I.1 ↑I.2 ↑J.1 ↑J.2 = ∑ k ∈ range (2 * shl 0 s + 1), ∑ p, kw v ↑p.fst * (P k (↑p.fst) (↑p.snd) I * P k (↑p.fst) (↑p.snd) J)
    simp only [fun m => sum_idx (b := 3 + v) fun c n => kw v c * (P m c n I * P m c n J)]
    --> ⊢ tn2 v s ↑I.1 ↑I.2 ↑J.1 ↑J.2 = ∑ x ∈ range (2 * shl 0 s + 1), ∑ s ∈ range (nsh (3 + v)), ∑ m ∈ range (2 * shl (3 + v) s + 1), kw v s * (P x s m I * P x s m J)
    rw [sum_comm]; refine sum_congr rfl fun c _ => ?_
    --> c : ℕ;  x✝ : c ∈ range (nsh (3 + v))
    --> ⊢ (if tAN (shl 0 s) (shl (3 + v) c) (oan ↑I.1) (oan ↑I.2) = 0 then 0 else kw v c * ∑ d ∈ range 3, tPR v s (osh ↑I.1) (osh ↑I.2) c d * ∑ d2 ∈ range 3, tPR v s (osh ↑J.1) (osh ↑J.2) c d2 * tAB (shl 0 s) (shl (3 + v) c) (oan ↑I.1) (oan ↑I.2) (oan ↑J.1) (oan ↑J.2) d d2) = ∑ x ∈ range (2 * shl 0 s + 1), ∑ m ∈ range (2 * shl (3 + v) c + 1), kw v c * (P x c m I * P x c m J)
    split_ifs with h0
    --> h0 : tAN (shl 0 s) (shl (3 + v) c) (oan ↑I.1) (oan ↑I.2) = 0
    --> ⊢ 0 = ∑ x ∈ range (2 * shl 0 s + 1), ∑ m ∈ range (2 * shl (3 + v) c + 1), kw v c * (P x c m I * P x c m J)
    · refine (sum_eq_zero fun m hm => sum_eq_zero fun n hn => ?_).symm
      --> m : ℕ;  hm : m ∈ range (2 * shl 0 s + 1);  n : ℕ;  hn : n ∈ range (2 * shl (3 + v) c + 1)
      --> ⊢ kw v c * (P m c n I * P m c n J) = 0
      have : P m c n I = 0 := sum_eq_zero fun d hd => by
        --> d : ℕ;  hd : d ∈ range 3
        --> ⊢ tPR v s (osh ↑I.1) (osh ↑I.2) c d * tA 4 0 (shl 0 s) m (oan ↑I.1) (oan ↑I.2) d (shl (3 + v) c * shl (3 + v) c + n) = 0
        have h1 := (sum_eq_zero_iff_of_nonneg fun _ _ => by positivity).1 h0 d hd
        --> h1 : ∑ m ∈ range (2 * shl 0 s + 1), ∑ n ∈ range (2 * shl (3 + v) c + 1), tA 4 0 (shl 0 s) m (oan ↑I.1) (oan ↑I.2) d (shl (3 + v) c * shl (3 + v) c + n) ^ 2 = 0
        have h2 := (sum_eq_zero_iff_of_nonneg fun _ _ => by positivity).1 h1 m hm
        --> h2 : ∑ n ∈ range (2 * shl (3 + v) c + 1), tA 4 0 (shl 0 s) m (oan ↑I.1) (oan ↑I.2) d (shl (3 + v) c * shl (3 + v) c + n) ^ 2 = 0
        rw [sq_eq_zero_iff.1 ((sum_eq_zero_iff_of_nonneg fun _ _ => by positivity).1 h2 n hn), mul_zero]
      rw [this]; /-> ⊢ kw v c * (0 * P m c n J) = 0 -/ simp
    --> h0 : ¬tAN (shl 0 s) (shl (3 + v) c) (oan ↑I.1) (oan ↑I.2) = 0
    --> ⊢ kw v c * ∑ d ∈ range 3, tPR v s (osh ↑I.1) (osh ↑I.2) c d * ∑ d2 ∈ range 3, tPR v s (osh ↑J.1) (osh ↑J.2) c d2 * tAB (shl 0 s) (shl (3 + v) c) (oan ↑I.1) (oan ↑I.2) (oan ↑J.1) (oan ↑J.2) d d2 = ∑ x ∈ range (2 * shl 0 s + 1), ∑ m ∈ range (2 * shl (3 + v) c + 1), kw v c * (P x c m I * P x c m J)
    simp only [P, tAB, sum_mul]; simp only [mul_sum, sum_comm (s := range 3) (t := range (2 * shl _ _ + 1))]; congr! 4; /-> a✝³ : x✝³ ∈ range (2 * shl 0 s + 1);  a✝² : x✝² ∈ range (2 * shl (3 + v) c + 1);  a✝¹ : x✝¹ ∈ range 3;  a✝ : x✝ ∈ range 3  ⊢ (long) -/ ring
  --> m : ℕ;  hm : m ∈ range (2 * shl 0 s + 1);  p : Idx (3 + v);  x✝ : p ∈ univ
  --> ⊢ quad (fun I J => P m (↑p.fst) (↑p.snd) I * P m (↑p.fst) (↑p.snd) J) z = ip (orb (praw (3 + v) ↑p.fst) (ia p)) … ^ 2
  have e (I : A2) : ip (orb (praw (3 + v) p.1) (ia p)) (term y 0 I.1 I.2 (orb (tchi y s) (shl 0 s * shl 0 s + m))) = P m p.1 p.2 I := by
    have lt : ia p < 256 := lq_lt (n := 16) |>.1 (by have := HO.2.1 (3 + v) (by omega) _ p.1.2; rw [lq_ia]; /-> this : shl (3 + v) ↑p.fst < 12  ⊢ shl (3 + v) ↑p.fst < 16 -/ omega)
    refine ((FP.sum' (range 3) fun d => RadV.WP (praw (3 + v) p.1) (tF (7 - 3 * v) s (osh I.1) (osh I.2) d) _ _ (.one lt (tA 4 0 (shl 0 s) m (oan I.1) (oan I.2) d))).congr ?_ rfl).integral (by fun_prop)
    --> ⊢ ∀ᵐ (x : Space), orb (praw (3 + v) ↑p.fst) (ia p) x * term y 0 (↑I.1) (↑I.2) … x = ∑ k ∈ range 3, (fun r => rad (praw (3 + v) ↑p.fst) r * WR (tF (7 - 3 * v) s (osh ↑I.1) (osh ↑I.2) k) r) ‖x‖ * (ang 256 (tA 4 0 (shl 0 s) m (oan ↑I.1) (oan ↑I.2) k) x * Y (ia p) x)
    filter_upwards [term_eq HO H y 0 I.1 I.2 (e3 ▸ hs) (by rw [e3]) (mem_range.1 hm)] with x q
    --> x : Space
    --> q : term y 0 (↑I.1) (↑I.2) (orb (tchi y s) (shl 0 s * shl 0 s + m)) x = ∑ d ∈ range 3, WR (tF y s (osh ↑I.1) (osh ↑I.2) d) ‖x‖ * ang 256 (tA y 0 (shl 0 s) m (oan ↑I.1) (oan ↑I.2) d) x
    --> ⊢ … = ∑ k ∈ range 3, rad (praw (3 + v) ↑p.fst) ‖x‖ * WR … ‖x‖ * …
    rw [q, mul_sum, hy, tA_high h4, orb]; congr! 1; /-> a✝ : x✝ ∈ range 3  ⊢ rad (praw (3 + v) ↑p.fst) ‖x‖ * Y (ia p) x * (WR (tF y s (osh ↑I.1) (osh ↑I.2) x✝) ‖x‖ * ang 256 (tA 4 0 (shl 0 s) m (oan ↑I.1) (oan ↑I.2) x✝) x) = rad (praw (3 + v) ↑p.fst) ‖x‖ * WR (tF y s (osh ↑I.1) (osh ↑I.2) x✝) ‖x‖ * (ang 256 (tA 4 0 (shl 0 s) m (oan ↑I.1) (oan ↑I.2) x✝) x * Y (ia p) x) -/ ring
  unfold terms; rw [ip_sum _ (by fun_prop) fun _ => by fun_prop, sq, sum_mul_sum]; simp only [e, quad]; congr! 2; /-> x✝¹ : A2;  a✝¹ : x✝¹ ∈ univ;  x✝ : A2;  a✝ : x✝ ∈ univ  ⊢ P m (↑p.fst) (↑p.snd) x✝¹ * P m (↑p.fst) (↑p.snd) x✝ * (z x✝¹ * z x✝) = z x✝¹ * P m (↑p.fst) (↑p.snd) x✝¹ * (z x✝ * P m (↑p.fst) (↑p.snd) x✝) -/ ring
theorem oe_eq (w : ℕ) {a : ℕ} (ha : a < 4) (y y2 k i j : ℕ) : ipw w (out y k i) (fun x => out y2 k j x * Y a x) = toe w a y y2 k i j := by
  refine ((FP.sum {0} (fun _ => tco y k (oan i) * tco y2 k (oan j)) fun _ => RadV.mom w (tout y (osh i)) (tout y2 (osh j)) _ _
    (.dot 256 (mul2 (ta1 y (oan i)) (ta2 y k) a) (mul2 (ta1 y2 (oan j)) (ta2 y2 k) 0))).congr (Y_mul2.mono fun x h => ?_) (by rw [sum_singleton]; rfl)).integral (int_w _ (by fun_prop) (by fun_prop))
  --> x : Space
  --> h : ∀ (g j b : ℕ), g < 4 → j < 4 → lq b < 14 → Y g x * Y j x * Y b x = ang 256 (mul2 g j b) x
  --> ⊢ out y k i x * (fun x => ‖x‖ ^ w * ‖x‖⁻¹ * (fun x => out y2 k j x * Y a x) x) x = ∑ k_1 ∈ {0}, tco y k (oan i) * tco y2 k (oan j) * ((fun r => rad (tout y2 (osh j)) r * rad (tout y (osh i)) r * (r ^ w / r)) ‖x‖ * (ang 256 (mul2 (ta1 y (oan i)) (ta2 y k) a) x * ang 256 (mul2 (ta1 y2 (oan j)) (ta2 y2 k) 0) x))
  rw [sum_singleton, ← h _ _ _ (ta1_lt _ _) (ta2_lt _ _) (lq_lt.2 (by omega)), ← h _ _ _ (ta1_lt _ _) (ta2_lt _ _) (lq_lt.2 (by omega))]
  --> ⊢ … = tco y k (oan i) * tco y2 k (oan j) * (… * (Y (ta1 y (oan i)) x * Y (ta2 y k) x * Y a x * (Y (ta1 y2 (oan j)) x * Y (ta2 y2 k) x * Y 0 x)))
  simp only [out, orb, Y_0]; /-> ⊢ tco y k (oan i) * (rad (tout y (osh i)) ‖x‖ * Y (ta1 y (oan i)) x * Y (ta2 y k) x) * (‖x‖ ^ w * ‖x‖⁻¹ * (tco y2 k (oan j) * (rad (tout y2 (osh j)) ‖x‖ * Y (ta1 y2 (oan j)) x * Y (ta2 y2 k) x) * Y a x)) = tco y k (oan i) * tco y2 k (oan j) * (rad (tout y2 (osh j)) ‖x‖ * rad (tout y (osh i)) ‖x‖ * (‖x‖ ^ w / ‖x‖) * (… * (… * 1))) -/ ring
end
end NI
end

-- Module Vec
section
namespace NI
open QM Finset Numerics Real
noncomputable section
def rh (k : Fin 3) (x y : Space) : ℝ := (x k - y k) / ‖x - y‖
theorem rh_le (k : Fin 3) (x y : Space) : |rh k x y| ≤ 1 := by
  rw [rh, abs_div, abs_norm]; /-> ⊢ |x.ofLp k - y.ofLp k| / ‖x - y‖ ≤ 1 -/ exact div_le_one_of_le₀ (PiLp.norm_apply_le (x - y) k) (norm_nonneg _)
theorem rh_slow (k : Fin 3) (y : Space) : Slow fun x => rh k x y := .of_bounded (by unfold rh; fun_prop) 1 fun _ => rh_le _ _ _
theorem rh_slow' (k : Fin 3) (x : Space) : Slow fun y => rh k x y := .of_bounded (by unfold rh; fun_prop) 1 fun _ => rh_le _ _ _
theorem rh_sq {x y : Space} (h : x ≠ y) : ∑ k, rh k x y ^ 2 = 1 := by
  have := nsq (x - y); have n := norm_ne_zero_iff.2 (sub_ne_zero.2 h)
  --> this : ‖x - y‖ ^ 2 = ∑ k, (x - y).ofLp k ^ 2;  n : ‖x - y‖ ≠ 0
  simp only [rh, div_pow, ← sum_div]; /-> ⊢ (∑ i, (x.ofLp i - y.ofLp i) ^ 2) / ‖x - y‖ ^ 2 = 1 -/ exact (div_eq_one_iff_eq (by positivity)).2 this.symm
theorem ae_ne' (y : Space) : ∀ᵐ x : Space, x ≠ y := by simp [ae_iff]
theorem pot_parts {f : Fn} (hf : Trial f) (y : Space) : 2 * pot f y = -∑ k, ∫ x, rh k x y * pd (unit k) f x := by
  rw [by_parts_singular (g := fun k x => rh k x y) (h := fun x => 2 * ‖x - y‖⁻¹) unit {()} (fun _ x => x - y)
    (fun _ _ => ⟨by fun_prop, (ae_ne' y).mono fun _ => sub_ne_zero.2⟩) (fun k => rh_slow k y) (by fun_prop) hf fun x hx => ?_, neg_neg, pot, ← integral_const_mul]
  --> ⊢ ∫ (a : Space), 2 * (f a / ‖y - a‖) = ∫ (x : Space), 2 * ‖x - y‖⁻¹ * f x
  · congr! 2; rw [norm_sub_rev]; /-> ⊢ 2 * (f x✝ / ‖x✝ - y‖) = 2 * ‖x✝ - y‖⁻¹ * f x✝ -/ ring
  --> x : Space;  hx : ∀ j ∈ {()}, x - y ≠ 0
  --> ⊢ (∀ (a : Fin 3), ContDiffAt ℝ 1 (fun x => rh a x y) x) ∧ ∑ a, pd (unit a) (fun x => rh a x y) x = 2 * ‖x - y‖⁻¹
  have h := hx () (by simp); have n := norm_ne_zero_iff.2 h
  --> h : x - y ≠ 0;  n : ‖x - y‖ ≠ 0
  have c : ContDiffAt ℝ 1 (fun x : Space => ‖x - y‖) x := ContDiffAt.norm ℝ (by fun_prop) h
  have d (k) : ContDiffAt ℝ 1 (fun x => rh k x y) x := ContDiffAt.div (by fun_prop) c n
  refine ⟨d, ?_⟩
  --> ⊢ ∑ a, pd (unit a) (fun x => rh a x y) x = 2 * ‖x - y‖⁻¹
  have e (k) : pd (unit k) (fun x => rh k x y) x = (1 - rh k x y ^ 2) / ‖x - y‖ := by
    have := pd_mul (v := unit k) ((d k).differentiableAt (by simp)) (c.differentiableAt (by simp))
    --> this : pd (unit k) (fun y_1 => rh k y_1 y * ‖y_1 - y‖) x = pd (unit k) (fun x => rh k x y) x * ‖x - y‖ + rh k x y * pd (unit k) (fun x => ‖x - y‖) x
    rw [pd_norm k (sub_ne_zero.1 h), show (fun x => rh k x y * ‖x - y‖) = fun x => EuclideanSpace.proj k x - y k by
      ext x; by_cases e : x = y; (· simp [e]); exact div_mul_cancel₀ _ (norm_ne_zero_iff.2 (sub_ne_zero.2 e)), pd, fderiv_sub_const, ContinuousLinearMap.fderiv, ← rh] at this
    --> this : (EuclideanSpace.proj k) (unit k) = pd (unit k) (fun x => rh k x y) x * ‖x - y‖ + rh k x y * rh k x y
    simp [unit] at this ⊢; field_simp; /-> this : 1 = pd (EuclideanSpace.single k 1) (fun x => rh k x y) x * ‖x - y‖ + rh k x y * rh k x y  ⊢ pd (EuclideanSpace.single k 1) (fun x => rh k x y) x * ‖x - y‖ = 1 - rh k x y ^ 2 -/ linarith
  simp only [e, ← sum_div, sum_sub_distrib, rh_sq (sub_ne_zero.1 h)]; norm_num; /-> ⊢ 2 / ‖x - y‖ = 2 * ‖x - y‖⁻¹ -/ ring
theorem swap_int {f ρ : Fn} {K : Space → Space → ℝ} (hf : Decays f) (hρ : Rapid ρ) (m : Measurable fun p : Space × Space => K p.1 p.2) (b : ∀ x y, |K x y| ≤ 1 + ‖x - y‖) :
    Integrable (fun y => ρ y * ∫ x, K x y * f x) ∧ ∫ y, ρ y * ∫ x, K x y * f x = ∫ x, f x * ∫ y, K x y * ρ y := by
  have dρ : Decays ρ := by fun_prop
  have i : Integrable (fun p : Space × Space => K p.1 p.2 * (f p.1 * ρ p.2)) (volume.prod volume) := by
    refine ((hf 1).mul_prod (dρ 1)).mono (m.aestronglyMeasurable.mul (hf.integrable.mul_prod hρ.integrable).1) (.of_forall fun p => ?_)
    --> p : Space × Space
    --> ⊢ ‖K p.1 p.2 * (f p.1 * ρ p.2)‖ ≤ ‖(1 + ‖p.1‖) ^ 1 * f p.1 * ((1 + ‖p.2‖) ^ 1 * ρ p.2)‖
    have a := norm_nonneg p.1; have c := norm_nonneg p.2
    --> a : 0 ≤ ‖p.1‖;  c : 0 ≤ ‖p.2‖
    rw [mul_mul_mul_comm, norm_mul, norm_mul (_ * _)]; gcongr
    --> ⊢ ‖K p.1 p.2‖ ≤ ‖(1 + ‖p.1‖) ^ 1 * (1 + ‖p.2‖) ^ 1‖
    rw [norm_eq_abs, norm_of_nonneg (by positivity)]; /-> ⊢ |K p.1 p.2| ≤ (1 + ‖p.1‖) ^ 1 * (1 + ‖p.2‖) ^ 1 -/ nlinarith [b p.1 p.2, norm_sub_le p.1 p.2]
  simp only [← integral_const_mul]
  --> ⊢ Integrable (fun y => ∫ (a : Space), ρ y * (K a y * f a)) volume ∧ ∫ (y : Space) (a : Space), ρ y * (K a y * f a) = ∫ (x : Space) (a : Space), f x * (K x a * ρ a)
  constructor
  --> ⊢ Integrable (fun y => ∫ (a : Space), ρ y * (K a y * f a)) volume
  · exact i.integral_prod_right.congr (.of_forall fun _ => integral_congr_ae (.of_forall fun _ => by dsimp only; /-> x✝¹ x✝ : Space  ⊢ K x✝ x✝¹ * (f x✝ * ρ x✝¹) = ρ x✝¹ * (K x✝ x✝¹ * f x✝) -/ ring))
  --> ⊢ ∫ (y : Space) (a : Space), ρ y * (K a y * f a) = ∫ (x : Space) (a : Space), f x * (K x a * ρ a)
  · refine Eq.trans ?_ ((integral_integral_swap (f := fun x y => K x y * (f x * ρ y)) i).symm.trans ?_) <;>
      exact integral_congr_ae (.of_forall fun _ => integral_congr_ae (.of_forall fun _ => by dsimp only; ring))
theorem vec_id {c : ℕ → ℝ} {a : ℕ} (h : Good (lq a) c) {u ρ : Fn} (hu : Trial u) (hρ : Rapid ρ) :
    2 * ip u (fun x => orb c a x * pot ρ x) = ipr u (fun x => orb (lapc (lq a) c) a x * upot ρ x) +
      ∑ k, (ip (pd (unit k) u) (fun x => pd (unit k) (orb c a) x * upot ρ x) - ip (pd (unit k) u) fun x => orb c a x * ∫ y, rh k x y * ρ y) := by
  have hφ := trial_orb h.low
  --> hφ : Trial (orb c a)
  have G (y : Space) := green_orb h (u := fun x => u x * ‖x - y‖) (by fun_prop)
  --> G : ∀ (y : Space), (form₁ (fun x => 0) (orb c a) fun x => u x * ‖x - y‖) = -1 / 2 * ipr (orb (lapc (lq a) c) a) fun x => u x * ‖x - y‖
  have hL := rapid_orb (lapc (lq a) c) a
  --> hL : Rapid (orb (lapc (lq a) c) a)
  generalize orb c a = φ at *; generalize orb (lapc (lq a) c) a = L at *
  --> φ : Space → ℝ;  hφ : Trial φ;  L : Space → ℝ;  hL : Rapid L
  --> G : ∀ (y : Space), (form₁ (fun x => 0) φ fun x => u x * ‖x - y‖) = -1 / 2 * ipr L fun x => u x * ‖x - y‖
  --> ⊢ (2 * ip u fun x => φ x * pot ρ x) = (ipr u fun x => L x * upot ρ x) + ∑ k, ((ip (pd (unit k) u) fun x => pd (unit k) φ x * upot ρ x) - ip (pd (unit k) u) fun x => φ x * ∫ (y : Space), rh k x y * ρ y)
  have e (y : Space) : 2 * pot (fun x => u x * φ x) y = (∫ x, ‖x - y‖ * (u x * (‖x‖⁻¹ * L x))) +
      ∑ k, ((∫ x, ‖x - y‖ * (pd (unit k) u x * pd (unit k) φ x)) - ∫ x, rh k x y * (pd (unit k) u x * φ x)) := by
    have s (k) := rh_slow k y
    --> s : ∀ (k : Fin 3), Slow fun x => rh k x y
    have i (k) {f : Fn} (h : Rapid f) : Integrable fun x => rh k x y * f x := (h.slow_mul (s k)).integrable
    have e1 (k) : ∫ x, rh k x y * pd (unit k) (fun x => u x * φ x) x = (∫ x, rh k x y * (pd (unit k) u x * φ x)) + ∫ x, rh k x y * (u x * pd (unit k) φ x) := by
      rw [← integral_add (i k (by fun_prop)) (i k (by fun_prop))]; apply integral_congr_ae
      --> ⊢ (fun a => rh k a y * pd (unit k) (fun x => u x * φ x) a) =ᵐ[volume] fun a => rh k a y * (pd (unit k) u a * φ a) + rh k a y * (u a * pd (unit k) φ a)
      filter_upwards [hu.ae_differentiableAt, hφ.ae_differentiableAt] with x p q; rw [pd_mul p q]; /-> x : Space;  p : DifferentiableAt ℝ u x;  q : DifferentiableAt ℝ φ x  ⊢ rh k x y * (pd (unit k) u x * φ x + u x * pd (unit k) φ x) = rh k x y * (pd (unit k) u x * φ x) + rh k x y * (u x * pd (unit k) φ x) -/ ring
    have e2 : 2 * form₁ (fun _ => 0) φ (fun x => u x * ‖x - y‖) = ∑ k, ((∫ x, ‖x - y‖ * (pd (unit k) u x * pd (unit k) φ x)) + ∫ x, rh k x y * (u x * pd (unit k) φ x)) := by
      rw [sum_congr rfl fun k _ => (integral_add (by fun_prop) (i k (by fun_prop))).symm, ← integral_finsetSum _ fun k _ => Integrable.fun_add (by fun_prop) (i k (by fun_prop)), form₁, ← integral_const_mul]
      --> ⊢ ∫ (a : Space), 2 * (∑ k, pd (unit k) φ a * pd (unit k) (fun x => u x * ‖x - y‖) a / 2 + 0 * (φ a * (u a * ‖a - y‖))) = ∫ (a : Space), ∑ i, (‖a - y‖ * (pd (unit i) u a * pd (unit i) φ a) + rh i a y * (u a * pd (unit i) φ a))
      apply integral_congr_ae
      --> ⊢ (fun a => …) =ᵐ[volume] fun a => …
      filter_upwards [hu.ae_differentiableAt, ae_ne' y] with x p q
      --> x : Space;  p : DifferentiableAt ℝ u x;  q : x ≠ y
      --> ⊢ 2 * (∑ k, pd (unit k) φ x * pd (unit k) (fun x => u x * ‖x - y‖) x / 2 + 0 * (φ x * (u x * ‖x - y‖))) = ∑ i, (‖x - y‖ * (pd (unit i) u x * pd (unit i) φ x) + rh i x y * (u x * pd (unit i) φ x))
      simp only [pd_mul (g := fun x => ‖x - y‖) p (DifferentiableAt.norm ℝ (by fun_prop) (sub_ne_zero.2 q)), pd_norm _ q, rh, Fin.sum_univ_three]; ring
    --> e2 : (2 * form₁ (fun x => 0) φ fun x => u x * ‖x - y‖) = ∑ k, ((∫ (x : Space), ‖x - y‖ * (pd (unit k) u x * pd (unit k) φ x)) + ∫ (x : Space), rh k x y * (u x * pd (unit k) φ x))
    have e3 : ipr L (fun x => u x * ‖x - y‖) = ∫ x, ‖x - y‖ * (u x * (‖x‖⁻¹ * L x)) := by simp only [ipr, ip]; congr! 2; /-> ⊢ L x✝ * (‖x✝‖⁻¹ * (u x✝ * ‖x✝ - y‖)) = ‖x✝ - y‖ * (u x✝ * (‖x✝‖⁻¹ * L x✝)) -/ ring
    rw [pot_parts (by fun_prop)]; simp only [e1, sum_add_distrib, sum_sub_distrib] at e2 ⊢; linarith [G y]
  have S {f : Fn} (hf : Decays f) := swap_int (K := fun x y => ‖x - y‖) hf hρ (by fun_prop) (by simp)
  --> S : ∀ {f : Space → ℝ}, Decays f → Integrable (fun y => ρ y * ∫ (x : Space), ‖x - y‖ * f x) volume ∧ ∫ (y : Space), ρ y * ∫ (x : Space), ‖x - y‖ * f x = ∫ (x : Space), f x * ∫ (y : Space), ‖x - y‖ * ρ y
  have S1 := S (f := fun x => u x * (‖x‖⁻¹ * L x)) (by fun_prop)
  --> S1 : Integrable (fun y => ρ y * ∫ (x : Space), ‖x - y‖ * (u x * (‖x‖⁻¹ * L x))) volume ∧ ∫ (y : Space), ρ y * ∫ (x : Space), ‖x - y‖ * (u x * (‖x‖⁻¹ * L x)) = ∫ (x : Space), u x * (‖x‖⁻¹ * L x) * ∫ (y : Space), ‖x - y‖ * ρ y
  have S2 (k) := S (f := fun x => pd (unit k) u x * pd (unit k) φ x) (by fun_prop)
  --> S2 : ∀ (k : Fin 3), Integrable (fun y => ρ y * ∫ (x : Space), ‖x - y‖ * (pd (unit k) u x * pd (unit k) φ x)) volume ∧ ∫ (y : Space), ρ y * ∫ (x : Space), ‖x - y‖ * (pd (unit k) u x * pd (unit k) φ x) = ∫ (x : Space), pd (unit k) u x * pd (unit k) φ x * ∫ (y : Space), ‖x - y‖ * ρ y
  have S3 (k) := swap_int (K := rh k) (f := fun x => pd (unit k) u x * φ x) (by fun_prop) hρ (by unfold rh; fun_prop) fun x y => (rh_le k x y).trans (by simp)
  --> S3 : ∀ (k : Fin 3), Integrable (fun y => ρ y * ∫ (x : Space), rh k x y * (pd (unit k) u x * φ x)) volume ∧ ∫ (y : Space), ρ y * ∫ (x : Space), rh k x y * (pd (unit k) u x * φ x) = ∫ (x : Space), pd (unit k) u x * φ x * ∫ (y : Space), rh k x y * ρ y
  have : ip u (fun x => φ x * pot ρ x) = coul ρ fun x => u x * φ x := by rw [coul_comm hρ (by fun_prop)]; /-> ⊢ (ip u fun x => φ x * pot ρ x) = coul (fun x => u x * φ x) ρ -/ simp only [coul, ip, mul_assoc]
  rw [this, coul, ip, ← integral_const_mul]
  --> ⊢ ∫ (a : Space), 2 * (ρ a * pot (fun x => u x * φ x) a) = …
  simp only [mul_left_comm (2 : ℝ), e, mul_add, mul_sum, mul_sub]
  --> ⊢ ∫ (a : Space), (ρ a * ∫ (x : Space), ‖x - a‖ * (u x * (‖x‖⁻¹ * L x))) + ∑ x, ((ρ a * ∫ (x_1 : Space), ‖x_1 - a‖ * (pd (unit x) u x_1 * pd (unit x) φ x_1)) - ρ a * ∫ (x_1 : Space), rh x x_1 a * (pd (unit x) u x_1 * φ x_1)) = …
  rw [integral_add S1.1 (integrable_finsetSum _ fun k _ => by exact (S2 k).1.sub (S3 k).1), integral_finsetSum _ fun k _ => by exact (S2 k).1.sub (S3 k).1, S1.2]
  --> ⊢ (∫ (x : Space), u x * (‖x‖⁻¹ * L x) * ∫ (y : Space), ‖x - y‖ * ρ y) + ∑ i, ∫ (a : Space), (ρ a * ∫ (x : Space), ‖x - a‖ * (pd (unit i) u x * pd (unit i) φ x)) - ρ a * ∫ (x : Space), rh i x a * (pd (unit i) u x * φ x) = …
  simp only [fun k => integral_sub (S2 k).1 (S3 k).1, fun k => (S2 k).2, fun k => (S3 k).2]
  --> ⊢ … + ∑ x, ((∫ (x_1 : Space), pd (unit x) u x_1 * pd (unit x) φ x_1 * ∫ (y : Space), ‖x_1 - y‖ * ρ y) - ∫ (x_1 : Space), pd (unit x) u x_1 * φ x_1 * ∫ (y : Space), rh x x_1 y * ρ y) = …
  simp only [ipr, ip, upot, mul_assoc]
variable (H : Wave.Facts) {z : A2 → ℝ} {χ : Fn} {x : Space}
def oo (i : Fin 9) : Fn := orb (pc 0 (osh i)) (oan i)
@[fun_prop] theorem rapid_oo (i : Fin 9) : Rapid (oo i) := rapid_orb _ _
theorem out_plain {y : ℕ} (h : y = 4 ∨ y = 6 ∨ y = 7) (k : ℕ) (i : Fin 9) : out y k i = oo i := by
  ext x; /-> x : Space  ⊢ out y k (↑i) x = oo i x -/ rcases h with rfl | rfl | rfl <;> simp [out, tco, ta1, ta2, Y_0] <;> rfl
theorem inn_plain {y : ℕ} (h : y ≠ 1) (k : ℕ) (i : Fin 9) : inn y k i = oo i := by
  ext x; unfold inn tin; /-> x : Space  ⊢ orb (fun M => if y = 1 then pup (osh ↑i) M else pc 0 (osh ↑i) M) (oan ↑i) x * Y (ta3 y k) x = oo i x -/ simp [h, ta3, Y_0, oo]
theorem terms_plain {y : ℕ} (h : y = 4 ∨ y = 6 ∨ y = 7) (k : ℕ) : terms y k z χ = srcs oo z χ := by
  ext x; simp only [terms, term, out_plain h, inn_plain (show y ≠ 1 by omega)]; /-> x : Space  ⊢ ∑ x_1, z x_1 * (oo x_1.1 x * cnv (tkind y) (fun x => oo x_1.2 x * χ x) x) = srcs oo z χ x -/ rcases h with rfl | rfl | rfl <;> rfl
theorem coord_Y (k : Fin 3) (x : Space) : x k = ‖x‖ * Y (axn k) x / √3 := by
  have := Hs_Y' (ax k) x; rw [Hs_ax, lq_ax, pow_one] at this
  --> this : √3 * x.ofLp k = ‖x‖ * Y (ax k) x
  rw [eq_div_iff (by positivity), mul_comm]; /-> ⊢ √3 * x.ofLp k = ‖x‖ * Y (axn ↑k) x -/ exact this
include H in
theorem out_der (k : Fin 3) (i : Fin 9) (hx : x ≠ 0) : out 2 k i x + out 3 k i x = -pd (unit k) (oo i) x := by
  rw [oo, pd_orb (good_o H i) (oan_lt _) hx, lq_oan]
  --> ⊢ … = -(orb (drc (oll (osh ↑i)) (pc 0 (osh ↑i))) (oan ↑i) x * Y (ax k) x / √3 + (if oan ↑i = ax k then √3 else 0) * orb (dnc (oll (osh ↑i)) (pc 0 (osh ↑i))) 0 x)
  change -1 / √3 * (orb (drc (oll (osh i)) (pc 0 (osh i))) (oan i) x * Y (ax k) x) + (if oan i = ax k then -√3 else 0) * (orb (dnc (oll (osh i)) (pc 0 (osh i))) 0 x * Y 0 x) = _
  --> ⊢ -1 / √3 * (… * Y (ax k) x) + (if oan ↑i = ax k then -√3 else 0) * (… * Y 0 x) = -(orb (drc (oll (osh ↑i)) (pc 0 (osh ↑i))) (oan ↑i) x * Y (ax k) x / √3 + (if oan ↑i = ax k then √3 else 0) * orb (dnc (oll (osh ↑i)) (pc 0 (osh ↑i))) 0 x)
  rw [Y_0]; /-> ⊢ … + (if oan ↑i = ax k then -√3 else 0) * (… * 1) = … -/ split_ifs <;> ring
include H in
theorem term_01 (h : Rapid χ) (k : Fin 3) (i j : Fin 9) (hx : x ≠ 0) : term 0 k i j χ x + term 1 k i j χ x = oo i x * ∫ y, rh k x y * (oo j y * χ y) := by
  have e : ∫ y, rh k x y * (oo j y * χ y) = pot (fun y => x k * (oo j y * χ y) + -1 / √3 * (inn 1 k j y * χ y)) x := integral_congr_ae <| ae_ne0.mono fun y hy => by
    --> y : Space;  hy : y ≠ 0
    --> ⊢ (fun y => rh k x y * (oo j y * χ y)) y = (fun y => (fun y => x.ofLp k * (oo j y * χ y) + -1 / √3 * (inn 1 (↑k) (↑j) y * χ y)) y / ‖x - y‖) y
    have : inn 1 k j y = orb (upc (pc 0 (osh j))) (oan j) y * Y (axn k) y := rfl
    simp only [this, orb_up (good_o H j) hy, rh, coord_Y k y, oo]; /-> ⊢ (x.ofLp k - ‖y‖ * Y (axn ↑k) y / √3) / ‖x - y‖ * (orb (pc 0 (osh ↑j)) (oan ↑j) y * χ y) = (x.ofLp k * (orb (pc 0 (osh ↑j)) (oan ↑j) y * χ y) + -1 / √3 * (‖y‖ * orb (pc 0 (osh ↑j)) (oan ↑j) y * Y (axn ↑k) y * χ y)) / ‖x - y‖ -/ ring
  rw [e, pot_add (by fun_prop) (by fun_prop), pot_mul, pot_mul, term, inn_plain (by simp)]
  --> ⊢ out 0 (↑k) (↑i) x * cnv (tkind 0) (fun x => oo j x * χ x) x + term 1 (↑k) (↑i) (↑j) χ x = oo i x * (x.ofLp k * pot (fun y => oo j y * χ y) x + -1 / √3 * pot (fun y => inn 1 (↑k) (↑j) y * χ y) x)
  change 1 / √3 * (orb (upc (pc 0 (osh i))) (oan i) x * Y (axn k) x) * pot _ x + -1 / √3 * (oo i x * Y 0 x) * pot _ x = _
  --> ⊢ 1 / √3 * (orb (upc (pc 0 (osh ↑i))) (oan ↑i) x * Y (axn ↑k) x) * pot (fun x => oo j x * χ x) x + -1 / √3 * (oo i x * Y 0 x) * pot (fun x => inn 1 (↑k) (↑j) x * χ x) x = …
  rw [Y_0, orb_up (good_o H i) hx, coord_Y k x, oo.eq_1 i]; /-> ⊢ 1 / √3 * (‖x‖ * orb (pc 0 (osh ↑i)) (oan ↑i) x * Y (axn ↑k) x) * pot (fun x => oo j x * χ x) x + -1 / √3 * (orb (pc 0 (osh ↑i)) (oan ↑i) x * 1) * … = orb (pc 0 (osh ↑i)) (oan ↑i) x * (‖x‖ * Y (axn ↑k) x / √3 * pot (fun y => oo j y * χ y) x + …) -/ ring
include H in
theorem term_23 (k : Fin 3) (i j : Fin 9) (hx : x ≠ 0) : term 2 k i j χ x + term 3 k i j χ x = -(pd (unit k) (oo i) x * upot (fun y => oo j y * χ y) x) := by
  rw [← neg_mul, ← out_der H k i hx, add_mul, term, term, inn_plain (by simp), inn_plain (by simp)]; /-> ⊢ out 2 (↑k) (↑i) x * cnv (tkind 2) (fun x => oo j x * χ x) x + out 3 (↑k) (↑i) x * cnv (tkind 3) (fun x => oo j x * χ x) x = out 2 (↑k) (↑i) x * upot (fun y => oo j y * χ y) x + out 3 (↑k) (↑i) x * upot (fun y => oo j y * χ y) x -/ rfl
def GG (k : ℕ) (z : A2 → ℝ) (χ : Fn) (x : Space) : ℝ := ∑ y ∈ range 4, 1 * terms y k z χ x
@[fun_prop] theorem rapid_GG (k : ℕ) (z : A2 → ℝ) (h : Rapid χ) : Rapid (GG k z χ) := Rapid.sum _ fun _ _ => (rapid_terms _ _ _ h).const_mul _
def nn (z : A2 → ℝ) (χ : Fn) (x : Space) : ℝ := 16 / 27 * ∑ k : Fin 3, GG k z χ x * GG k z χ x + 1 / 16 * (terms 5 0 z χ x * (‖x‖⁻¹ * terms 5 0 z χ x))
theorem int_nn (z : A2 → ℝ) (h : Rapid χ) : Integrable (nn z χ) := Decays.integrable (by unfold nn; /-> ⊢ Decays fun x => 16 / 27 * ∑ k, GG (↑k) z χ x * GG (↑k) z χ x + 1 / 16 * (terms 5 0 z χ x * (‖x‖⁻¹ * terms 5 0 z χ x)) -/ fun_prop)
include H in
theorem src_vec (z : A2 → ℝ) (h : Rapid χ) : Src 0 (srcs oo z χ) (∫ x, nn z χ x) := fun u hu => by
  --> ⊢ 2 * ip u (srcs oo z χ) ≤ qq 0 u u + ∫ (x : Space), nn z χ x
  have e (i j : Fin 9) : 2 * ip u (term 7 0 i j χ) = ip (fun x => u x * ‖x‖⁻¹) (term 5 0 i j χ) - ∑ k : Fin 3, ∑ y ∈ range 4, ip (pd (unit k) u) (term y k i j χ) := by
    rw [sub_eq_add_neg, ← sum_neg_distrib]
    --> ⊢ 2 * ip u (term 7 0 (↑i) (↑j) χ) = … + ∑ x, -∑ y ∈ range 4, ip (pd (unit x) u) (term y (↑x) (↑i) (↑j) χ)
    convert vec_id (good_o H i) hu (ρ := fun y => oo j y * χ y) (by fun_prop) using 2
    --> ⊢ ip u (term 7 0 (↑i) (↑j) χ) = ip u fun x => orb (pc 0 (osh ↑i)) (oan ↑i) x * pot (fun y => oo j y * χ y) x
    · unfold term; rw [out_plain (by simp), inn_plain (by simp)]; /-> ⊢ (ip u fun x => oo i x * cnv (tkind 7) (fun x => oo j x * χ x) x) = … -/ rfl
    --> ⊢ … = ipr u fun x => orb (lapc (lq (oan ↑i)) (pc 0 (osh ↑i))) (oan ↑i) x * upot (fun y => oo j y * χ y) x
    · have this (x) : out 5 0 i x = orb (lapc (oll (osh i)) (pc 0 (osh i))) (oan i) x := by simp [out, tco, ta1, ta2, Y_0]; /-> ⊢ orb (tout 5 (osh ↑i)) (oan ↑i) x = orb (lapc (oll (osh ↑i)) (pc 0 (osh ↑i))) (oan ↑i) x -/ rfl
      simp only [ipr, ip, term, this, inn_plain (show 5 ≠ 1 by simp), lq_oan, mul_assoc]; /-> ⊢ ∫ (x : Space), u x * (‖x‖⁻¹ * (orb (lapc (oll (osh ↑i)) (pc 0 (osh ↑i))) (oan ↑i) x * cnv (tkind 5) (fun x => oo j x * χ x) x)) = ∫ (x : Space), u x * (‖x‖⁻¹ * (orb (lapc (oll (osh ↑i)) (pc 0 (osh ↑i))) (oan ↑i) x * upot (fun x => oo j x * χ x) x)) -/ rfl
    --> ⊢ … = ∑ k, ((ip (pd (unit k) u) fun x => pd (unit k) (orb (pc 0 (osh ↑i)) (oan ↑i)) x * upot (fun y => oo j y * χ y) x) - ip (pd (unit k) u) fun x => orb (pc 0 (osh ↑i)) (oan ↑i) x * ∫ (y : Space), rh k x y * (oo j y * χ y))
    refine sum_congr rfl fun k _ => ?_
    --> k : Fin 3;  x✝ : k ∈ univ  ⊢ -∑ y ∈ range 4, ip (pd (unit k) u) (term y (↑k) (↑i) (↑j) χ) = … - …
    have A (a b) {f : Fn} (e : ∀ x ≠ 0, term a k i j χ x + term b k i j χ x = f x) : ip (pd (unit k) u) (term a k i j χ) + ip (pd (unit k) u) (term b k i j χ) = ip (pd (unit k) u) f := by
      rw [ip, ip, ← integral_add (by fun_prop) (by fun_prop)]; /-> ⊢ ∫ (a_1 : Space), pd (unit k) u a_1 * term a (↑k) (↑i) (↑j) χ a_1 + pd (unit k) u a_1 * term b (↑k) (↑i) (↑j) χ a_1 = ip (pd (unit k) u) f -/ exact integral_congr_ae (ae_ne0.mono fun x hx => by simp only [← e x hx, mul_add])
    have p := A 0 1 fun _ => term_01 H h k i j; have q := A 2 3 fun _ => term_23 H k i j
    --> p : ip (pd (unit k) u) (term 0 (↑k) (↑i) (↑j) χ) + ip (pd (unit k) u) (term 1 (↑k) (↑i) (↑j) χ) = ip (pd (unit k) u) fun x => oo i x * ∫ (y : Space), rh k x y * (oo j y * χ y)
    --> q : ip (pd (unit k) u) (term 2 (↑k) (↑i) (↑j) χ) + ip (pd (unit k) u) (term 3 (↑k) (↑i) (↑j) χ) = ip (pd (unit k) u) fun x => -(pd (unit k) (oo i) x * upot (fun y => oo j y * χ y) x)
    simp only [sum_range_succ, sum_range_zero, ip, mul_neg, integral_neg, oo] at p q ⊢; linarith
  have E : 2 * ip u (terms 7 0 z χ) = ip (fun x => u x * ‖x‖⁻¹) (terms 5 0 z χ) - ∑ k : Fin 3, ip (pd (unit k) u) (GG k z χ) := by
    have a {f : Fn} (hf : Weight f) (y k) : ip f (terms y k z χ) = _ := ip_sum _ hf (fun _ => rapid_term _ _ _ _ h) _
    --> a : ∀ {f : Space → ℝ}, Weight f → ∀ (y k : ℕ), ip f (terms y k z χ) = ∑ b, z b * ip f (term y k (↑b.1) (↑b.2) χ)
    have b (k : Fin 3) : ip (pd (unit k) u) (GG k z χ) = _ := ip_sum _ (by fun_prop) (fun _ => rapid_terms _ _ _ h) _
    --> b : ∀ (k : Fin 3), ip (pd (unit k) u) (GG (↑k) z χ) = ∑ b ∈ range 4, 1 * ip (pd (unit k) u) (terms b (↑k) z χ)
    rw [a (by fun_prop), a (by fun_prop)]
    --> ⊢ 2 * ∑ b, z b * ip u (term 7 0 (↑b.1) (↑b.2) χ) = ∑ b, z b * ip (fun x => u x * ‖x‖⁻¹) (term 5 0 (↑b.1) (↑b.2) χ) - …
    simp only [b, fun k => a (f := pd (unit k) u) (by fun_prop), mul_sum, mul_left_comm (2 : ℝ), e, mul_sub, sum_sub_distrib, one_mul, sum_comm (t := (univ : Finset A2))]
  rw [← terms_plain (y := 7) (by simp) 0, E]
  --> ⊢ ip (fun x => u x * ‖x‖⁻¹) (terms 5 0 z χ) - ∑ k, ip (pd (unit k) u) (GG (↑k) z χ) ≤ qq 0 u u + ∫ (x : Space), nn z χ x
  have i := int_nn z h
  --> i : Integrable (nn z χ) volume
  simp only [qq, qal, qbe, if_true, form₁, ipr, ip, ← integral_const_mul]
  --> ⊢ (∫ (x : Space), u x * ‖x‖⁻¹ * terms 5 0 z χ x) - ∑ k, ∫ (x : Space), pd (unit k) u x * GG (↑k) z χ x ≤ ((∫ (a : Space), 27 / 32 * (∑ k, pd (unit k) u a * pd (unit k) u a / 2 + 0 * (u a * u a))) + ∫ (a : Space), 4 * (u a * (‖a‖⁻¹ * u a))) + ∫ (x : Space), nn z χ x
  rw [← integral_finsetSum _ (by intros; fun_prop), ← integral_sub (by fun_prop) (Decays.integrable (by fun_prop)), ← integral_add (by fun_prop) (by fun_prop), ← integral_add (Decays.integrable (by fun_prop)) i]
  --> ⊢ ∫ (a : Space), u a * ‖a‖⁻¹ * terms 5 0 z χ a - ∑ i, pd (unit i) u a * GG (↑i) z χ a ≤ ∫ (a : Space), … + 4 * (u a * (‖a‖⁻¹ * u a)) + nn z χ a
  refine integral_mono (Decays.integrable (by fun_prop)) (Integrable.add (Decays.integrable (by fun_prop)) i) fun x => ?_
  --> x : Space
  --> ⊢ u x * ‖x‖⁻¹ * terms 5 0 z χ x - ∑ i, pd (unit i) u x * GG (↑i) z χ x ≤ 27 / 32 * (∑ k, pd (unit k) u x * pd (unit k) u x / 2 + 0 * (u x * u x)) + 4 * (u x * (‖x‖⁻¹ * u x)) + nn z χ x
  have s (k : Fin 3) := sq_nonneg (27 / 32 * pd (unit k) u x + GG k z χ x)
  --> s : ∀ (k : Fin 3), 0 ≤ (27 / 32 * pd (unit k) u x + GG (↑k) z χ x) ^ 2
  have : 0 ≤ ‖x‖⁻¹ * (8 * u x - terms 5 0 z χ x) ^ 2 := by positivity
  simp only [nn, Fin.sum_univ_three]; linarith [s 0, s 1, s 2]
theorem src_scal {g : Fn} (h : Rapid g) : Src 1 g (2 * ipw 2 g g) := fun u hu => by
  --> ⊢ 2 * ip u g ≤ qq 1 u u + 2 * ipw 2 g g
  simp only [qq, qal, qbe, one_ne_zero, if_false, zero_mul, zero_add, ipr, ipw, ip, ← integral_const_mul]
  --> ⊢ ∫ (a : Space), 2 * (u a * g a) ≤ (∫ (a : Space), 1 / 2 * (u a * (‖a‖⁻¹ * u a))) + ∫ (a : Space), 2 * (g a * (‖a‖ ^ 2 * ‖a‖⁻¹ * g a))
  rw [← integral_add (by fun_prop) (by fun_prop)]
  --> ⊢ ∫ (a : Space), 2 * (u a * g a) ≤ ∫ (a : Space), 1 / 2 * (u a * (‖a‖⁻¹ * u a)) + 2 * (g a * (‖a‖ ^ 2 * ‖a‖⁻¹ * g a))
  refine integral_mono_ae (by fun_prop) (Decays.integrable (by fun_prop)) (ae_ne0.mono fun x hx => ?_)
  --> x : Space;  hx : x ≠ 0  ⊢ (fun a => 2 * (u a * g a)) x ≤ (fun a => …) x
  have := norm_pos_iff.2 hx
  --> this : 0 < ‖x‖
  dsimp only; field_simp; /-> ⊢ 2 ^ 2 * u x * g x * ‖x‖ ≤ u x ^ 2 + 2 ^ 2 * g x ^ 2 * ‖x‖ ^ 2 -/ nlinarith [sq_nonneg (u x - 2 * ‖x‖ * g x)]
def II (z : A2 → ℝ) (K : Space → Fn) (M : A2 → A2 → ℝ) : Prop := ∃ T : Fn, Integrable T ∧ quad M z = ∫ x, T x ∧ ∀ x ≠ 0, Integrable (K x) ∧ ∫ y, K x y = T x
section
variable {K K' : Space → Fn} {M M' : A2 → A2 → ℝ}
theorem II.add (h : II z K M) (h' : II z K' M') : II z (fun x y => K x y + K' x y) fun I J => M I J + M' I J := by
  obtain ⟨T, i, e, f⟩ := h; obtain ⟨T', i', e', f'⟩ := h'
  --> T : Space → ℝ;  i : Integrable T volume;  e : quad M z = ∫ (x : Space), T x
  --> f : ∀ (x : Space), x ≠ 0 → Integrable (K x) volume ∧ ∫ (y : Space), K x y = T x;  T' : Space → ℝ
  --> i' : Integrable T' volume;  e' : quad M' z = ∫ (x : Space), T' x
  --> f' : ∀ (x : Space), x ≠ 0 → Integrable (K' x) volume ∧ ∫ (y : Space), K' x y = T' x
  exact ⟨fun x => T x + T' x, i.add i', (qadd e e').trans (integral_add i i').symm, fun x h => ⟨(f x h).1.add (f' x h).1, by rw [integral_add (f x h).1 (f' x h).1, (f x h).2, (f' x h).2]⟩⟩
theorem II.mul (c : ℝ) (h : II z K M) : II z (fun x y => c * K x y) fun I J => c * M I J := by
  obtain ⟨T, i, e, f⟩ := h
  --> T : Space → ℝ;  i : Integrable T volume;  e : quad M z = ∫ (x : Space), T x
  --> f : ∀ (x : Space), x ≠ 0 → Integrable (K x) volume ∧ ∫ (y : Space), K x y = T x
  exact ⟨_, i.const_mul c, (qmul c e).trans (integral_const_mul _ _).symm, fun x h => ⟨(f x h).1.const_mul c, by rw [integral_const_mul, (f x h).2]⟩⟩
theorem II.sum (n : ℕ) {K : ℕ → Space → Fn} {M : ℕ → A2 → A2 → ℝ} (h : ∀ k, II z (K k) (M k)) : II z (fun x y => ∑ k ∈ range n, K k x y) fun I J => ∑ k ∈ range n, M k I J := by
  induction n with
  --> ⊢ II z (fun x y => ∑ k ∈ range 0, K k x y) fun I J => ∑ k ∈ range 0, M k I J
  | zero => exact ⟨fun _ => 0, by simp [quad]⟩
  --> ih : II z (fun x y => ∑ k ∈ range n, K k x y) fun I J => ∑ k ∈ range n, M k I J
  --> ⊢ II z (fun x y => ∑ k ∈ range (n + 1), K k x y) fun I J => ∑ k ∈ range (n + 1), M k I J
  | succ n ih => simpa only [sum_range_succ] using ih.add (h n)
theorem II.congr (h : II z K M) (e : ∀ x ≠ 0, ∀ y ≠ 0, x ≠ y → K x y = K' x y) : II z K' M := by
  obtain ⟨T, i, q, f⟩ := h
  --> T : Space → ℝ;  i : Integrable T volume;  q : quad M z = ∫ (x : Space), T x
  --> f : ∀ (x : Space), x ≠ 0 → Integrable (K x) volume ∧ ∫ (y : Space), K x y = T x
  refine ⟨T, i, q, fun x h => ?_⟩
  --> x : Space;  h : x ≠ 0  ⊢ Integrable (K' x) volume ∧ ∫ (y : Space), K' x y = T x
  have : K x =ᵐ[volume] K' x := by filter_upwards [ae_ne0, ae_ne' x] with y a b using e x h y a b.symm
  exact ⟨(f x h).1.congr this, (integral_congr_ae this).symm.trans (f x h).2⟩
end
def PP (y k : ℕ) (z : A2 → ℝ) (x x' : Space) : ℝ := ∑ I, z I * (out y k I.1 x * oo I.2 x')
theorem II.base (z : A2 → ℝ) (w : ℕ) {a : ℕ} (h : a < 4) (w2 : ℕ) {a2 : ℕ} (h2 : a2 < 4) (y y2 k : ℕ) :
    II z (fun x x' => PP y k z x x' * PP y2 k z x x' * (‖x‖ ^ w * ‖x‖⁻¹ * Y a x * (‖x'‖ ^ w2 * ‖x'‖⁻¹ * Y a2 x'))) fun I J => tbs w a w2 a2 y y2 k I.1 I.2 J.1 J.2 := by
  let f (w a y y2 k i j : ℕ) (x : Space) := out y k i x * (‖x‖ ^ w * ‖x‖⁻¹ * (out y2 k j x * Y a x))
  have S (w a y y2 k) (h : a < 4) (i : A2 → ℕ) (c : A2 → A2 → ℝ) : Integrable (fun x => ∑ I, ∑ J, c I J * f w a y y2 k (i I) (i J) x) ∧
      ∫ x, ∑ I, ∑ J, c I J * f w a y y2 k (i I) (i J) x = ∑ I, ∑ J, c I J * toe w a y y2 k (i I) (i J) := by
    have n (I J) : Integrable fun x => c I J * f w a y y2 k (i I) (i J) x := (int_w w (by fun_prop) (by fun_prop)).const_mul _
    have m (I) := integrable_finsetSum univ fun J _ => n I J
    --> m : ∀ (I : A2), Integrable (fun a_1 => ∑ i_1, c I i_1 * f w a y y2 k (i I) (i i_1) a_1) volume
    refine ⟨integrable_finsetSum _ fun I _ => m I, ?_⟩
    --> ⊢ ∫ (x : Space), ∑ I, ∑ J, c I J * f w a y y2 k (i I) (i J) x = ∑ I, ∑ J, c I J * toe w a y y2 k (i I) (i J)
    rw [integral_finsetSum _ fun I _ => m I]; refine sum_congr rfl fun I _ => ?_
    --> I : A2;  x✝ : I ∈ univ
    --> ⊢ ∫ (a_1 : Space), ∑ i_1, c I i_1 * f w a y y2 k (i I) (i i_1) a_1 = ∑ J, c I J * toe w a y y2 k (i I) (i J)
    rw [integral_finsetSum _ fun J _ => n I J]; refine sum_congr rfl fun J _ => ?_
    --> J : A2;  x✝ : J ∈ univ
    --> ⊢ ∫ (a_1 : Space), c I J * f w a y y2 k (i I) (i J) a_1 = c I J * toe w a y y2 k (i I) (i J)
    rw [integral_const_mul, ← oe_eq _ h]; /-> ⊢ c I J * ∫ (a_1 : Space), f w a y y2 k (i I) (i J) a_1 = c I J * ipw w (out y k (i I)) fun x => out y2 k (i J) x * Y a x -/ rfl
  obtain ⟨i, e⟩ := S w a y y2 k h (·.1) fun I J => z I * z J * toe w2 a2 7 7 0 I.2 J.2
  --> i : Integrable (fun x => ∑ I, ∑ J, z I * z J * toe w2 a2 7 7 0 ↑I.2 ↑J.2 * f w a y y2 k (↑I.1) (↑J.1) x) volume
  --> e : ∫ (x : Space), ∑ I, ∑ J, z I * z J * toe w2 a2 7 7 0 ↑I.2 ↑J.2 * f w a y y2 k (↑I.1) (↑J.1) x = ∑ I, ∑ J, z I * z J * toe w2 a2 7 7 0 ↑I.2 ↑J.2 * toe w a y y2 k ↑I.1 ↑J.1
  refine ⟨_, i, by rw [e]; simp only [quad, tbs]; congr! 2; ring, fun x _ => ?_⟩
  --> x : Space;  x✝ : x ≠ 0
  --> ⊢ Integrable (… x) volume ∧ ∫ (y_1 : Space), (fun x x' => PP y k z x x' * PP y2 k z x x' * (‖x‖ ^ w * ‖x‖⁻¹ * Y a x * (‖x'‖ ^ w2 * ‖x'‖⁻¹ * Y a2 x'))) x y_1 = ∑ I, ∑ J, z I * z J * toe w2 a2 7 7 0 ↑I.2 ↑J.2 * f w a y y2 k (↑I.1) (↑J.1) x
  have := S w2 a2 7 7 0 h2 (·.2) fun I J => z I * z J * f w a y y2 k I.1 J.1 x
  --> this : Integrable (fun x_1 => ∑ I, ∑ J, z I * z J * f w a y y2 k (↑I.1) (↑J.1) x * f w2 a2 7 7 0 (↑I.2) (↑J.2) x_1) volume ∧ ∫ (x_1 : Space), ∑ I, ∑ J, z I * z J * f w a y y2 k (↑I.1) (↑J.1) x * f w2 a2 7 7 0 (↑I.2) (↑J.2) x_1 = ∑ I, ∑ J, z I * z J * f w a y y2 k (↑I.1) (↑J.1) x * toe w2 a2 7 7 0 ↑I.2 ↑J.2
  have q (x') : PP y k z x x' * PP y2 k z x x' * (‖x‖ ^ w * ‖x‖⁻¹ * Y a x * (‖x'‖ ^ w2 * ‖x'‖⁻¹ * Y a2 x')) = ∑ I, ∑ J, z I * z J * f w a y y2 k I.1 J.1 x * f w2 a2 7 7 0 I.2 J.2 x' := by
    rw [PP, PP, sum_mul_sum]; simp only [sum_mul, f, out_plain (y := 7) (by simp)]; congr! 2; /-> x✝¹ : A2;  a✝¹ : x✝¹ ∈ univ;  x✝ : A2;  a✝ : x✝ ∈ univ  ⊢ z x✝¹ * (out y k (↑x✝¹.1) x * oo x✝¹.2 x') * (z x✝ * (out y2 k (↑x✝.1) x * oo x✝.2 x')) * … = z x✝¹ * z x✝ * (out y k (↑x✝¹.1) x * (‖x‖ ^ w * ‖x‖⁻¹ * (out y2 k (↑x✝.1) x * Y a x))) * (oo x✝¹.2 x' * (‖x'‖ ^ w2 * ‖x'‖⁻¹ * (oo x✝.2 x' * Y a2 x'))) -/ ring
  simp only [q]; /-> ⊢ Integrable (fun x' => ∑ I, ∑ J, z I * z J * f w a y y2 k (↑I.1) (↑J.1) x * f w2 a2 7 7 0 (↑I.2) (↑J.2) x') volume ∧ ∫ (x' : Space), ∑ I, ∑ J, z I * z J * f w a y y2 k (↑I.1) (↑J.1) x * f w2 a2 7 7 0 (↑I.2) (↑J.2) x' = … -/ exact ⟨this.1, this.2.trans (by congr! 2; /-> x✝¹ : A2;  a✝¹ : x✝¹ ∈ univ;  x✝ : A2;  a✝ : x✝ ∈ univ  ⊢ z x✝¹ * z x✝ * f w a y y2 k (↑x✝¹.1) (↑x✝.1) x * toe w2 a2 7 7 0 ↑x✝¹.2 ↑x✝.2 = z x✝¹ * z x✝ * toe w2 a2 7 7 0 ↑x✝¹.2 ↑x✝.2 * f w a y y2 k (↑x✝¹.1) (↑x✝.1) x -/ ring)⟩
theorem II.d2 (z : A2 → ℝ) (w y y2 k : ℕ) : II z (fun x x' => PP y k z x x' * PP y2 k z x x' * (‖x‖ ^ w * ‖x‖⁻¹ * ‖x - x'‖ ^ 2)) fun I J => td2 w y y2 k I.1 I.2 J.1 J.2 := by
  have o : 0 < 4 := by simp
  refine (((II.base z (w + 2) o 1 o y y2 k).add (.base z w o 3 o y y2 k)).add (.mul (-2 / 3) (.sum 3 fun m => .base z (w + 1) (axn_lt m) 2 (axn_lt m) y y2 k))).congr fun x hx x' hy _ => ?_
  --> x : Space;  hx : x ≠ 0;  x' : Space;  hy : x' ≠ 0;  x✝ : x ≠ x'
  --> ⊢ PP y k z x x' * PP y2 k z x x' * (‖x‖ ^ (w + 2) * ‖x‖⁻¹ * Y 0 x * (‖x'‖ ^ 1 * ‖x'‖⁻¹ * Y 0 x')) + PP y k z x x' * PP y2 k z x x' * (‖x‖ ^ w * ‖x‖⁻¹ * Y 0 x * (‖x'‖ ^ 3 * ‖x'‖⁻¹ * Y 0 x')) + -2 / 3 * ∑ k_1 ∈ range 3, PP y k z x x' * PP y2 k z x x' * (‖x‖ ^ (w + 1) * ‖x‖⁻¹ * Y (axn k_1) x * (‖x'‖ ^ 2 * ‖x'‖⁻¹ * Y (axn k_1) x')) = …
  have e : ‖x - x'‖ ^ 2 = ‖x‖ ^ 2 + ‖x'‖ ^ 2 - 2 * ∑ k, x k * x' k := by simp only [nsq, Fin.sum_univ_three, PiLp.sub_apply]; /-> ⊢ (x.ofLp 0 - x'.ofLp 0) ^ 2 + (x.ofLp 1 - x'.ofLp 1) ^ 2 + (x.ofLp 2 - x'.ofLp 2) ^ 2 = x.ofLp 0 ^ 2 + x.ofLp 1 ^ 2 + x.ofLp 2 ^ 2 + (x'.ofLp 0 ^ 2 + x'.ofLp 1 ^ 2 + x'.ofLp 2 ^ 2) - 2 * (x.ofLp 0 * x'.ofLp 0 + x.ofLp 1 * x'.ofLp 1 + x.ofLp 2 * x'.ofLp 2) -/ ring
  have := norm_pos_iff.2 hx; have := norm_pos_iff.2 hy
  --> this✝ : 0 < ‖x‖;  this : 0 < ‖x'‖
  simp only [e, coord_Y, div_mul_div_comm, mul_self_sqrt (show (0 : ℝ) ≤ 3 by simp), sum_range, Fin.sum_univ_three, Y_0]; field_simp; /-> ⊢ PP y k z x x' * PP y2 k z x x' * ((‖x‖ ^ (w + 2) + ‖x'‖ ^ 2 * ‖x‖ ^ w) * 3 + -(‖x'‖ * 2 * ‖x‖ ^ (w + 1) * (Y (axn ↑0) x * Y (axn ↑0) x' + Y (axn ↑1) x * Y (axn ↑1) x' + Y (axn ↑2) x * Y (axn ↑2) x'))) = PP y k z x x' * PP y2 k z x x' * ‖x‖ ^ w * (3 * (‖x‖ ^ 2 + ‖x'‖ ^ 2) - ‖x‖ * ‖x'‖ * 2 * (Y (axn ↑0) x * Y (axn ↑0) x' + Y (axn ↑1) x * Y (axn ↑1) x' + Y (axn ↑2) x * Y (axn ↑2) x')) -/ ring
theorem closure {κ : Type} [Countable κ] {n : κ → Fn} {T : Fn} (i : ∀ b, Integrable (n b)) (p : ∀ b x, 0 ≤ n b x) (iT : Integrable T) (h : ∀ x ≠ 0, HasSum (n · x) (T x)) :
    HasSum (fun b => ∫ x, n b x) (∫ x, T x) :=
  hasSum_integral_of_dominated_convergence n (fun b => (i b).1) (fun b => .of_forall fun x => (norm_of_nonneg (p b x)).le) (ae_ne0.mono fun x hx => (h x hx).summable)
    (iT.congr (ae_ne0.mono fun x hx => (h x hx).tsum_eq.symm)) (ae_ne0.mono h)
include H in
theorem sum_nn {κ : Type} [Countable κ] {β : κ → Fn} (h : Frame β) (z : A2 → ℝ) : HasSum (fun b => ∫ x, nn z (β b) x) (quad (fun I J : A2 => ttot I.1 I.2 J.1 J.2) z) := by
  have o : 0 < 4 := by simp
  let K (k : Fin 3) (x y : Space) := PP 7 0 z x y * rh k x y + (PP 2 k z x y + PP 3 k z x y) * ‖x - y‖
  have R (y k x) : Rapid (PP y k z x) := by unfold PP; /-> ⊢ Rapid fun x' => ∑ I, z I * (out y k (↑I.1) x * oo I.2 x') -/ fun_prop
  have RK (k x) : Rapid (K k x) := ((R 7 0 x).mul_slow (rh_slow' k x)).add (((R 2 k x).add (R 3 k x)).mul_slow (by fun_prop))
  have RL (y k x) : Rapid fun x' => PP y k z x x' * ‖x - x'‖ := (R y k x).mul_slow (by fun_prop)
  obtain ⟨T, i, e, f⟩ : II z (fun x y => 16 / 27 * ∑ k, K k x y ^ 2 + 1 / 16 * ‖x‖⁻¹ * (PP 5 0 z x y * ‖x - y‖) ^ 2) fun I J : A2 => ttot I.1 I.2 J.1 J.2 := by
    refine ((II.mul (16 / 27) ((II.base z 1 o 1 o 7 7 0).add (.sum 3 fun k => .sum 2 fun y => ((II.mul (2 / √3) (.base z 2 (axn_lt k) 1 o 7 (2 + y) k)).add
      (.mul (-2 / √3) (.base z 1 o 2 (axn_lt k) 7 (2 + y) k))).add (.sum 2 fun y2 => .d2 z 1 (2 + y) (2 + y2) k)))).add (.mul (1 / 16) (.d2 z 0 5 5 0))).congr fun x hx y hy n => ?_
    --> x : Space;  hx : x ≠ 0;  y : Space;  hy : y ≠ 0;  n : x ≠ y  ⊢ (long)
    have := norm_pos_iff.2 hx; have := norm_pos_iff.2 hy; have := norm_pos_iff.2 (sub_ne_zero.2 n)
    --> this✝¹ : 0 < ‖x‖;  this✝ : 0 < ‖y‖;  this : 0 < ‖x - y‖  ⊢ (long)
    have p (k) : PP 7 k = PP 7 0 := rfl
    have q (k) : K k x y ^ 2 = PP 7 0 z x y ^ 2 * rh k x y ^ 2 + (2 * PP 7 0 z x y * (PP 2 k z x y + PP 3 k z x y) * (x k - y k) + ((PP 2 k z x y + PP 3 k z x y) * ‖x - y‖) ^ 2) := by
      simp only [K, rh]; field_simp; /-> ⊢ (PP 7 0 z x y * (x.ofLp k - y.ofLp k) + ‖x - y‖ ^ 2 * (PP 2 (↑k) z x y + PP 3 (↑k) z x y)) ^ 2 = PP 7 0 z x y ^ 2 * (x.ofLp k - y.ofLp k) ^ 2 + ‖x - y‖ ^ 2 * (PP 2 (↑k) z x y + PP 3 (↑k) z x y) * (PP 7 0 z x y * (x.ofLp k - y.ofLp k) * 2 + ‖x - y‖ ^ 2 * (PP 2 (↑k) z x y + PP 3 (↑k) z x y)) -/ ring
    simp only [q]; rw [sum_add_distrib (s := univ), ← mul_sum, rh_sq n, sum_range]
    simp only [p (Fin.val _), coord_Y, Y_0, sum_range_succ, sum_range_zero, Nat.reduceAdd]; simp only [Fin.sum_univ_three]; field_simp; ring
  rw [e]
  --> ⊢ HasSum (fun b => ∫ (x : Space), nn z (β b) x) (∫ (x : Space), T x)
  refine closure (fun b => int_nn z (h.rapid b)) (fun b x => by simp only [nn, mul_left_comm _ ‖x‖⁻¹, ← sq]; positivity) i fun x hx => ?_
  --> x : Space;  hx : x ≠ 0  ⊢ HasSum (fun x_1 => nn z (β x_1) x) (T x)
  have I (k) := (RK k x).memLp.integrable_sq
  --> I : ∀ (k : Fin 3), Integrable (fun x_1 => K k x x_1 ^ 2) volume
  rw [← (f x hx).2, integral_add ((integrable_finsetSum _ fun k _ => I k).const_mul _) ((RL 5 0 x).memLp.integrable_sq.const_mul _), integral_const_mul, integral_const_mul, integral_finsetSum _ fun k _ => I k]
  --> ⊢ HasSum (fun x_1 => nn z (β x_1) x) ((16 / 27 * ∑ i, ∫ (a : Space), K i x a ^ 2) + 1 / 16 * ‖x‖⁻¹ * ∫ (a : Space), (PP 5 0 z x a * ‖x - a‖) ^ 2)
  refine HasSum.congr_fun (((hasSum_sum (s := univ) fun k _ => h.hasSum _ (RK k x).memLp).mul_left (16 / 27)).add ((h.hasSum _ (RL 5 0 x).memLp).mul_left (1 / 16 * ‖x‖⁻¹))) fun b => ?_
  --> b : κ
  --> ⊢ nn z (β b) x = 16 / 27 * ∑ i, ip (β b) (K i x) ^ 2 + 1 / 16 * ‖x‖⁻¹ * (ip (β b) fun x' => PP 5 0 z x x' * ‖x - x'‖) ^ 2
  have r := h.rapid b; generalize β b = χ at r
  --> χ : Space → ℝ;  r : Rapid χ
  --> ⊢ nn z χ x = 16 / 27 * ∑ i, ip χ (K i x) ^ 2 + 1 / 16 * ‖x‖⁻¹ * (ip χ fun x' => PP 5 0 z x x' * ‖x - x'‖) ^ 2
  have P (y k) {s : Fn} (hs : Slow s) : ip χ (fun x' => PP y k z x x' * s x') = ∑ I, z I * (out y k I.1 x * ∫ x', s x' * (oo I.2 x' * χ x')) := by
    simp only [PP, sum_mul, mul_assoc]; rw [ip_sum _ (by fun_prop) fun _ => by fun_prop]
    --> ⊢ (∑ b, z b * ip χ fun x' => out y k (↑b.1) x * (oo b.2 x' * s x')) = …
    congr! 2; rw [ip, ← integral_const_mul]; congr! 2; /-> x✝¹ : A2;  a✝ : x✝¹ ∈ univ  ⊢ χ x✝ * (out y k (↑x✝¹.1) x * (oo x✝¹.2 x✝ * s x✝)) = out y k (↑x✝¹.1) x * (s x✝ * (oo x✝¹.2 x✝ * χ x✝)) -/ ring
  have U (y k) (hy : y = 2 ∨ y = 3 ∨ y = 5) : ip χ (fun x' => PP y k z x x' * ‖x - x'‖) = terms y k z χ x := by
    rw [P y k (by fun_prop)]; simp only [terms, term, inn_plain (show y ≠ 1 by omega), tkind, if_pos hy]; /-> ⊢ ∑ I, z I * (out y k (↑I.1) x * ∫ (x' : Space), ‖x - x'‖ * (oo I.2 x' * χ x')) = ∑ x_1, z x_1 * (out y k (↑x_1.1) x * cnv 1 (fun x => oo x_1.2 x * χ x) x) -/ rfl
  have G (k : Fin 3) : ip χ (K k x) = GG k z χ x := by
    have a := (R 7 0 x).mul_slow (rh_slow' k x)
    --> a : Rapid fun x_1 => PP 7 0 z x x_1 * rh k x x_1
    have n {f : Fn} (h : Rapid f) : Integrable fun x => χ x * f x := by fun_prop
    have : ip χ (K k x) = ip χ (fun y => PP 7 0 z x y * rh k x y) + ip χ (fun y => PP 2 k z x y * ‖x - y‖) + ip χ fun y => PP 3 k z x y * ‖x - y‖ := by
      simp only [ip]; rw [← integral_add (n a) (n (RL _ _ _)), ← integral_add ((n a).fun_add (n (RL _ _ _))) (n (RL _ _ _))]; simp only [K]; congr! 2; /-> ⊢ χ x✝ * (PP 7 0 z x x✝ * rh k x x✝ + (PP 2 (↑k) z x x✝ + PP 3 (↑k) z x x✝) * ‖x - x✝‖) = χ x✝ * (PP 7 0 z x x✝ * rh k x x✝) + χ x✝ * (PP 2 (↑k) z x x✝ * ‖x - x✝‖) + χ x✝ * (PP 3 (↑k) z x x✝ * ‖x - x✝‖) -/ ring
    rw [this, U _ _ (by simp), U _ _ (by simp), P _ _ (rh_slow' k x)]
    --> ⊢ ∑ I, z I * (out 7 0 (↑I.1) x * ∫ (x' : Space), rh k x x' * (oo I.2 x' * χ x')) + terms 2 (↑k) z χ x + terms 3 (↑k) z χ x = GG (↑k) z χ x
    simp only [out_plain (y := 7) (by simp), ← term_01 H r k _ _ hx, GG, sum_range_succ, sum_range_zero, terms, mul_add, sum_add_distrib, one_mul, zero_add]
  simp only [G, U 5 0 (by simp), nn, sq]; /-> ⊢ 16 / 27 * ∑ k, GG (↑k) z χ x * GG (↑k) z χ x + 1 / 16 * (terms 5 0 z χ x * (‖x‖⁻¹ * terms 5 0 z χ x)) = 16 / 27 * ∑ x_1, GG (↑x_1) z χ x * GG (↑x_1) z χ x + 1 / 16 * ‖x‖⁻¹ * (terms 5 0 z χ x * terms 5 0 z χ x) -/ ring
theorem sum_KK {κ : Type} [Countable κ] {β : κ → Fn} (h : Frame β) (z : A2 → ℝ) (r : Rapid χ) : HasSum (fun b => ip χ (srcs oo z (β b)) ^ 2) (∫ x, srcs oo (z ∘ Prod.swap) χ x ^ 2) := by
  convert h.hasSum (srcs oo (z ∘ Prod.swap) χ) (by rw [← terms_plain (y := 7) (by simp) 0]; exact (rapid_terms _ _ _ r).memLp) using 3 with b
  --> b : κ  ⊢ ip χ (srcs oo z (β b)) = ip (β b) (srcs oo (z ∘ Prod.swap) χ)
  have s := h.rapid b; generalize β b = f at s
  --> f : Space → ℝ;  s : Rapid f  ⊢ ip χ (srcs oo z f) = ip f (srcs oo (z ∘ Prod.swap) χ)
  unfold srcs src
  --> ⊢ (ip χ fun x => ∑ I, z I * (oo I.1 x * pot (fun y => oo I.2 y * f y) x)) = ip f fun x => ∑ I, (z ∘ Prod.swap) I * (oo I.1 x * pot (fun y => oo I.2 y * χ y) x)
  rw [ip_sum _ (by fun_prop) fun _ => (rapid_oo _).mul_slow (slow_pot (by fun_prop)), ip_sum _ (by fun_prop) fun _ => (rapid_oo _).mul_slow (slow_pot (by fun_prop))]
  --> ⊢ (∑ b, z b * ip χ fun x => oo b.1 x * pot (fun y => oo b.2 y * f y) x) = ∑ b, (z ∘ Prod.swap) b * ip f fun x => oo b.1 x * pot (fun y => oo b.2 y * χ y) x
  refine Fintype.sum_equiv (.prodComm _ _) _ _ fun I => congrArg _ ?_
  --> I : Fin 9 × Fin 9
  --> ⊢ (ip χ fun x => oo I.1 x * pot (fun y => oo I.2 y * f y) x) = ip f fun x => oo ((Equiv.prodComm (Fin 9) (Fin 9)) I).1 x * pot (fun y => oo ((Equiv.prodComm (Fin 9) (Fin 9)) I).2 y * χ y) x
  have := coul_comm (ρ := fun x => oo I.1 x * χ x) (τ := fun x => oo I.2 x * f x) (by fun_prop) (by fun_prop)
  --> this : (coul (fun x => oo I.1 x * χ x) fun x => oo I.2 x * f x) = coul (fun x => oo I.2 x * f x) fun x => oo I.1 x * χ x
  simp only [coul, ip, Equiv.prodComm_apply, Prod.fst_swap, Prod.snd_swap] at this ⊢; /-> this : ∫ (x : Space), oo I.1 x * χ x * pot (fun x => oo I.2 x * f x) x = ∫ (x : Space), oo I.2 x * f x * pot (fun x => oo I.1 x * χ x) x  ⊢ ∫ (x : Space), χ x * (oo I.1 x * pot (fun y => oo I.2 y * f y) x) = ∫ (x : Space), f x * (oo I.2 x * pot (fun y => oo I.1 y * χ y) x) -/ convert this using 3 <;> ring
end
end NI
end

-- Module TailInt
section
namespace NI
open QM Finset Numerics Real
noncomputable section
variable (HO : Orb.Facts) (HC : Cert.Facts) (H : Wave.Facts)
def oi (i : Fin 9) : Idx 0 := ⟨⟨osh i, (H.1 _ (osh_lt i)).1⟩, mq (oan i), by rw [(H.1 _ (osh_lt i)).2, ← lq_oan]; /-> ⊢ mq (oan ↑i) < 2 * lq (oan ↑i) + 1 -/ exact mq_lt _⟩
theorem ia_oi (i : Fin 9) : ia (oi H i) = oan i := by simp only [ia, oi, (H.1 _ (osh_lt i)).2, ← lq_oan, lq_mq]
theorem phi_oi (i : Fin 9) : phi 0 (oi H i) = oo i := by rw [phi, ia_oi]; /-> ⊢ orb (pc 0 ↑(oi H i).fst) (oan ↑i) = oo i -/ rfl
theorem oi_inj : Function.Injective (oi H) := fun i j h => by
  --> ⊢ i = j
  have a : osh i = osh j := congrArg (·.1.1) h
  have b := congrArg ia h; rw [ia_oi, ia_oi] at b
  --> b : oan ↑i = oan ↑j
  clear h; revert i j; /-> ⊢ ∀ (i j : Fin 9), osh ↑i = osh ↑j → oan ↑i = oan ↑j → i = j -/ simp [Fin.forall_fin_succ, osh, oan]
theorem oi_surj (p : Idx 0) (h : p.1.1 < 5) : ∃ i, oi H i = p := by
  have a := p.2.2; simp only [(H.1 _ h).2] at a
  --> a : ↑p.snd < 2 * oll ↑p.fst + 1
  simp only [idx_eq, oi, mq, lq_small (oan_lt _)]
  --> ⊢ ∃ i, osh ↑i = ↑p.fst ∧ (oan ↑i - (if oan ↑i = 0 then 0 else 1) * if oan ↑i = 0 then 0 else 1) = ↑p.snd
  generalize p.2.1 = m at *; generalize p.1.1 = s at *
  --> m s : ℕ;  h : s < 5;  a : m < 2 * oll s + 1
  --> ⊢ ∃ i, osh ↑i = s ∧ (oan ↑i - (if oan ↑i = 0 then 0 else 1) * if oan ↑i = 0 then 0 else 1) = m
  interval_cases s <;> simp [oll] at a <;> simp [Fin.exists_fin_succ, osh, oan] <;> omega
theorem sum_oi (f : Idx 0 → ℝ) : ∑ i, f (oi H i) = ∑ p : Idx 0, if p.1.1 < 5 then f p else 0 :=
  Fintype.sum_of_injective _ (oi_inj H) _ _ (fun p h => if_neg fun k => h (oi_surj H p k)) fun i => (if_pos (osh_lt i)).symm
include HO HC in
theorem tail_ok {S : A2 → A2 → ℝ} (hS : ∀ z, quad (fun I J : A2 => tS I.1 I.2 J.1 J.2) z ≤ quad S z) :
    TailOK (phi 0) ext2 (one2 hpd) (oi H) (fun p => tnu p.1) (par 1) S := by
  refine ⟨fun u hu => ?_, H.2.2.1.2.1, fun p => H.2.2.1.2.2 _ p.1.2, par 0, H.2.2.1.1, fun z β hβ => ?_⟩
  --> u : Space → ℝ;  hu : Test u  ⊢ 0 ≤ Lq vv (phi 0) (one2 hpd) u
  · simpa [KK, ip] using (src_zero 0).bd HO HC (by simp) (by fun_prop) u hu
  --> z : Fin 9 × Fin 9 → ℝ;  β : (Fin 3 → ℕ) → Space → ℝ;  hβ : Frame (Sum.elim (phi 0) β)  ⊢ (long)
  simp only [phi_oi]
  --> ⊢ ∃ BP B BQ, (∀ (p : Idx 0), Bd (phi 0) ext2 (one2 hpd) (srcs (fun a => oo a) z fun x => phi 0 p x + ext2 p x) (BP p)) ∧ (∀ (n : Fin 3 → ℕ), Bd (phi 0) ext2 (one2 hpd) (srcs (fun a => oo a) z (β n)) (B n)) ∧ HasSum B BQ ∧ ∑ x, (1 + 10 * par 0 / (par 0 + tnu ↑x.fst)) * BP x + (1 + 10 * par 0 / (par 0 + 1)) * BQ ≤ quad S z ∧ ∑ x, (par 0 + tnu ↑x.fst)⁻¹ * BP x + (par 0 + 1)⁻¹ * BQ ≤ par 1 * ∑ I, z I ^ 2
  have R {χ : Fn} (h : Rapid χ) : Rapid (srcs oo z χ) := terms_plain (y := 7) (by simp) 0 ▸ rapid_terms _ _ _ h
  have W {χ : Fn} (h : Rapid χ) : Weight χ := by fun_prop
  have r (p) : Rapid fun x => phi 0 p x + ext2 p x := (rapid_orb _ _).add (rapid_orb _ _)
  let N (χ : Fn) := (∫ x, nn z χ x) + KK 0 (srcs oo z χ)
  let P (χ : Fn) := 2 * ipw 2 (srcs oo z χ) (srcs oo z χ) + KK 1 (srcs oo z χ)
  have w1 (f : Fn) : ipw 1 f f = ∫ x, f x * f x := integral_congr_ae (ae_ne0.mono fun x hx => by simp [hx])
  have eP (f : ℕ → ℝ) : quad (fun I J : A2 => ∑ s ∈ range (nsh 0), f s * tP s I.1 I.2 J.1 J.2) z = ∑ p : Idx 0, f p.1 * P fun x => phi 0 p x + ext2 p x := by
    have e (p : Idx 0) : (fun x => phi 0 p x + ext2 p x) = orb (tchi 4 p.1) (ia p) := by
      ext x; /-> x : Space  ⊢ phi 0 p x + ext2 p x = orb (tchi 4 ↑p.fst) (ia p) x -/ simp only [phi, ext2, orb, rad, ser, tchi, if_true, add_mul, sum_add_distrib]
    simp only [e]
    --> ⊢ … = ∑ x, f ↑x.fst * P (orb (tchi 4 ↑x.fst) (ia x))
    refine (qsum _ fun s hs => qmul _ (qadd (qmul 2 (n1_eq HO H 16 0 (y := 4) (y2 := 4) (b := 0) (w := 2) rfl rfl rfl rfl rfl (mem_range.1 hs) z))
      (n2_eq HO H (v := 1) (y := 4) rfl le_rfl (mem_range.1 hs) z))).trans (Eq.trans ?_ (sum_idx fun s m => f s * P (orb (tchi 4 s) (shl 0 s * shl 0 s + m))).symm)
    --> ⊢ ∑ k ∈ range (nsh 0), f k * (2 * ∑ m ∈ range (2 * shl 0 k + 1), ipw 2 (terms 4 0 z (orb (tchi 4 k) (shl 0 k * shl 0 k + m))) (terms 4 0 z (orb (tchi 4 k) (shl 0 k * shl 0 k + m))) + ∑ m ∈ range (2 * shl 0 k + 1), KK 1 (terms 4 0 z (orb (tchi 4 k) (shl 0 k * shl 0 k + m)))) = ∑ s ∈ range (nsh 0), ∑ m ∈ range (2 * shl 0 s + 1), f s * P (orb (tchi 4 s) (shl 0 s * shl 0 s + m))
    simp only [P, terms_plain (y := 4) (by simp), ← mul_sum, sum_add_distrib]
  have eN : quad (fun I J : A2 => ∑ s ∈ range (nsh 0), (16 / 27 * (∑ k ∈ range 3, ∑ y ∈ range 4, ∑ y2 ∈ range 4, tn1 (4 * y + y2) k s I.1 I.2 J.1 J.2) +
      1 / 16 * tn1 17 0 s I.1 I.2 J.1 J.2 + tn2 0 s I.1 I.2 J.1 J.2)) z = ∑ p, N (phi 0 p) := by
    refine (qsum _ fun s hs => qadd (qadd (qmul _ (qsum _ fun k _ => qsum _ fun y a => qsum _ fun y2 b =>
      have a := mem_range.1 a; have b := mem_range.1 b
      n1_eq HO H _ k (y := y) (y2 := y2) (b := 0) (w := 1) (by unfold ty1; split_ifs <;> omega) (by unfold ty2; split_ifs <;> omega) (if_neg (by omega)) (if_neg (by omega))
        (by unfold tpw; split_ifs <;> omega) (mem_range.1 hs) z))
      (qmul _ (n1_eq HO H 17 0 (y := 5) (y2 := 5) (b := 0) (w := 0) rfl rfl rfl rfl rfl (mem_range.1 hs) z)))
      (n2_eq HO H (v := 0) (y := 7) rfl (by simp) (mem_range.1 hs) z)).trans (Eq.trans ?_ (sum_idx fun s m => N (orb (pc 0 s) (shl 0 s * shl 0 s + m))).symm)
    have e {χ : Fn} (h : Rapid χ) : ∫ x, nn z χ x = 16 / 27 * (∑ k ∈ range 3, ∑ y ∈ range 4, ∑ y2 ∈ range 4, ipw 1 (terms y k z χ) (terms y2 k z χ)) + 1 / 16 * ipw 0 (terms 5 0 z χ) (terms 5 0 z χ) := by
      unfold nn; rw [integral_add (Decays.integrable (by fun_prop)) (by fun_prop), integral_const_mul, integral_const_mul, integral_finsetSum _ fun _ _ => by fun_prop, sum_range]
      --> ⊢ (16 / 27 * ∑ i, ∫ (a : Space), GG (↑i) z χ a * GG (↑i) z χ a) + 1 / 16 * ∫ (a : Space), terms 5 0 z χ a * (‖a‖⁻¹ * terms 5 0 z χ a) = 16 / 27 * ∑ i, ∑ y ∈ range 4, ∑ y2 ∈ range 4, ipw 1 (terms y (↑i) z χ) (terms y2 (↑i) z χ) + …
      refine congrArg₂ _ (congrArg _ (sum_congr rfl fun k _ => ?_)) (congrArg _ ?_)
      --> k : Fin 3;  x✝ : k ∈ univ
      --> ⊢ ∫ (a : Space), GG (↑k) z χ a * GG (↑k) z χ a = ∑ y ∈ range 4, ∑ y2 ∈ range 4, ipw 1 (terms y (↑k) z χ) (terms y2 (↑k) z χ)
      · rw [← w1 (GG k z χ)]; unfold GG; rw [ipw_sum _ _ _ (fun _ => rapid_terms _ _ _ h) fun _ => rapid_terms _ _ _ h]; /-> ⊢ ∑ i ∈ range 4, ∑ j ∈ range 4, ipw 1 (terms i (↑k) z χ) (terms j (↑k) z χ) * (1 * 1) = … -/ simp only [mul_one]
      --> ⊢ ∫ (a : Space), terms 5 0 z χ a * (‖a‖⁻¹ * terms 5 0 z χ a) = ipw 0 (terms 5 0 z χ) (terms 5 0 z χ)
      · simp [ipw, ip]
    have c (s y) (h : y ∈ range 4) : tchi y s = pc 0 s := by have := mem_range.1 h; /-> this : y < 4 -/ interval_cases y <;> rfl
    refine sum_congr rfl fun s _ => ?_
    --> s : ℕ;  x✝ : s ∈ range (nsh 0)  ⊢ (long)
    simp +contextual only [N, e (rapid_orb _ _), terms_plain (y := 7) (by simp), sum_add_distrib, ← mul_sum, c, sum_comm (s := range 3) (t := range (2 * shl 0 s + 1)), sum_comm (s := range 4) (t := range (2 * shl 0 s + 1))]; rfl
  have eK : quad (fun I J : A2 => ∑ c ∈ range (nsh 3), kw 0 c * tn1 18 0 c I.2 I.1 J.2 J.1) z = ∑ p : Idx 3, kw 0 p.1 * ∫ x, srcs oo (z ∘ Prod.swap) (orb (praw 3 p.1) (ia p)) x ^ 2 := by
    refine (qsum _ fun s hs => ?_).trans (sum_idx fun s m => kw 0 s * ∫ x, srcs oo (z ∘ Prod.swap) (orb (praw 3 s) (shl 3 s * shl 3 s + m)) x ^ 2).symm
    --> s : ℕ;  hs : s ∈ range (nsh 3)
    --> ⊢ quad (fun I J => kw 0 s * tn1 18 0 s ↑I.2 ↑I.1 ↑J.2 ↑J.1) z = ∑ m ∈ range (2 * shl 3 s + 1), kw 0 s * ∫ (x : Space), srcs oo (z ∘ Prod.swap) (orb (praw 3 s) (shl 3 s * shl 3 s + m)) x ^ 2
    rw [← mul_sum]; refine qmul _ ?_
    --> ⊢ quad (fun I J => tn1 18 0 s ↑I.2 ↑I.1 ↑J.2 ↑J.1) z = ∑ i ∈ range (2 * shl 3 s + 1), ∫ (x : Space), srcs oo (z ∘ Prod.swap) (orb (praw 3 s) (shl 3 s * shl 3 s + i)) x ^ 2
    have := n1_eq HO H 18 0 (y := 6) (y2 := 6) (b := 3) (w := 1) rfl rfl rfl rfl rfl (mem_range.1 hs) (z ∘ Prod.swap)
    --> this : quad (fun I J => tn1 18 0 s ↑I.1 ↑I.2 ↑J.1 ↑J.2) (z ∘ Prod.swap) = ∑ m ∈ range (2 * shl 3 s + 1), ipw 1 (terms 6 0 (z ∘ Prod.swap) (orb (tchi 6 s) (shl 3 s * shl 3 s + m))) (terms 6 0 (z ∘ Prod.swap) (orb (tchi 6 s) (shl 3 s * shl 3 s + m)))
    simp only [w1, terms_plain (y := 6) (by simp), ← sq (M := ℝ)] at this
    --> this : … = ∑ x ∈ range (2 * shl 3 s + 1), ∫ (x_1 : Space), srcs oo (z ∘ Prod.swap) (orb (tchi 6 s) (shl 3 s * shl 3 s + x)) x_1 ^ 2
    refine Eq.trans ?_ this
    --> ⊢ … = quad (fun I J => tn1 18 0 s ↑I.1 ↑I.2 ↑J.1 ↑J.2) (z ∘ Prod.swap)
    exact Fintype.sum_equiv (.prodComm _ _) _ _ fun I => Fintype.sum_equiv (.prodComm _ _) _ _ fun J => rfl
  have T : HasSum (fun b => N (Sum.elim (phi 0) β b)) _ := (sum_nn H hβ z).add (hasSum_sum (s := univ) fun (p : Idx 3) _ => (sum_KK hβ z (rapid_orb (praw 3 p.1) (ia p))).mul_left (kw 0 p.1))
  --> T : HasSum (fun b => N (Sum.elim (phi 0) β b)) (quad (fun I J => ttot ↑I.1 ↑I.2 ↑J.1 ↑J.2) z + ∑ i, kw 0 ↑i.fst * ∫ (x : Space), srcs oo (z ∘ Prod.swap) (orb (praw 3 ↑i.fst) (ia i)) x ^ 2)
  have U := (T.summable.comp_injective Sum.inr_injective).hasSum
  --> U : HasSum ((fun b => N (Sum.elim (phi 0) β b)) ∘ Sum.inr) (∑' (b : Fin 3 → ℕ), ((fun b => N (Sum.elim (phi 0) β b)) ∘ Sum.inr) b)
  have eT := T.unique (HasSum.sum (hasSum_fintype _) U)
  --> eT : quad (fun I J => ttot ↑I.1 ↑I.2 ↑J.1 ↑J.2) z + ∑ i, kw 0 ↑i.fst * ∫ (x : Space), srcs oo (z ∘ Prod.swap) (orb (praw 3 ↑i.fst) (ia i)) x ^ 2 = ∑ b, ((fun b => N (Sum.elim (phi 0) β b)) ∘ Sum.inl) b + ∑' (b : Fin 3 → ℕ), ((fun b => N (Sum.elim (phi 0) β b)) ∘ Sum.inr) b
  have eQ : quad (fun I J : A2 => tQ I.1 I.2 J.1 J.2) z = ∑' n, N (β n) := (qsub (qadd rfl eK) eN).trans (sub_eq_of_eq_add' eT)
  refine ⟨fun p => P fun x => phi 0 p x + ext2 p x, fun n => N (β n), ∑' n, N (β n), fun p => (src_scal (R (r p))).bd HO HC (by simp) (W (R (r p))),
    fun n => (src_vec H z (hβ.rapid (.inr n))).bd HO HC (by simp) (W (R (hβ.rapid (.inr n)))), U, ?_, ?_⟩
  --> ⊢ ∑ x, … * (fun p => P fun x => phi 0 p x + ext2 p x) x + (1 + 10 * par 0 / (par 0 + 1)) * ∑' (n : Fin 3 → ℕ), N (β n) ≤ quad S z
  · exact (qadd (eP fun s => 1 + 10 * par 0 / (par 0 + tnu s)) (qmul _ eQ)).symm.trans_le (hS z)
  --> ⊢ ∑ x, (par 0 + tnu ↑x.fst)⁻¹ * (fun p => P fun x => phi 0 p x + ext2 p x) x + (par 0 + 1)⁻¹ * ∑' (n : Fin 3 → ℕ), N (β n) ≤ par 1 * ∑ I, z I ^ 2
  have := psd_comp H.2.2.2.1 (fun I : A2 => I.1 * 9 + I.2) (fun I => by omega) z
  --> this : 0 ≤ quad (fun i j => (if ↑i.1 * 9 + ↑i.2 = ↑j.1 * 9 + ↑j.2 then par 1 else 0) - tL ((↑i.1 * 9 + ↑i.2) / 9) ((↑i.1 * 9 + ↑i.2) % 9) ((↑j.1 * 9 + ↑j.2) / 9) ((↑j.1 * 9 + ↑j.2) % 9)) z
  have a (I : A2) : (I.1.1 * 9 + I.2) / 9 = I.1 := by omega
  have b (I : A2) : (I.1.1 * 9 + I.2) % 9 = I.2 := by omega
  have c (I J : A2) : I.1.1 * 9 + I.2 = J.1.1 * 9 + J.2 ↔ I = J := by simp only [Prod.ext_iff, Fin.ext_iff]; /-> ⊢ ↑I.1 * 9 + ↑I.2 = ↑J.1 * 9 + ↑J.2 ↔ ↑I.1 = ↑J.1 ∧ ↑I.2 = ↑J.2 -/ omega
  have q : quad (fun I J : A2 => tL I.1 I.2 J.1 J.2) z = _ := qadd (eP fun s => 1 / (par 0 + tnu s)) (qmul _ eQ)
  --> q : quad (fun I J => tL ↑I.1 ↑I.2 ↑J.1 ↑J.2) z = (∑ p, 1 / (par 0 + tnu ↑p.fst) * P fun x => phi 0 p x + ext2 p x) + 1 / (par 0 + 1) * ∑' (n : Fin 3 → ℕ), N (β n)
  simp only [a, b, c] at this
  --> this : 0 ≤ quad (fun i j => (if i = j then par 1 else 0) - tL ↑i.1 ↑i.2 ↑j.1 ↑j.2) z
  rw [qsub (quad_one _ _) q] at this
  --> this : 0 ≤ par 1 * ∑ i, z i ^ 2 - ((∑ p, 1 / (par 0 + tnu ↑p.fst) * P fun x => phi 0 p x + ext2 p x) + 1 / (par 0 + 1) * ∑' (n : Fin 3 → ℕ), N (β n))
  simpa only [one_div, sub_nonneg] using this
end
end NI
end

-- Module Rep
def Rep.Facts : Prop :=
  ((Numerics.«LN» ≤ (12 : ℕ)) ∧ (((Numerics.«nsh» (0 : ℕ)) ≤ (128 : ℕ)) ∧ (((∑ «s» ∈ Finset.range (Numerics.«nsh» (0 : ℕ)), (((2 : ℕ) * (Numerics.«shl» (0 : ℕ) «s»)) + (1 : ℕ))) ≤ (1024 : ℕ)) ∧ (∀ «s» : ℕ, «s» < (Numerics.«nsh» (0 : ℕ)) → ((Numerics.«shl» (0 : ℕ) «s») < … (the rest restates the numerics in Lean)
section
namespace NI
open QM Finset Numerics Real
noncomputable section
def Ap (n : ℕ) (x y : ℝ) : Prop := |x| ≤ 2 ^ n ∧ |y| ≤ 2 ^ n ∧ |x - y| ≤ 2 ^ n * EPS
theorem eps_pos : 0 < EPS := by unfold EPS; /-> ⊢ 0 < 1 / 2 ^ 350 -/ positivity
section
variable {n m : ℕ} {x y z w : ℝ}
theorem Ap.of (h : |x| ≤ 2 ^ n) : Ap n x x := ⟨h, h, by have := eps_pos; simp; /-> this : 0 < EPS  ⊢ 0 ≤ EPS -/ positivity⟩
theorem Ap.zero : Ap n 0 0 := .of (by simp)
theorem Ap.cast (h : Ap n x y) (l : n ≤ m) (a : z = x) (b : w = y) : Ap m z w := by
  have : (2 : ℝ) ^ n ≤ 2 ^ m := pow_le_pow_right₀ one_le_two l
  subst a b; /-> h : Ap n z w -/ exact ⟨h.1.trans this, h.2.1.trans this, h.2.2.trans (mul_le_mul_of_nonneg_right this eps_pos.le)⟩
theorem Ap.mono (h : Ap n x y) (l : n ≤ m) : Ap m x y := h.cast l rfl rfl
theorem Ap.add (h : Ap n x y) (k : Ap m z w) : Ap (max n m + 1) (x + z) (y + w) := by
  have h := h.mono (le_max_left n m); have k := k.mono (le_max_right n m)
  --> h : Ap (max n m) x y;  k : Ap (max n m) z w
  rw [Ap, add_sub_add_comm, pow_succ]
  --> ⊢ |x + z| ≤ 2 ^ max n m * 2 ∧ |y + w| ≤ 2 ^ max n m * 2 ∧ |x - y + (z - w)| ≤ 2 ^ max n m * 2 * EPS
  refine ⟨?_, ?_, ?_⟩ <;> refine (abs_add_le _ _).trans ?_ <;> linarith [h.1, h.2.1, h.2.2, k.1, k.2.1, k.2.2]
theorem Ap.trans (h : Ap n x y) (k : Ap m y z) (l : n ≤ m) : Ap (m + 1) x z := by
  have h := h.mono l
  --> h : Ap m x y
  exact ⟨(h.mono m.le_succ).1, (k.mono m.le_succ).2.1, by rw [pow_succ]; /-> ⊢ |x - z| ≤ 2 ^ m * 2 * EPS -/ linarith [abs_sub_le x y z, h.2.2, k.2.2]⟩
theorem Ap.mul (h : Ap n x y) (k : Ap m z w) : Ap (n + m + 1) (x * z) (y * w) := by
  have M {a b c d : ℝ} (h : |a| ≤ b) (k : |c| ≤ d) : |a * c| ≤ b * d := abs_mul a c ▸ mul_le_mul h k (abs_nonneg _) ((abs_nonneg _).trans h)
  have : (0 : ℝ) < 2 ^ n * 2 ^ m := by positivity
  rw [Ap, pow_succ, pow_add, show x * z - y * w = (x - y) * z + y * (z - w) by ring]
  --> ⊢ |x * z| ≤ 2 ^ n * 2 ^ m * 2 ∧ |y * w| ≤ 2 ^ n * 2 ^ m * 2 ∧ |(x - y) * z + y * (z - w)| ≤ 2 ^ n * 2 ^ m * 2 * EPS
  exact ⟨by linarith [M h.1 k.1], by linarith [M h.2.1 k.2.1], (abs_add_le _ _).trans (by linarith [M h.2.2 k.1, M h.2.1 k.2.2])⟩
theorem Ap.sum {K : Type*} {s : Finset K} {c : ℕ} (hc : #s ≤ 2 ^ c) {f g : K → ℝ} (h : ∀ k ∈ s, Ap n (f k) (g k)) : Ap (n + c) (∑ k ∈ s, f k) (∑ k ∈ s, g k) := by
  have M {f : K → ℝ} {b : ℝ} (p : 0 ≤ b) (h : ∀ k ∈ s, |f k| ≤ b) : |∑ k ∈ s, f k| ≤ b * 2 ^ c :=
    (abs_sum_le_sum_abs _ _).trans ((sum_le_card_nsmul _ _ _ h).trans (by rw [nsmul_eq_mul, mul_comm]; gcongr; /-> h✝ : ∀ k ∈ s, Ap n (f✝ k) (g k);  b : ℝ;  p : 0 ≤ b;  h : ∀ k ∈ s, |f k| ≤ b  ⊢ ↑(#s) ≤ 2 ^ c -/ exact_mod_cast hc))
  have := eps_pos
  --> this : 0 < EPS
  rw [Ap, ← sum_sub_distrib, pow_add, mul_right_comm]
  --> ⊢ |∑ k ∈ s, f k| ≤ 2 ^ n * 2 ^ c ∧ |∑ k ∈ s, g k| ≤ 2 ^ n * 2 ^ c ∧ |∑ x ∈ s, (f x - g x)| ≤ 2 ^ n * EPS * 2 ^ c
  exact ⟨M (by positivity) fun k a => (h k a).1, M (by positivity) fun k a => (h k a).2.1, M (by positivity) fun k a => (h k a).2.2⟩
theorem Ap.near (h : near x y = 1) : Ap 6 x y := by
  have h : |x| ≤ 32 ∧ |x - y| ≤ EPS := by by_contra n; simp only [Numerics.near, if_neg n] at h; /-> n : ¬(|x| ≤ 32 ∧ |x - y| ≤ EPS);  h : 0 = 1  ⊢ False -/ omega
  have : EPS ≤ 1 := div_le_one_of_le₀ (one_le_pow₀ one_le_two) (by positivity)
  refine ⟨?_, ?_, ?_⟩ <;> linarith [h.1, h.2, eps_pos, abs_sub_abs_le_abs_sub y x, abs_sub_comm x y]
end
abbrev F5 := ℕ → ℕ → ℕ → ℕ → ℕ → ℝ
def CC (L a b c d : ℕ) : ℝ := ∑ M ∈ range (2 * L + 1), cgm a b L M * cgm c d L M
theorem ccf_eq : ccf = CC := by
  ext L a b c d; simp only [CC, cgm.eq_1 a b, sum_mul, ite_mul, zero_mul]; rw [sum_comm]; /-> L a b c d : ℕ  ⊢ ccf L a b c d = ∑ y ∈ range 2, ∑ x ∈ range (2 * L + 1), if msm a b L y = x then cgs a b L y * cgm c d L x else 0 -/ simp only [sum_ite_eq, mem_range, ccf]
theorem tr3_iff {a b c : ℕ} : tr3 a b c = 1 ↔ c ≤ a + b ∧ a ≤ b + c ∧ b ≤ a + c := by unfold tr3; split_ifs <;> simp [*]
theorem ok4_iff {L a b c d : ℕ} : ok4 L a b c d = 1 ↔ tr3 (shl 0 a) (shl 0 b) L = 1 ∧ tr3 (shl 0 c) (shl 0 d) L = 1 ∧ (shl 0 c + shl 0 d) % 2 = (shl 0 a + shl 0 b) % 2 := by
  unfold ok4; /-> ⊢ (if … then 1 else 0) = 1 ↔ tr3 (shl 0 a) (shl 0 b) L = 1 ∧ tr3 (shl 0 c) (shl 0 d) L = 1 ∧ (shl 0 c + shl 0 d) % 2 = (shl 0 a + shl 0 b) % 2 -/ split_ifs <;> simp [*]
theorem cgm_zero {a b L : ℕ} (h : ¬tr3 (lq a) (lq b) L = 1) (M : ℕ) : cgm a b L M = 0 := by simp [cgm, cgs, h]
def cut (f : F5) : F5 := fun L a b c d => if ok4 L a b c d = 1 then f L a b c d else 0
def ex (f : F5) : T4 (Idx 0) := fun p q r s => ∑ L ∈ range NL, CC L (ia p) (ia q) (ia r) (ia s) * cut f L p.1 q.1 r.1 s.1
theorem ex_even (f : F5) {p q r s : Idx 0} (h : (shl 0 r.1 + shl 0 s.1) % 2 = (shl 0 p.1 + shl 0 q.1) % 2) :
    ex f p q r s = ∑ L ∈ range NL, CC L (ia p) (ia q) (ia r) (ia s) * f L p.1 q.1 r.1 s.1 := sum_congr rfl fun L _ => by
  --> ⊢ CC L (ia p) (ia q) (ia r) (ia s) * cut f L ↑p.fst ↑q.fst ↑r.fst ↑s.fst = CC L (ia p) (ia q) (ia r) (ia s) * f L ↑p.fst ↑q.fst ↑r.fst ↑s.fst
  unfold cut; split_ifs with k; /-> k : ok4 L ↑p.fst ↑q.fst ↑r.fst ↑s.fst = 1  ⊢ … = CC L (ia p) (ia q) (ia r) (ia s) * f L ↑p.fst ↑q.fst ↑r.fst ↑s.fst -/ · rfl
  --> k : ¬ok4 L ↑p.fst ↑q.fst ↑r.fst ↑s.fst = 1
  --> ⊢ CC L (ia p) (ia q) (ia r) (ia s) * 0 = CC L (ia p) (ia q) (ia r) (ia s) * f L ↑p.fst ↑q.fst ↑r.fst ↑s.fst
  simp only [ok4_iff, h, and_true, not_and_or] at k; simp only [← lq_ia] at k
  --> k : ¬tr3 (lq (ia p)) (lq (ia q)) L = 1 ∨ ¬tr3 (lq (ia r)) (lq (ia s)) L = 1
  rcases k with k | k <;> simp [CC, cgm_zero k]
def Bnd (n : ℕ) (f : F5) : Prop := ∀ L ∈ range NL, ∀ a b c d : Fin (nsh 0), ok4 L a b c d = 1 → |f L a b c d| ≤ 2 ^ n
structure Rp (n : ℕ) (T : T4 (Idx 0)) (f : F5) : Prop where
  b : Bnd n f
  a : ∀ p q r s, Ap n (T p q r s) (ex f p q r s)
variable {n m : ℕ} {T U : T4 (Idx 0)} {f g : F5}
theorem Bnd.ap (h : Bnd n f) {L : ℕ} (hL : L ∈ range NL) (a b c d : Fin (nsh 0)) : Ap n (cut f L a b c d) (cut f L a b c d) := by
  unfold cut; split_ifs with k; /-> k : ok4 L ↑a ↑b ↑c ↑d = 1  ⊢ Ap n (f L ↑a ↑b ↑c ↑d) (f L ↑a ↑b ↑c ↑d) -/ exacts [.of (h L hL a b c d k), .zero]
theorem Bnd.mono (h : Bnd n f) (l : n ≤ m) : Bnd m f := fun L hL a b c d k => ((Ap.of (h L hL a b c d k)).mono l).1
theorem Rp.mono (h : Rp n T f) (l : n ≤ m) : Rp m T f := ⟨h.b.mono l, fun p q r s => (h.a p q r s).mono l⟩
theorem Rp.add (h : Rp n T f) (k : Rp m U g) : Rp (max n m + 1) (fun p q r s => T p q r s + U p q r s) fun L a b c d => f L a b c d + g L a b c d :=
  ⟨fun L l a b c d o => ((Ap.of (h.b L l a b c d o)).add (.of (k.b L l a b c d o))).1, fun p q r s => ((h.a p q r s).add (k.a p q r s)).cast le_rfl rfl (by
    --> ⊢ ex (fun L a b c d => f L a b c d + g L a b c d) p q r s = ex f p q r s + ex g p q r s
    simp only [ex, cut, ← sum_add_distrib]; congr! 1; split_ifs <;> ring)⟩
theorem Rp.scale (h : Rp n T f) (w : ℕ → ℕ → ℕ → ℕ → ℝ) (k : ∀ a b c d, |w a b c d| ≤ 2 ^ 2) :
    Rp (2 + n + 1) (fun p q r s => w p.1 q.1 r.1 s.1 * T p q r s) fun L a b c d => w a b c d * f L a b c d :=
  ⟨fun L l a b c d o => ((Ap.of (k _ _ _ _)).mul (.of (h.b L l a b c d o))).1, fun p q r s => ((Ap.of (k p.1 q.1 r.1 s.1)).mul (h.a p q r s)).cast le_rfl rfl (by
    --> ⊢ ex (fun L a b c d => w a b c d * f L a b c d) p q r s = w ↑p.fst ↑q.fst ↑r.fst ↑s.fst * ex f p q r s
    simp only [ex, cut, mul_sum]; congr! 1; /-> a✝ : x✝ ∈ range NL  ⊢ (CC x✝ (ia p) (ia q) (ia r) (ia s) * if ok4 x✝ ↑p.fst ↑q.fst ↑r.fst ↑s.fst = 1 then w ↑p.fst ↑q.fst ↑r.fst ↑s.fst * f x✝ ↑p.fst ↑q.fst ↑r.fst ↑s.fst else 0) = w ↑p.fst ↑q.fst ↑r.fst ↑s.fst * (CC x✝ (ia p) (ia q) (ia r) (ia s) * if ok4 x✝ ↑p.fst ↑q.fst ↑r.fst ↑s.fst = 1 then f x✝ ↑p.fst ↑q.fst ↑r.fst ↑s.fst else 0) -/ split_ifs <;> ring)⟩
theorem Rp.smul (h : Rp n T f) (w : ℝ) (k : |w| ≤ 2 ^ 2 := by norm_num [abs_le]) : Rp (2 + n + 1) (fun p q r s => w * T p q r s) fun L a b c d => w * f L a b c d :=
  h.scale (fun _ _ _ _ => w) fun _ _ _ _ => k
theorem ok4_tr {L a b c d : ℕ} : ok4 L a b c d = 1 ↔ ok4 L c d a b = 1 := by simp only [ok4_iff]; /-> ⊢ tr3 (shl 0 a) (shl 0 b) L = 1 ∧ tr3 (shl 0 c) (shl 0 d) L = 1 ∧ (shl 0 c + shl 0 d) % 2 = (shl 0 a + shl 0 b) % 2 ↔ tr3 (shl 0 c) (shl 0 d) L = 1 ∧ tr3 (shl 0 a) (shl 0 b) L = 1 ∧ (shl 0 a + shl 0 b) % 2 = (shl 0 c + shl 0 d) % 2 -/ omega
theorem ok4_sw {L a b c d : ℕ} : ok4 L a b c d = 1 ↔ ok4 L a b d c = 1 := by simp only [ok4_iff, tr3_iff]; /-> ⊢ (L ≤ shl 0 a + shl 0 b ∧ shl 0 a ≤ shl 0 b + L ∧ shl 0 b ≤ shl 0 a + L) ∧ (L ≤ shl 0 c + shl 0 d ∧ shl 0 c ≤ shl 0 d + L ∧ shl 0 d ≤ shl 0 c + L) ∧ (shl 0 c + shl 0 d) % 2 = (shl 0 a + shl 0 b) % 2 ↔ (L ≤ shl 0 a + shl 0 b ∧ shl 0 a ≤ shl 0 b + L ∧ shl 0 b ≤ shl 0 a + L) ∧ (L ≤ shl 0 d + shl 0 c ∧ shl 0 d ≤ shl 0 c + L ∧ shl 0 c ≤ shl 0 d + L) ∧ (shl 0 d + shl 0 c) % 2 = (shl 0 a + shl 0 b) % 2 -/ omega
theorem Rp.tr (h : Rp n T f) : Rp n (fun p q r s => T r s p q) fun L a b c d => f L c d a b :=
  ⟨fun L l a b c d o => h.b L l c d a b (ok4_tr.1 o), fun p q r s => (h.a r s p q).cast le_rfl rfl (sum_congr rfl fun L _ =>
    congrArg₂ _ (sum_congr rfl fun _ _ => mul_comm _ _) (if_congr ok4_tr rfl rfl))⟩
def gt (t : ℕ → ℕ → ℕ → ℝ) : F5 := fun L a b c d => t (jix L a b) (pix L a b) (pix L c d)
def prs (f : F5) (J i j : ℕ) : ℝ := f (J / 2) (pra J i) (prb J i) (pra J j) (prb J j)
def tab (f : F5) (J i j : ℕ) : ℝ := if i < npr J ∧ j < npr J then prs f J i j + BIG - BIG else 0
theorem jix_lt {L : ℕ} (h : L ∈ range NL) (a b : ℕ) : jix L a b < 2 * NL := by have := mem_range.1 h; unfold jix; /-> this : L < NL  ⊢ 2 * L + (shl 0 a + shl 0 b) % 2 < 2 * NL -/ omega
theorem jix_div (L a b : ℕ) : jix L a b / 2 = L := by unfold jix; /-> ⊢ (2 * L + (shl 0 a + shl 0 b) % 2) / 2 = L -/ omega
theorem jix_mod (L a b : ℕ) : jix L a b % 2 = (shl 0 a + shl 0 b) % 2 := by unfold jix; /-> ⊢ (2 * L + (shl 0 a + shl 0 b) % 2) % 2 = (shl 0 a + shl 0 b) % 2 -/ omega
theorem sum_fin {b : ℕ} (F : Fin (nsh b) → ℕ → ℝ) : ∑ p : Idx b, F p.1 (ia p) = ∑ s : Fin (nsh b), ∑ m ∈ range (2 * shl b s + 1), F s (shl b s * shl b s + m) := by
  simp only [Fintype.sum_sigma, sum_range, ia]
variable (H : Rep.Facts)
include H
theorem l_lt (s : Fin (nsh 0)) : shl 0 s < LN := H.1.2.2.2 _ s.2
theorem ia_lt (p : Idx 0) : ia p < LN * LN := lq_lt.1 (lq_ia p ▸ l_lt H _)
theorem cL : #(range NL) ≤ 2 ^ 5 := by have := H.1.1; simp [NL]; /-> this : LN ≤ 12  ⊢ 2 * LN ≤ 32 -/ omega
theorem cMM {L : ℕ} (h : L ∈ range NL) : #(range (2 * L + 1)) ≤ 2 ^ 6 := by have := cL H; simp at *; /-> h : L < NL;  this : NL ≤ 32  ⊢ 2 * L < 64 -/ omega
theorem cSh : #(univ : Finset (Fin (nsh 0))) ≤ 2 ^ 7 := by simpa using H.1.2.1
theorem cI : #(univ : Finset (Idx 0)) ≤ 2 ^ 10 := by simpa [sum_range] using H.1.2.2.1
theorem pix_ok {L : ℕ} (l : L ∈ range NL) {a b c d : Fin (nsh 0)} (o : ok4 L a b c d = 1) (f : F5) :
    (pix L a b < npr (jix L a b) ∧ pix L c d < npr (jix L a b)) ∧ prs f (jix L a b) (pix L a b) (pix L c d) = f L a b c d := by
  rw [ok4_iff] at o
  --> o : tr3 (shl 0 ↑a) (shl 0 ↑b) L = 1 ∧ tr3 (shl 0 ↑c) (shl 0 ↑d) L = 1 ∧ (shl 0 ↑c + shl 0 ↑d) % 2 = (shl 0 ↑a + shl 0 ↑b) % 2
  have x := (H.2.1 L (mem_range.1 l) a a.2 b b.2).neg_resolve_left o.1
  --> x : pix L ↑a ↑b < npr (jix L ↑a ↑b) ∧ pra (jix L ↑a ↑b) (pix L ↑a ↑b) = ↑a ∧ prb (jix L ↑a ↑b) (pix L ↑a ↑b) = ↑b
  have y := (H.2.1 L (mem_range.1 l) c c.2 d d.2).neg_resolve_left o.2.1
  --> y : pix L ↑c ↑d < npr (jix L ↑c ↑d) ∧ pra (jix L ↑c ↑d) (pix L ↑c ↑d) = ↑c ∧ prb (jix L ↑c ↑d) (pix L ↑c ↑d) = ↑d
  rw [show jix L c d = jix L a b by simp only [jix, o.2.2]] at y
  --> y : pix L ↑c ↑d < npr (jix L ↑a ↑b) ∧ pra (jix L ↑a ↑b) (pix L ↑c ↑d) = ↑c ∧ prb (jix L ↑a ↑b) (pix L ↑c ↑d) = ↑d
  simp only [prs, x, y, jix_div, and_self]
theorem sum_pairs {J : ℕ} (l : J < 2 * NL) (F : ℕ → ℝ) : ∑ k ∈ range (npr J), F k =
    ∑ a : Fin (nsh 0), ∑ b : Fin (nsh 0), if tr3 (shl 0 a) (shl 0 b) (J / 2) = 1 ∧ (shl 0 a + shl 0 b) % 2 = J % 2 then F (pix (J / 2) a b) else 0 := by
  rw [← sum_product', ← sum_filter]; symm
  --> ⊢ ∑ a ∈ univ ×ˢ univ with tr3 (shl 0 ↑a.1) (shl 0 ↑a.2) (J / 2) = 1 ∧ (shl 0 ↑a.1 + shl 0 ↑a.2) % 2 = J % 2, F (pix (J / 2) ↑a.1 ↑a.2) = ∑ k ∈ range (npr J), F k
  have x (a b : Fin (nsh 0)) (h : tr3 (shl 0 a) (shl 0 b) (J / 2) = 1 ∧ (shl 0 a + shl 0 b) % 2 = J % 2) :=
    (show jix (J / 2) a b = J by unfold jix; omega) ▸ (H.2.1 (J / 2) (by omega) a a.2 b b.2).neg_resolve_left h.1
  --> x : ∀ (a b : Fin (nsh 0)), tr3 (shl 0 ↑a) (shl 0 ↑b) (J / 2) = 1 ∧ (shl 0 ↑a + shl 0 ↑b) % 2 = J % 2 → pix (J / 2) ↑a ↑b < npr J ∧ pra J (pix (J / 2) ↑a ↑b) = ↑a ∧ prb J (pix (J / 2) ↑a ↑b) = ↑b
  refine sum_bij (fun p _ => pix (J / 2) p.1 p.2) (fun p h => mem_range.2 (x _ _ (mem_filter.1 h).2).1) (fun p h q k e => ?_) (fun k h => ?_) fun _ _ => rfl
  --> p : Fin (nsh 0) × Fin (nsh 0)
  --> h : p ∈ {a ∈ univ ×ˢ univ | tr3 (shl 0 ↑a.1) (shl 0 ↑a.2) (J / 2) = 1 ∧ (shl 0 ↑a.1 + shl 0 ↑a.2) % 2 = J % 2}
  --> q : Fin (nsh 0) × Fin (nsh 0)
  --> k : q ∈ {a ∈ univ ×ˢ univ | tr3 (shl 0 ↑a.1) (shl 0 ↑a.2) (J / 2) = 1 ∧ (shl 0 ↑a.1 + shl 0 ↑a.2) % 2 = J % 2}
  --> e : pix (J / 2) ↑p.1 ↑p.2 = pix (J / 2) ↑q.1 ↑q.2  ⊢ p = q
  · have a := x _ _ (mem_filter.1 h).2; have b := x _ _ (mem_filter.1 k).2
    --> a : pix (J / 2) ↑p.1 ↑p.2 < npr J ∧ pra J (pix (J / 2) ↑p.1 ↑p.2) = ↑p.1 ∧ prb J (pix (J / 2) ↑p.1 ↑p.2) = ↑p.2
    --> b : pix (J / 2) ↑q.1 ↑q.2 < npr J ∧ pra J (pix (J / 2) ↑q.1 ↑q.2) = ↑q.1 ∧ prb J (pix (J / 2) ↑q.1 ↑q.2) = ↑q.2
    rw [e] at a; /-> a : pix (J / 2) ↑q.1 ↑q.2 < npr J ∧ pra J (pix (J / 2) ↑q.1 ↑q.2) = ↑p.1 ∧ prb J (pix (J / 2) ↑q.1 ↑q.2) = ↑p.2 -/ ext <;> omega
  --> k : ℕ;  h : k ∈ range (npr J)  ⊢ ∃ a, ∃ (_ : a ∈ {a ∈ univ ×ˢ univ | …}), pix (J / 2) ↑a.1 ↑a.2 = k
  · obtain ⟨a, b, c, d, e⟩ := H.2.2.1 J l k (mem_range.1 h)
    --> a : pra J k < nsh 0;  b : prb J k < nsh 0;  c : tr3 (shl 0 (pra J k)) (shl 0 (prb J k)) (J / 2) = 1
    --> d : (shl 0 (pra J k) + shl 0 (prb J k)) % 2 = J % 2;  e : pix (J / 2) (pra J k) (prb J k) = k
    exact ⟨(⟨_, a⟩, ⟨_, b⟩), by simp [c, d], e⟩
def Chk (f : F5) : Prop := ∀ J < 2 * NL, ∀ i < npr J, ∀ j < npr J, |prs f J i j| ≤ 1024
theorem Chk.bnd (h : Chk f) : Bnd 10 f := fun L l a b c d o => by
  --> ⊢ |f L ↑a ↑b ↑c ↑d| ≤ 2 ^ 10
  have p := pix_ok H l o f; rw [← p.2]; /-> p : (pix L ↑a ↑b < npr (jix L ↑a ↑b) ∧ pix L ↑c ↑d < npr (jix L ↑a ↑b)) ∧ prs f (jix L ↑a ↑b) (pix L ↑a ↑b) (pix L ↑c ↑d) = f L ↑a ↑b ↑c ↑d  ⊢ |prs f (jix L ↑a ↑b) (pix L ↑a ↑b) (pix L ↑c ↑d)| ≤ 2 ^ 10 -/ exact (h _ (jix_lt l _ _) _ p.1.1 _ p.1.2).trans (by norm_num)
theorem Rp.tab (h : Rp n T f) : Rp n T (gt (tab f)) := by
  have e {L} (l : L ∈ range NL) {a b c d : Fin (nsh 0)} (o : ok4 L a b c d = 1) : gt (NI.tab f) L a b c d = f L a b c d := by
    have p := pix_ok H l o f; rw [gt, NI.tab, if_pos p.1, p.2]; /-> p : (pix L ↑a ↑b < npr (jix L ↑a ↑b) ∧ pix L ↑c ↑d < npr (jix L ↑a ↑b)) ∧ prs f (jix L ↑a ↑b) (pix L ↑a ↑b) (pix L ↑c ↑d) = f L ↑a ↑b ↑c ↑d  ⊢ f L ↑a ↑b ↑c ↑d + BIG - BIG = f L ↑a ↑b ↑c ↑d -/ ring
  refine ⟨fun L l a b c d o => e l o ▸ h.b L l a b c d o, fun p q r s => (h.a p q r s).cast le_rfl rfl (sum_congr rfl fun L l => ?_)⟩
  --> p q r s : Idx 0;  L : ℕ;  l : L ∈ range NL
  --> ⊢ CC L (ia p) (ia q) (ia r) (ia s) * cut (gt (NI.tab f)) L ↑p.fst ↑q.fst ↑r.fst ↑s.fst = CC L (ia p) (ia q) (ia r) (ia s) * cut f L ↑p.fst ↑q.fst ↑r.fst ↑s.fst
  unfold cut; split_ifs with o; /-> o : ok4 L ↑p.fst ↑q.fst ↑r.fst ↑s.fst = 1  ⊢ CC L (ia p) (ia q) (ia r) (ia s) * gt (NI.tab f) L ↑p.fst ↑q.fst ↑r.fst ↑s.fst = CC L (ia p) (ia q) (ia r) (ia s) * f L ↑p.fst ↑q.fst ↑r.fst ↑s.fst -/ exacts [by rw [e l o], rfl]
theorem cg_fact (p q : Idx 0) {L M : ℕ} (l : L ∈ range NL) (m : M ∈ range (2 * L + 1)) : Ap 1 (cgm (ia p) (ia q) L M) (cgm (ia p) (ia q) L M) ∧
    Ap 6 (cgm (ia q) (ia p) L M) (sg3 (shl 0 p.1) (shl 0 q.1) L * cgm (ia p) (ia q) L M) ∧
    Ap 6 (gaunt (ia p) (ia q) (L * L + M)) (gre (shl 0 p.1) (shl 0 q.1) L * cgm (ia p) (ia q) L M) := by
  have := H.2.2.2.1 _ (ia_lt H p) _ (ia_lt H q) L (mem_range.1 l) M (mem_range.1 m)
  --> this : |cgm (ia p) (ia q) L M| ≤ 2 ∧ near (cgm (ia q) (ia p) L M) (sg3 (lq (ia p)) (lq (ia q)) L * cgm (ia p) (ia q) L M) = 1 ∧ near (gaunt (ia p) (ia q) (L * L + M)) (gre (lq (ia p)) (lq (ia q)) L * cgm (ia p) (ia q) L M) = 1
  simp only [lq_ia] at this; /-> this : |cgm (ia p) (ia q) L M| ≤ 2 ∧ near (cgm (ia q) (ia p) L M) (sg3 (shl 0 ↑p.fst) (shl 0 ↑q.fst) L * cgm (ia p) (ia q) L M) = 1 ∧ near (gaunt (ia p) (ia q) (L * L + M)) (gre (shl 0 ↑p.fst) (shl 0 ↑q.fst) L * cgm (ia p) (ia q) L M) = 1 -/ exact ⟨.of (by simpa using this.1), .near this.2.1, .near this.2.2⟩
theorem Chk.rp (h : Chk f) : Rp 25 (ex f) f := ⟨(h.bnd H).mono (by simp), fun p q r s => Ap.sum (cL H) fun _ l =>
  (Ap.sum (cMM H l) fun _ m => (cg_fact H p q l m).1.mul (cg_fact H r s l m).1).mul ((h.bnd H).ap l _ _ _ _)⟩
theorem Rp.sw (h : Rp n T f) : Rp (n + 21) (fun p q r s => T p q s r) fun L a b c d => sg3 (shl 0 c) (shl 0 d) L * f L a b d c := by
  refine ⟨fun L l a b c d o => ?_, fun p q r s => (h.a p q s r).trans ((Ap.sum (cL H) fun _ l =>
    (Ap.sum (cMM H l) fun _ m => (cg_fact H p q l m).1.mul (cg_fact H r s l m).2.1).mul (h.b.ap l p.1 q.1 s.1 r.1)).cast (by omega) rfl (sum_congr rfl fun L _ => ?_)) (by omega)⟩
  --> L : ℕ;  l : L ∈ range NL;  a b c d : Fin (nsh 0);  o : ok4 L ↑a ↑b ↑c ↑d = 1
  --> ⊢ |sg3 (shl 0 ↑c) (shl 0 ↑d) L * f L ↑a ↑b ↑d ↑c| ≤ 2 ^ (n + 21)
  · have := h.b.mono (n.le_add_right 21) L l a b d c (ok4_sw.1 o); simp only [sg3]; /-> this : |f L ↑a ↑b ↑d ↑c| ≤ 2 ^ (n + 21)  ⊢ |(if (shl 0 ↑c + shl 0 ↑d + L) % 2 = 0 then 1 else -1) * f L ↑a ↑b ↑d ↑c| ≤ 2 ^ (n + 21) -/ split_ifs <;> simpa
  --> p q r s : Idx 0;  L : ℕ;  x✝ : L ∈ range NL
  --> ⊢ CC L (ia p) (ia q) (ia r) (ia s) * cut (fun L a b c d => …) L ↑p.fst ↑q.fst ↑r.fst ↑s.fst = (∑ k ∈ range (2 * L + 1), cgm (ia p) (ia q) L k * (sg3 (shl 0 ↑r.fst) (shl 0 ↑s.fst) L * cgm (ia r) (ia s) L k)) * cut f L ↑p.fst ↑q.fst ↑s.fst ↑r.fst
  · simp only [CC, sum_mul, cut, ok4_sw (c := s.1) (d := r.1)]; congr! 1; /-> a✝ : x✝ ∈ range (2 * L + 1)  ⊢ (cgm (ia p) (ia q) L x✝ * cgm (ia r) (ia s) L x✝ * if ok4 L ↑p.fst ↑q.fst ↑r.fst ↑s.fst = 1 then sg3 (shl 0 ↑r.fst) (shl 0 ↑s.fst) L * f L ↑p.fst ↑q.fst ↑s.fst ↑r.fst else 0) = cgm (ia p) (ia q) L x✝ * (sg3 (shl 0 ↑r.fst) (shl 0 ↑s.fst) L * cgm (ia r) (ia s) L x✝) * if ok4 L ↑p.fst ↑q.fst ↑r.fst ↑s.fst = 1 then f L ↑p.fst ↑q.fst ↑s.fst ↑r.fst else 0 -/ split_ifs <;> ring
theorem Rp.pan (h : Rp n T f) : Rp (n + 13) (fun p q r s => T p r q s)
    fun L a b c d => ∑ K ∈ range NL, rcp (shl 0 a) (shl 0 b) (shl 0 c) (shl 0 d) K L * cut f K a c b d := by
  refine ⟨fun L l a b c d _ => ((Ap.sum (cL H) fun K k => (Ap.of (n := 5) (((H.2.2.2.2.1 _ (l_lt H a) _ (l_lt H b) L (mem_range.1 l)).2 _ (l_lt H c) _ (l_lt H d) K (mem_range.1 k)).trans
    (by norm_num))).mul (h.b.ap k a c b d)).mono (by omega)).1, fun p q r s => (h.a p r q s).trans ?_ (by omega)⟩
  --> p q r s : Idx 0  ⊢ Ap (n + 12) (ex f p r q s) (ex (fun L a b c d => …) p q r s)
  by_cases e : (shl 0 r.1 + shl 0 s.1) % 2 = (shl 0 p.1 + shl 0 q.1) % 2
  swap
  --> e : ¬(shl 0 ↑r.fst + shl 0 ↑s.fst) % 2 = (shl 0 ↑p.fst + shl 0 ↑q.fst) % 2
  · have : ¬(shl 0 q.1 + shl 0 s.1) % 2 = (shl 0 p.1 + shl 0 r.1) % 2 := by omega
    simp [ex, cut, ok4_iff, e, this, Ap.zero]
  --> e : (shl 0 ↑r.fst + shl 0 ↑s.fst) % 2 = (shl 0 ↑p.fst + shl 0 ↑q.fst) % 2
  have R (K) (k : K < NL) : Ap 6 (CC K (ia p) (ia r) (ia q) (ia s)) (∑ L ∈ range NL, rcp (shl 0 p.1) (shl 0 q.1) (shl 0 r.1) (shl 0 s.1) K L * CC L (ia p) (ia q) (ia r) (ia s)) := by
    have I {P : Prop} {d : Decidable P} (h : (if P then 1 else 0) = 1) : P := by by_contra n; /-> h✝ : Rp n✝ T f;  n : ¬P  ⊢ False -/ simp [n] at h
    simp only [← ccf_eq, ← lq_ia]
    --> ⊢ Ap 6 (ccf K (ia p) (ia r) (ia q) (ia s)) (∑ x ∈ range NL, rcp (lq (ia p)) (lq (ia q)) (lq (ia r)) (lq (ia s)) K x * ccf x (ia p) (ia q) (ia r) (ia s))
    rcases H.2.2.2.2.2.2.1 _ (ia_lt H p) _ (ia_lt H q) _ (ia_lt H r) _ (ia_lt H s) with x | x | x
    --> x : (lq (ia p) + lq (ia q) + lq (ia r) + lq (ia s)) % 2 = 1
    · simp only [lq_ia] at x; /-> x : (shl 0 ↑p.fst + shl 0 ↑q.fst + shl 0 ↑r.fst + shl 0 ↑s.fst) % 2 = 1 -/ omega
    --> x : share (ia p) (ia q) (ia r) (ia s) = 0 ∧ rchk (ia p) (ia q) (ia r) (ia s) = 1
    · exact Ap.zero.cast le_rfl (I x.2 K k).1 (sum_eq_zero fun L l => mul_eq_zero_of_right _ (I x.2 L (mem_range.1 l)).2)
    --> x : rchk2 (ia p) (ia q) (ia r) (ia s) = 1
    · exact .near (I x K k)
  refine (Ap.sum (cL H) fun K k => (R K (mem_range.1 k)).mul (h.b.ap k p.1 r.1 q.1 s.1)).cast (by omega) rfl ?_
  --> ⊢ ex … p q r s = ∑ k ∈ range NL, (∑ L ∈ range NL, rcp (shl 0 ↑p.fst) (shl 0 ↑q.fst) (shl 0 ↑r.fst) (shl 0 ↑s.fst) k L * CC L (ia p) (ia q) (ia r) (ia s)) * cut f k ↑p.fst ↑r.fst ↑q.fst ↑s.fst
  rw [ex_even _ e]; simp only [mul_sum, sum_mul]; rw [sum_comm]; congr! 2; /-> a✝¹ : x✝¹ ∈ range NL;  a✝ : x✝ ∈ range NL  ⊢ CC x✝ (ia p) (ia q) (ia r) (ia s) * (rcp (shl 0 ↑p.fst) (shl 0 ↑q.fst) (shl 0 ↑r.fst) (shl 0 ↑s.fst) x✝¹ x✝ * cut f x✝¹ ↑p.fst ↑r.fst ↑q.fst ↑s.fst) = rcp (shl 0 ↑p.fst) (shl 0 ↑q.fst) (shl 0 ↑r.fst) (shl 0 ↑s.fst) x✝¹ x✝ * CC x✝ (ia p) (ia q) (ia r) (ia s) * cut f x✝¹ ↑p.fst ↑r.fst ↑q.fst ↑s.fst -/ ring
theorem Rp.mul {t u : ℕ → ℕ → ℕ → ℝ} (h : Rp n T (gt t)) (k : Rp m U (gt u)) :
    Rp (n + m + 50) (fun p q r s => ∑ x, ∑ y, T p q x y * U r s x y) (gt fun J i j => ∑ x ∈ range (npr J), t J i x * u J j x) := by
  have e {L} (l : L ∈ range NL) (a b c d : ℕ) : cut (gt fun J i j => ∑ x ∈ range (npr J), t J i x * u J j x) L a b c d =
      ∑ x : Fin (nsh 0), ∑ y : Fin (nsh 0), cut (gt t) L a b x y * cut (gt u) L c d x y := by
    simp only [cut, ite_zero_mul_ite_zero, ok4_iff]; split_ifs with o
    --> o : tr3 (shl 0 a) (shl 0 b) L = 1 ∧ tr3 (shl 0 c) (shl 0 d) L = 1 ∧ (shl 0 c + shl 0 d) % 2 = (shl 0 a + shl 0 b) % 2
    --> ⊢ gt (fun J i j => …) L a b c d = ∑ x, ∑ x_1, if (tr3 (shl 0 a) (shl 0 b) L = 1 ∧ tr3 (shl 0 ↑x) (shl 0 ↑x_1) L = 1 ∧ (shl 0 ↑x + shl 0 ↑x_1) % 2 = (shl 0 a + shl 0 b) % 2) ∧ tr3 (shl 0 c) (shl 0 d) L = 1 ∧ tr3 (shl 0 ↑x) (shl 0 ↑x_1) L = 1 ∧ (shl 0 ↑x + shl 0 ↑x_1) % 2 = (shl 0 c + shl 0 d) % 2 then gt t L a b ↑x ↑x_1 * gt u L c d ↑x ↑x_1 else 0
    · rw [gt, sum_pairs H (jix_lt l _ _)]; simp only [jix_div, jix_mod, gt, show jix L c d = jix L a b by simp only [jix, o.2.2]]
      --> ⊢ (∑ x, ∑ x_1, if … then t (jix L a b) (pix L a b) (pix L ↑x ↑x_1) * u (jix L a b) (pix L c d) (pix L ↑x ↑x_1) else 0) = ∑ x, ∑ x_1, if (tr3 (shl 0 a) (shl 0 b) L = 1 ∧ tr3 (shl 0 ↑x) (shl 0 ↑x_1) L = 1 ∧ (shl 0 ↑x + shl 0 ↑x_1) % 2 = (shl 0 a + shl 0 b) % 2) ∧ … then t (jix L a b) (pix L a b) (pix L ↑x ↑x_1) * u (jix L a b) (pix L c d) (pix L ↑x ↑x_1) else 0
      exact sum_congr rfl fun _ _ => sum_congr rfl fun _ _ => if_congr (by omega) rfl rfl
    --> o : ¬(tr3 (shl 0 a) (shl 0 b) L = 1 ∧ tr3 (shl 0 c) (shl 0 d) L = 1 ∧ (shl 0 c + shl 0 d) % 2 = (shl 0 a + shl 0 b) % 2)
    --> ⊢ 0 = ∑ x, ∑ x_1, if (tr3 (shl 0 a) (shl 0 b) L = 1 ∧ tr3 (shl 0 ↑x) (shl 0 ↑x_1) L = 1 ∧ (shl 0 ↑x + shl 0 ↑x_1) % 2 = (shl 0 a + shl 0 b) % 2) ∧ tr3 (shl 0 c) (shl 0 d) L = 1 ∧ tr3 (shl 0 ↑x) (shl 0 ↑x_1) L = 1 ∧ (shl 0 ↑x + shl 0 ↑x_1) % 2 = (shl 0 c + shl 0 d) % 2 then gt t L a b ↑x ↑x_1 * gt u L c d ↑x ↑x_1 else 0
    · exact (sum_eq_zero fun _ _ => sum_eq_zero fun _ _ => if_neg (by omega)).symm
  generalize (gt fun J i j => ∑ x ∈ range (npr J), t J i x * u J j x) = F at *; generalize gt t = f at *; generalize gt u = g at *
  --> F f : F5;  h : Rp n T f;  g : F5;  k : Rp m U g
  --> e : ∀ {L : ℕ}, L ∈ range NL → ∀ (a b c d : ℕ), cut F L a b c d = ∑ x, ∑ y, cut f L a b ↑x ↑y * cut g L c d ↑x ↑y
  --> ⊢ Rp (n + m + 50) (fun p q r s => ∑ x, ∑ y, T p q x y * U r s x y) F
  refine ⟨fun L l a b c d o => ?_, fun p q r s => (Ap.sum (cI H) fun x _ => .sum (cI H) fun y _ => (h.a p q x y).mul (k.a r s x y)).trans ?_ (by omega)⟩
  --> L : ℕ;  l : L ∈ range NL;  a b c d : Fin (nsh 0);  o : ok4 L ↑a ↑b ↑c ↑d = 1
  --> ⊢ |F L ↑a ↑b ↑c ↑d| ≤ 2 ^ (n + m + 50)
  · exact ((Ap.sum (cSh H) fun x _ => .sum (cSh H) fun y _ => (h.b.ap l a b x y).mul (k.b.ap l c d x y)).cast (by omega) ((if_pos o).symm.trans (e l a b c d)) rfl).1
  --> p q r s : Idx 0  ⊢ Ap (n + m + 49) (∑ k, ∑ k_1, ex f p q k k_1 * ex g r s k k_1) (ex F p q r s)
  refine (Ap.sum (cL H) fun L l => .sum (cL H) fun K l' => .sum (cMM H l) fun M i => .sum (cMM H l') fun N j => .sum (cSh H) fun x _ => .sum (cSh H) fun y _ =>
    (((cg_fact H p q l i).1.mul (cg_fact H r s l' j).1).mul ((h.b.ap l p.1 q.1 x y).mul (k.b.ap l' r.1 s.1 x y))).mul
      (.near (H.2.2.2.2.2.1 L (mem_range.1 l) K (mem_range.1 l') _ (l_lt H x) _ (l_lt H y) M (mem_range.1 i) N (mem_range.1 j)))).cast (by omega) ?_ ?_
  · simp only [ex, sum_mul_sum, sum_comm (s := (univ : Finset (Idx 0))) (t := range _)]
    refine sum_congr rfl fun L _ => sum_congr rfl fun K _ => ?_
    --> L : ℕ;  x✝¹ : L ∈ range NL;  K : ℕ;  x✝ : K ∈ range NL  ⊢ (long)
    simp only [mul_mul_mul_comm (CC _ _ _ _ _) (cut _ _ _ _ _ _)]; simp only [CC, sum_mul_sum]; simp only [sum_mul, sum_comm (s := (univ : Finset (Idx 0))) (t := range _)]
    refine sum_congr rfl fun M _ => sum_congr rfl fun N _ => ?_
    --> M : ℕ;  x✝¹ : M ∈ range (2 * L + 1);  N : ℕ;  x✝ : N ∈ range (2 * K + 1)  ⊢ (long)
    simp only [Fintype.sum_sigma, sum_range, ia, mul_sum]; refine sum_congr rfl fun x _ => ?_
    --> x : Fin (nsh 0);  x✝ : x ∈ univ  ⊢ (long)
    rw [sum_comm]; congr! 3; /-> a✝² : x✝² ∈ univ;  x✝¹ : Fin (2 * shl 0 ↑x + 1);  a✝¹ : x✝¹ ∈ univ;  x✝ : Fin (2 * shl 0 ↑x✝² + 1);  a✝ : x✝ ∈ univ  ⊢ (long) -/ ring
  --> ⊢ ex F p q r s = ∑ k ∈ range NL, ∑ k_1 ∈ range NL, ∑ k_2 ∈ range (2 * k + 1), ∑ k_3 ∈ range (2 * k_1 + 1), ∑ k_4, ∑ k_5, cgm (ia p) (ia q) k k_2 * cgm (ia r) (ia s) k_1 k_3 * (cut f k ↑p.fst ↑q.fst ↑k_4 ↑k_5 * cut g k_1 ↑r.fst ↑s.fst ↑k_4 ↑k_5) * if k = k_1 ∧ k_2 = k_3 ∧ tr3 (shl 0 ↑k_4) (shl 0 ↑k_5) k = 1 then 1 else 0
  · refine sum_congr rfl fun L l => ?_
    --> L : ℕ;  l : L ∈ range NL
    --> ⊢ CC L (ia p) (ia q) (ia r) (ia s) * cut F L ↑p.fst ↑q.fst ↑r.fst ↑s.fst = ∑ k ∈ range NL, ∑ k_1 ∈ range (2 * L + 1), ∑ k_2 ∈ range (2 * k + 1), ∑ k_3, ∑ k_4, cgm (ia p) (ia q) L k_1 * cgm (ia r) (ia s) k k_2 * (cut f L ↑p.fst ↑q.fst ↑k_3 ↑k_4 * cut g k ↑r.fst ↑s.fst ↑k_3 ↑k_4) * if L = k ∧ k_1 = k_2 ∧ tr3 (shl 0 ↑k_3) (shl 0 ↑k_4) L = 1 then 1 else 0
    rw [e l, sum_eq_single_of_mem L l fun K _ z => by simp [z.symm], CC, sum_mul]
    --> ⊢ ∑ i ∈ range (2 * L + 1), cgm (ia p) (ia q) L i * cgm (ia r) (ia s) L i * ∑ x, ∑ y, cut f L ↑p.fst ↑q.fst ↑x ↑y * cut g L ↑r.fst ↑s.fst ↑x ↑y = ∑ k ∈ range (2 * L + 1), ∑ k_1 ∈ range (2 * L + 1), ∑ k_2, ∑ k_3, cgm (ia p) (ia q) L k * cgm (ia r) (ia s) L k_1 * (cut f L ↑p.fst ↑q.fst ↑k_2 ↑k_3 * cut g L ↑r.fst ↑s.fst ↑k_2 ↑k_3) * if L = L ∧ k = k_1 ∧ tr3 (shl 0 ↑k_2) (shl 0 ↑k_3) L = 1 then 1 else 0
    refine sum_congr rfl fun M i => ?_
    --> M : ℕ;  i : M ∈ range (2 * L + 1)
    --> ⊢ cgm (ia p) (ia q) L M * cgm (ia r) (ia s) L M * … = ∑ k ∈ range (2 * L + 1), ∑ k_1, ∑ k_2, cgm (ia p) (ia q) L M * cgm (ia r) (ia s) L k * (cut f L ↑p.fst ↑q.fst ↑k_1 ↑k_2 * cut g L ↑r.fst ↑s.fst ↑k_1 ↑k_2) * if L = L ∧ M = k ∧ tr3 (shl 0 ↑k_1) (shl 0 ↑k_2) L = 1 then 1 else 0
    rw [sum_eq_single_of_mem M i fun K _ z => by simp [z.symm]]; simp only [mul_sum, true_and]; congr! 2
    --> x✝¹ : Fin (nsh 0);  a✝¹ : x✝¹ ∈ univ;  x✝ : Fin (nsh 0);  a✝ : x✝ ∈ univ
    --> ⊢ … * (cut f L ↑p.fst ↑q.fst ↑x✝¹ ↑x✝ * cut g L ↑r.fst ↑s.fst ↑x✝¹ ↑x✝) = cgm (ia p) (ia q) L M * cgm (ia r) (ia s) L M * (cut f L ↑p.fst ↑q.fst ↑x✝¹ ↑x✝ * cut g L ↑r.fst ↑s.fst ↑x✝¹ ↑x✝) * if tr3 (shl 0 ↑x✝¹) (shl 0 ↑x✝) L = 1 then 1 else 0
    split_ifs with o <;> simp [cut, ok4_iff, o]
def Chk1 (A : ℕ → ℕ → ℝ) : Prop := ∀ a < nsh 0, ∀ b < nsh 0, |A a b| ≤ 1048576
omit H in
theorem Chk1.ap {A : ℕ → ℕ → ℝ} (h : Chk1 A) (a b : Fin (nsh 0)) : Ap 20 (A a b) (A a b) := .of ((h _ a.2 _ b.2).trans (by norm_num))
theorem sum_one2 (A : ℕ → ℕ → ℝ) (q : Idx 0) (F : ℕ → ℕ → ℝ) : ∑ p, one2 A p q * F p.1 (ia p) = ∑ e ∈ range (nsh 0), if shl 0 e = shl 0 q.1 then A e q.1 * F e (ia q) else 0 := by
  refine (sum_idx_a H.1.2.2.2 fun t a => (if a = ia q then A t q.1 else 0) * F t a).trans ?_
  --> ⊢ (∑ a ∈ range (LN * LN), ∑ s ∈ range (nsh 0), if shl 0 s = lq a then (if a = ia q then A s ↑q.fst else 0) * F s a else 0) = …
  rw [sum_eq_single_of_mem (ia q) (mem_range.2 (ia_lt H q)) fun a _ h => by simp [h]]; /-> ⊢ (∑ s ∈ range (nsh 0), if shl 0 s = lq (ia q) then (if ia q = ia q then A s ↑q.fst else 0) * F s (ia q) else 0) = … -/ simp only [if_true, lq_ia]
theorem Rp.lmul {A : ℕ → ℕ → ℝ} (h : Rp n T f) (k : Chk1 A) : Rp (n + 31) (fun p q r s => ∑ x, one2 A x p * T x q r s)
    fun L a b c d => ∑ e ∈ range (nsh 0), if shl 0 e = shl 0 a then A e a * f L e b c d else 0 := by
  refine ⟨fun L l a b c d o => ?_, fun p q r s => (Ap.sum (cI H) fun x _ => Ap.mul (n := 20) (x := one2 A x p) (y := one2 A x p)
    (by unfold one2; split_ifs; exacts [k.ap _ _, .zero]) (h.a x q r s)).cast (by omega) rfl ?_⟩
  --> L : ℕ;  l : L ∈ range NL;  a b c d : Fin (nsh 0);  o : ok4 L ↑a ↑b ↑c ↑d = 1
  --> ⊢ |∑ e ∈ range (nsh 0), if shl 0 e = shl 0 ↑a then A e ↑a * f L e ↑b ↑c ↑d else 0| ≤ 2 ^ (n + 31)
  · rw [sum_range]
    --> ⊢ |∑ i, if shl 0 ↑i = shl 0 ↑a then A ↑i ↑a * f L ↑i ↑b ↑c ↑d else 0| ≤ 2 ^ (n + 31)
    refine ((Ap.sum (n := 20 + n + 1) (cSh H) fun x _ => .of ?_).mono (by omega)).1
    --> x : Fin (nsh 0);  x✝ : x ∈ univ
    --> ⊢ |if shl 0 ↑x = shl 0 ↑a then A ↑x ↑a * f L ↑x ↑b ↑c ↑d else 0| ≤ 2 ^ (20 + n + 1)
    split_ifs with e; /-> e : shl 0 ↑x = shl 0 ↑a  ⊢ |A ↑x ↑a * f L ↑x ↑b ↑c ↑d| ≤ 2 ^ (20 + n + 1) -/ exacts [((k.ap x a).mul (.of (h.b L l x b c d (by simpa only [ok4, e] using o)))).1, by simp]
  --> p q r s : Idx 0  ⊢ ex (fun L a b c d => …) p q r s = ∑ k, one2 A k p * ex f k q r s
  · refine Eq.trans ?_ (sum_one2 H A p fun e a => ∑ L ∈ range NL, CC L a (ia q) (ia r) (ia s) * cut f L e q.1 r.1 s.1).symm
    --> ⊢ … = ∑ e ∈ range (nsh 0), if shl 0 e = shl 0 ↑p.fst then A e ↑p.fst * ∑ L ∈ range NL, CC L (ia p) (ia q) (ia r) (ia s) * cut f L e ↑q.fst ↑r.fst ↑s.fst else 0
    simp only [ex, cut, ite_sum_zero, mul_sum]; rw [sum_comm]; congr! 2 with x
    --> x : ℕ;  a✝¹ : x ∈ range (nsh 0);  a✝ : x✝ ∈ range NL
    --> ⊢ (CC x✝ (ia p) (ia q) (ia r) (ia s) * if ok4 x✝ ↑p.fst ↑q.fst ↑r.fst ↑s.fst = 1 then if shl 0 x = shl 0 ↑p.fst then A x ↑p.fst * f x✝ x ↑q.fst ↑r.fst ↑s.fst else 0 else 0) = if shl 0 x = shl 0 ↑p.fst then A x ↑p.fst * (CC x✝ (ia p) (ia q) (ia r) (ia s) * if ok4 x✝ x ↑q.fst ↑r.fst ↑s.fst = 1 then f x✝ x ↑q.fst ↑r.fst ↑s.fst else 0) else 0
    by_cases e : shl 0 x = shl 0 p.1 <;> simp only [ok4_iff, e] <;> split_ifs <;> first | ring1 | contradiction
theorem Chk1.lift {A : ℕ → ℕ → ℝ} (k : Chk1 A) : Rp 27 (fun p q r s => one2 A p r * kd q s) fun _ a b c d => if shl 0 a = shl 0 c ∧ b = d then A a c else 0 := by
  refine ⟨fun L l a b c d o => by split_ifs; exacts [((k.ap a c).mono (by simp)).1, by simp], fun p q r s => ?_⟩
  --> p q r s : Idx 0
  --> ⊢ Ap 27 (one2 A p r * kd q s) (ex (fun x a b c d => if shl 0 a = shl 0 c ∧ b = d then A a c else 0) p q r s)
  by_cases e : shl 0 p.1 = shl 0 r.1 ∧ q.1.1 = s.1.1
  --> e : shl 0 ↑p.fst = shl 0 ↑r.fst ∧ ↑q.fst = ↑s.fst
  · have := ((H.2.2.2.2.2.2.2.1 _ (ia_lt H p) _ (ia_lt H q) _ (ia_lt H r) _ (ia_lt H s)).neg_resolve_left (by simp only [lq_ia, e])).neg_resolve_left (by simp only [lq_ia, e])
    --> this : near (if ia p = ia r ∧ ia q = ia s then 1 else 0) (∑ L ∈ range NL, ccf L (ia p) (ia q) (ia r) (ia s)) = 1
    refine ((Ap.near this).mul (k.ap p.1 r.1)).cast le_rfl ?_ ?_
    --> ⊢ one2 A p r * kd q s = (if ia p = ia r ∧ ia q = ia s then 1 else 0) * A ↑p.fst ↑r.fst
    · have : q = s ↔ ia q = ia s := by simp only [idx_eq, ia_eq, e]
      simp only [one2, kd, this, ite_and]; /-> ⊢ ((if ia p = ia r then A ↑p.fst ↑r.fst else 0) * if ia q = ia s then 1 else 0) = (if ia p = ia r then if ia q = ia s then 1 else 0 else 0) * A ↑p.fst ↑r.fst -/ split_ifs <;> simp
    --> ⊢ ex … p q r s = (∑ L ∈ range NL, ccf L (ia p) (ia q) (ia r) (ia s)) * A ↑p.fst ↑r.fst
    · rw [ex_even _ (by simp only [e]), ccf_eq, sum_mul]; /-> ⊢ (∑ L ∈ range NL, CC L (ia p) (ia q) (ia r) (ia s) * if shl 0 ↑p.fst = shl 0 ↑r.fst ∧ ↑q.fst = ↑s.fst then A ↑p.fst ↑r.fst else 0) = ∑ i ∈ range NL, CC i (ia p) (ia q) (ia r) (ia s) * A ↑p.fst ↑r.fst -/ simp only [if_pos e]
  --> e : ¬(shl 0 ↑p.fst = shl 0 ↑r.fst ∧ ↑q.fst = ↑s.fst)
  · refine Ap.zero.cast le_rfl ?_ (by simp only [ex, cut, if_neg e, ite_self, mul_zero, sum_const_zero])
    --> ⊢ one2 A p r * kd q s = 0
    rw [one2, kd, ite_zero_mul_ite_zero, if_neg fun h => e ⟨(ia_eq.1 h.1).1, (idx_eq.1 h.2).1⟩]
def ptr (f : F5) (a c : ℕ) : ℝ := ∑ b ∈ range (nsh 0), ∑ L ∈ range NL, (2 * (L : ℝ) + 1) / (2 * (shl 0 a : ℝ) + 1) * cut f L a b c b
theorem Rp.ptr (h : Rp n T f) (p q : Idx 0) : Ap (n + 20) (∑ r, T p r q r) (one2 (ptr f) p q) := by
  refine (Ap.sum (cI H) fun r _ => h.a p r q r).trans ((Ap.sum (cSh H) fun b _ => .sum (cL H) fun L l =>
    (Ap.near (H.2.2.2.2.2.2.2.2.1 _ (ia_lt H p) _ (ia_lt H q) _ (l_lt H b) L (mem_range.1 l))).mul (h.b.ap l p.1 b q.1 b)).cast (by omega) ?_ ?_) (by omega)
  --> ⊢ ∑ k, ex f p k q k = ∑ k, ∑ k_1 ∈ range NL, (∑ m ∈ range (2 * shl 0 ↑k + 1), ccf k_1 (ia p) (shl 0 ↑k * shl 0 ↑k + m) (ia q) (shl 0 ↑k * shl 0 ↑k + m)) * cut f k_1 ↑p.fst ↑k ↑q.fst ↑k
  · refine (sum_fin fun b a => ∑ L ∈ range NL, CC L (ia p) a (ia q) a * cut f L p.1 b q.1 b).trans (sum_congr rfl fun b _ => ?_)
    --> b : Fin (nsh 0);  x✝ : b ∈ univ
    --> ⊢ ∑ m ∈ range (2 * shl 0 ↑b + 1), ∑ L ∈ range NL, CC L (ia p) (shl 0 ↑b * shl 0 ↑b + m) (ia q) (shl 0 ↑b * shl 0 ↑b + m) * cut f L ↑p.fst ↑b ↑q.fst ↑b = ∑ k ∈ range NL, (∑ m ∈ range (2 * shl 0 ↑b + 1), ccf k (ia p) (shl 0 ↑b * shl 0 ↑b + m) (ia q) (shl 0 ↑b * shl 0 ↑b + m)) * cut f k ↑p.fst ↑b ↑q.fst ↑b
    rw [sum_comm]; /-> ⊢ ∑ y ∈ range NL, ∑ x ∈ range (2 * shl 0 ↑b + 1), CC y (ia p) (shl 0 ↑b * shl 0 ↑b + x) (ia q) (shl 0 ↑b * shl 0 ↑b + x) * cut f y ↑p.fst ↑b ↑q.fst ↑b = … -/ simp only [sum_mul, ccf_eq]
  --> ⊢ one2 (NI.ptr f) p q = ∑ k, ∑ k_1 ∈ range NL, (if ia p = ia q ∧ tr3 (lq (ia p)) (shl 0 ↑k) k_1 = 1 then (2 * ↑k_1 + 1) / (2 * ↑(lq (ia p)) + 1) else 0) * cut f k_1 ↑p.fst ↑k ↑q.fst ↑k
  · by_cases e : ia p = ia q; swap; /-> e : ¬ia p = ia q -/ · simp [one2, e]
    --> e : ia p = ia q
    rw [one2, if_pos e, NI.ptr, sum_range]; congr! 2; simp only [← e, true_and, lq_ia]
    --> x✝¹ : Fin (nsh 0);  a✝¹ : x✝¹ ∈ univ;  a✝ : x✝ ∈ range NL
    --> ⊢ (2 * ↑x✝ + 1) / (2 * ↑(shl 0 ↑p.fst) + 1) * cut f x✝ ↑p.fst ↑x✝¹ ↑q.fst ↑x✝¹ = (if tr3 (shl 0 ↑p.fst) (shl 0 ↑x✝¹) x✝ = 1 then (2 * ↑x✝ + 1) / (2 * ↑(shl 0 ↑p.fst) + 1) else 0) * cut f x✝ ↑p.fst ↑x✝¹ ↑q.fst ↑x✝¹
    split_ifs with o <;> simp [cut, ok4_iff, o]
theorem Chk.chem (kind : ℕ) (c d : ℕ → ℕ → ℝ) (hc : ∀ s < nsh 0, Low (shl 0 s) (c s)) (hd : ∀ s < nsh 0, Low (shl 0 s) (d s)) (n m : ℕ)
    (ef : f = fun L p q r s => if (p < n ∧ r < n) ∧ q < m ∧ s < m then slat kind L (cv 45 (c p) (d q)) (cv 45 (c r) (d s)) else 0) (h : Chk f) :
    Rp 35 (fun p q r s => if (p.1.1 < n ∧ r.1.1 < n) ∧ q.1.1 < m ∧ s.1.1 < m then
      ip (fun x => orb (c p.1) (ia p) x * orb (d q.1) (ia q) x) (cnv kind fun x => orb (c r.1) (ia r) x * orb (d s.1) (ia s) x) else 0)
      fun L p q r s => gre (shl 0 p) (shl 0 q) L * gre (shl 0 r) (shl 0 s) L * f L p q r s := by
  have G (a b) {L} (l : L ∈ range NL) := Ap.of (n := 5) ((H.2.2.2.2.1 _ (l_lt H a) _ (l_lt H b) L (mem_range.1 l)).1.trans (by norm_num))
  --> G : ∀ (a b : Fin (nsh 0)) {L : ℕ}, L ∈ range NL → Ap 5 (gre (shl 0 ↑a) (shl 0 ↑b) L) (gre (shl 0 ↑a) (shl 0 ↑b) L)
  refine ⟨fun L l a b c d o => ((((G a b l).mul (G c d l)).mul (.of (h.bnd H L l a b c d o))).mono (by simp)).1, fun p q r s => ?_⟩
  --> p q r s : Idx 0  ⊢ Ap 35 (if … then … else 0) (ex (fun L p q r s => …) p q r s)
  have := H.1.1
  --> this : LN ≤ 12
  rw [two_el kind (n := NL) (by unfold NL; omega) _ _ _ _ (lq_ia r ▸ hc _ r.1.2) (lq_ia s ▸ hd _ s.1.2) (by have := l_lt H r.1; have := l_lt H s.1; simp only [lq_ia, NL]; omega), sum_lm]
  --> ⊢ Ap 35 (if … then ∑ l ∈ range NL, ∑ m ∈ range (2 * l + 1), gaunt (ia r) (ia s) (l * l + m) * (slat kind (lq (l * l + m)) (cv 45 (c ↑p.fst) (d ↑q.fst)) (cv 45 (c ↑r.fst) (d ↑s.fst)) * gaunt (ia p) (ia q) (l * l + m)) else 0) …
  split_ifs with z; swap; /-> z : ¬((↑p.fst < n ∧ ↑r.fst < n) ∧ ↑q.fst < m ∧ ↑s.fst < m)  ⊢ Ap 35 0 (ex (fun L p q r s => gre (shl 0 p) (shl 0 q) L * gre (shl 0 r) (shl 0 s) L * f L p q r s) p q r s) -/ · simp only [ex, cut, ef, if_neg z, mul_zero, ite_self, sum_const_zero, Ap.zero]
  --> z : (↑p.fst < n ∧ ↑r.fst < n) ∧ ↑q.fst < m ∧ ↑s.fst < m  ⊢ Ap 35 (∑ l ∈ range NL, …) …
  refine Ap.sum (n := 30) (cL H) fun L l => ?_
  --> L : ℕ;  l : L ∈ range NL
  --> ⊢ Ap 30 (∑ m ∈ range (2 * L + 1), gaunt (ia r) (ia s) (L * L + m) * (slat kind (lq (L * L + m)) (cv 45 (c ↑p.fst) (d ↑q.fst)) (cv 45 (c ↑r.fst) (d ↑s.fst)) * gaunt (ia p) (ia q) (L * L + m))) (CC L (ia p) (ia q) (ia r) (ia s) * cut … L ↑p.fst ↑q.fst ↑r.fst ↑s.fst)
  unfold cut; split_ifs with o
  --> o : ok4 L ↑p.fst ↑q.fst ↑r.fst ↑s.fst = 1
  --> ⊢ Ap 30 … (CC L (ia p) (ia q) (ia r) (ia s) * … L ↑p.fst ↑q.fst ↑r.fst ↑s.fst)
  · refine ((Ap.sum (cMM H l) fun M m => (cg_fact H p q l m).2.2.mul (cg_fact H r s l m).2.2).mul (.of (h.bnd H L l _ _ _ _ o))).cast le_rfl ?_ ?_
    --> ⊢ ∑ m ∈ range (2 * L + 1), … = (∑ k ∈ range (2 * L + 1), gaunt (ia p) (ia q) (L * L + k) * gaunt (ia r) (ia s) (L * L + k)) * f L ↑p.fst ↑q.fst ↑r.fst ↑s.fst
    · simp only [sum_mul, ef, if_pos z]; refine sum_congr rfl fun M m => ?_; rw [lq_add (mem_range.1 m)]; ring
    --> ⊢ CC L (ia p) (ia q) (ia r) (ia s) * … = (∑ k ∈ range (2 * L + 1), gre (shl 0 ↑p.fst) (shl 0 ↑q.fst) L * cgm (ia p) (ia q) L k * (gre (shl 0 ↑r.fst) (shl 0 ↑s.fst) L * cgm (ia r) (ia s) L k)) * f L ↑p.fst ↑q.fst ↑r.fst ↑s.fst
    · simp only [CC, sum_mul]; congr! 1; /-> a✝ : x✝ ∈ range (2 * L + 1)  ⊢ cgm (ia p) (ia q) L x✝ * cgm (ia r) (ia s) L x✝ * (gre (shl 0 ↑p.fst) (shl 0 ↑q.fst) L * gre (shl 0 ↑r.fst) (shl 0 ↑s.fst) L * f L ↑p.fst ↑q.fst ↑r.fst ↑s.fst) = gre (shl 0 ↑p.fst) (shl 0 ↑q.fst) L * cgm (ia p) (ia q) L x✝ * (gre (shl 0 ↑r.fst) (shl 0 ↑s.fst) L * cgm (ia r) (ia s) L x✝) * f L ↑p.fst ↑q.fst ↑r.fst ↑s.fst -/ ring
  --> o : ¬ok4 L ↑p.fst ↑q.fst ↑r.fst ↑s.fst = 1  ⊢ Ap 30 … (CC L (ia p) (ia q) (ia r) (ia s) * 0)
  · refine Ap.zero.cast le_rfl (sum_eq_zero fun M m => ?_) (mul_zero _)
    --> ef : f = fun L p q r s => if (p < n ∧ r < n) ∧ q < m✝ ∧ s < m✝ then … else 0
    --> z : (↑p.fst < n ∧ ↑r.fst < n) ∧ ↑q.fst < m✝ ∧ ↑s.fst < m✝;  M : ℕ;  m : M ∈ range (2 * L + 1)
    --> ⊢ gaunt (ia r) (ia s) (L * L + M) * (slat kind (lq (L * L + M)) (cv 45 (c ↑p.fst) (d ↑q.fst)) (cv 45 (c ↑r.fst) (d ↑s.fst)) * gaunt (ia p) (ia q) (L * L + M)) = 0
    by_contra w
    --> w : ¬gaunt (ia r) (ia s) (L * L + M) * (slat kind (lq (L * L + M)) (cv 45 (c ↑p.fst) (d ↑q.fst)) (cv 45 (c ↑r.fst) (d ↑s.fst)) * gaunt (ia p) (ia q) (L * L + M)) = 0
    --> ⊢ False
    have a := gaunt_tri (left_ne_zero_of_mul w); have b := gaunt_tri (right_ne_zero_of_mul (right_ne_zero_of_mul w))
    --> a : lq (L * L + M) ≤ lq (ia r) + lq (ia s) ∧ lq (ia r) ≤ lq (ia s) + lq (L * L + M) ∧ lq (ia s) ≤ lq (ia r) + lq (L * L + M) ∧ (lq (ia r) + lq (ia s) + lq (L * L + M)) % 2 = 0
    --> b : lq (L * L + M) ≤ lq (ia p) + lq (ia q) ∧ lq (ia p) ≤ lq (ia q) + lq (L * L + M) ∧ lq (ia q) ≤ lq (ia p) + lq (L * L + M) ∧ (lq (ia p) + lq (ia q) + lq (L * L + M)) % 2 = 0
    simp only [lq_add (mem_range.1 m), lq_ia, ok4_iff, tr3_iff] at a b o; omega
theorem ex_psd (h : ∀ J < 2 * NL, Numerics.psd (npr J) (prs f J)) (v : Idx 0 × Idx 0 → ℝ) : 0 ≤ quad (fun I J : Idx 0 × Idx 0 => ex f I.1 I.2 J.1 J.2) v := by
  let ok (L x : ℕ) (I : Idx 0 × Idx 0) := tr3 (shl 0 I.1.1) (shl 0 I.2.1) L = 1 ∧ (shl 0 I.1.1 + shl 0 I.2.1) % 2 = x
  have e (I J : Idx 0 × Idx 0) : ex f I.1 I.2 J.1 J.2 = ∑ L ∈ range NL, ∑ M ∈ range (2 * L + 1), ∑ x ∈ range 2,
      if ok L x I then if ok L x J then cgm (ia I.1) (ia I.2) L M * cgm (ia J.1) (ia J.2) L M * f L I.1.1 I.2.1 J.1.1 J.2.1 else 0 else 0 := by
    simp only [ex, CC, sum_mul]; congr! 2
    --> x✝¹ : ℕ;  a✝¹ : x✝¹ ∈ range NL;  x✝ : ℕ;  a✝ : x✝ ∈ range (2 * x✝¹ + 1)
    --> ⊢ cgm (ia I.1) (ia I.2) x✝¹ x✝ * cgm (ia J.1) (ia J.2) x✝¹ x✝ * cut f x✝¹ ↑I.1.fst ↑I.2.fst ↑J.1.fst ↑J.2.fst = ∑ x ∈ range 2, if ok x✝¹ x I then if ok x✝¹ x J then cgm (ia I.1) (ia I.2) x✝¹ x✝ * cgm (ia J.1) (ia J.2) x✝¹ x✝ * f x✝¹ ↑I.1.fst ↑I.2.fst ↑J.1.fst ↑J.2.fst else 0 else 0
    rw [sum_eq_single_of_mem ((shl 0 I.1.1 + shl 0 I.2.1) % 2) (mem_range.2 (by omega)) fun x _ z => if_neg fun h => z h.2.symm]
    --> ⊢ … = if ok x✝¹ ((shl 0 ↑I.1.fst + shl 0 ↑I.2.fst) % 2) I then if ok x✝¹ ((shl 0 ↑I.1.fst + shl 0 ↑I.2.fst) % 2) J then … else 0 else 0
    simp only [cut, ok4_iff, ok, and_true, ← ite_and, mul_ite, mul_zero]
  simp only [e]; rw [qsum _ fun L _ => qsum _ fun M _ => qsum _ fun x _ => rfl]
  --> ⊢ 0 ≤ ∑ k ∈ range NL, ∑ k_1 ∈ range (2 * k + 1), ∑ k_2 ∈ range 2, quad (fun I J => if ok k k_2 I then if ok k k_2 J then cgm (ia I.1) (ia I.2) k k_1 * cgm (ia J.1) (ia J.2) k k_1 * f k ↑I.1.fst ↑I.2.fst ↑J.1.fst ↑J.2.fst else 0 else 0) v
  refine sum_nonneg fun L l => sum_nonneg fun M _ => sum_nonneg fun x hx => ?_
  --> L : ℕ;  l : L ∈ range NL;  M : ℕ;  x✝ : M ∈ range (2 * L + 1);  x : ℕ;  hx : x ∈ range 2
  --> ⊢ 0 ≤ quad (fun I J => if ok L x I then if ok L x J then cgm (ia I.1) (ia I.2) L M * cgm (ia J.1) (ia J.2) L M * f L ↑I.1.fst ↑I.2.fst ↑J.1.fst ↑J.2.fst else 0 else 0) v
  have P (I J : Subtype (ok L x)) := pix_ok H l (a := I.1.1.1) (b := I.1.2.1) (c := J.1.1.1) (d := J.1.2.1) (ok4_iff.2 ⟨I.2.1, J.2.1, J.2.2.trans I.2.2.symm⟩) f
  --> P : ∀ (I J : Subtype (ok L x)), (pix L ↑(↑I).1.fst ↑(↑I).2.fst < npr (jix L ↑(↑I).1.fst ↑(↑I).2.fst) ∧ pix L ↑(↑J).1.fst ↑(↑J).2.fst < npr (jix L ↑(↑I).1.fst ↑(↑I).2.fst)) ∧ prs f (jix L ↑(↑I).1.fst ↑(↑I).2.fst) (pix L ↑(↑I).1.fst ↑(↑I).2.fst) (pix L ↑(↑J).1.fst ↑(↑J).2.fst) = f L ↑(↑I).1.fst ↑(↑I).2.fst ↑(↑J).1.fst ↑(↑J).2.fst
  simp only [jix, fun I : Subtype (ok L x) => I.2.2] at P
  --> P : ∀ (I J : Subtype (ok L x)), (pix L ↑(↑I).1.fst ↑(↑I).2.fst < npr (2 * L + x) ∧ pix L ↑(↑J).1.fst ↑(↑J).2.fst < npr (2 * L + x)) ∧ prs f (2 * L + x) (pix L ↑(↑I).1.fst ↑(↑I).2.fst) (pix L ↑(↑J).1.fst ↑(↑J).2.fst) = …
  refine (psd_comp (h (2 * L + x) (by simp at l hx; omega)) (fun I : Subtype (ok L x) => pix L I.1.1.1 I.1.2.1) (fun I => (P I I).1.1) fun I => cgm (ia I.1.1) (ia I.1.2) L M * v I).trans_eq ?_
  --> ⊢ (quad (fun i j => prs f (2 * L + x) (pix L ↑(↑i).1.fst ↑(↑i).2.fst) (pix L ↑(↑j).1.fst ↑(↑j).2.fst)) fun I => cgm (ia (↑I).1) (ia (↑I).2) L M * v ↑I) = …
  simp only [quad, fun I J => (P I J).2, ite_mul, zero_mul, ← ite_sum_zero]
  --> ⊢ ∑ x_1, ∑ x_2, f L ↑(↑x_1).1.fst ↑(↑x_1).2.fst ↑(↑x_2).1.fst ↑(↑x_2).2.fst * (cgm (ia (↑x_1).1) (ia (↑x_1).2) L M * v ↑x_1 * (cgm (ia (↑x_2).1) (ia (↑x_2).2) L M * v ↑x_2)) = ∑ x_1, if ok L x x_1 then ∑ x_2, if ok L x x_2 then cgm (ia x_1.1) (ia x_1.2) L M * cgm (ia x_2.1) (ia x_2.2) L M * f L ↑x_1.1.fst ↑x_1.2.fst ↑x_2.1.fst ↑x_2.2.fst * (v x_1 * v x_2) else 0 else 0
  simp only [← sum_filter, sum_subtype (p := ok L x) (univ.filter (ok L x)) (by simp)]; congr! 2; /-> x✝¹ : Subtype (ok L x);  a✝¹ : x✝¹ ∈ univ;  x✝ : Subtype (ok L x);  a✝ : x✝ ∈ univ  ⊢ f L ↑(↑x✝¹).1.fst ↑(↑x✝¹).2.fst ↑(↑x✝).1.fst ↑(↑x✝).2.fst * (cgm (ia (↑x✝¹).1) (ia (↑x✝¹).2) L M * v ↑x✝¹ * (cgm (ia (↑x✝).1) (ia (↑x✝).2) L M * v ↑x✝)) = cgm (ia (↑x✝¹).1) (ia (↑x✝¹).2) L M * cgm (ia (↑x✝).1) (ia (↑x✝).2) L M * f L ↑(↑x✝¹).1.fst ↑(↑x✝¹).2.fst ↑(↑x✝).1.fst ↑(↑x✝).2.fst * (v ↑x✝¹ * v ↑x✝) -/ ring
end
end NI
end

-- Module Pair
section
namespace NI
open QM Finset
noncomputable section
variable {ι K : Type*} [Fintype ι] [DecidableEq ι] {γ : ι → ι → ℝ} {Γ : T4 ι}
def pr (Γ T : T4 ι) : ℝ := ∑ a, ∑ b, ∑ c, ∑ d, T a b c d * Γ a b c d
def p1 (γ k : ι → ι → ℝ) : ℝ := ∑ a, ∑ b, k a b * γ a b
theorem pr_add (T U : T4 ι) : pr Γ (fun a b c d => T a b c d + U a b c d) = pr Γ T + pr Γ U := by simp only [pr, add_mul, sum_add_distrib]
theorem pr_mul (w : ℝ) (T : T4 ι) : pr Γ (fun a b c d => w * T a b c d) = w * pr Γ T := by simp only [pr, mul_sum, mul_assoc]
theorem pr_sum (s : Finset K) (T : K → T4 ι) : pr Γ (fun a b c d => ∑ k ∈ s, T k a b c d) = ∑ k ∈ s, pr Γ (T k) := by
  simp only [pr, sum_mul, sum_comm (s := (univ : Finset ι)) (t := s)]
theorem p1_add (T U : ι → ι → ℝ) : p1 γ (fun a b => T a b + U a b) = p1 γ T + p1 γ U := by simp only [p1, add_mul, sum_add_distrib]
theorem p1_sub (T U : ι → ι → ℝ) : p1 γ (fun a b => T a b - U a b) = p1 γ T - p1 γ U := by simp only [p1, sub_mul, sum_sub_distrib]
theorem p1_mul (w : ℝ) (T : ι → ι → ℝ) : p1 γ (fun a b => w * T a b) = w * p1 γ T := by simp only [p1, mul_sum, mul_assoc]
theorem p1_sum (s : Finset K) (T : K → ι → ι → ℝ) : p1 γ (fun a b => ∑ k ∈ s, T k a b) = ∑ k ∈ s, p1 γ (T k) := by
  simp only [p1, sum_mul, sum_comm (s := (univ : Finset ι)) (t := s)]
theorem p1_kd (t : ι → ℝ) : p1 γ (fun a b => if a = b then t a else 0) = ∑ a, t a * γ a a := by simp [p1]
open scoped MatrixOrder in
theorem p1_psd {k : ι → ι → ℝ} (s : ∀ p q, γ p q = γ q p) (h : ∀ v, 0 ≤ quad γ v) (hk : ∀ v, 0 ≤ quad k v) : 0 ≤ p1 γ k := by
  have : (Matrix.of γ).PosSemidef := .of_dotProduct_mulVec_nonneg (by ext a b; exact s b a) fun v => (h v).trans_eq (by
    --> v : ι → ℝ  ⊢ quad γ v = star v ⬝ᵥ (Matrix.of γ).mulVec v
    simp only [quad, dotProduct, Matrix.mulVec, mul_sum, star_trivial, Matrix.of_apply]; congr! 2; /-> x✝¹ : ι;  a✝¹ : x✝¹ ∈ univ;  x✝ : ι;  a✝ : x✝ ∈ univ  ⊢ γ x✝¹ x✝ * (v x✝¹ * v x✝) = v x✝¹ * (γ x✝¹ x✝ * v x✝) -/ ring)
  obtain ⟨B, e⟩ := CStarAlgebra.nonneg_iff_eq_star_mul_self.1 this.nonneg
  --> B : Matrix ι ι ℝ;  e : Matrix.of γ = star B * B
  have e (a b) : γ a b = ∑ x, B x a * B x b := congrFun₂ e a b
  refine (sum_nonneg fun x (_ : x ∈ univ) => hk (B x)).trans_eq ?_
  --> ⊢ ∑ i, quad k (B i) = p1 γ k
  simp only [quad, p1, e, mul_sum]; rw [sum_comm]; refine sum_congr rfl fun _ _ => ?_; /-> x✝¹ : ι;  x✝ : x✝¹ ∈ univ  ⊢ ∑ x, ∑ j, k x✝¹ j * (B x x✝¹ * B x j) = ∑ x, ∑ i, k x✝¹ x * (B i x✝¹ * B i x) -/ rw [sum_comm]
def mm (T : T4 ι) : T4 ι := fun p q r s => ∑ x, ∑ y, T p q x y * T r s x y
def mG2 (X : T4 ι) : T4 ι := mm fun a b x y => X x a b y
def mG1 (X : T4 ι) : T4 ι := fun a b c d => 1 / 2 * mm (fun a b x y => 2 * X x a y b + -1 * X x a b y) a b c d + -1 / 2 * mG2 X a b c d
def mL (A : ι → ι → ℝ) (X : T4 ι) : T4 ι := fun a b c d => ∑ x, A x a * X x b c d
def sos2 (A B : ι → ι → ℝ) (X : T4 ι) : T4 ι := fun a b c d =>
  mm (fun a b x y => X x y a b) a b c d + (2 * mL A X a b c d + -2 * mL B X a b c d) + (mG1 X a c d b + -1 * mG2 X a d c b)
def sosN (B : ι → ι → ℝ) (X : T4 ι) : T4 ι := fun a b c d => 4 * mL B X b a d c + -2 * mL B X b a c d + (1 / 2 * mG1 X a b c d + mG2 X a b c d)
theorem s5 (F : ι → ι → ι → ι → ι → ℝ) : ∑ a, ∑ b, ∑ c, ∑ d, ∑ e, F a b c d e = ∑ x : ι × ι × ι × ι × ι, F x.1 x.2.1 x.2.2.1 x.2.2.2.1 x.2.2.2.2 := by
  simp only [Fintype.sum_prod_type]
theorem s4 (F : T4 ι) : ∑ a, ∑ b, ∑ c, ∑ d, F a b c d = ∑ x : ι × ι × ι × ι, F x.1 x.2.1 x.2.2.1 x.2.2.2 := by simp only [Fintype.sum_prod_type]
theorem s3 (F : ι → ι → ι → ℝ) : ∑ a, ∑ b, ∑ c, F a b c = ∑ x : ι × ι × ι, F x.1 x.2.1 x.2.2 := by simp only [Fintype.sum_prod_type]
theorem Rdm.one (R : Rdm γ Γ) (A B : ι → ℝ) (X : ι → ι → ι → ℝ) : 0 ≤ 2 * ∑ a, B a * B a + p1 γ (fun a b => A a * A b) - p1 γ (fun a b => B a * B b)
    + 2 * pr Γ (fun a b c d => A a * X b c d) - 2 * pr Γ (fun a b c d => B a * X b c d) + ∑ y, (4 * p1 γ (fun a b => B y * X a y b) - 2 * p1 γ (fun a b => B y * X a b y)
    + 2 * ∑ z, p1 γ (fun a b => X a y z * X b y z) - ∑ z, p1 γ (fun a b => X a y z * X b z y)
    + pr Γ (fun a b c d => X y a b * X y c d) + 2 * pr Γ (fun a b c d => X a y c * X d y b) - pr Γ (fun a b c d => X a d y * X c b y)
    - pr Γ (fun a b c d => X a y c * X d b y) - pr Γ (fun a b c d => X a c y * X d y b)) := by
  have h1 : quad (fun I J : ι × ι × ι => kd I.1 J.1 * Γ I.2.1 I.2.2 J.2.1 J.2.2) (fun I => X I.1 I.2.1 I.2.2) = ∑ y, pr Γ fun a b c d => X y a b * X y c d := by
    simp only [quad, pr, kd, Fintype.sum_prod_type, ite_mul, mul_ite, zero_mul, mul_zero, one_mul, sum_ite_irrel, sum_const_zero, sum_ite_eq, mem_univ, if_true]
    --> ⊢ ∑ x, ∑ x_1, ∑ x_2, ∑ x_3, ∑ x_4, Γ x_1 x_2 x_3 x_4 * (X x x_1 x_2 * X x x_3 x_4) = ∑ y, ∑ x, ∑ x_1, ∑ x_2, ∑ x_3, X y x x_1 * X y x_2 x_3 * Γ x x_1 x_2 x_3
    rw [s5, s5]; /-> ⊢ ∑ x, Γ x.2.1 x.2.2.1 x.2.2.2.1 x.2.2.2.2 * (X x.1 x.2.1 x.2.2.1 * X x.1 x.2.2.2.1 x.2.2.2.2) = ∑ x, X x.1 x.2.1 x.2.2.1 * X x.1 x.2.2.2.1 x.2.2.2.2 * Γ x.2.1 x.2.2.1 x.2.2.2.1 x.2.2.2.2 -/ exact Fintype.sum_equiv ⟨fun (y,a,b,c,d) => (y,a,b,c,d), fun (y,a,b,c,d) => (y,a,b,c,d), fun _ => rfl, fun _ => rfl⟩ _ _ fun _ => by simp only [Equiv.coe_fn_mk]; /-> x✝ : ι × ι × ι × ι × ι  ⊢ Γ x✝.2.1 x✝.2.2.1 x✝.2.2.2.1 x✝.2.2.2.2 * (X x✝.1 x✝.2.1 x✝.2.2.1 * X x✝.1 x✝.2.2.2.1 x✝.2.2.2.2) = X x✝.1 x✝.2.1 x✝.2.2.1 * X x✝.1 x✝.2.2.2.1 x✝.2.2.2.2 * Γ x✝.2.1 x✝.2.2.1 x✝.2.2.2.1 x✝.2.2.2.2 -/ ring
  have h2 : quad (fun I J : ι × ι × ι => kd I.2.1 J.2.1 * Γ I.1 J.2.2 I.2.2 J.1) (fun I => X I.1 I.2.1 I.2.2) = ∑ y, pr Γ fun a b c d => X a y c * X d y b := by
    simp only [quad, pr, kd, Fintype.sum_prod_type, ite_mul, mul_ite, zero_mul, mul_zero, one_mul, sum_ite_irrel, sum_const_zero, sum_ite_eq, mem_univ, if_true]
    --> ⊢ ∑ x, ∑ x_1, ∑ x_2, ∑ x_3, ∑ x_4, Γ x x_4 x_2 x_3 * (X x x_1 x_2 * X x_3 x_1 x_4) = ∑ y, ∑ x, ∑ x_1, ∑ x_2, ∑ x_3, X x y x_2 * X x_3 y x_1 * Γ x x_1 x_2 x_3
    rw [s5, s5]; /-> ⊢ ∑ x, Γ x.1 x.2.2.2.2 x.2.2.1 x.2.2.2.1 * (X x.1 x.2.1 x.2.2.1 * X x.2.2.2.1 x.2.1 x.2.2.2.2) = ∑ x, X x.2.1 x.1 x.2.2.2.1 * X x.2.2.2.2 x.1 x.2.2.1 * Γ x.2.1 x.2.2.1 x.2.2.2.1 x.2.2.2.2 -/ exact Fintype.sum_equiv ⟨fun (a,y,c,d,b) => (y,a,b,c,d), fun (y,a,b,c,d) => (a,y,c,d,b), fun _ => rfl, fun _ => rfl⟩ _ _ fun _ => by simp only [Equiv.coe_fn_mk]; /-> x✝ : ι × ι × ι × ι × ι  ⊢ Γ x✝.1 x✝.2.2.2.2 x✝.2.2.1 x✝.2.2.2.1 * (X x✝.1 x✝.2.1 x✝.2.2.1 * X x✝.2.2.2.1 x✝.2.1 x✝.2.2.2.2) = X x✝.1 x✝.2.1 x✝.2.2.1 * X x✝.2.2.2.1 x✝.2.1 x✝.2.2.2.2 * Γ x✝.1 x✝.2.2.2.2 x✝.2.2.1 x✝.2.2.2.1 -/ ring
  have h3 : quad (fun I J : ι × ι × ι => kd I.2.2 J.2.2 * Γ I.1 J.2.1 J.1 I.2.1) (fun I => X I.1 I.2.1 I.2.2) = ∑ y, pr Γ fun a b c d => X a d y * X c b y := by
    simp only [quad, pr, kd, Fintype.sum_prod_type, ite_mul, mul_ite, zero_mul, mul_zero, one_mul, sum_ite_irrel, sum_const_zero, sum_ite_eq, mem_univ, if_true]
    --> ⊢ ∑ x, ∑ x_1, ∑ x_2, ∑ x_3, ∑ x_4, Γ x x_4 x_3 x_1 * (X x x_1 x_2 * X x_3 x_4 x_2) = ∑ y, ∑ x, ∑ x_1, ∑ x_2, ∑ x_3, X x x_3 y * X x_2 x_1 y * Γ x x_1 x_2 x_3
    rw [s5, s5]; /-> ⊢ ∑ x, Γ x.1 x.2.2.2.2 x.2.2.2.1 x.2.1 * (X x.1 x.2.1 x.2.2.1 * X x.2.2.2.1 x.2.2.2.2 x.2.2.1) = ∑ x, X x.2.1 x.2.2.2.2 x.1 * X x.2.2.2.1 x.2.2.1 x.1 * Γ x.2.1 x.2.2.1 x.2.2.2.1 x.2.2.2.2 -/ exact Fintype.sum_equiv ⟨fun (a,d,y,c,b) => (y,a,b,c,d), fun (y,a,b,c,d) => (a,d,y,c,b), fun _ => rfl, fun _ => rfl⟩ _ _ fun _ => by simp only [Equiv.coe_fn_mk]; /-> x✝ : ι × ι × ι × ι × ι  ⊢ Γ x✝.1 x✝.2.2.2.2 x✝.2.2.2.1 x✝.2.1 * (X x✝.1 x✝.2.1 x✝.2.2.1 * X x✝.2.2.2.1 x✝.2.2.2.2 x✝.2.2.1) = X x✝.1 x✝.2.1 x✝.2.2.1 * X x✝.2.2.2.1 x✝.2.2.2.2 x✝.2.2.1 * Γ x✝.1 x✝.2.2.2.2 x✝.2.2.2.1 x✝.2.1 -/ ring
  have h4 : quad (fun I J : ι × ι × ι => kd I.2.1 J.2.2 * Γ I.1 J.2.1 I.2.2 J.1) (fun I => X I.1 I.2.1 I.2.2) = ∑ y, pr Γ fun a b c d => X a y c * X d b y := by
    simp only [quad, pr, kd, Fintype.sum_prod_type, ite_mul, mul_ite, zero_mul, mul_zero, one_mul, sum_ite_irrel, sum_const_zero, sum_ite_eq, mem_univ, if_true]
    --> ⊢ ∑ x, ∑ x_1, ∑ x_2, ∑ x_3, ∑ x_4, Γ x x_4 x_2 x_3 * (X x x_1 x_2 * X x_3 x_4 x_1) = ∑ y, ∑ x, ∑ x_1, ∑ x_2, ∑ x_3, X x y x_2 * X x_3 x_1 y * Γ x x_1 x_2 x_3
    rw [s5, s5]; /-> ⊢ ∑ x, Γ x.1 x.2.2.2.2 x.2.2.1 x.2.2.2.1 * (X x.1 x.2.1 x.2.2.1 * X x.2.2.2.1 x.2.2.2.2 x.2.1) = ∑ x, X x.2.1 x.1 x.2.2.2.1 * X x.2.2.2.2 x.2.2.1 x.1 * Γ x.2.1 x.2.2.1 x.2.2.2.1 x.2.2.2.2 -/ exact Fintype.sum_equiv ⟨fun (a,y,c,d,b) => (y,a,b,c,d), fun (y,a,b,c,d) => (a,y,c,d,b), fun _ => rfl, fun _ => rfl⟩ _ _ fun _ => by simp only [Equiv.coe_fn_mk]; /-> x✝ : ι × ι × ι × ι × ι  ⊢ Γ x✝.1 x✝.2.2.2.2 x✝.2.2.1 x✝.2.2.2.1 * (X x✝.1 x✝.2.1 x✝.2.2.1 * X x✝.2.2.2.1 x✝.2.2.2.2 x✝.2.1) = X x✝.1 x✝.2.1 x✝.2.2.1 * X x✝.2.2.2.1 x✝.2.2.2.2 x✝.2.1 * Γ x✝.1 x✝.2.2.2.2 x✝.2.2.1 x✝.2.2.2.1 -/ ring
  have h5 : quad (fun I J : ι × ι × ι => kd I.2.2 J.2.1 * Γ I.1 J.2.2 I.2.1 J.1) (fun I => X I.1 I.2.1 I.2.2) = ∑ y, pr Γ fun a b c d => X a c y * X d y b := by
    simp only [quad, pr, kd, Fintype.sum_prod_type, ite_mul, mul_ite, zero_mul, mul_zero, one_mul, sum_ite_irrel, sum_const_zero, sum_ite_eq, mem_univ, if_true]
    --> ⊢ ∑ x, ∑ x_1, ∑ x_2, ∑ x_3, ∑ x_4, Γ x x_4 x_1 x_3 * (X x x_1 x_2 * X x_3 x_2 x_4) = ∑ y, ∑ x, ∑ x_1, ∑ x_2, ∑ x_3, X x x_2 y * X x_3 y x_1 * Γ x x_1 x_2 x_3
    rw [s5, s5]; /-> ⊢ ∑ x, Γ x.1 x.2.2.2.2 x.2.1 x.2.2.2.1 * (X x.1 x.2.1 x.2.2.1 * X x.2.2.2.1 x.2.2.1 x.2.2.2.2) = ∑ x, X x.2.1 x.2.2.2.1 x.1 * X x.2.2.2.2 x.1 x.2.2.1 * Γ x.2.1 x.2.2.1 x.2.2.2.1 x.2.2.2.2 -/ exact Fintype.sum_equiv ⟨fun (a,c,y,d,b) => (y,a,b,c,d), fun (y,a,b,c,d) => (a,c,y,d,b), fun _ => rfl, fun _ => rfl⟩ _ _ fun _ => by simp only [Equiv.coe_fn_mk]; /-> x✝ : ι × ι × ι × ι × ι  ⊢ Γ x✝.1 x✝.2.2.2.2 x✝.2.1 x✝.2.2.2.1 * (X x✝.1 x✝.2.1 x✝.2.2.1 * X x✝.2.2.2.1 x✝.2.2.1 x✝.2.2.2.2) = X x✝.1 x✝.2.1 x✝.2.2.1 * X x✝.2.2.2.1 x✝.2.2.1 x✝.2.2.2.2 * Γ x✝.1 x✝.2.2.2.2 x✝.2.1 x✝.2.2.2.1 -/ ring
  have h6 : quad (fun I J : ι × ι × ι => kd I.2.1 J.2.1 * kd I.2.2 J.2.2 * γ I.1 J.1) (fun I => X I.1 I.2.1 I.2.2) = ∑ y, ∑ z, p1 γ fun a b => X a y z * X b y z := by
    simp only [quad, p1, kd, Fintype.sum_prod_type, ite_mul, mul_ite, zero_mul, mul_zero, one_mul, sum_ite_irrel, sum_const_zero, sum_ite_eq, mem_univ, if_true]
    --> ⊢ ∑ x, ∑ x_1, ∑ x_2, ∑ x_3, γ x x_3 * (X x x_1 x_2 * X x_3 x_1 x_2) = ∑ x, ∑ z, ∑ x_1, ∑ x_2, X x_1 x z * X x_2 x z * γ x_1 x_2
    all_goals rw [s4, s4]; exact Fintype.sum_equiv ⟨fun (a,y,z,b) => (y,z,a,b), fun (y,z,a,b) => (a,y,z,b), fun _ => rfl, fun _ => rfl⟩ _ _ fun _ => by simp only [Equiv.coe_fn_mk]; ring
  have h7 : quad (fun I J : ι × ι × ι => kd I.2.1 J.2.2 * kd I.2.2 J.2.1 * γ I.1 J.1) (fun I => X I.1 I.2.1 I.2.2) = ∑ y, ∑ z, p1 γ fun a b => X a y z * X b z y := by
    simp only [quad, p1, kd, Fintype.sum_prod_type, ite_mul, mul_ite, zero_mul, mul_zero, one_mul, sum_ite_irrel, sum_const_zero, sum_ite_eq, mem_univ, if_true]
    --> ⊢ ∑ x, ∑ x_1, ∑ x_2, ∑ x_3, γ x x_3 * (X x x_1 x_2 * X x_3 x_2 x_1) = ∑ x, ∑ z, ∑ x_1, ∑ x_2, X x_1 x z * X x_2 z x * γ x_1 x_2
    all_goals rw [s4, s4]; exact Fintype.sum_equiv ⟨fun (a,y,z,b) => (y,z,a,b), fun (y,z,a,b) => (a,y,z,b), fun _ => rfl, fun _ => rfl⟩ _ _ fun _ => by simp only [Equiv.coe_fn_mk]; ring
  have h8 : ∑ q, ∑ I : ι × ι × ι, B q * X I.1 I.2.1 I.2.2 * (kd q I.2.1 * γ I.1 I.2.2) = ∑ y, p1 γ fun a b => B y * X a y b := by
    simp only [quad, p1, kd, Fintype.sum_prod_type, ite_mul, mul_ite, zero_mul, mul_zero, one_mul, sum_ite_irrel, sum_const_zero, sum_ite_eq, mem_univ, if_true]
    all_goals rw [s3, s3]; exact Fintype.sum_equiv ⟨fun (y,a,b) => (y,a,b), fun (y,a,b) => (y,a,b), fun _ => rfl, fun _ => rfl⟩ _ _ fun _ => by simp only [Equiv.coe_fn_mk]; ring
  have h9 : ∑ q, ∑ I : ι × ι × ι, B q * X I.1 I.2.1 I.2.2 * (kd q I.2.2 * γ I.1 I.2.1) = ∑ y, p1 γ fun a b => B y * X a b y := by
    simp only [quad, p1, kd, Fintype.sum_prod_type, ite_mul, mul_ite, zero_mul, mul_zero, one_mul, sum_ite_irrel, sum_const_zero, sum_ite_eq, mem_univ, if_true]
    all_goals rw [s3, s3]; exact Fintype.sum_equiv ⟨fun (y,a,b) => (y,a,b), fun (y,a,b) => (y,a,b), fun _ => rfl, fun _ => rfl⟩ _ _ fun _ => by simp only [Equiv.coe_fn_mk]; ring
  have h0 (B : ι → ℝ) : ∑ q, ∑ I : ι × ι × ι, B q * X I.1 I.2.1 I.2.2 * Γ q I.1 I.2.1 I.2.2 = pr Γ fun a b c d => B a * X b c d := by simp only [pr, Fintype.sum_prod_type]
  have g (B : ι → ℝ) : quad γ B = p1 γ fun a b => B a * B b := by unfold quad p1; congr! 2; /-> x✝¹ : ι;  a✝¹ : x✝¹ ∈ univ;  x✝ : ι;  a✝ : x✝ ∈ univ  ⊢ γ x✝¹ x✝ * (B x✝¹ * B x✝) = (fun a b => B a * B b) x✝¹ x✝ * γ x✝¹ x✝ -/ ring
  have k : quad (fun p q => 2 * kd p q - γ p q) B = 2 * ∑ a, B a * B a - quad γ B := by
    simp [quad, kd, mul_sub, sub_mul, mul_sum]
  simp only [sum_add_distrib, sum_sub_distrib, ← mul_sum]
  rw [← h1, ← h2, ← h3, ← h4, ← h5, ← h6, ← h7, ← h8, ← h9, ← h0, ← h0, ← g, ← g]
  refine (R.sos A B fun I => X I.1 I.2.1 I.2.2).trans_eq ?_
  rw [k]; simp only [quad, mul_add, add_mul, mul_sub, sub_mul, sum_add_distrib, sum_sub_distrib, mul_assoc, mul_left_comm _ (2 : ℝ), ← mul_sum (a := (2 : ℝ))]; ring
theorem Rdm.all (R : Rdm γ Γ) (A B : ι → ι → ℝ) (X : T4 ι) : 0 ≤ 2 * ∑ a, ∑ x, B x a * B x a + p1 γ (fun a b => ∑ x, A x a * A x b) - p1 γ (fun a b => ∑ x, B x a * B x b)
    + p1 γ (fun a b => ∑ r, sosN B X a r b r) + pr Γ (sos2 A B X) := by
  have g (a b c d) : mG1 X a b c d = 2 * ∑ x, ∑ y, X x a y b * X x c y d + -1 * ∑ x, ∑ y, X x a y b * X x c d y + -1 * ∑ x, ∑ y, X x a b y * X x c y d := by
    simp only [mG1, mG2, mm, mul_sum, ← sum_add_distrib]; congr! 2; /-> a✝¹ : x✝¹ ∈ univ;  a✝ : x✝ ∈ univ  ⊢ 1 / 2 * ((2 * X x✝¹ a x✝ b + -1 * X x✝¹ a b x✝) * (2 * X x✝¹ c x✝ d + -1 * X x✝¹ c d x✝)) + -1 / 2 * (X x✝¹ a b x✝ * X x✝¹ c d x✝) = 2 * (X x✝¹ a x✝ b * X x✝¹ c x✝ d) + -1 * (X x✝¹ a x✝ b * X x✝¹ c d x✝) + -1 * (X x✝¹ a b x✝ * X x✝¹ c x✝ d) -/ ring
  have n (a b) : ∑ r, sosN B X a r b r = 4 * ∑ x, ∑ y, B x y * X x a y b + -2 * ∑ x, ∑ y, B x y * X x a b y
      + 2 * ∑ x, ∑ y, ∑ z, X x a y z * X x b y z + -1 * ∑ x, ∑ y, ∑ z, X x a y z * X x b z y := by
    simp only [sosN, g, mG2, mm, mL, mul_sum, ← sum_add_distrib]; rw [sum_comm]; refine sum_congr rfl fun x _ => ?_
    --> x : ι;  x✝ : x ∈ univ
    --> ⊢ ∑ x_1, (4 * (B x x_1 * X x a x_1 b) + -2 * (B x x_1 * X x a b x_1) + ∑ x_2, (1 / 2 * (2 * (X x a x_2 x_1 * X x b x_2 x_1) + -1 * (X x a x_2 x_1 * X x b x_1 x_2) + -1 * (X x a x_1 x_2 * X x b x_2 x_1)) + X x a x_1 x_2 * X x b x_1 x_2)) = ∑ x_1, (4 * (B x x_1 * X x a x_1 b) + -2 * (B x x_1 * X x a b x_1) + ∑ i, 2 * (X x a x_1 i * X x b x_1 i) + ∑ i, -1 * (X x a x_1 i * X x b i x_1))
    simp only [sum_add_distrib, ← mul_sum]
    --> ⊢ 4 * ∑ i, B x i * X x a i b + -2 * ∑ i, B x i * X x a b i + (1 / 2 * (2 * ∑ i, ∑ i_1, X x a i_1 i * X x b i_1 i + -1 * ∑ i, ∑ i_1, X x a i_1 i * X x b i i_1 + -1 * ∑ i, ∑ i_1, X x a i i_1 * X x b i_1 i) + ∑ x_1, ∑ x_2, X x a x_1 x_2 * X x b x_1 x_2) = 4 * ∑ i, B x i * X x a i b + -2 * ∑ i, B x i * X x a b i + 2 * ∑ x_1, ∑ x_2, X x a x_1 x_2 * X x b x_1 x_2 + -1 * ∑ i, ∑ i_1, X x a i i_1 * X x b i_1 i
    rw [sum_comm (f := fun z y => X x a y z * X x b y z), sum_comm (f := fun z y => X x a y z * X x b z y)]; /-> ⊢ … + (1 / 2 * (2 * ∑ y, ∑ x_1, X x a y x_1 * X x b y x_1 + -1 * ∑ y, ∑ x_1, X x a y x_1 * X x b x_1 y + …) + …) = … -/ ring
  refine (sum_nonneg fun x (_ : x ∈ univ) => R.one (A x) (B x) (X x)).trans_eq ?_
  rw [sum_comm (f := fun a x => B x a * B x a)]; unfold sos2
  simp only [n, g, mG2, mm, mL, pr_add, pr_mul, pr_sum, p1_add, p1_mul, p1_sum, sum_add_distrib, sum_sub_distrib, ← mul_sum]; ring
end
end NI
end

-- Module LB
def LB.Facts : Prop :=
  ((Numerics.«NC» ≤ (4 : ℕ)) ∧ (((0 : ℝ) ≤ (Numerics.«par» (2 : ℕ))) ∧ (∀ «s» : ℕ, «s» < (Numerics.«nsh» (0 : ℕ)) → ((Numerics.«shl» (2 : ℕ) «s») = (Numerics.«shl» (0 : ℕ) «s»))))) ∧
  (∀ «a» : ℕ, «a» < (Numerics.«nsh» (0 : ℕ)) → (∀ «b» : ℕ, «b» < (Numerics.«nsh» (0 : ℕ)) → … (the rest restates the numerics in Lean)
section
namespace NI
open QM Finset Numerics Real
noncomputable section
variable (HO : Orb.Facts) (HC : Cert.Facts) (HW : Wave.Facts) (H : Rep.Facts) (F : LB.Facts)
include H in
theorem Rp.sum {n c : ℕ} {T : ℕ → T4 (Idx 0)} {f : ℕ → F5} (hc : c ≤ 4) (h : ∀ k < c, Rp n (T k) (f k)) :
    Rp (n + 2) (fun p q r s => ∑ k ∈ range c, T k p q r s) fun L a b c' d => ∑ k ∈ range c, f k L a b c' d := by
  have C : #(range c) ≤ 2 ^ 2 := by simpa
  refine ⟨fun L l a b c d o => (Ap.sum C fun k e => .of ((h k (mem_range.1 e)).b L l a b c d o)).1,
    fun p q r s => (Ap.sum C fun k e => (h k (mem_range.1 e)).a p q r s).cast le_rfl rfl ?_⟩
  --> p q r s : Idx 0
  --> ⊢ ex (fun L a b c' d => ∑ k ∈ range c, f k L a b c' d) p q r s = ∑ k ∈ range c, ex (f k) p q r s
  simp only [ex, cut, ite_sum_zero, mul_sum]; /-> ⊢ (∑ x ∈ range NL, ∑ i ∈ range c, CC x (ia p) (ia q) (ia r) (ia s) * if ok4 x ↑p.fst ↑q.fst ↑r.fst ↑s.fst = 1 then f i x ↑p.fst ↑q.fst ↑r.fst ↑s.fst else 0) = ∑ k ∈ range c, ∑ L ∈ range NL, CC L (ia p) (ia q) (ia r) (ia s) * if ok4 L ↑p.fst ↑q.fst ↑r.fst ↑s.fst = 1 then f k L ↑p.fst ↑q.fst ↑r.fst ↑s.fst else 0 -/ exact sum_comm
theorem Rp.eqt {n : ℕ} {T : T4 (Idx 0)} {t u : ℕ → ℕ → ℕ → ℝ} (h : Rp n T (gt t)) (e : ∀ J i j, u J i j = t J i j) : Rp n T (gt u) := by
  obtain rfl : u = t := by funext J i j; /-> J i j : ℕ  ⊢ u J i j = t J i j -/ exact e J i j
  exact h
theorem lbUp_eq (J i j : ℕ) : lbUp J i j = ∑ x ∈ range (npr J), lbB J i x * lbS J j x := by
  unfold lbUp; refine sum_congr rfl fun x _ => ?_; split_ifs with h
  --> x : ℕ;  x✝ : x ∈ range (npr J);  h : lbB J i x = 0  ⊢ 0 = lbB J i x * lbS J j x
  · simp [h]
  --> x : ℕ;  x✝ : x ∈ range (npr J);  h : ¬lbB J i x = 0  ⊢ lbB J i x * lbS J j x = lbB J i x * lbS J j x
  · rfl
theorem lbQ_eq (J i j : ℕ) : lbQ J i j = ∑ x ∈ range (npr J), lbB J i x * lbU J j x := by
  unfold lbQ; refine sum_congr rfl fun x _ => ?_; split_ifs with h
  --> x : ℕ;  x✝ : x ∈ range (npr J);  h : lbB J i x = 0  ⊢ 0 = lbB J i x * lbU J j x
  · simp [h]
  --> x : ℕ;  x✝ : x ∈ range (npr J);  h : ¬lbB J i x = 0  ⊢ lbB J i x * lbU J j x = lbB J i x * lbU J j x
  · rfl
theorem lbXX_eq (w J i j : ℕ) : lbXX w J i j = ∑ x ∈ range (npr J), lbX w J i x * lbX w J j x := by
  unfold lbXX lbXXt; split_ifs
  --> h✝² : i < npr J ∧ j < npr J;  h✝¹ : j ≤ i;  h✝ : j ≤ i ∧ i < npr J
  --> ⊢ ∑ k ∈ range (npr J), lbX w J i k * lbX w J j k = ∑ k ∈ range (npr J), lbX w J i k * lbX w J j k
  all_goals first | (exfalso; omega) | with_reducible rfl | exact sum_congr rfl fun _ _ => mul_comm _ _
theorem lbVV_eq (w J i j : ℕ) : lbVV w J i j = ∑ x ∈ range (npr J), lbV w J i x * lbV w J j x := by
  unfold lbVV lbVVt; split_ifs
  --> h✝² : i < npr J ∧ j < npr J;  h✝¹ : j ≤ i;  h✝ : j ≤ i ∧ i < npr J
  --> ⊢ ∑ k ∈ range (npr J), lbV w J i k * lbV w J j k = ∑ k ∈ range (npr J), lbV w J i k * lbV w J j k
  all_goals first | (exfalso; omega) | with_reducible rfl | exact sum_congr rfl fun _ _ => mul_comm _ _
theorem lbZZ_eq (w J i j : ℕ) : lbZZ w J i j = ∑ x ∈ range (npr J), lbZ w J i x * lbZ w J j x := by
  unfold lbZZ lbZZt; split_ifs
  --> h✝² : i < npr J ∧ j < npr J;  h✝¹ : j ≤ i;  h✝ : j ≤ i ∧ i < npr J
  --> ⊢ ∑ k ∈ range (npr J), lbZ w J i k * lbZ w J j k = ∑ k ∈ range (npr J), lbZ w J i k * lbZ w J j k
  all_goals first | (exfalso; omega) | with_reducible rfl | exact sum_congr rfl fun _ _ => mul_comm _ _
include H F in
theorem sos_rp {w : ℕ} (l : w < NC) : Rp 230 (sos2 (one2 (abd w 0)) (one2 (abd w 1)) (ex (gt (xst w)))) (lb2 w) ∧
    Rp 230 (sosN (one2 (abd w 1)) (ex (gt (xst w)))) (lbN w) := by
  have x := Chk.rp (f := gt (xst w)) H (F.2.2.2.1 w l)
  --> x : Rp 25 (ex (gt (xst w))) (gt (xst w))
  generalize ex (gt (xst w)) = X at *
  --> X : T4 (Idx 0);  x : Rp 25 X (gt (xst w))
  --> ⊢ Rp 230 (sos2 (one2 (abd w 0)) (one2 (abd w 1)) X) (lb2 w) ∧ Rp 230 (sosN (one2 (abd w 1)) X) (lbN w)
  have t : Rp _ _ (gt (lbX w)) := x.tr.tab H
  --> t : Rp 25 (fun p q r s => X r s p q) (gt (lbX w))
  have v : Rp _ _ (gt (lbV w)) := ((x.sw H).pan H).tr.tab H
  --> v : Rp (25 + 21 + 13) (fun p q r s => X r p q s) (gt (lbV w))
  have z : Rp _ _ (gt (lbZ w)) := (((x.pan H).tr.smul 2).add (v.smul (-1))).tab H
  --> z : Rp (max (2 + (25 + 13) + 1) (2 + (25 + 21 + 13) + 1) + 1) (fun p q r s => 2 * X r p s q + -1 * X r p q s) (gt (lbZ w))
  have g2 : Rp _ (mG2 X) (gt (lbG2 w)) := ((v.mul H v).eqt (lbVV_eq w)).tab H
  --> g2 : Rp (25 + 21 + 13 + (25 + 21 + 13) + 50) (mG2 X) (gt (lbG2 w))
  have g1 : Rp _ (mG1 X) (gt (lbG1 w)) := ((((z.mul H z).eqt (lbZZ_eq w)).smul (1 / 2)).add (g2.smul (-1 / 2))).tab H
  --> g1 : Rp (max (2 + (max (2 + (25 + 13) + 1) (2 + (25 + 21 + 13) + 1) + 1 + (max (2 + (25 + 13) + 1) (2 + (25 + 21 + 13) + 1) + 1) + 50) + 1) (2 + (25 + 21 + 13 + (25 + 21 + 13) + 50) + 1) + 1) (mG1 X) (gt (lbG1 w))
  have a : Rp _ (mL (one2 (abd w 0)) X) (lbMA w) := x.lmul (A := abd w 0) H (F.2.2.1 w l 0 (by simp))
  --> a : Rp (25 + 31) (mL (one2 (abd w 0)) X) (lbMA w)
  have b : Rp _ (mL (one2 (abd w 1)) X) (lbMB w) := x.lmul (A := abd w 1) H (F.2.2.1 w l 1 (by simp))
  --> b : Rp (25 + 31) (mL (one2 (abd w 1)) X) (lbMB w)
  have m := (b.tr.sw H).tr
  --> m : Rp (25 + 31 + 21) (fun p q r s => mL (one2 (abd w 1)) X q p r s) fun L a b c d => sg3 (shl 0 a) (shl 0 b) L * lbMB w L b a c d
  have r := (((t.mul H t).eqt (lbXX_eq w)).add ((a.smul 2).add (b.smul (-2)))).add (((g1.sw H).pan H).add ((((g2.sw H).pan H).sw H).smul (-1)))
  have s := (((m.sw H).smul 4).add (m.smul (-2))).add ((g1.smul (1 / 2)).add g2)
  exact ⟨r.mono (by norm_num), s.mono (by norm_num)⟩
def zz (p q : Idx 0) : Prop := p.1.1 < 5 ∧ q.1.1 < 5
def wB : T4 (Idx 0) := ex (gt bzt)
def wE : T4 (Idx 0) := fun p q r s => if p.1.1 < 5 ∧ q.1.1 < 5 then eri (phi 0 p) (phi 0 q) (ext2 r) (ext2 s) else 0
def wO : T4 (Idx 0) := fun p q r s => if (p.1.1 < 5 ∧ q.1.1 < 5) ∧ r.1.1 < 5 ∧ s.1.1 < 5 then eri (phi 0 p) (phi 0 q) (phi 0 r) (phi 0 s) else 0
def wZ : T4 (Idx 0) := fun p q r s => (if r.1.1 < 5 ∧ s.1.1 < 5 then 0 else 1) * wB p q r s +
  -1 / 2 * ∑ x, ∑ y, wB p q x y * ∑ u, ∑ v, wB r s u v * dri (phi 0 x) (phi 0 y) (phi 0 u) (phi 0 v)
include H F in
theorem w_rp : Rp 230 (fun p q r s => wE p q r s + -1 / 2 * wO p q r s + -1 / 4 * ex tsf p q r s + wZ p q r s) lbW := by
  obtain ⟨⟨-, -, e⟩, -, -, -, cS, cE, cO, cB, cT, -⟩ := F
  --> e : ∀ s < nsh 0, shl 2 s = shl 0 s
  --> cS : ∀ J < 2 * NL, ∀ i < npr J, ∀ j < npr J, |chS (J / 2) (pra J i) (prb J i) (pra J j) (prb J j)| ≤ 1024
  --> cE : ∀ J < 2 * NL, ∀ i < npr J, ∀ j < npr J, |chE (J / 2) (pra J i) (prb J i) (pra J j) (prb J j)| ≤ 1024
  --> cO : ∀ J < 2 * NL, ∀ i < npr J, ∀ j < npr J, |chO (J / 2) (pra J i) (prb J i) (pra J j) (prb J j)| ≤ 1024
  --> cB : ∀ J < 2 * NL, ∀ i < npr J, ∀ j < npr J, |bzt (jix (J / 2) (pra J i) (prb J i)) (pix (J / 2) (pra J i) (prb J i)) (pix (J / 2) (pra J j) (prb J j))| ≤ 1024
  --> cT : ∀ J < 2 * NL, ∀ i < npr J, ∀ j < npr J, |tsf (J / 2) (pra J i) (prb J i) (pra J j) (prb J j)| ≤ 1024
  have l (s) (_ : s < nsh 0) := (good_pc 0 s).low
  --> l : ∀ s < nsh 0, Low (shl 0 s) (pc 0 s)
  have s0 := Chk.chem (f := chS) H 1 (pc 0) (pc 0) l l (nsh 0) (nsh 0) rfl cS
  --> s0 : Rp 35 (fun p q r s => if (↑p.fst < nsh 0 ∧ ↑r.fst < nsh 0) ∧ ↑q.fst < nsh 0 ∧ ↑s.fst < nsh 0 then ip (fun x => orb (pc 0 ↑p.fst) (ia p) x * orb (pc 0 ↑q.fst) (ia q) x) (cnv 1 fun x => orb (pc 0 ↑r.fst) (ia r) x * orb (pc 0 ↑s.fst) (ia s) x) else 0) fun L p q r s => gre (shl 0 p) (shl 0 q) L * gre (shl 0 r) (shl 0 s) L * chS L p q r s
  have e0 := Chk.chem (f := chE) H 0 (pc 0) (praw 2) l (fun s h => e s h ▸ (good_raw 2 s).low) 5 (nsh 0) rfl cE
  --> e0 : Rp 35 (fun p q r s => if (↑p.fst < 5 ∧ ↑r.fst < 5) ∧ ↑q.fst < nsh 0 ∧ ↑s.fst < nsh 0 then ip (fun x => orb (pc 0 ↑p.fst) (ia p) x * orb (praw 2 ↑q.fst) (ia q) x) (cnv 0 fun x => orb (pc 0 ↑r.fst) (ia r) x * orb (praw 2 ↑s.fst) (ia s) x) else 0) fun L p q r s => gre (shl 0 p) (shl 0 q) L * gre (shl 0 r) (shl 0 s) L * chE L p q r s
  have o0 := Chk.chem (f := chO) H 0 (pc 0) (pc 0) l l 5 5 rfl cO
  --> o0 : Rp 35 (fun p q r s => if (↑p.fst < 5 ∧ ↑r.fst < 5) ∧ ↑q.fst < 5 ∧ ↑s.fst < 5 then ip (fun x => orb (pc 0 ↑p.fst) (ia p) x * orb (pc 0 ↑q.fst) (ia q) x) (cnv 0 fun x => orb (pc 0 ↑r.fst) (ia r) x * orb (pc 0 ↑s.fst) (ia s) x) else 0) fun L p q r s => gre (shl 0 p) (shl 0 q) L * gre (shl 0 r) (shl 0 s) L * chO L p q r s
  simp only [Fin.is_lt, and_true, if_true] at s0 e0
  --> s0 : Rp 35 (fun p q r s => …) …
  --> e0 : Rp 35 (fun p q r s => if ↑p.fst < 5 ∧ ↑r.fst < 5 then … else 0) …
  have c : Rp _ _ (gt lbC) := s0.tab H
  --> c : Rp 35 (fun p q r s => ip (fun x => orb (pc 0 ↑p.fst) (ia p) x * orb (pc 0 ↑q.fst) (ia q) x) (cnv 1 fun x => orb (pc 0 ↑r.fst) (ia r) x * orb (pc 0 ↑s.fst) (ia s) x)) (gt lbC)
  have s : Rp _ _ (gt lbS) := (c.pan H).tab H
  --> s : Rp (35 + 13) (fun p q r s => ip (fun x => orb (pc 0 ↑p.fst) (ia p) x * orb (pc 0 ↑r.fst) (ia r) x) (cnv 1 fun x => orb (pc 0 ↑q.fst) (ia q) x * orb (pc 0 ↑s.fst) (ia s) x)) (gt lbS)
  have b : Rp _ wB (gt lbB) := (Chk.rp (f := gt bzt) H cB).tab H
  --> b : Rp 25 wB (gt lbB)
  have u : Rp _ _ (gt lbU) := ((b.mul H s).eqt lbUp_eq).tab H
  --> u : Rp (25 + (35 + 13) + 50) (fun p q r s => ∑ x, ∑ y, wB p q x y * ip (fun x_1 => orb (pc 0 ↑r.fst) (ia r) x_1 * orb (pc 0 ↑x.fst) (ia x) x_1) (cnv 1 fun x => orb (pc 0 ↑s.fst) (ia s) x * orb (pc 0 ↑y.fst) (ia y) x)) (gt lbU)
  have r := (((e0.add (o0.smul (-1 / 2))).pan H).add ((Chk.rp (f := tsf) H cT).smul (-1 / 4))).add
    ((b.scale (fun _ _ c d => if c < 5 ∧ d < 5 then 0 else 1) fun _ _ _ _ => by split_ifs <;> norm_num).add (((b.mul H u).eqt lbQ_eq).smul (-1 / 2)))
  exact r.mono (by norm_num)
include H in
theorem one2_psd {k : ℕ → ℕ → ℝ} (h : Numerics.psd (nsh 0) fun a c => if shl 0 a = shl 0 c then k a c else 0) (v : Idx 0 → ℝ) : 0 ≤ quad (one2 k) v := by
  refine (sum_nonneg fun a (_ : a ∈ range (LN * LN)) => psd_comp h (fun p : Idx 0 => p.1) (fun p => p.1.2) fun p => if ia p = a then v p else 0).trans_eq ?_
  --> ⊢ (∑ i ∈ range (LN * LN), quad (fun i j => if shl 0 ↑i.fst = shl 0 ↑j.fst then k ↑i.fst ↑j.fst else 0) fun p => if ia p = i then v p else 0) = quad (one2 k) v
  simp only [quad, sum_comm (s := range _) (t := univ)]; refine sum_congr rfl fun p _ => sum_congr rfl fun q _ => ?_
  --> p : Idx 0;  x✝¹ : p ∈ univ;  q : Idx 0;  x✝ : q ∈ univ
  --> ⊢ ∑ x ∈ range (LN * LN), (if shl 0 ↑p.fst = shl 0 ↑q.fst then k ↑p.fst ↑q.fst else 0) * ((if ia p = x then v p else 0) * if ia q = x then v q else 0) = one2 k p q * (v p * v q)
  rw [sum_eq_single_of_mem (ia q) (mem_range.2 (ia_lt H q)) fun a _ e => by simp [e.symm]]
  --> ⊢ … * ((if ia p = ia q then v p else 0) * if ia q = ia q then v q else 0) = one2 k p q * (v p * v q)
  by_cases e : ia p = ia q; /-> e : ia p = ia q -/ exacts [by simp [one2, e, (ia_eq.1 e).1], by simp [one2, e]]
include H in
theorem ata_eq (w v : ℕ) (a b : Idx 0) : ∑ x, one2 (abd w v) x a * one2 (abd w v) x b = one2 (ata w v) a b := by
  refine (sum_one2 H _ a fun e c => if c = ia b then abd w v e b.1 else 0).trans ?_
  --> ⊢ (∑ e ∈ range (nsh 0), if shl 0 e = shl 0 ↑a.fst then abd w v e ↑a.fst * if ia a = ia b then abd w v e ↑b.fst else 0 else 0) = one2 (ata w v) a b
  by_cases e : ia a = ia b <;> simp [one2, ata, e]
theorem one2_diag (t : ℕ → ℝ) (p q : Idx 0) : (if p = q then t p.1 else 0) = one2 (fun a c => if a = c then t a else 0) p q := by
  rw [one2, ← ite_and]; /-> ⊢ (if p = q then t ↑p.fst else 0) = if ia p = ia q ∧ ↑p.fst = ↑q.fst then t ↑p.fst else 0 -/ refine if_congr ⟨fun h => by simp [h], fun h => idx_eq.2 ⟨h.2, (ia_eq.1 h.1).2⟩⟩ rfl rfl
theorem Ap.small {n : ℕ} {x y : ℝ} (h : Ap n x y) (l : n ≤ 323) : |x - y| ≤ 1 / 100000000 := (h.mono l).2.2.trans (by
  --> ⊢ 2 ^ 323 * EPS ≤ 1 / 100000000
  rw [show EPS = 1 / (2 ^ 323 * 2 ^ 27) by rw [← pow_add]; rfl, mul_one_div, div_mul_cancel_left₀ (by positivity)]; /-> ⊢ (2 ^ 27)⁻¹ ≤ 1 / 100000000 -/ norm_num)
theorem sum_A2 (f : Idx 0 → Idx 0 → ℝ) : ∑ I : A2, f (oi HW I.1) (oi HW I.2) = ∑ p : Idx 0, ∑ q : Idx 0, if p.1.1 < 5 ∧ q.1.1 < 5 then f p q else 0 := by
  rw [Fintype.sum_prod_type, sum_oi HW fun p => ∑ j, f p (oi HW j)]; /-> ⊢ (∑ p, if ↑p.fst < 5 then ∑ j, f p (oi HW j) else 0) = ∑ p, ∑ q, if ↑p.fst < 5 ∧ ↑q.fst < 5 then f p q else 0 -/ simp only [sum_oi HW, ite_sum_zero, ite_and]
include HO HC HW H F in
theorem lower : Claim ELB := by
  obtain ⟨⟨nc, c0, -⟩, cl, -, -, -, -, -, -, -, pT, pL, p1', pD, -⟩ := id F
  --> nc : NC ≤ 4;  c0 : 0 ≤ par 2;  cl : ∀ a < nsh 0, ∀ b < nsh 0, |lad a b| ≤ 1048576
  --> pT : psd 81 fun i j => tsm (i / 9) (i % 9) (j / 9) (j % 9) - tS (i / 9) (i % 9) (j / 9) (j % 9)
  --> pL : psd (nsh 0) fun a c => if shl 0 a = shl 0 c then lad a c + if a = c then par 2 else 0 else 0
  --> p1' : psd (nsh 0) fun a c => if shl 0 a = shl 0 c then lbk a c else 0
  --> pD : ∀ J < 2 * NL, psd (npr J) fun i j => lbD (J / 2) (pra J i) (prb J i) (pra J j) (prb J j)
  refine master (phi_on HO (by simp)) (fun _ => rapid_orb _ _) (oi_inj HW) (tail_ok HO HC HW
    (S := fun I J => ex tsf (oi HW I.1) (oi HW I.2) (oi HW J.1) (oi HW J.2)) fun z => ?_) (fun K I => wB I.1 I.2 K.1 K.2) fun γ Γ R => ?_
  --> z : A2 → ℝ
  --> ⊢ quad (fun I J => tS ↑I.1 ↑I.2 ↑J.1 ↑J.2) z ≤ quad (fun I J => ex tsf (oi HW I.1) (oi HW I.2) (oi HW J.1) (oi HW J.2)) z
  · have a (I : A2) : (I.1 * 9 + I.2 : ℕ) / 9 = I.1 ∧ (I.1 * 9 + I.2 : ℕ) % 9 = I.2 := by omega
    have := psd_comp pT (fun I : A2 => I.1 * 9 + I.2) (fun I => by omega) z
    --> this : 0 ≤ quad (fun i j => tsm ((↑i.1 * 9 + ↑i.2) / 9) ((↑i.1 * 9 + ↑i.2) % 9) ((↑j.1 * 9 + ↑j.2) / 9) ((↑j.1 * 9 + ↑j.2) % 9) - tS ((↑i.1 * 9 + ↑i.2) / 9) ((↑i.1 * 9 + ↑i.2) % 9) ((↑j.1 * 9 + ↑j.2) / 9) ((↑j.1 * 9 + ↑j.2) % 9)) z
    simp only [a] at this; rw [qsub rfl rfl, sub_nonneg] at this
    --> this : quad (fun i j => tS ↑i.1 ↑i.2 ↑j.1 ↑j.2) z ≤ quad (fun i j => tsm ↑i.1 ↑i.2 ↑j.1 ↑j.2) z
    simpa only [tsm, ex, ccf_eq, ia_oi, cut, show ∀ i, (oi HW i).1.1 = osh i from fun _ => rfl] using this
  --> γ : Idx 0 → Idx 0 → ℝ;  Γ : T4 (Idx 0);  R : Rdm γ Γ  ⊢ (long)
  have k : Rp _ _ (gt lbK) := (((w_rp H F).add (Chk1.lift (A := lad) H cl)).add ((Rp.sum H nc fun w l => (sos_rp H F l).1).smul (-1))).tab H
  --> k : Rp (max (max 230 27 + 1) (2 + (230 + 2) + 1) + 1) (fun p q r s => wE p q r s + -1 / 2 * wO p q r s + -1 / 4 * ex tsf p q r s + wZ p q r s + one2 lad p r * kd q s + -1 * ∑ k ∈ range NC, sos2 (one2 (abd k 0)) (one2 (abd k 1)) (ex (gt (xst k))) p q r s) (gt lbK)
  --> ⊢ (long)
  have two {n : ℕ} {T : T4 (Idx 0)} (k : Rp n T (gt lbK)) (l : n ≤ 236) : -(1 / 100000000) ≤ pr Γ T := by
    have d : Rp _ _ lbD := k.add ((k.tr.sw H).tr.sw H)
    --> d : Rp (max n (n + 21 + 21) + 1) (fun p q r s => T p q r s + T q p s r) lbD
    have e : |pr Γ (fun p q r s => T p q r s + T q p s r) - pr Γ (ex lbD)| ≤ _ := (Ap.sum (cI H) fun p _ => .sum (cI H) fun q _ => .sum (cI H) fun r _ => .sum (cI H) fun s _ =>
      (d.a p q r s).mul (.of (n := 2) ((R.b2 p q r s).trans (by norm_num)))).small (by omega)
    --> e : |(pr Γ fun p q r s => T p q r s + T q p s r) - pr Γ (ex lbD)| ≤ 1 / 100000000
    have p : 0 ≤ pr Γ (ex lbD) := (p1_psd (fun _ _ => R.s1 _ _ _ _) R.d2 (ex_psd (f := lbD) H pD)).trans_eq (by simp only [p1, pr, Fintype.sum_prod_type])
    have s : pr Γ (fun p q r s => T q p s r) = pr Γ T := by
      unfold pr; rw [sum_comm]; refine sum_congr rfl fun _ _ => sum_congr rfl fun _ _ => ?_
      --> x✝³ : Idx 0;  x✝² : x✝³ ∈ univ;  x✝¹ : Idx 0;  x✝ : x✝¹ ∈ univ
      --> ⊢ ∑ c, ∑ d, (fun p q r s => T q p s r) x✝¹ x✝³ c d * Γ x✝¹ x✝³ c d = ∑ c, ∑ d, T x✝³ x✝¹ c d * Γ x✝³ x✝¹ c d
      rw [sum_comm]; /-> ⊢ ∑ y, ∑ x, (fun p q r s => T q p s r) x✝¹ x✝³ x y * Γ x✝¹ x✝³ x y = ∑ c, ∑ d, T x✝³ x✝¹ c d * Γ x✝³ x✝¹ c d -/ exact sum_congr rfl fun _ _ => sum_congr rfl fun _ _ => by rw [R.s2]
    rw [pr_add, s, abs_le] at e; /-> e : -(1 / 100000000) ≤ pr Γ T + pr Γ T - pr Γ (ex lbD) ∧ pr Γ T + pr Γ T - pr Γ (ex lbD) ≤ 1 / 100000000 -/ linarith [e.1]
  have K := two k (by norm_num)
  --> K : -(1 / 100000000) ≤ pr Γ fun p q r s => wE p q r s + -1 / 2 * wO p q r s + -1 / 4 * ex tsf p q r s + wZ p q r s + one2 lad p r * kd q s + -1 * ∑ k ∈ range NC, sos2 (one2 (abd k 0)) (one2 (abd k 1)) (ex (gt (xst k))) p q r s
  --> ⊢ (long)
  simp only [pr_add, pr_mul, pr_sum] at K
  --> K : -(1 / 100000000) ≤ (pr Γ wE + -1 / 2 * pr Γ wO + -1 / 4 * pr Γ (ex tsf) + pr Γ wZ + pr Γ fun a b c d => one2 lad a c * kd b d) + -1 * ∑ k ∈ range NC, pr Γ (sos2 (one2 (abd k 0)) (one2 (abd k 1)) (ex (gt (xst k))))
  --> ⊢ (long)
  have S (w) (l : w ∈ range NC) : -(1 / 100000000) ≤ 2 * ∑ s ∈ range (nsh 0), (2 * (shl 0 s : ℝ) + 1) * ata w 1 s s +
      (p1 γ (one2 (ata w 0)) - p1 γ (one2 (ata w 1)) + p1 γ (one2 (lb1 w))) + pr Γ (sos2 (one2 (abd w 0)) (one2 (abd w 1)) (ex (gt (xst w)))) := by
    have a := R.all (one2 (abd w 0)) (one2 (abd w 1)) (ex (gt (xst w)))
    --> a : 0 ≤ (((2 * ∑ a, ∑ x, one2 (abd w 1) x a * one2 (abd w 1) x a + p1 γ fun a b => ∑ x, one2 (abd w 0) x a * one2 (abd w 0) x b) - p1 γ fun a b => ∑ x, one2 (abd w 1) x a * one2 (abd w 1) x b) + p1 γ fun a b => ∑ r, sosN (one2 (abd w 1)) (ex (gt (xst w))) a r b r) + pr Γ (sos2 (one2 (abd w 0)) (one2 (abd w 1)) (ex (gt (xst w))))
    have e : |p1 γ (fun a b => ∑ r, sosN (one2 (abd w 1)) (ex (gt (xst w))) a r b r) - p1 γ (one2 (lb1 w))| ≤ _ := (Ap.sum (cI H) fun p _ => .sum (cI H) fun q _ =>
      ((sos_rp H F (mem_range.1 l)).2.ptr H p q).mul (.of (n := 1) ((R.b1 p q).trans (by norm_num)))).small (by norm_num)
    --> e : |(p1 γ fun a b => ∑ r, sosN (one2 (abd w 1)) (ex (gt (xst w))) a r b r) - p1 γ (one2 (lb1 w))| ≤ 1 / 100000000
    have t : ∑ a : Idx 0, one2 (ata w 1) a a = ∑ s ∈ range (nsh 0), (2 * (shl 0 s : ℝ) + 1) * ata w 1 s s := by simp [one2, Fintype.sum_sigma, sum_range]
    simp only [ata_eq H, t] at a; /-> a : 0 ≤ (((2 * ∑ s ∈ range (nsh 0), (2 * ↑(shl 0 s) + 1) * ata w 1 s s + p1 γ fun a b => one2 (ata w 0) a b) - p1 γ fun a b => one2 (ata w 1) a b) + …) + … -/ linarith [(abs_le.1 e).2]
  have S := sum_le_sum S
  --> S : ∑ i ∈ range NC, -(1 / 100000000) ≤ ∑ i ∈ range NC, (2 * ∑ s ∈ range (nsh 0), (2 * ↑(shl 0 s) + 1) * ata i 1 s s + (p1 γ (one2 (ata i 0)) - p1 γ (one2 (ata i 1)) + p1 γ (one2 (lb1 i))) + pr Γ (sos2 (one2 (abd i 0)) (one2 (abd i 1)) (ex (gt (xst i)))))
  --> ⊢ (long)
  rw [sum_add_distrib, sum_add_distrib, sum_const, card_range, nsmul_eq_mul] at S
  --> S : ↑NC * -(1 / 100000000) ≤ ∑ x ∈ range NC, 2 * ∑ s ∈ range (nsh 0), (2 * ↑(shl 0 s) + 1) * ata x 1 s s + ∑ x ∈ range NC, (p1 γ (one2 (ata x 0)) - p1 γ (one2 (ata x 1)) + p1 γ (one2 (lb1 x))) + ∑ x ∈ range NC, pr Γ (sos2 (one2 (abd x 0)) (one2 (abd x 1)) (ex (gt (xst x))))
  --> ⊢ (long)
  have O := p1_psd R.g1 R.d1 (one2_psd H p1')
  --> O : 0 ≤ p1 γ (one2 lbk)  ⊢ (long)
  rw [show one2 lbk = fun p q : Idx 0 => one2 hpd p q + (if p = q then 55 / 2 * par 1 * (1 - tnu p.1) + 11 * par 2 else 0) - 11 * one2 lad p q -
      ∑ w ∈ range NC, (one2 (ata w 0) p q - one2 (ata w 1) p q + one2 (lb1 w) p q) by
    ext p q; rw [one2_diag fun a => 55 / 2 * par 1 * (1 - tnu a) + 11 * par 2]; by_cases e : ia p = ia q <;> simp [one2, lbk, e]] at O
  --> O : 0 ≤ p1 γ fun p q => (one2 hpd p q + if p = q then 55 / 2 * par 1 * (1 - tnu ↑p.fst) + 11 * par 2 else 0) - 11 * one2 lad p q - ∑ w ∈ range NC, (one2 (ata w 0) p q - one2 (ata w 1) p q + one2 (lb1 w) p q)
  --> ⊢ (long)
  simp only [p1_add, p1_sub, p1_mul, p1_sum, p1_kd] at O
  --> O : 0 ≤ p1 γ (one2 hpd) + ∑ a, (55 / 2 * par 1 * (1 - tnu ↑a.fst) + 11 * par 2) * γ a a - 11 * p1 γ (one2 lad) - ∑ x ∈ range NC, (p1 γ (one2 (ata x 0)) - p1 γ (one2 (ata x 1)) + p1 γ (one2 (lb1 x)))
  --> ⊢ (long)
  rw [show ∑ a : Idx 0, (55 / 2 * par 1 * (1 - tnu a.1) + 11 * par 2) * γ a a = 55 / 2 * par 1 * ∑ a : Idx 0, (1 - tnu a.1) * γ a a + 11 * par 2 * ∑ a, γ a a by
    simp only [mul_sum, ← sum_add_distrib]; congr! 1; ring] at O
  --> O : 0 ≤ p1 γ (one2 hpd) + (55 / 2 * par 1 * ∑ a, (1 - tnu ↑a.fst) * γ a a + 11 * par 2 * ∑ a, γ a a) - 11 * p1 γ (one2 lad) - …
  --> ⊢ (long)
  have N := p1_psd (fun p q => by simp only [R.g1 p q, R.s1 p _ q]) R.contr (one2_psd H pL)
  --> N : 0 ≤ p1 (fun p q => 11 * γ p q - ∑ r, Γ p r q r) (one2 fun a c => lad a c + if a = c then par 2 else 0)
  --> ⊢ (long)
  rw [show one2 _ = fun p q : Idx 0 => one2 lad p q + if p = q then par 2 else 0 by
    ext p q; rw [one2_diag fun a => par 2]; by_cases e : ia p = ia q <;> simp [one2, e], p1_add, p1_kd] at N
  --> N : 0 ≤ p1 (fun p q => 11 * γ p q - ∑ r, Γ p r q r) (one2 lad) + ∑ a, par 2 * (11 * γ a a - ∑ r, Γ a r a r)
  --> ⊢ (long)
  have n : p1 (fun p q => 11 * γ p q - ∑ r, Γ p r q r) (one2 lad) = 11 * p1 γ (one2 lad) - pr Γ fun p q r s => one2 lad p r * kd q s := by
    simp only [p1, pr, mul_sub, sum_sub_distrib, mul_sum, kd, mul_ite, ite_mul, mul_one, mul_zero, zero_mul, sum_ite_eq, mem_univ, if_true, mul_left_comm _ (11 : ℝ)]
    --> ⊢ ∑ x, ∑ x_1, 11 * (one2 lad x x_1 * γ x x_1) - ∑ x, ∑ x_1, ∑ i, one2 lad x x_1 * Γ x i x_1 i = ∑ x, ∑ i, 11 * (one2 lad x i * γ x i) - ∑ x, ∑ x_1, ∑ x_2, one2 lad x x_2 * Γ x x_1 x_2 x_1
    exact congrArg _ (sum_congr rfl fun _ _ => sum_comm)
  simp only [n, ← mul_sum, sum_sub_distrib] at N
  --> N : 0 ≤ (11 * p1 γ (one2 lad) - pr Γ fun p q r s => one2 lad p r * kd q s) + par 2 * (11 * ∑ i, γ i i - ∑ x, ∑ r, Γ x r x r)
  --> ⊢ (long)
  have T := mul_nonneg c0 R.trace
  --> T : 0 ≤ par 2 * (132 - 22 * ∑ p, γ p p + ∑ p, ∑ q, Γ p q p q)  ⊢ (long)
  have e4 (T : T4 (Idx 0)) : ∑ I : A2, ∑ J : A2, T (oi HW I.1) (oi HW I.2) (oi HW J.1) (oi HW J.2) * Γ (oi HW I.1) (oi HW I.2) (oi HW J.1) (oi HW J.2) =
      pr Γ fun p q r s => if (p.1.1 < 5 ∧ q.1.1 < 5) ∧ r.1.1 < 5 ∧ s.1.1 < 5 then T p q r s else 0 := by
    rw [sum_A2 HW fun p q => ∑ J : A2, T p q (oi HW J.1) (oi HW J.2) * Γ p q (oi HW J.1) (oi HW J.2)]
    --> ⊢ (∑ p, ∑ q, if ↑p.fst < 5 ∧ ↑q.fst < 5 then ∑ J, T p q (oi HW J.1) (oi HW J.2) * Γ p q (oi HW J.1) (oi HW J.2) else 0) = …
    refine sum_congr rfl fun p _ => sum_congr rfl fun q _ => ?_
    --> p : Idx 0;  x✝¹ : p ∈ univ;  q : Idx 0;  x✝ : q ∈ univ
    --> ⊢ (if ↑p.fst < 5 ∧ ↑q.fst < 5 then … else 0) = ∑ c, ∑ d, (fun p q r s => …) p q c d * Γ p q c d
    rw [sum_A2 HW fun r s => T p q r s * Γ p q r s]; /-> ⊢ (if ↑p.fst < 5 ∧ ↑q.fst < 5 then ∑ p_1, ∑ q_1, if ↑p_1.fst < 5 ∧ ↑q_1.fst < 5 then T p q p_1 q_1 * Γ p q p_1 q_1 else 0 else 0) = … -/ simp only [ite_sum_zero, ← ite_and, ite_mul, zero_mul]
  have e1 : ∑ I : A2, ∑ p, ∑ q, eri (phi 0 (oi HW I.1)) (phi 0 (oi HW I.2)) (ext2 p) (ext2 q) * Γ (oi HW I.1) (oi HW I.2) p q = pr Γ wE := by
    rw [sum_A2 HW fun a b => ∑ p, ∑ q, eri (phi 0 a) (phi 0 b) (ext2 p) (ext2 q) * Γ a b p q]; /-> ⊢ (∑ p, ∑ q, if ↑p.fst < 5 ∧ ↑q.fst < 5 then ∑ p_1, ∑ q_1, eri (phi 0 p) (phi 0 q) (ext2 p_1) (ext2 q_1) * Γ p q p_1 q_1 else 0) = pr Γ wE -/ simp only [pr, wE, ite_sum_zero, ite_mul, zero_mul]
  have e2 (p q r s : Idx 0) : (if (p.1.1 < 5 ∧ q.1.1 < 5) ∧ r.1.1 < 5 ∧ s.1.1 < 5 then ex tsf p q r s else 0) = ex tsf p q r s := by
    split_ifs with h; /-> h : (↑p.fst < 5 ∧ ↑q.fst < 5) ∧ ↑r.fst < 5 ∧ ↑s.fst < 5  ⊢ ex tsf p q r s = ex tsf p q r s -/ exacts [rfl, by simp only [ex, cut, tsf, if_neg h, ite_self, mul_zero, sum_const_zero]]
  have e3 : ∑ I, ∑ J, bazley (fun K => ∑ I : A2, kd K.1 (oi HW I.1) * kd K.2 (oi HW I.2)) (fun K I => wB I.1 I.2 K.1 K.2)
      (fun I J => dri (phi 0 I.1) (phi 0 I.2) (phi 0 J.1) (phi 0 J.2)) I J * Γ I.1 I.2 J.1 J.2 = 2 * pr Γ wZ := by
    have z (p q : Idx 0) : ∑ I : A2, kd p (oi HW I.1) * kd q (oi HW I.2) = if p.1.1 < 5 ∧ q.1.1 < 5 then 1 else 0 := by
      rw [sum_A2 HW fun a b => kd p a * kd q b, Fintype.sum_eq_single p fun x h => by simp [kd, h.symm], Fintype.sum_eq_single q fun x h => by simp [kd, h.symm]]; /-> ⊢ (if ↑p.fst < 5 ∧ ↑q.fst < 5 then kd p p * kd q q else 0) = if ↑p.fst < 5 ∧ ↑q.fst < 5 then 1 else 0 -/ simp [kd]
    rw [← pr_mul]; simp only [bazley, z]; simp only [pr, wZ, Fintype.sum_prod_type]
    refine sum_congr rfl fun _ _ => sum_congr rfl fun _ _ => sum_congr rfl fun _ _ => sum_congr rfl fun _ _ => ?_
    --> x✝⁷ : Idx 0;  x✝⁶ : x✝⁷ ∈ univ;  x✝⁵ : Idx 0;  x✝⁴ : x✝⁵ ∈ univ;  x✝³ : Idx 0;  x✝² : x✝³ ∈ univ
    --> x✝¹ : Idx 0;  x✝ : x✝¹ ∈ univ
    --> ⊢ (2 * wB x✝⁷ x✝⁵ x✝³ x✝¹ * (1 - if ↑x✝³.fst < 5 ∧ ↑x✝¹.fst < 5 then 1 else 0) - ∑ x, ∑ x_1, wB x✝⁷ x✝⁵ x x_1 * ∑ x_2, ∑ x_3, dri (phi 0 x) (phi 0 x_1) (phi 0 x_2) (phi 0 x_3) * wB x✝³ x✝¹ x_2 x_3) * Γ x✝⁷ x✝⁵ x✝³ x✝¹ = 2 * ((if ↑x✝³.fst < 5 ∧ ↑x✝¹.fst < 5 then 0 else 1) * wB x✝⁷ x✝⁵ x✝³ x✝¹ + -1 / 2 * ∑ x, ∑ y, wB x✝⁷ x✝⁵ x y * ∑ u, ∑ v, wB x✝³ x✝¹ u v * dri (phi 0 x) (phi 0 y) (phi 0 u) (phi 0 v)) * Γ x✝⁷ x✝⁵ x✝³ x✝¹
    simp only [mul_comm (dri _ _ _ _)]
    --> ⊢ (… - ∑ x, ∑ x_1, wB x✝⁷ x✝⁵ x x_1 * ∑ x_2, ∑ x_3, wB x✝³ x✝¹ x_2 x_3 * …) * Γ x✝⁷ x✝⁵ x✝³ x✝¹ = …
    split_ifs <;> ring
  simp only [ext2] at e1
  --> e1 : ∑ I, ∑ p, ∑ q, eri (phi 0 (oi HW I.1)) (phi 0 (oi HW I.2)) (orb (praw 2 ↑p.fst) (ia p)) (orb (praw 2 ↑q.fst) (ia q)) * Γ (oi HW I.1) (oi HW I.2) p q = pr Γ wE
  --> ⊢ (long)
  rw [e1, e3, e4 (ex tsf), (e4 fun p q r s => eri (phi 0 p) (phi 0 q) (phi 0 r) (phi 0 s)).trans (show _ = pr Γ wO from rfl)]
  --> ⊢ ELB + 240 ≤ ∑ p, ∑ q, one2 hpd p q * γ p q - 55 / 2 * par 1 * (12 - ∑ p, (1 - tnu ↑p.fst) * γ p p) + pr Γ wE - (pr Γ fun p q r s => if (↑p.fst < 5 ∧ ↑q.fst < 5) ∧ ↑r.fst < 5 ∧ ↑s.fst < 5 then ex tsf p q r s else 0) / 4 - pr Γ wO / 2 + 2 * pr Γ wZ / 2
  simp only [e2, ELB]
  --> ⊢ -240 - 330 * par 1 - 132 * par 2 - ∑ w ∈ range NC, 2 * ∑ s ∈ range (nsh 0), (2 * ↑(shl 0 s) + 1) * ata w 1 s s - 1 / 10000000 + 240 ≤ … - (pr Γ fun p q r s => ex tsf p q r s) / 4 - pr Γ wO / 2 + 2 * pr Γ wZ / 2
  have : (NC : ℝ) ≤ 4 := by exact_mod_cast nc
  clear e1 e2 e3 e4 n
  have et : pr Γ (fun p q r s => ex tsf p q r s) = pr Γ (ex tsf) := rfl
  have ep : p1 γ (one2 hpd) = ∑ p, ∑ q, one2 hpd p q * γ p q := rfl
  linear_combination K + S + O + N + T + ep + et / 4 + this / 100000000
end
end NI
end

-- Module Main
def Main.Facts : Prop :=
  ((((-(138142200673 : ℝ))) / (100000000 : ℝ)) ≤ Numerics.«ELB») ∧
  (Numerics.«UH» < ((((-(138140322640 : ℝ))) / (100000000 : ℝ)) * Numerics.«UN»)) ∧
  True
theorem Facts.Orb (h : _root_.Facts) : Orb.Facts :=
  ⟨h.1, h.2.1, trivial⟩
theorem Facts.UB (h : _root_.Facts) : UB.Facts := …  -- left out, as it's much like another proof
theorem Facts.UE (h : _root_.Facts) : UE.Facts :=
  ⟨h.2.2.2.2.2.2.2.2.2.2.2.2.1, trivial⟩
theorem Facts.Cert (h : _root_.Facts) : Cert.Facts := …  -- left out, as it's much like another proof
theorem Facts.Wave (h : _root_.Facts) : Wave.Facts := …  -- left out, as it's much like another proof
theorem Facts.Rep (h : _root_.Facts) : Rep.Facts := …  -- left out, as it's much like another proof
theorem Facts.LB (h : _root_.Facts) : LB.Facts := …  -- left out, as it's much like another proof
theorem Facts.Main (h : _root_.Facts) : Main.Facts := …  -- left out, as it's much like another proof
section
theorem main : Facts → Claim (-1381.42200673) ∧ ¬Claim (-1381.40322640) := fun h => by
  --> ⊢ Claim (-1381.42200673) ∧ ¬Claim (-1381.40322640)
  obtain ⟨a, b, -⟩ := h.Main
  --> a : -138142200673 / 100000000 ≤ Numerics.ELB
  --> b : Numerics.UH < -138140322640 / 100000000 * Numerics.UN
  refine ⟨le_trans (le_trans (le_of_eq ?_) a) (NI.lower h.Orb h.Cert h.Wave h.Rep h.LB), NI.U.upper h.UB h.Orb (lt_of_lt_of_eq b (congrArg (· * Numerics.UN) ?_))⟩
  --> ⊢ -1381.42200673 = -138142200673 / 100000000
  all_goals norm_num
end
```
